# BeBS⁺ in a magnetic field: bounds proved in Lean

## Problem

I want rigorous lower and upper bounds on the ground-state energy of the ion BeBS⁺ (SMILES [Be+][B]=S) in a magnetic field, in hartree. The field is uniform, along z, and of strength 1.3 in atomic units (one unit is 235,052 tesla). It acts on the electrons' motion and on their spins, with g = 2, and the energy is the lowest over all spin states. Otherwise the Hamiltonian is the nonrelativistic Coulomb one, with fixed point nuclei, and the energy includes their repulsion. The Lean file below gives their positions in bohr.

## Result

The exact value is between -445.615055 and -440.42. The bounds differ by 1.2% of the size of the lower one.

## The claim in Lean 4

```lean
import Mathlib

open MeasureTheory

abbrev Space := EuclideanSpace ℝ (Fin 3)

/-- `N` quantum particles: their masses, their potential energy, and a condition on their wave function. -/
structure Particles (N : ℕ) where
  mass : Fin N → ℝ
  potential : (Fin N → Space) → ℝ
  Allowed : ((Fin N → Space) → ℝ) → Prop

def Particles.IsState {N : ℕ} (S : Particles N) (ψ : (Fin N → Space) → ℝ) : Prop :=
  ContDiff ℝ (⊤ : ℕ∞) ψ ∧ HasCompactSupport ψ ∧ S.Allowed ψ ∧ ∫ x, ψ x ^ 2 = 1

noncomputable def kinetic {N : ℕ} (mass : Fin N → ℝ) (ψ : (Fin N → Space) → ℝ)
    (x : Fin N → Space) : ℝ :=
  ∑ i, ∑ k, fderiv ℝ ψ x (Pi.single i (EuclideanSpace.single k 1)) ^ 2 / (2 * mass i)

noncomputable def Particles.energy {N : ℕ} (S : Particles N) (ψ : (Fin N → Space) → ℝ) : ℝ :=
  ∫ x, (kinetic S.mass ψ x + S.potential x * ψ x ^ 2)

noncomputable def Particles.groundEnergy {N : ℕ} (S : Particles N) : ℝ :=
  sInf (S.energy '' {ψ | S.IsState ψ})

/-- The Pauli principle for electrons, of which the first `up` have spin up and the rest spin down. -/
def Pauli {N : ℕ} (up : ℕ) (ψ : (Fin N → Space) → ℝ) : Prop :=
  ∀ i j : Fin N, i ≠ j → (i.val < up ↔ j.val < up) → ∀ x, ψ (x ∘ Equiv.swap i j) = -ψ x

/-- The Coulomb energy of electrons at `x`, among nuclei given as (charge, position). -/
noncomputable def coulomb {N : ℕ} (nuclei : List (ℝ × Space)) (x : Fin N → Space) : ℝ :=
  ∑ i, ((∑ j ∈ Finset.Iio i, 1 / ‖x i - x j‖) - (nuclei.map fun n => n.1 / ‖x i - n.2‖).sum)

/-- The Coulomb repulsion of the nuclei, with each pair counted once. -/
noncomputable def nuclearRepulsion : List (ℝ × Space) → ℝ
  | [] => 0
  | n :: rest => (rest.map fun m => n.1 * m.1 / ‖n.2 - m.2‖).sum + nuclearRepulsion rest

/-- `N` electrons, `up` of them with spin up, among fixed nuclei. -/
noncomputable def molecule (N up : ℕ) (nuclei : List (ℝ × Space)) : Particles N where
  mass _ := 1
  potential x := coulomb nuclei x + nuclearRepulsion nuclei
  Allowed := Pauli up

/-- The same particles, with a further condition on their wave function. -/
def Particles.restrict {N : ℕ} (S : Particles N) (P : ((Fin N → Space) → ℝ) → Prop) : Particles N :=
  { S with Allowed := fun ψ => S.Allowed ψ ∧ P ψ }

/-- The same particles, with `V` added to their potential energy. -/
def Particles.perturb {N : ℕ} (S : Particles N) (V : (Fin N → Space) → ℝ) : Particles N :=
  { S with potential := fun x => S.potential x + V x }

/-- The energy levels, by the min-max principle. They are counted from 0, with multiplicity. -/
noncomputable def Particles.level {N : ℕ} (S : Particles N) (k : ℕ) : ℝ :=
  sInf {E | ∃ ψ : Fin (k + 1) → (Fin N → Space) → ℝ, ∀ c : Fin (k + 1) → ℝ, ∑ a, c a ^ 2 = 1 →
    S.IsState (∑ a, c a • ψ a) ∧ S.energy (∑ a, c a • ψ a) ≤ E}

noncomputable def mean {N : ℕ} (f ψ : (Fin N → Space) → ℝ) : ℝ :=
  ∫ x, f x * ψ x ^ 2

/-- The value of `A` in the ground state, or its least value if there are several: the lower limit of
`A ψ` as the energy of `ψ` tends to the lowest. -/
noncomputable def Particles.groundValue {N : ℕ} (S : Particles N) (A : ((Fin N → Space) → ℝ) → ℝ) : ℝ :=
  sSup {a | ∃ ε > 0, ∀ ψ, S.IsState ψ → S.energy ψ ≤ S.groundEnergy + ε → a ≤ A ψ}

/-- The lowest energy of particles of charge -1 in a magnetic field with vector potential `A`, without
their spins' energy. The wave function is complex. -/
noncomputable def Particles.magneticEnergy {N : ℕ} (S : Particles N) (A : Space → Space) : ℝ :=
  sInf {E | ∃ ψ : (Fin N → Space) → ℂ, ContDiff ℝ (⊤ : ℕ∞) ψ ∧ HasCompactSupport ψ ∧
    S.Allowed (fun x => (ψ x).re) ∧ S.Allowed (fun x => (ψ x).im) ∧ (∫ x, ‖ψ x‖ ^ 2) = 1 ∧
    E = ∫ x, ((∑ i, ∑ k, ‖fderiv ℝ ψ x (Pi.single i (EuclideanSpace.single k 1)) +
      Complex.I * (A (x i) k : ℝ) * ψ x‖ ^ 2 / (2 * S.mass i)) + S.potential x * ‖ψ x‖ ^ 2)}

/-- The lowest energy in a uniform field `B` along z, if `up` of the `N` electrons have spin along it. -/
noncomputable def energyInField (B : ℝ) (N up : ℕ) (nuclei : List (ℝ × Space)) : ℝ :=
  (molecule N up nuclei).magneticEnergy (fun r => !₂[-B * r 1 / 2, B * r 0 / 2, 0]) +
    B * ((up : ℝ) - (N : ℝ) / 2)

noncomputable def nuclei : List (ℝ × Space) :=
  [(4, !₂[-4.769, 0, 0]), (5, !₂[-1.4, 0, 0]), (16, !₂[1.63, 0, 0])]

noncomputable def quantity : ℝ :=
  ⨅ up : Fin 25, energyInField 1.3 24 up.val nuclei

def Claim (bound : ℝ) : Prop :=
  bound ≤ quantity
```

## Numerical facts

These assertions were checked in ball arithmetic. The proof assumes them, as the proposition `Facts` about exact real numbers, with their definitions in the namespace `Numerics`. A body of `...` stands for an array in the certificate.

```python
def delta(i: Nat, j: Nat) -> Real:
    return real(1) if i == j else real(0)
def ab(g: Nat, c: Real) -> Real:
    return abs(c) if g == 0 else c
def pe(s: Real, tau: Real) -> Real:
    return pi**2 / 3 * (s * (s + 1) / tau**2 * prod((s + 2 + j) / sqrt((s + 2 + j)**2 + tau**2) for j in range(4000)))
def qh() -> Real: ...
def qr() -> Real: ...
def NG() -> Nat: ...
def ah() -> Real: ...
def ar() -> Real: ...
def NA() -> Nat: ...
@table(NG() + 1)
def rg(g: Nat) -> Real:
    return qr() * exp(g * qh())
@table(NG())
def wg(g: Nat) -> Real:
    return qh() * rg(g)**2
@table(NA() + 1)
def ra(g: Nat) -> Real:
    return ar() * exp(g * ah())
qeps = 5 * pe(140, pi / qh()) + qr()**2 / 2 + factorial(100) * real(10)**100 / rg(NG())**198 * (qh() + 1 / 2)
assert 0 < qh() and 0 < qr() and 0 < ah() and 0 < ar()
def pm(g: Nat, n: Nat, a: Real, d: Real) -> Real:
    return sqrt(n / (2 * (a - d)))**n * exp(-(n / 2)) if g == 0 else rg(g - 1)**n * exp(-a * rg(g - 1)**2)
def mino(r: Real, u: Real, c: Real, n: Nat, a: Real) -> Real:
    return r**n * exp(-a * r**2) * (max(c, 0) * (1 + (n * u - a * r**2 * (exp(2 * u) - 1))) + min(c, 0) * exp((n - 2 * a * r**2) * u))
def vt(md: Nat, g: Nat, c: Real, n: Nat, a: Real) -> Real:
    return ab(g, c) * pm(g, n, a, 0) if md == 0 else mino(ra(g), 0 if md == 1 else ah(), c, n, a)
@table(200)
def hg(n: Nat) -> Real:
    return sqrt(pi) if n == 0 else (1 if n == 1 else (n - 1) / 2 * hg(n - 2))
def rmom(n: Nat, a: Real) -> Real:
    return hg(n) / (2 * sqrt(a)**(n + 1))
@table(41, 90)
def dm(n: Nat, l: Nat) -> Real:
    return 0 if l + n >= 89 else (delta(l, 0) if n == 0 else ((real(l) + 1) * dm(n - 1, l + 1) + l * dm(n - 1, l - 1)) / (2 * real(l) + 1))
@table(32, 32, 66)
def g0(n: Nat, k: Nat, l: Nat) -> Real:
    return 0 if l + n >= 64 else (delta(l, k) if n == 0 else ((2 * real(n) - 1) * (((real(l) + 1) * g0(n - 1, k, l + 1) + l * g0(n - 1, k, l - 1)) / (2 * real(l) + 1)) - (real(n) - 1) * g0(n - 2, k, l)) / n)
@table(32, 32, 32)
def gau(n: Nat, k: Nat, l: Nat) -> Real:
    return (2 * real(n) + 1) * g0(n, k, l)
def mr(n: Nat, k: Nat, mu: Real, s: Real, p: Real, c: Real) -> Real:
    return c if n == 0 else mr(n - 1, k + 1, mu, s, c, mu * c + s * k * p)
@table(80, 80, 80)
def wk(m: Nat, n: Nat, j: Nat) -> Real:
    return choose(m, j) * choose(n, j) * factorial(j) if j <= m and j <= n else 0
def hrn(j: Nat, m: Nat, n: Nat, x: Real) -> Real:
    return 1 if j == 0 else hrn(j - 1, m, n, x) * x + wk(m, n, j)
@table(40)
def dfa(k: Nat) -> Real:
    return prod(2 * real(j) + 1 for j in range(k))
def kr() -> Real: ...
def kh() -> Real: ...
def sn(A: Nat, k: Nat) -> Nat: ...
def sg(A: Nat, k: Nat) -> Real: ...
def shd(k: Nat) -> Real: ...
def shn(k: Nat) -> Nat: ...
def shx(k: Nat) -> Nat: ...
def she(k: Nat) -> Real: ...
def nT() -> Nat: ...
def nV() -> Nat: ...
def own(j: Nat) -> Nat: ...
def ta(j: Nat) -> Real: ...
def tz0(j: Nat) -> Real: ...
def tx0(j: Nat) -> Real: ...
def hq(k: Nat, j: Nat) -> Real: ...
def vm0(j: Nat) -> Real: ...
def e0(A: Nat) -> Real: ...
def thc(A: Nat, i: Nat) -> Real: ...
def thg(A: Nat, i: Nat) -> Real: ...
def nl(A: Nat, l: Nat) -> Nat: ...
def la(A: Nat, a: Nat) -> Real: ...
def lc(A: Nat, l: Nat, a: Nat) -> Real: ...
def RL(A: Nat, s: Nat, l: Nat, a: Nat, b: Nat) -> Real: ...
def XN(A: Nat) -> Real:
    return -4.769 if A == 0 else (-1.4 if A == 1 else 1.63)
def ZN(A: Nat) -> Real:
    return real(4) if A == 0 else (real(5) if A == 1 else real(16))
@table(22)
def tk(k: Nat) -> Real:
    return (kr() * exp(k * kh()))**2
@table(22)
def ck(k: Nat) -> Real:
    return 2 * kh() / sqrt(pi) * (kr() * exp(k * kh())) * (1 + delta(k, 0) / (exp(kh()) - 1)) / (1 + pe(1 / 2, pi / kh()))
def sa(A: Nat, k: Nat) -> Real:
    return tk(k) + sg(A, k)
def sb(A: Nat, k: Nat) -> Real:
    return tk(k) - sg(A, k)
@table(3, 22, 40)
def sw(A: Nat, k: Nat, j: Nat) -> Real:
    return ck(k) / 2 * ((2 * sb(A, k))**j / factorial(j))
def pq(n: Nat, s: Real) -> Real:
    return exp(-s) * sum(s**j / factorial(j) for j in range(n))
def shb(A: Nat, k: Nat, m: Real, d: Real) -> Real:
    return exp(-(4 * sg(A, k) * m)) * pq(sn(A, k), max(0, 2 * sb(A, k) * (m - d**2 / 4)))
def shp(k: Nat, j: Nat) -> Real:
    return -4.769 + j * (6.4 / shx(k))
def shok(k: Nat, i: Nat, j: Nat) -> Real:
    return exp(-tk(k) * (i * shd(k))**2) * (sum(shb(A, k, max(0, max(shp(k, j) - XN(A), XN(A) - shp(k, j + 1)))**2, (i + 1) * shd(k)) for A in range(3)) - 1)
def tz(j: Nat) -> Real:
    return ta(j) if own(j) < 3 else tz0(j)
def tx(j: Nat) -> Real:
    return XN(own(j)) if own(j) < 3 else tx0(j)
def hs(t: Real, a: Real) -> Real:
    return 2 * t * a / (2 * t - a) if a < 2 * t else 1
def hn(t: Real, a: Real) -> Real:
    return 1 / (sqrt(4 * t / pi) * sqrt(pi / (2 * t + hs(t, a))))
def g1(t: Real, a: Real, b: Real, d: Real) -> Real:
    return sqrt(4 * t / pi) * sqrt(pi / (a + b)) * exp(-(a * b / (a + b)) * d**2)
def hw(k: Nat, j: Nat) -> Real:
    return hq(k, j) / ck(k) * (hn(tk(k), ta(j))**2 * hn(tk(k), tz(j)))
def hcon(k: Nat) -> Real:
    return sum(hw(k, i) * hw(k, j) * (g1(tk(k), hs(tk(k), ta(i)), hs(tk(k), ta(j)), tx(i) - tx(j)) * g1(tk(k), hs(tk(k), ta(i)), hs(tk(k), ta(j)), 0) * g1(tk(k), hs(tk(k), tz(i)), hs(tk(k), tz(j)), 0)) for i in range(nT()) for j in range(nT()))
@table(nT())
def vh(j: Nat) -> Real:
    return sum(hq(k, j) for k in range(10))
@table(nT())
def vm(j: Nat) -> Real:
    return (vm0(j) if j < nV() else 0) if own(j) < 3 else vh(j)
assert 0 < kr() and 0 < kh() and all(0 < ck(k) for k in range(22)) # h_k
assert all(sn(A, k) <= 40 and sn(A, k) % 2 == 0 and 0 <= sg(A, k) and 0 < sb(A, k) for A in range(3) for k in range(22)) # h_s
assert all(sn(0, k) == 0 and sn(1, k) == 0 and sg(2, k) == 0 for k in range(10)) # h_l
assert all(0 < shd(10 + k) and 0 < shx(10 + k) and 2 * exp(-tk(10 + k) * (shn(10 + k) * shd(10 + k))**2) <= she(10 + k) for k in range(12)) # h_far
assert all(shok(10 + k, i, j) <= she(10 + k) for k in range(12) for i in range(shn(10 + k)) for j in range(shx(10 + k))) # h_sh
assert nV() <= nT() and all(0 < ta(j) and 0 < tz(j) and (j < nV() or own(j) < 3) for j in range(nT())) # h_T
assert all(hq(k, j) == 0 or (ta(j) < 2 * tk(k) and tz(j) < 2 * tk(k)) for k in range(10) for j in range(nT())) # h_q
assert all(0 < thg(A, i) for A in range(3) for i in range(2)) # h_g
def sel(r: Nat, a: Real, b: Real, c: Real, d: Real) -> Real:
    return a if r == 0 else (b if r == 1 else (c if r == 2 else d))
def seln(r: Nat, a: Nat, b: Nat, c: Nat, d: Nat) -> Nat:
    return a if r == 0 else (b if r == 1 else (c if r == 2 else d))
def bh(m: Nat) -> Real:
    return 0.65 if m < 2 else 0
def asm(r: Nat, c: Real) -> Real:
    return c if r < 4 else abs(c)
def arad(a: Real, b: Real, c: Real, d: Real) -> Real:
    return abs(a) + abs(b) + abs(c) + d
def amul(r: Nat, a: Real, b: Real, c: Real, x: Real, y: Real, z: Real) -> Real:
    return a * x if r == 0 else (a * y + x * b if r < 4 else abs(a) * y + abs(x) * b + c * z)
def ainv(r: Nat, a: Real, b: Real, c: Real) -> Real:
    return 1 / a if r == 0 else (-(1 / a**2) * b if r < 4 else 1 / a**2 * b + c**2 / (a**2 * (a - c)))
def alin(k: Nat, d: Real, h: Real, e: Real, r: Nat) -> Real:
    return d if r == 0 else (delta(r, k + 1) * h if r < 4 else (e if r == 4 else abs(h) + e))
def aga(k: Nat, d: Real, h: Real, a: Real, r: Nat) -> Real:
    return asm(r, exp(-a * d**2)) * alin(k, 1, -2 * a * d * h, exp(abs(-2 * a * d * h) + a * h**2) - 1 - abs(-2 * a * d * h), r)
def apw(k: Nat, d: Real, h: Real, n: Nat, r: Nat) -> Real:
    return alin(k, d**n, n * d**(n - 1) * h, delta(n, 2) * h**2, r)
def apg(k: Nat, d: Real, h: Real, a: Real, n: Nat, r: Nat) -> Real:
    return amul(r, apw(k, d, h, n, 0), apw(k, d, h, n, r), apw(k, d, h, n, 5), aga(k, d, h, a, 0), aga(k, d, h, a, r), aga(k, d, h, a, 5))
def alf(k: Nat, x: Real, y: Real, c: Real, a: Real, n: Nat, r: Nat) -> Real:
    return alin(k, 0, 0, sqrt(n / (2 * (a / 2)))**n * exp(-(n / 2)) * exp(-(a / 2) * max(0, min(x, 60) - abs(c))**2), r) if 60 < y and 0 < a else apg(k, (x + y) / 2 - c, (y - x) / 2, a, n, r)
def zmo(k: Nat, a: Real) -> Real:
    return sqrt(pi / a) * (dfa(k) / (2 * a)**k)
def wmo(m: Nat, n: Nat, s: Real, u: Real, v: Real, x: Real) -> Real:
    return s**min(m, n) * hrn(min(m, n), m, n, x) * (v**(n - m) if m <= n else u**(m - n))
def hec(k: Nat, j: Nat, s: Real) -> Real:
    return (-s)**j * dfa(j) * choose(k, 2 * j)
def opi(m: Nat, n: Nat, k: Nat, x: Nat, r: Nat) -> Nat:
    return seln(r, x // 9, m - 1 if x % 9 == 1 or x % 9 == 3 else (m + 1 if x % 9 == 4 or x % 9 == 5 else m), n - 1 if x % 9 == 1 or x % 9 == 2 else (n + 1 if x % 9 == 4 or x % 9 == 6 else n), k - 1 if x % 9 == 7 else (k + 1 if x % 9 == 8 else k))
def opc(d: Nat, m: Nat, n: Nat, k: Nat, a: Real, b: Real, u: Real, v: Real, z: Real, c: Real, y: Real, e: Real) -> Real:
    return sel(d, n * (a + c) + m * (b + c) + b * (real(m) + 1) + a * (real(n) + 1) - v * (u + e) - u * (v + e) + z * (real(k) + 1) + (z + y) * k, -2 * real(m) * n, -(2 * u + e) * n, -(2 * v + e) * m) if d < 4 else (sel(d - 4, -(b * (a + c) + a * (b + c)), b * (u + e) + u * (b + c), v * (a + c) + a * (v + e), -(k * (real(k) - 1) / 2)) if d < 8 else -2 * z * (z + y))
def shz(l: Nat, M: Nat) -> Nat:
    return min(M, 2 * l - M)
def shw(l: Nat, M: Nat) -> Real:
    return (2 * real(l) + 1) * factorial(M) * factorial(2 * l - M) / real(4)**(l - shz(l, M))
def shc(l: Nat, M: Nat, j: Nat) -> Real:
    return (-1 / 4)**j / (factorial(j) * factorial(j + (l - shz(l, M))) * factorial(shz(l, M) - 2 * j))
def lkn(l: Nat, M: Nat) -> Nat:
    return (shz(l, M) // 2 + 1) * (M - l + shz(l, M) // 2 + 1) * (l - M + shz(l, M) // 2 + 1)
def lkj(l: Nat, M: Nat, x: Nat, r: Nat) -> Nat:
    return seln(r, x // (l - M + shz(l, M) // 2 + 1) // (M - l + shz(l, M) // 2 + 1), x // (l - M + shz(l, M) // 2 + 1) % (M - l + shz(l, M) // 2 + 1), x % (l - M + shz(l, M) // 2 + 1), 0)
def lki(l: Nat, M: Nat, x: Nat, r: Nat) -> Nat:
    return seln(r, 0, M - l + lkj(l, M, x, 0) - lkj(l, M, x, 1), l - M + lkj(l, M, x, 0) - lkj(l, M, x, 2), shz(l, M) // 2 - lkj(l, M, x, 0))
def lkc(l: Nat, M: Nat, x: Nat, c: Real) -> Real:
    return shc(l, M, lkj(l, M, x, 0)) * (choose(M - l + lkj(l, M, x, 0), lkj(l, M, x, 1)) * (-c)**lkj(l, M, x, 1)) * (choose(l - M + lkj(l, M, x, 0), lkj(l, M, x, 2)) * (-c)**lkj(l, M, x, 2))
def ep(d: Nat) -> Real:
    return -real(1) if d == 1 else real(1)
def ipar(d: Nat, p: Real, b: Real, r: Nat) -> Real:
    return ep(d) * b / (2 * p) if r == 0 else (ep(d) / (2 * p) if r == 1 else sqrt(pi / p) * exp(ep(d) * b * b / (4 * p)))
def I1(d: Nat, n: Nat, p: Real, b: Real) -> Real:
    return mr(n, 0, ipar(d, p, b, 0), ipar(d, p, b, 1), ipar(d, p, b, 2), ipar(d, p, b, 2))
def nmo(L: Nat) -> Nat:
    return (L + 1) * (L + 2) * (L + 3) // 6
def spn(i: Nat) -> Nat:
    return 0 if i < 7 else 1
def kix(n: Nat, k: Nat, t: Nat, d: Nat) -> Nat:
    return n - 1 if t == 0 and d == k else (n + 1 if (t == 1 and d == k) or (t == 3 and d == 1 - k) else n)
def kco(n: Nat, a: Real, b: Real, k: Nat, t: Nat) -> Real:
    return sel(t, n, -2 * ep(k) * a, b, -ep(k) * bh(k))
def M_X0() -> Real: ...
def M_vc() -> Real: ...
def M_wp(r: Nat) -> Real: ...
def M_wc() -> Real: ...
def M_fd(f: Nat, j: Nat, r: Nat) -> Real: ...
def M_os(a: Nat, r: Nat) -> Real: ...
def M_ka(r: Nat) -> Real: ...
def M_EA() -> Real: ...
def M_xa(A: Nat) -> Real:
    return XN(A) - M_X0()
def M_fn(f: Nat) -> Nat:
    return nV() + 1 if f == 5 else (4 if f == 6 else (3 if f == 7 else 1))
@table(9, nV() + 1, 4)
def M_fp(f: Nat, j: Nat, r: Nat) -> Real:
    return sel(r, 0, 0, 0, 1) if f == 0 else (sel(r, thg(min(f - 1, 2), f // 4), thg(min(f - 1, 2), f // 4), M_xa(min(f - 1, 2)), -thc(min(f - 1, 2), f // 4)) if f < 5 else ((sel(r, ta(j), tz(j), tx(j) - M_X0(), vm(j)) if j < nV() else sel(r, 0, 0, 0, M_vc())) if f == 5 else (sel(r, 2 * M_wp(0), 2 * M_wp(1), 0, M_wc()) if f == 8 else M_fd(f - 6, j, r))))
assert all(0 <= M_fp(f, j, r) and (f == 0 or f == 5 or f == 7 or 0 < M_fp(f, j, r)) for f in range(9) for j in range(M_fn(f)) for r in range(2)) # h_f
assert thc(0, 1) == 0 and thc(1, 1) == 0 and 0 < M_wc() and 0 <= M_wp(0) and 0 <= M_wp(1) and 0 < M_ka(0) and 0 < M_ka(1) and 0.325 < M_os(0, 0) and 1 / 50 <= M_os(0, 1) # h_0
def M_kw(f: Nat, m: Nat) -> Real:
    return M_ka(m // 2) if f == 0 else (1 if m < 2 else 0)
def M_ke(f: Nat) -> Real:
    return M_EA() + 4 * M_ka(0) * M_os(0, 0) + 2 * M_ka(1) * M_os(0, 1) if f == 0 else 1.3
def M_Om(m: Nat) -> Real:
    return 4 * M_ka(m // 2) * (M_os(0, m // 2)**2 - bh(m)**2 / 4)
#BOX
def M_nB() -> Nat: ...
def M_nC() -> Nat: ...
def M_clo(c: Nat, k: Nat) -> Real: ...
def M_chi(c: Nat, k: Nat) -> Real: ...
def M_bc(k: Nat, i: Nat) -> Nat: ...
def M_bs(i: Nat) -> Nat: ...
def M_bk(i: Nat) -> Nat: ...
def M_fx(f: Nat, j: Nat, k: Nat) -> Real:
    return M_fp(f, j, 2) if k == 0 else 0
def M_lf(c: Nat, k: Nat, f: Nat, j: Nat, n: Nat, r: Nat) -> Real:
    return alf(k, M_clo(c, k), M_chi(c, k), M_fx(f, j, k), M_fp(f, j, k // 2), n, r)
@table(M_nC(), 3, nV() + 1, 6)
def M_lv(c: Nat, k: Nat, j: Nat, r: Nat) -> Real:
    return M_lf(c, k, 5, j, 0, r)
@table(M_nC(), 3, 9, 4, 3, 6)
def M_lw(c: Nat, k: Nat, f: Nat, j: Nat, n: Nat, r: Nat) -> Real:
    return M_lf(c, k, f, j, n, r)
def M_lt(i: Nat, k: Nat, f: Nat, j: Nat, m: Nat, n: Nat, r: Nat) -> Real:
    return M_lv(M_bc(k, i), k, j, r) if f == 5 and n == 0 else M_lw(M_bc(k, i), k, f, j, n if k == m else 0, r)
def M_l2(i: Nat, f: Nat, j: Nat, m: Nat, n: Nat, r: Nat) -> Real:
    return amul(r, M_lt(i, 0, f, j, m, n, 0), M_lt(i, 0, f, j, m, n, r), M_lt(i, 0, f, j, m, n, 5), M_lt(i, 1, f, j, m, n, 0), M_lt(i, 1, f, j, m, n, r), M_lt(i, 1, f, j, m, n, 5))
def M_ES(i: Nat, f: Nat, m: Nat, n: Nat, md: Nat, r: Nat) -> Real:
    return sum(asm(r, M_fp(f, j, 3) * (1 if md == 0 else (-2 * M_fp(f, j, m // 2) if md == 1 else M_fx(f, j, m)))) * amul(r, M_l2(i, f, j, m, n, 0), M_l2(i, f, j, m, n, r), M_l2(i, f, j, m, n, 5), M_lt(i, 2, f, j, m, n, 0), M_lt(i, 2, f, j, m, n, r), M_lt(i, 2, f, j, m, n, 5)) for j in range(M_fn(f)))
def M_bx(i: Nat) -> Real:
    @table(9, 6)
    def bE(f: Nat, r: Nat) -> Real:
        return M_ES(i, f, 0, 0, 0, r)
    @table(2, 3, 6)
    def bD(f: Nat, m: Nat, r: Nat) -> Real:
        return M_ES(i, 6 + f, m, 1, 1, r)
    @table(2, 6)
    def bQ(f: Nat, r: Nat) -> Real:
        return amul(r, bE(6 + f, 0), bE(6 + f, r), arad(bE(6 + f, 1), bE(6 + f, 2), bE(6 + f, 3), bE(6 + f, 4)), bE(6 + f, 0), bE(6 + f, r), arad(bE(6 + f, 1), bE(6 + f, 2), bE(6 + f, 3), bE(6 + f, 4)))
    @table(3, 6)
    def bA(m: Nat, r: Nat) -> Real:
        return sum(bE(g, r) for g in range(5)) + sum(asm(r, -M_kw(f, m)) * bQ(f, r) for f in range(2))
    @table(3, 6)
    def b1(m: Nat, r: Nat) -> Real:
        return sum(asm(r, M_kw(f, m)) * amul(r, bE(6 + f, 0), bE(6 + f, r), arad(bE(6 + f, 1), bE(6 + f, 2), bE(6 + f, 3), bE(6 + f, 4)), bD(f, m, 0), bD(f, m, r), arad(bD(f, m, 1), bD(f, m, 2), bD(f, m, 3), bD(f, m, 4))) for f in range(2))
    @table(3, 6)
    def b2(m: Nat, r: Nat) -> Real:
        return asm(r, bh(m)) * sum(M_ES(i, g + 1, 1 - m, 1, 0, r) for g in range(4))
    @table(3, 6)
    def bX(m: Nat, r: Nat) -> Real:
        return M_ES(i, 6, m, 1, 0, r) + M_ES(i, 6, m, 0, 2, r)
    @table(3, 6)
    def bN(m: Nat, r: Nat) -> Real:
        return amul(r, b1(m, 0), b1(m, r), arad(b1(m, 1), b1(m, 2), b1(m, 3), b1(m, 4)), b1(m, 0), b1(m, r), arad(b1(m, 1), b1(m, 2), b1(m, 3), b1(m, 4))) + amul(r, b2(m, 0), b2(m, r), arad(b2(m, 1), b2(m, 2), b2(m, 3), b2(m, 4)), b2(m, 0), b2(m, r), arad(b2(m, 1), b2(m, 2), b2(m, 3), b2(m, 4)))
    @table(3, 6)
    def bI(m: Nat, r: Nat) -> Real:
        return ainv(r, bA(m, 0), bA(m, r), arad(bA(m, 1), bA(m, 2), bA(m, 3), bA(m, 4)))
    @table(6)
    def bF(r: Nat) -> Real:
        return asm(r, 2) * bE(5, r) + asm(r, -2) * bE(8, r) + sum(asm(r, M_ke(f)) * bQ(f, r) for f in range(2)) + sum(asm(r, bh(m)**2) * sum(M_ES(i, g + 1, 1 - m, 2, 0, r) for g in range(4)) + asm(r, -M_Om(m)) * amul(r, bX(m, 0), bX(m, r), arad(bX(m, 1), bX(m, 2), bX(m, 3), bX(m, 4)), bX(m, 0), bX(m, r), arad(bX(m, 1), bX(m, 2), bX(m, 3), bX(m, 4))) + sum(asm(r, -M_kw(f, m)) * amul(r, bD(f, m, 0), bD(f, m, r), arad(bD(f, m, 1), bD(f, m, 2), bD(f, m, 3), bD(f, m, 4)), bD(f, m, 0), bD(f, m, r), arad(bD(f, m, 1), bD(f, m, 2), bD(f, m, 3), bD(f, m, 4))) for f in range(2)) + asm(r, -1) * amul(r, bN(m, 0), bN(m, r), arad(bN(m, 1), bN(m, 2), bN(m, 3), bN(m, 4)), bI(m, 0), bI(m, r), arad(bI(m, 1), bI(m, 2), bI(m, 3), bI(m, 4))) for m in range(3))
    return min(bF(0) - arad(bF(1), bF(2), bF(3), bF(4)), min(bA(0, 0) - arad(bA(0, 1), bA(0, 2), bA(0, 3), bA(0, 4)), min(bA(1, 0) - arad(bA(1, 1), bA(1, 2), bA(1, 3), bA(1, 4)), bA(2, 0) - arad(bA(2, 1), bA(2, 2), bA(2, 3), bA(2, 4)))))
assert all(M_clo(M_bc(k, M_nB()), k) <= (-60 if k == 0 else 0) and 61 <= M_chi(M_bc(k, M_nB()), k) for k in range(3)) # h_root
assert all((M_bs(i) == 3 and 0 < M_bx(i)) or (M_bs(i) < 3 and 0 < i and all(M_clo(M_bc(k, i - 1 - M_bk(i)), k) <= M_clo(M_bc(k, i), k) and M_chi(M_bc(k, i), k) <= M_chi(M_bc(k, i - 1), k) and ((k == M_bs(i) and M_clo(M_bc(k, i - 1), k) <= M_chi(M_bc(k, i - 1 - M_bk(i)), k)) or (M_bc(k, i - 1) == M_bc(k, i) and M_bc(k, i - 1 - M_bk(i)) == M_bc(k, i))) for k in range(3))) for i in range(M_nB() + 1)) # h_tree
#INT
def M_nS() -> Nat: ...
def M_nU(p: Nat) -> Nat: ...
def M_nZ(p: Nat) -> Nat: ...
def M_ud(p: Nat, r: Nat, u: Nat) -> Nat: ...
def M_zd(p: Nat, r: Nat, z: Nat) -> Nat: ...
def M_li(A: Nat, l: Nat, M: Nat, a: Nat) -> Nat: ...
def M_fi(p: Nat, m: Nat, n: Nat, k: Nat) -> Nat: ...
def M_sbd(S: Nat, r: Nat) -> Nat: ...
def M_nSP() -> Nat: ...
def M_spk(q: Nat, r: Nat) -> Nat: ...
def M_nP() -> Nat: ...
def M_ppk(p: Nat, r: Nat) -> Nat: ...
def M_nE() -> Nat: ...
def M_epk(e: Nat, r: Nat) -> Nat: ...
def M_pix(e: Nat, j: Nat, k: Nat) -> Nat: ...
def M_eix(t: Nat, f: Nat, g: Nat) -> Nat: ...
def M_n1() -> Nat: ...
def M_n2() -> Nat: ...
def M_n3() -> Nat: ...
def M_k1(r: Nat, q: Nat) -> Nat: ...
def M_k2(r: Nat, q: Nat) -> Nat: ...
def M_k3(q: Nat) -> Nat: ...
def M_o1(q: Nat) -> Nat: ...
def M_o2(S: Nat, R: Nat, m: Nat) -> Nat: ...
def M_o3(q: Nat) -> Nat: ...
def M_wv(r: Nat) -> Real:
    return sel(r, M_wp(0), M_wp(1), 0, 0)
@table(M_nS(), 4)
def M_shl(S: Nat, r: Nat) -> Real:
    return sel(r, la(S % 4, S // 4), la(S % 4, S // 4), (la(S % 4, S // 4) - 0.325) * M_xa(S % 4), (la(S % 4, S // 4) + 0.325) * M_xa(S % 4)) if S % 4 < 3 else sel(r, M_os(S // 4, 0), M_os(S // 4, 1), 0, 0)
assert all(1 / 50 <= M_shl(S, r) - M_wp(r) for S in range(M_nS()) for r in range(2)) # h_S
def M_gl(f: Nat, j: Nat, r: Nat) -> Real:
    return sel(r, M_fp(f, j, 0), M_fp(f, j, 1), M_fp(f, j, 0) * M_fp(f, j, 2), M_fp(f, j, 0) * M_fp(f, j, 2))
def M_gco(f: Nat, j: Nat) -> Real:
    return M_fp(f, j, 3) * exp(-M_fp(f, j, 0) * M_fp(f, j, 2)**2)
@table(M_nP(), 4)
def M_ppar(p: Nat, r: Nat) -> Real:
    return M_gl(M_ppk(p, 1), M_ppk(p, 2), r) + M_gl(M_ppk(p, 3), M_ppk(p, 4), r) + 2 * (real(M_ppk(p, 0)) - 1) * M_wv(r)
@table(M_nP())
def M_pco(p: Nat) -> Real:
    return M_gco(M_ppk(p, 1), M_ppk(p, 2)) * M_gco(M_ppk(p, 3), M_ppk(p, 4))
def M_par(q: Nat, p: Nat, r: Nat) -> Real:
    return M_shl(M_spk(q, 0), r if r < 2 else 5 - r) + M_shl(M_spk(q, 1), r) + M_ppar(p, r)
@table(M_nSP(), M_nP(), 4)
def M_gq(q: Nat, p: Nat, r: Nat) -> Real:
    return (1 if r == 0 else (M_par(q, p, 3) if r == 1 else (M_par(q, p, 2) if r == 2 else M_par(q, p, 2) * M_par(q, p, 3)))) / M_par(q, p, 0)
@table(M_n1(), M_nP())
def M_ZT(q: Nat, p: Nat) -> Real:
    return M_pco(p) * (pi * M_gq(M_k1(0, q), p, 0) * exp(M_gq(M_k1(0, q), p, 3))) * zmo(M_k1(1, q), M_par(M_k1(0, q), p, 1))
@table(M_n2(), M_nP())
def M_ET(q: Nat, p: Nat) -> Real:
    return wmo(M_k2(1, q), M_k2(2, q), M_gq(M_k2(0, q), p, 0), M_gq(M_k2(0, q), p, 1), M_gq(M_k2(0, q), p, 2), M_gq(M_k2(0, q), p, 3))
def M_Mo0(a: Nat, b: Nat, e: Nat) -> Real:
    return sum(M_ET(a, M_pix(e, j, k)) * M_ZT(b, M_pix(e, j, k)) for j in range(M_fn(M_epk(e, 1))) for k in range(M_fn(M_epk(e, 2))))
@table(M_n3(), M_nE())
def M_Mo(q: Nat, e: Nat) -> Real:
    return M_Mo0(M_k3(q), M_o1(M_k2(0, M_k3(q))) + (q - M_o3(M_k3(q))), e)
assert all(M_ppk(M_pix(e, j, k), 0) == M_epk(e, 0) and ((M_ppk(M_pix(e, j, k), 1) == M_epk(e, 1) and M_ppk(M_pix(e, j, k), 2) == j and M_ppk(M_pix(e, j, k), 3) == M_epk(e, 2) and M_ppk(M_pix(e, j, k), 4) == k) or (M_ppk(M_pix(e, j, k), 3) == M_epk(e, 1) and M_ppk(M_pix(e, j, k), 4) == j and M_ppk(M_pix(e, j, k), 1) == M_epk(e, 2) and M_ppk(M_pix(e, j, k), 2) == k)) for e in range(M_nE()) for j in range(M_fn(M_epk(e, 1))) for k in range(M_fn(M_epk(e, 2)))) # h_pix
assert all(not (t == 0 or f == 0 or g == 0 or (f == 6 and g == 6)) or (M_eix(t, f, g) < M_nE() and M_epk(M_eix(t, f, g), 0) == t and M_epk(M_eix(t, f, g), 1) == min(f, g) and M_epk(M_eix(t, f, g), 2) == max(f, g)) for t in range(2) for f in range(7) for g in range(7)) # h_eix
assert all(M_sbd(S, 0) == 0 or M_sbd(R, 0) == 0 or all(M_sbd(S, 3) + M_sbd(R, 3) < m + n + 2 * k or (M_k3(M_o3(M_o2(S, R, m) + n) + k) == M_o2(S, R, m) + n and M_k2(1, M_o2(S, R, m) + n) == m and M_k2(2, M_o2(S, R, m) + n) == n and M_spk(M_k2(0, M_o2(S, R, m) + n), 0) == S and M_spk(M_k2(0, M_o2(S, R, m) + n), 1) == R and M_k1(0, M_o1(M_k2(0, M_o2(S, R, m) + n)) + k) == M_k2(0, M_o2(S, R, m) + n) and M_k1(1, M_o1(M_k2(0, M_o2(S, R, m) + n)) + k) == k) for m in range(M_sbd(S, 1) + M_sbd(R, 0) - 1) for n in range(M_sbd(S, 0) + M_sbd(R, 1) - 1) for k in range((M_sbd(S, 2) + M_sbd(R, 2)) // 2 + 1)) for S in range(M_nS()) for R in range(S + 1)) # h_slot
def M_fs(p: Nat, i: Nat) -> Nat:
    return (3 if M_ud(p, 0, i) == 3 else 4 * M_ud(p, 3, i) + M_ud(p, 0, i)) if i < M_nU(p) else M_zd(p, 0, (i - M_nU(p)) % M_nZ(p))
def M_nt(p: Nat, i: Nat) -> Nat:
    return ((M_ud(p, 1, i) + 1) * (M_ud(p, 3, i) + 1) if M_ud(p, 0, i) == 3 else lkn(M_ud(p, 1, i), M_ud(p, 2, i))) if i < M_nU(p) else (46 if i < M_nU(p) + M_nZ(p) else 1)
@table(2, M_nU(0) + 2 * M_nZ(0), 46, 4)
def M_ti(p: Nat, i: Nat, x: Nat, r: Nat) -> Nat:
    return (seln(r, 6, M_ud(p, 1, i) - x // (M_ud(p, 3, i) + 1), M_ud(p, 2, i) - x // (M_ud(p, 3, i) + 1), M_ud(p, 3, i) - x % (M_ud(p, 3, i) + 1)) if M_ud(p, 0, i) == 3 else lki(M_ud(p, 1, i), M_ud(p, 2, i), x, r)) if i < M_nU(p) else opi(M_zd(p, 1, (i - M_nU(p)) % M_nZ(p)), M_zd(p, 2, (i - M_nU(p)) % M_nZ(p)), M_zd(p, 3, (i - M_nU(p)) % M_nZ(p)), x if i < M_nU(p) + M_nZ(p) else 0, r)
def M_fnn(m: Nat, n: Nat, k: Nat) -> Real:
    return pi / (2 * M_os(0, 0)) * sqrt(pi / (2 * M_os(0, 1))) * ((1 / (2 * M_os(0, 0)))**m * factorial(m) * ((1 / (2 * M_os(0, 0)))**n * factorial(n)) * ((1 / (4 * M_os(0, 1)))**k * factorial(k)))
def M_gga(f: Nat) -> Real:
    return 0.325 if f == 0 else 0
def M_oc(S: Nat, m: Nat, n: Nat, k: Nat, f: Nat, d: Nat) -> Real:
    return 1 if f == 5 else opc(d, m, n, k, M_shl(S, 0) - M_gga(f), M_shl(S, 0) + M_gga(f), M_shl(S, 2) + 0.325 * M_fp(f, 0, 2), M_shl(S, 3) - 0.325 * M_fp(f, 0, 2), M_shl(S, 1), M_fp(f, 0, 0), M_fp(f, 0, 1), M_fp(f, 0, 0) * M_fp(f, 0, 2))
@table(2, M_nU(0) + 2 * M_nZ(0), 46)
def M_tc(p: Nat, i: Nat, x: Nat) -> Real:
    return (1 / sqrt(M_fnn(M_ud(p, 1, i), M_ud(p, 2, i), 2 * M_ud(p, 3, i) + p)) * (wk(M_ud(p, 1, i), M_ud(p, 2, i), x // (M_ud(p, 3, i) + 1)) * (-(1 / (2 * M_os(0, 0))))**(x // (M_ud(p, 3, i) + 1)) * hec(2 * M_ud(p, 3, i) + p, x % (M_ud(p, 3, i) + 1), 1 / (4 * M_os(0, 1)))) if M_ud(p, 0, i) == 3 else lc(M_ud(p, 0, i), M_ud(p, 1, i), M_ud(p, 3, i)) * exp(-la(M_ud(p, 0, i), M_ud(p, 3, i)) * M_xa(M_ud(p, 0, i))**2) * sqrt(shw(M_ud(p, 1, i), M_ud(p, 2, i)) / (4 * pi)) * lkc(M_ud(p, 1, i), M_ud(p, 2, i), x, M_xa(M_ud(p, 0, i)))) if i < M_nU(p) else (M_oc(M_zd(p, 0, i - M_nU(p)), M_zd(p, 1, i - M_nU(p)), M_zd(p, 2, i - M_nU(p)), 2 * M_zd(p, 3, i - M_nU(p)) + p, x // 9, x % 9) if i < M_nU(p) + M_nZ(p) else 1)
assert all(M_fs(p, i) < M_nS() and all(M_ti(p, i, x, 0) < 7 and M_ti(p, i, x, 1) < M_sbd(M_fs(p, i), 0) and M_ti(p, i, x, 2) < M_sbd(M_fs(p, i), 1) and 2 * M_ti(p, i, x, 3) + p <= M_sbd(M_fs(p, i), 2) and M_ti(p, i, x, 1) + M_ti(p, i, x, 2) + 2 * M_ti(p, i, x, 3) + p <= M_sbd(M_fs(p, i), 3) and (M_ti(p, i, x, 0) == 0 or (i < M_nU(p) + M_nZ(p) and (M_nU(p) <= i or M_ti(p, i, x, 0) == 6))) for x in range(M_nt(p, i))) for p in range(2) for i in range(M_nU(p) + 2 * M_nZ(p))) # h_t
def M_Gr0(t: Nat, p: Nat, i: Nat, j: Nat, S: Nat, R: Nat, n: Nat) -> Real:
    return sum(0 if M_tc(p, i, x) == 0 else M_tc(p, i, x) * sum(M_tc(p, j, y) * M_Mo(M_o3(M_o2(S, R, M_ti(p, i, x, 2) + M_ti(p, j, y, 1)) + (M_ti(p, i, x, 1) + M_ti(p, j, y, 2))) + (M_ti(p, i, x, 3) + M_ti(p, j, y, 3) + p), M_eix(t, M_ti(p, i, x, 0), M_ti(p, j, y, 0))) for y in range(n)) for x in range(M_nt(p, i)))
def M_nX() -> Nat: ...
def M_xd(p: Nat, e: Nat, r: Nat) -> Nat: ...
def M_xi(p: Nat, j: Nat, y: Nat) -> Nat: ...
def M_xl(p: Nat, i: Nat) -> Nat: ...
def M_H1(p: Nat, i: Nat, S: Nat, R: Nat, g: Nat, m: Nat, n: Nat, k: Nat) -> Real:
    return sum(0 if M_tc(p, i, x) == 0 else M_tc(p, i, x) * M_Mo(M_o3(M_o2(S, R, M_ti(p, i, x, 2) + m) + (M_ti(p, i, x, 1) + n)) + (M_ti(p, i, x, 3) + k + p), M_eix(0, M_ti(p, i, x, 0), g)) for x in range(M_nt(p, i)))
@table(2, M_nU(0) + M_nZ(0), M_nX())
def M_HT(p: Nat, i: Nat, e: Nat) -> Real:
    return M_H1(p, i, M_fs(p, i), M_xd(p, e, 4), M_xd(p, e, 0), M_xd(p, e, 1), M_xd(p, e, 2), M_xd(p, e, 3)) if e < M_xl(p, i) else 0
def M_H2(p: Nat, i: Nat, e: Nat, R: Nat, g: Nat, m: Nat, n: Nat, k: Nat) -> Real:
    return M_HT(p, i, e) if e < M_xl(p, i) and M_xd(p, e, 4) == R and M_xd(p, e, 0) == g and M_xd(p, e, 1) == m and M_xd(p, e, 2) == n and M_xd(p, e, 3) == k else M_H1(p, i, M_fs(p, i), R, g, m, n, k)
def M_Gr1(t: Nat, p: Nat, i: Nat, j: Nat, R: Nat, n: Nat) -> Real:
    return sum(M_tc(p, j, y) * M_H2(p, i, M_xi(p, j, y), R, M_ti(p, j, y, 0), M_ti(p, j, y, 1), M_ti(p, j, y, 2), M_ti(p, j, y, 3)) for y in range(n)) if t == 0 else M_Gr0(t, p, i, j, M_fs(p, i), R, n)
def M_Gr(t: Nat, p: Nat, i: Nat, j: Nat) -> Real:
    return M_Gr1(t, p, i, j, M_fs(p, j), M_nt(p, j)) if M_fs(p, j) <= M_fs(p, i) else M_Gr1(t, p, j, i, M_fs(p, i), M_nt(p, i))
def M_fen(m: Nat, n: Nat, k: Nat) -> Real:
    return 4 * M_ka(0) * (M_os(0, 0) + 0.325) * m + 4 * M_ka(0) * (M_os(0, 0) - 0.325) * n + 4 * M_ka(1) * M_os(0, 1) * k
assert M_EA() <= M_fen(8, 0, 0) and M_EA() <= M_fen(0, 80, 0) and M_EA() <= M_fen(0, 0, 8) # h_E
assert all(M_EA() <= M_fen(m, n, 2 * k + p) or (M_fi(p, m, n, k) < M_nU(p) and M_ud(p, 0, M_fi(p, m, n, k)) == 3 and M_ud(p, 1, M_fi(p, m, n, k)) == m and M_ud(p, 2, M_fi(p, m, n, k)) == n and M_ud(p, 3, M_fi(p, m, n, k)) == k) for p in range(2) for m in range(8) for n in range(80) for k in range(4)) # h_fi
assert all(M_li(A, l, M, a) < M_nU(M % 2) and M_ud(M % 2, 0, M_li(A, l, M, a)) == A and M_ud(M % 2, 1, M_li(A, l, M, a)) == l and M_ud(M % 2, 2, M_li(A, l, M, a)) == M and M_ud(M % 2, 3, M_li(A, l, M, a)) == a for A in range(3) for l in range(6) for M in range(2 * l + 1) for a in range(nl(A, l))) # h_li
@table(2, M_nU(0))
def M_Dg(p: Nat, u: Nat) -> Real:
    return max(0, M_EA() - M_fen(M_ud(p, 1, u), M_ud(p, 2, u), 2 * M_ud(p, 3, u) + p)) / 2 if M_ud(p, 0, u) == 3 else 0
@table(2, M_nU(0) + M_nZ(0), M_nU(0) + M_nZ(0))
def M_KT(p: Nat, i: Nat, j: Nat) -> Real:
    return M_Gr(0, p, i, j) / M_wc() - (M_Gr(1, p, j + M_nZ(p), i) if M_nU(p) <= j else 0) if j <= i and i < M_nU(p) + M_nZ(p) else 0
@table(2, M_nU(0), M_nZ(0))
def M_BT(p: Nat, u: Nat, z: Nat) -> Real:
    return M_Gr(1, p, u, M_nU(p) + z + M_nZ(p))
@table(2, M_nU(0), M_nU(0))
def M_ST(p: Nat, u: Nat, v: Nat) -> Real:
    return M_Gr(1, p, u, v) if u < M_nU(p) and v < M_nU(p) else 0
#CHI
def M_zn(p: Nat, z: Nat) -> Nat: ...
def M_zi(p: Nat, z: Nat, y: Nat) -> Nat: ...
def M_zc(p: Nat, z: Nat, y: Nat) -> Real: ...
def M_ch0(p: Nat, u: Nat, z: Nat) -> Real: ...
def M_eta() -> Real: ...
@table(M_nS())
def M_zsc(S: Nat) -> Real:
    return exp(-M_shl(S, 0) * M_xa(S % 4)**2) if S % 4 < 3 else 1
#END
@table(2, M_nU(0), M_nZ(0))
def M_ch(p: Nat, u: Nat, z: Nat) -> Real:
    return M_zsc(M_zd(p, 0, z)) * sum(M_zc(p, z, y) * M_ch0(p, u, M_zi(p, z, y)) for y in range(M_zn(p, z)))
@table(2, M_nU(0), M_nU(0))
def M_P0(p: Nat, v: Nat, u: Nat) -> Real:
    return sum(M_BT(p, v, z) * M_ch(p, u, z) for z in range(M_nZ(p)))
@table(2, M_nU(0), M_nU(0) + M_nZ(0))
def M_YT(p: Nat, u: Nat, i: Nat) -> Real:
    return M_Dg(p, i) * M_P0(p, i, u) - delta(i, u) if i < M_nU(p) else M_ch(p, u, (i - M_nU(p)) % M_nZ(p))
@table(2, M_nU(0), M_nU(0) + M_nZ(0))
def M_KY(p: Nat, v: Nat, i: Nat) -> Real:
    return 2 * sum(M_KT(p, i, j) * M_YT(p, v, j) for j in range(i)) + M_KT(p, i, i) * M_YT(p, v, i) if v < M_nU(p) and i < M_nU(p) + M_nZ(p) else 0
@table(2, M_nU(0), M_nU(0))
def M_Gq(p: Nat, u: Nat, v: Nat) -> Real:
    return 2 * M_P0(p, u, v) - sum(M_Dg(p, w) * (M_P0(p, w, u) * M_P0(p, w, v)) for w in range(M_nU(p))) + sum(M_YT(p, u, i) * M_KY(p, v, i) for i in range(M_nU(p) + M_nZ(p)))
@table(2, M_nU(0), M_nU(0))
def M_Gm(p: Nat, u: Nat, v: Nat) -> Real:
    return 1 / 2 * (M_Gq(p, u, v) + M_Gq(p, v, u)) + 2 * M_eta() * delta(u, v)
#FIN
def M_npv(s: Nat, p: Nat) -> Nat: ...
def M_pv(s: Nat, p: Nat, k: Nat, u: Nat) -> Real: ...
def M_Qb(p: Nat, w: Nat, u: Nat) -> Real: ...
assert 0 < M_eta() and all(psd(M_nU(p), lambda u, v: M_Gm(p, u, v) - M_eta() * delta(u, v)) for p in range(2)) # h_G
@table(2, M_nU(0), M_nU(0))
def M_SQ(p: Nat, w: Nat, u: Nat) -> Real:
    return 2 * M_Gm(p, w, u) - sum(M_ST(p, w, v) * M_Qb(p, v, u) for v in range(M_nU(p)))
@table(2, 2, 20, M_nU(0))
def M_PG(s: Nat, p: Nat, k: Nat, u: Nat) -> Real:
    return sum(M_pv(s, p, k, v) * M_Gm(p, v, u) for v in range(M_nU(p)))
def M_RM0(s: Nat, p: Nat, u: Nat, v: Nat) -> Real: ...
@table(2, 2, M_nU(0), M_nU(0))
def M_RM(s: Nat, p: Nat, u: Nat, v: Nat) -> Real:
    return M_RM0(s, p, max(u, v), min(u, v))
@table(2, 2, M_nU(0), M_nU(0))
def M_RG(s: Nat, p: Nat, v: Nat, w: Nat) -> Real:
    return sum(M_RM(s, p, w, u) * M_Gm(p, u, v) for u in range(M_nU(p))) if v < M_nU(p) and w < M_nU(p) else 0
assert all(psd(M_nU(p), lambda u, v: sum(M_Gm(p, w, u) * M_RG(s, p, v, w) for w in range(M_nU(p))) + 2 * M_Gm(p, u, v) - M_Gq(p, u, v) - sum(M_Dg(p, w) * (M_Gm(p, w, u) * M_Gm(p, w, v)) for w in range(M_nU(p))) + 1.3 * (1 - real(s)) * sum(M_Qb(p, w, u) * M_SQ(p, w, v) for w in range(M_nU(p))) + sum(M_PG(s, p, k, u) * M_PG(s, p, k, v) for k in range(M_npv(s, p))) + sum(sum(RL(A, s, l, a, b) * (M_Gm(p, M_li(A, l, M, a), u) * M_Gm(p, M_li(A, l, M, b), v)) for a in range(nl(A, l) if M % 2 == p else 0) for b in range(nl(A, l))) for A in range(3) for l in range(6) for M in range(2 * l + 1))) for s in range(2) for p in range(2)) # h_fin
M_cost = sum(sum(M_pv(s, p, k, u) * M_pv(s, p, k, v) * M_ST(p, u, v) for u in range(M_nU(p)) for v in range(M_nU(p))) for s in range(2) for p in range(2) for k in range(M_npv(s, p)))
#BO
def M_oa(r: Nat) -> Real: ...
def M_onY(e: Nat) -> Nat: ...
def M_oyd(e: Nat, y: Nat, r: Nat) -> Nat: ...
def M_oyi(e: Nat, k: Nat, m: Nat, n: Nat, z: Nat) -> Nat: ...
def M_oys(e: Nat, y: Nat) -> Nat: ...
def M_onW(p: Nat) -> Nat: ...
def M_onx(p: Nat) -> Nat: ...
def M_owd(p: Nat, w: Nat, r: Nat) -> Nat: ...
def M_owi(p: Nat, k: Nat, m: Nat, n: Nat, z: Nat) -> Nat: ...
def M_oln(p: Nat, l: Nat) -> Nat: ...
def M_olw(p: Nat, l: Nat, j: Nat) -> Nat: ...
def M_olj(p: Nat, w: Nat) -> Nat: ...
def M_omx() -> Nat: ...
def M_oJ(q: Nat) -> Nat: ...
def M_opp(q: Nat, b: Nat) -> Nat: ...
def M_oi(q: Nat, b: Nat, c: Nat) -> Nat: ...
def M_onB(p: Nat) -> Nat: ...
def M_od(p: Nat, i: Nat, r: Nat) -> Nat: ...
def M_om(q: Nat, b: Nat, c: Nat, x: Nat) -> Real: ...
def M_oZ(q: Nat, b: Nat, y: Nat) -> Real: ...
def M_oE(q: Nat, a: Nat, b: Nat) -> Real: ...
def M_osg(q: Nat) -> Real:
    return real(1) if q % 2 == 0 else -real(1)
def M_oP(q: Nat, b: Nat, c: Nat) -> Nat:
    return (M_opp(q, b) + (0 if c == 0 else q // 2)) % 2
def M_ol(p: Nat, w: Nat) -> Nat:
    return 30 + M_owd(p, w, 2) - M_owd(p, w, 1)
@table(11, 4)
def M_og(k: Nat, r: Nat) -> Real:
    return M_oa(r) + (tk(k) if k < 10 else 0) if r < 2 else 0
@table(2, 2, M_onY(0), M_onx(0))
def M_opw(e: Nat, p: Nat, y: Nat, x: Nat) -> Nat:
    return M_owi(p, M_oyd(e, y, 0), M_oyd(e, y, 1) + M_owd((p + e) % 2, x, 1), M_oyd(e, y, 2) + M_owd((p + e) % 2, x, 2), M_oyd(e, y, 3) + M_owd((p + e) % 2, x, 3) + (e - p))
def M_oi0(e: Nat, p: Nat, w: Nat, x: Nat, y: Nat) -> Nat:
    return y if M_opw(e, p, y, x) == w else M_onY(e)
@table(2, 2, M_onW(0), M_onx(0))
def M_oiy(e: Nat, p: Nat, w: Nat, x: Nat) -> Nat:
    return M_oi0(e, p, w, x, M_oyi(e, M_owd(p, w, 0), M_owd(p, w, 1) - M_owd((p + e) % 2, x, 1), M_owd(p, w, 2) - M_owd((p + e) % 2, x, 2), M_owd(p, w, 3) - M_owd((p + e) % 2, x, 3) - (e - p)))
assert all(1 / 50 <= M_oa(r) and M_onx(r) <= M_onW(r) and all(M_owd(r, x, 0) == 10 for x in range(M_onx(r))) for r in range(2)) and all(sn(2, k) == 0 for k in range(10)) # h_oa
assert all(M_oyd(e, y, 0) < 10 and 1 / 50 <= tk(M_oyd(e, y, 0)) and M_oyi(e, M_oyd(e, y, 0), M_oyd(e, y, 1), M_oyd(e, y, 2), M_oyd(e, y, 3)) == y for e in range(2) for y in range(M_onY(e))) # h_oy
assert all(M_oys(e, y) < M_onY(e) and M_oys(e, M_oys(e, y)) == y and M_oyd(e, M_oys(e, y), 0) == M_oyd(e, y, 0) and M_oyd(e, M_oys(e, y), 1) == M_oyd(e, y, 2) and M_oyd(e, M_oys(e, y), 2) == M_oyd(e, y, 1) and M_oyd(e, M_oys(e, y), 3) == M_oyd(e, y, 3) for e in range(2) for y in range(M_onY(e))) # h_os
assert all(M_oZ(q, b, M_oys(q // 2, y)) == M_osg(q) * M_oZ(q, b, y) for q in range(4) for b in range(M_oJ(q)) for y in range(M_onY(q // 2))) # h_oZ
assert all(M_opw(e, p, y, x) < M_onW(p) and M_oiy(e, p, M_opw(e, p, y, x), x) == y and M_owd(p, M_opw(e, p, y, x), 0) == M_oyd(e, y, 0) and M_owd(p, M_opw(e, p, y, x), 1) == M_oyd(e, y, 1) + M_owd((p + e) % 2, x, 1) and M_owd(p, M_opw(e, p, y, x), 2) == M_oyd(e, y, 2) + M_owd((p + e) % 2, x, 2) and 2 * M_owd(p, M_opw(e, p, y, x), 3) + p == 2 * M_oyd(e, y, 3) + e + (2 * M_owd((p + e) % 2, x, 3) + (p + e) % 2) for e in range(2) for p in range(2) for x in range(M_onx((p + e) % 2)) for y in range(M_onY(e))) # h_opw
assert all(M_onY(e) <= M_oiy(e, p, w, x) or M_opw(e, p, M_oiy(e, p, w, x), x) == w for e in range(2) for p in range(2) for x in range(M_onx((p + e) % 2)) for w in range(M_onW(p))) # h_oiy
assert all(M_olj(p, w) < M_oln(p, M_ol(p, w)) and M_olw(p, M_ol(p, w), M_olj(p, w)) == w and all(M_olw(p, M_ol(p, w), j) < M_onW(p) and M_ol(p, M_olw(p, M_ol(p, w), j)) == M_ol(p, w) and M_olj(p, M_olw(p, M_ol(p, w), j)) == j for j in range(M_oln(p, M_ol(p, w)))) for p in range(2) for w in range(M_onW(p))) # h_ol
assert all(M_oi(q, b, c) < M_onB(M_oP(q, b, c)) and M_od(M_oP(q, b, c), M_oi(q, b, c), 0) == q and M_od(M_oP(q, b, c), M_oi(q, b, c), 1) == b and M_od(M_oP(q, b, c), M_oi(q, b, c), 2) == c for q in range(4) for b in range(M_oJ(q)) for c in range(2)) # h_od
assert all(psd(M_oJ(q), lambda a, b: delta(a, b) - (sum(M_oE(q, c, a) * M_oE(q, c, b) for c in range(M_oJ(q))) + sum(M_oZ(q, a, y) * M_oZ(q, b, y) for y in range(M_onY(q // 2))))) for q in range(4)) # h_oE
def M_oyw(k: Nat, m: Nat, n: Nat, z: Nat) -> Real:
    return 0.9999999 * (ck(k) / 2 * (tk(k)**m / factorial(m) * (tk(k)**n / factorial(n) * ((2 * tk(k))**z / factorial(z)))))
@table(2, M_onY(0))
def M_oyn(e: Nat, y: Nat) -> Real:
    return sqrt(M_oyw(M_oyd(e, y, 0), M_oyd(e, y, 1), M_oyd(e, y, 2), 2 * M_oyd(e, y, 3) + e))
@table(4, M_oJ(0), M_onY(0))
def M_oG(q: Nat, b: Nat, y: Nat) -> Real:
    return M_oZ(q, b, y) * M_oyn(q // 2, y)
def M_oT(p: Nat, q: Nat, b: Nat, c: Nat, w: Nat) -> Real:
    return sum(M_om(q, b, 1 - c, x) * M_oG(q, b, M_oiy(q // 2, p, w, x)) if M_oiy(q // 2, p, w, x) < M_onY(q // 2) else 0 for x in range(M_onx((p + q // 2) % 2)))
@table(2, 2 * M_onB(0), M_onW(0))
def M_oco(p: Nat, a: Nat, w: Nat) -> Real:
    return (M_om(M_od(p, a // 2, 0), M_od(p, a // 2, 1), M_od(p, a // 2, 2), w) if w < M_onx(p) else 0) if a % 2 == 0 else M_oT(p, M_od(p, a // 2, 0), M_od(p, a // 2, 1), M_od(p, a // 2, 2), w)
def M_omo(a: Real, b: Real, c: Real, d: Real, m: Nat, n: Nat, k: Nat) -> Real:
    return wmo(m, n, 1 / a, d / a, c / a, c * d / a) * (pi * (1 / a) * exp(c * d / a) * zmo(k, b))
def M_oW0(p: Nat, w: Nat, v: Nat) -> Real:
    return M_omo(M_og(M_owd(p, w, 0), 0) + M_og(M_owd(p, v, 0), 0), M_og(M_owd(p, w, 0), 1) + M_og(M_owd(p, v, 0), 1), M_og(M_owd(p, w, 0), 2) + M_og(M_owd(p, v, 0), 2), M_og(M_owd(p, w, 0), 3) + M_og(M_owd(p, v, 0), 3), M_owd(p, w, 2) + M_owd(p, v, 1), M_owd(p, w, 1) + M_owd(p, v, 2), M_owd(p, w, 3) + M_owd(p, v, 3) + p)
@table(2, M_onW(0), M_omx())
def M_oWW(p: Nat, w: Nat, j: Nat) -> Real:
    return M_oW0(p, w, M_olw(p, M_ol(p, w), j))
def M_oh(k: Nat, S: Nat, f: Nat, j: Nat, r: Nat) -> Real:
    return M_og(k, r) + (M_shl(S, r) + M_gl(f, j, r))
def M_oq0(a: Real, c: Real, d: Real, r: Nat) -> Real:
    return sel(r, 1 / a, d / a, c / a, c * d / a)
@table(11, M_nS(), 7, 4, 4)
def M_oq(k: Nat, S: Nat, f: Nat, j: Nat, r: Nat) -> Real:
    return M_oq0(M_oh(k, S, f, j, 0), M_oh(k, S, f, j, 2), M_oh(k, S, f, j, 3), r)
@table(11, M_nS(), 7, 4, 14)
def M_oz(k: Nat, S: Nat, f: Nat, j: Nat, z: Nat) -> Real:
    return pi * M_oq(k, S, f, j, 0) * exp(M_oq(k, S, f, j, 3)) * zmo(z, M_oh(k, S, f, j, 1))
def M_oU(k: Nat, S: Nat, f: Nat, m: Nat, n: Nat, z: Nat) -> Real:
    return sum(M_gco(f, j) * (wmo(m, n, M_oq(k, S, f, j, 0), M_oq(k, S, f, j, 1), M_oq(k, S, f, j, 2), M_oq(k, S, f, j, 3)) * M_oz(k, S, f, j, z)) for j in range(M_fn(f)))
@table(2, M_nU(0), M_onW(0))
def M_oUW(p: Nat, u: Nat, w: Nat) -> Real:
    return sum(0 if M_tc(p, u, x) == 0 else M_tc(p, u, x) * M_oU(M_owd(p, w, 0), M_fs(p, u), M_ti(p, u, x, 0), M_owd(p, w, 2) + M_ti(p, u, x, 1), M_owd(p, w, 1) + M_ti(p, u, x, 2), M_owd(p, w, 3) + M_ti(p, u, x, 3) + p) for x in range(M_nt(p, u))) if u < M_nU(p) else 0
def M_oV0(p: Nat, a: Nat, w: Nat, l: Nat) -> Real:
    return sum(M_oco(p, a, M_olw(p, l, j)) * M_oWW(p, w, j) for j in range(M_oln(p, l)))
@table(2, 2 * M_onB(0), M_onW(0))
def M_oVW(p: Nat, a: Nat, w: Nat) -> Real:
    return M_oV0(p, a, w, M_ol(p, w))
def M_ole(p: Nat, a: Nat) -> Nat:
    return M_onx(p) if a % 2 == 0 else M_onW(p)
def M_oVV(p: Nat, a: Nat, b: Nat) -> Real:
    return sum(M_oco(p, a, w) * M_oVW(p, b, w) for w in range(M_ole(p, a)))
def M_oVU(p: Nat, a: Nat, u: Nat) -> Real:
    return sum(M_oco(p, a, w) * M_oUW(p, u, w) for w in range(M_ole(p, a)))
def M_oN(s: Nat, p: Nat) -> Nat:
    return M_nU(p) + s * (2 * M_onB(p))
@table(2, M_oN(1, 0), M_oN(1, 0))
def M_oG1(p: Nat, i: Nat, j: Nat) -> Real:
    return (M_ST(p, i, j) if i < M_nU(p) else (M_oVU(p, i - M_nU(p), j) if j < M_nU(p) else (M_oVV(p, i - M_nU(p), j - M_nU(p)) if (i - M_nU(p)) % 2 == 0 else M_oVV(p, j - M_nU(p), i - M_nU(p))))) if j <= i and i < M_oN(1, p) else 0
#BF
def M_oe() -> Real: ...
def M_ot() -> Real: ...
@table(2, M_oN(1, 0), M_oN(1, 0))
def M_oGm(p: Nat, j: Nat, i: Nat) -> Real:
    return M_oG1(p, max(i, j), min(i, j)) + M_ot() * delta(i, j)
def M_oS(q: Nat, a: Nat, d: Nat, b: Nat, c: Nat) -> Real:
    return M_oVV(M_oP(q, b, c), 2 * M_oi(q, a, d), 2 * M_oi(q, b, c)) if M_oP(q, a, d) == M_oP(q, b, c) else 0
@table(4, M_oJ(0), 2, M_oJ(0), 2)
def M_oC(q: Nat, b: Nat, c: Nat, a: Nat, d: Nat) -> Real:
    return (2 * M_oE(q, a, b) * (M_osg(q)**d * (-M_osg(q))**c) - delta(a, b) * (M_osg(q)**d * M_osg(q)**c + (-M_osg(q))**d * (-M_osg(q))**c)) * M_oS(q, a, 1 - d, b, 1 - c)
@table(2, M_oN(1, 0), 4, M_oJ(0), 2)
def M_oX(p: Nat, v: Nat, q: Nat, b: Nat, c: Nat) -> Real:
    return 2 * M_osg(q) * (-M_osg(q))**c * M_oGm(p, v, M_nU(p) + (2 * M_oi(q, b, c) + 1)) + sum(M_oC(q, b, c, a, d) * M_oGm(p, v, M_nU(p) + 2 * M_oi(q, a, d)) for a in range(M_oJ(q)) for d in range(2)) if M_oP(q, b, c) == p else 0
@table(2, 2, M_oN(1, 0), M_nU(0))
def M_oR(s: Nat, p: Nat, v: Nat, w: Nat) -> Real:
    return sum(M_RM(s, p, w, u) * M_oGm(p, v, u) for u in range(M_nU(p))) if v < M_oN(s, p) and w < M_nU(p) else 0
assert 0 < M_ot() and 0 < M_oe() # h_oe
assert all(psd(M_oN(s, p), lambda u, v: M_oe() * M_oGm(p, v, u) + sum(M_oGm(p, u, M_nU(p) + 2 * M_oi(q, b, c)) * M_oX(p, v, q, b, c) for q in range(4 * s) for b in range(M_oJ(q)) for c in range(2)) - sum(M_oGm(p, u, w) * M_oR(s, p, v, w) for w in range(M_nU(p)))) for s in range(2) for p in range(2)) # h_of
def S_An() -> Nat: ...
def S_Lu() -> Nat: ...
def S_NL() -> Nat: ...
def S_nJ() -> Nat: ...
def S_nK() -> Nat: ...
def S_nr() -> Nat: ...
def S_npe() -> Nat: ...
def S_en(p: Nat) -> Nat: ...
def S_ea(p: Nat) -> Real: ...
def S_ex(l: Nat, a: Nat, p: Nat) -> Real: ...
def S_cu(s: Nat, l: Nat, j: Nat, a: Nat) -> Real: ...
def S_cg(s: Nat, l: Nat, j: Nat, a: Nat) -> Real: ...
def S_npa(L: Nat) -> Nat: ...
def S_pk(L: Nat, p: Nat) -> Nat: ...
def S_pj(L: Nat, p: Nat) -> Nat: ...
def S_pinv(L: Nat, k: Nat, j: Nat) -> Nat: ...
def S_cc(L: Nat, k: Nat, p: Nat) -> Real: ...
def S_Eb(d: Nat, L: Nat, r: Nat, c: Nat) -> Real: ...
def S_Es() -> Real: ...
def S_c0(k: Nat, j: Nat) -> Real: ...
def S_ny() -> Nat: ...
def S_ya(y: Nat) -> Real: ...
def S_yg(y: Nat) -> Real: ...
def S_yN(y: Nat) -> Nat: ...
def S_ha() -> Real: ...
def S_hm() -> Real: ...
def S_wa() -> Real: ...
def S_wb() -> Real: ...
def S_nz(l: Nat) -> Nat: ...
def S_zj(l: Nat, z: Nat) -> Nat: ...
def S_za(l: Nat, z: Nat) -> Real: ...
def S_nu(l: Nat) -> Nat: ...
def S_mU() -> Nat: ...
def S_mZ() -> Nat: ...
def S_uy(l: Nat, u: Nat) -> Nat: ...
def S_uj(l: Nat, u: Nat) -> Nat: ...
def S_ai(l: Nat, y: Nat, j: Nat) -> Nat: ...
def S_zo(l: Nat, z: Nat, y: Nat) -> Real: ...
def S_ch0(s: Nat, l: Nat, u: Nat, z: Nat) -> Real: ...
def S_eta() -> Real: ...
assert S_An() < 3 and 6 <= S_Lu() and S_Lu() <= S_NL() and S_NL() <= 32 # h_dim
assert all(S_en(p) <= 50 and 0.25 < S_ea(p) for p in range(S_npe())) # h_e
assert all(S_pk(L, p) < 22 and S_pj(L, p) < sn(S_An(), S_pk(L, p)) and S_pinv(L, S_pk(L, p), S_pj(L, p)) == p for L in range(S_NL()) for p in range(S_npa(L))) # h_p
assert all(psd(S_nK(), lambda i, j: 0.9999999 * delta(i, j) - sum(S_cc(L, i, p) * S_cc(L, j, p) for p in range(S_npa(L)))) for L in range(S_NL())) # h_cc
assert 0 <= S_ha() and thg(S_An(), 0) <= S_hm() and thg(S_An(), 0) <= thg(S_An(), 1) and thc(S_An(), 1) <= 0 and S_ha() + sum(S_ya(y) for y in range(S_ny())) <= thc(S_An(), 0) + thc(S_An(), 1) # h_th
assert 0 < S_wa() and 0 < S_wb() and 0 < e0(S_An()) and 0 < S_eta() # h_w
assert all(0 <= S_ya(y) and 0.25 < S_yg(y) and thg(S_An(), 0) <= S_yg(y) and S_yN(y) <= S_Lu() for y in range(S_ny())) # h_y
def S_nap(l: Nat, y: Nat) -> Nat:
    return (S_yN(y) + 1 - l) // 2
def S_yD(y: Nat) -> Real:
    return S_ya(y) * S_yg(y) * S_yN(y)
@table(S_Lu(), S_ny(), 16, 16)
def S_lag(l: Nat, y: Nat, j: Nat, i: Nat) -> Real:
    return 1.000001 * (-S_yg(y))**i * choose(j, i) / hg(2 * (l + i) + 2) * sqrt(2 * sqrt(S_yg(y))**(2 * l + 3) * hg(2 * (l + j) + 2) / factorial(j))
assert all(S_lag(l, y, j, j) != 0 and 2 * S_nr() + nl(S_An(), l) <= S_ai(l, y, j) and S_ai(l, y, j) < S_nu(l) and S_uy(l, S_ai(l, y, j)) == y and S_uj(l, S_ai(l, y, j)) == j for l in range(S_Lu()) for y in range(S_ny()) for j in range(S_nap(l, y))) # h_ai
assert all(psd(S_nap(l, y), lambda j, k: sum(S_lag(l, y, j, a) * S_lag(l, y, k, b) * rmom(2 + ((l + 2 * a) + (l + 2 * b)), S_yg(y) / 2 + S_yg(y) / 2) for a in range(j + 1) for b in range(k + 1)) - delta(j, k)) for l in range(S_Lu()) for y in range(S_ny())) # h_lag
assert all(2 * S_nr() + nl(S_An(), l) <= S_nu(l) and (l < 6 or nl(S_An(), l) == 0) and all(0.25 < la(S_An(), a) for a in range(nl(S_An(), l))) and all(u < 2 * S_nr() + nl(S_An(), l) or (S_uy(l, u) < S_ny() and S_uj(l, u) < S_nap(l, S_uy(l, u))) for u in range(S_nu(l))) for l in range(S_Lu())) # h_u
assert all(l + 2 * S_zj(l, z) <= 50 and 0.25 < S_za(l, z) for l in range(S_Lu()) for z in range(S_nz(l))) # h_z
def S_vs(md: Nat, g: Nat) -> Real:
    return sum(vt(md, g, delta(own(j), S_An()) * (vh(j) - vm(j)), 1, ta(j)) for j in range(nT())) + sum(vt(md, g, 2 * S_c0(10 + k, j) * sw(S_An(), 10 + k, j) * dm(j, 0), j + 1, sa(S_An(), 10 + k)) + vt(md, g, -sw(S_An(), 10 + k, j), j + j + 1, sa(S_An(), 10 + k) + sa(S_An(), 10 + k)) for k in range(12) for j in range(sn(S_An(), 10 + k)))
def S_va(md: Nat, g: Nat) -> Real:
    return S_vs(md, g) + (sum(vt(md, g, S_yD(y), 1, S_yg(y)) for y in range(S_ny())) + vt(md, g, -(3 / 2 * S_ha() * S_hm()**2), 3, S_hm()))
def S_hdy(r: Real) -> Real:
    return 3 / 32 * S_ha() * exp(-S_hm() * r**2) / r
assert S_va(0, 0) + ZN(S_An()) + 1 / S_wa() <= S_hdy(ra(0)) and S_va(0, 0) + ZN(S_An()) + 1 / S_wa() <= e0(S_An()) * ra(NA()) # h_end
assert all(ZN(S_An()) + 1 / (S_wa() + S_wb() * ra(i)**12) <= S_va(md + 1, i) + e0(S_An()) * ra(i) * (1 + md * ah()) + S_hdy(ra(i + 1)) for i in range(NA()) for md in range(2)) # h_cell
@table(S_NL(), 2 * S_nJ() + S_nK(), 2 * S_nJ())
def S_E0(L: Nat, r: Nat, c: Nat) -> Real:
    return delta(r, c) + S_Es() * (S_Eb(0, L, r, c) + 256 * S_Eb(1, L, r, c) + 65536 * S_Eb(2, L, r, c))
@table(S_NL(), 2 * S_nJ(), 2 * S_nJ())
def S_E1(L: Nat, c: Nat, d: Nat) -> Real:
    return 1.49999999999999 * delta(c, d) - sum(S_E0(L, r, c) * S_E0(L, r, d) for r in range(2 * S_nJ() + S_nK())) / 2 if d <= c else 0
@table(S_NL(), 2 * S_nJ() + S_nK(), 2 * S_nJ())
def S_EE(L: Nat, r: Nat, c: Nat) -> Real:
    return sum(S_E0(L, r, d) * S_E1(L, max(c, d), min(c, d)) for d in range(2 * S_nJ()))
assert all(psd(2 * S_nJ(), lambda c, d: delta(c, d) - sum(S_EE(L, r, c) * S_EE(L, r, d) for r in range(2 * S_nJ() + S_nK()))) for L in range(S_NL())) # h_E
def S_act(c: Nat, l: Nat) -> Nat:
    return 1 if c == 1 or l < 5 else 0
@table(2, 2, S_Lu(), S_nJ(), S_nr())
def S_co(s: Nat, c: Nat, l: Nat, j: Nat, a: Nat) -> Real:
    return (S_cu(s, l, j, a) if c == 1 else S_cg(s, l, j, a)) if S_act(c, l) == 1 else 0
@table(S_npe(), S_npe())
def S_pS(p: Nat, q: Nat) -> Real:
    return rmom(2 + (S_en(p) + S_en(q)), S_ea(p) + S_ea(q))
@table(S_Lu(), S_npe(), S_nr())
def S_eS1(l: Nat, p: Nat, b: Nat) -> Real:
    return sum(S_ex(l, b, q) * S_pS(p, q) for q in range(S_npe()))
@table(S_Lu(), S_nr(), S_nr())
def S_eS(l: Nat, a: Nat, b: Nat) -> Real:
    return sum(S_ex(l, a, p) * S_eS1(l, p, b) for p in range(S_npe()))
@table(2, 2, S_Lu(), S_nr(), S_nJ())
def S_vS1(s: Nat, d: Nat, l: Nat, a: Nat, k: Nat) -> Real:
    return sum(S_co(s, d, l, k, b) * S_eS(l, a, b) for b in range(S_nr()))
@table(2, 2, 2, S_nJ(), S_nJ(), S_Lu())
def S_vS(s: Nat, c: Nat, d: Nat, j: Nat, k: Nat, l: Nat) -> Real:
    return sum(S_co(s, c, l, j, a) * S_vS1(s, d, l, a, k) for a in range(S_nr()))
@table(2, S_Lu(), S_nJ(), S_nJ(), S_Lu())
def S_EG(s: Nat, l: Nat, j: Nat, k: Nat, m: Nat) -> Real:
    return sum(gau(L, m, l) * S_EE(L, s * S_nJ() + j, s * S_nJ() + k) for L in range(S_NL()))
@table(2, 2, 2, S_Lu(), S_nJ(), S_nJ())
def S_Mx(s: Nat, c: Nat, d: Nat, l: Nat, j: Nat, k: Nat) -> Real:
    return (1 - 2 * real(d)) * sum(S_EG(s, l, j, k, m) * S_vS(s, 1 - c, 1 - d, j, k, m) for m in range(S_Lu()))
@table(2, 2, S_Lu(), S_nJ(), S_nr())
def S_tc(s: Nat, c: Nat, l: Nat, j: Nat, b: Nat) -> Real:
    return sum(S_Mx(s, c, d, l, j, k) * S_co(s, d, l, k, b) for d in range(2) for k in range(S_nJ())) - sum(S_vS(s, 1 - c, 1 - c, j, j, m) * (2 * real(m) + 1) for m in range(S_Lu())) * S_co(s, c, l, j, b)
@table(2, S_Lu(), S_nr(), S_nr())
def S_hx(s: Nat, l: Nat, a: Nat, b: Nat) -> Real:
    return sum(S_co(s, c, l, j, a) * S_tc(s, c, l, j, b) for c in range(2) for j in range(S_nJ()))
@table(NG(), 54)
def S_rpw(g: Nat, n: Nat) -> Real:
    return rg(g)**n
def S_nE0() -> Nat: ...
def S_nE1() -> Nat: ...
def S_ei(l: Nat, g: Nat) -> Nat: ...
def S_el(e: Nat) -> Nat: ...
def S_eg(e: Nat) -> Nat: ...
def S_eh(e: Nat) -> Nat: ...
@table(NG())
def S_wgT(g: Nat) -> Real:
    return wg(g)
def S_pme(g: Nat, n: Nat, a: Real, e: Real) -> Real:
    return sqrt(n / (2 * (a - 0.25)))**n * exp(-(n / 2)) if g == 0 else S_rpw(g - 1, n) * e
def S_pmf(g: Nat, n: Nat, a: Real) -> Real:
    return S_pme(g, n, a, exp(-a * S_rpw(g - 1, 2)))
def S_ePX(g: Nat, p: Nat) -> Real:
    return S_pmf(g, S_en(p), S_ea(p))
@table(S_nE0(), S_npe())
def S_ePT(g: Nat, p: Nat) -> Real:
    return S_ePX(S_eg(g), p)
def S_eP(g: Nat, p: Nat) -> Real:
    return S_ePT(S_ei(0, g), p) if S_eg(S_ei(0, g)) == g else S_ePX(g, p)
def S_eFXS(l: Nat, g: Nat, a: Nat) -> Real:
    return sum(ab(g, S_ex(l, a, p)) * S_eP(g, p) for p in range(S_npe()))
def S_eFX(l: Nat, g: Nat, a: Nat) -> Real:
    return (sum((S_ex(l, a, p)) * S_ePT(S_ei(0, g), p) for p in range(S_npe()))) if g != 0 and S_eg(S_ei(0, g)) == g else S_eFXS(l, g, a)
@table(S_Lu(), S_nE0(), S_nr())
def S_eFT(l: Nat, g: Nat, a: Nat) -> Real:
    return S_eFX(l, S_eg(g), a)
def S_eF(l: Nat, g: Nat, a: Nat) -> Real:
    return S_eFT(l, S_ei(0, g), a) if S_eg(S_ei(0, g)) == g else S_eFX(l, g, a)
def S_vFXS(s: Nat, c: Nat, j: Nat, g: Nat, l: Nat) -> Real:
    return sum(ab(g, S_co(s, c, l, j, a)) * S_eF(l, g, a) for a in range(S_nr())) if S_act(c, l) == 1 else 0
def S_vFX(s: Nat, c: Nat, j: Nat, g: Nat, l: Nat) -> Real:
    return (sum((S_co(s, c, l, j, a)) * S_eFT(l, S_ei(0, g), a) for a in range(S_nr())) if S_act(c, l) == 1 else 0) if g != 0 and S_eg(S_ei(0, g)) == g else S_vFXS(s, c, j, g, l)
@table(2, 2, S_nJ(), S_nE0(), S_Lu())
def S_vFT(s: Nat, c: Nat, j: Nat, g: Nat, l: Nat) -> Real:
    return S_vFX(s, c, j, S_eg(g), l)
def S_vF(s: Nat, c: Nat, j: Nat, g: Nat, l: Nat) -> Real:
    return S_vFT(s, c, j, S_ei(0, g), l) if S_eg(S_ei(0, g)) == g else S_vFX(s, c, j, g, l)
def S_fPX(g: Nat, k: Nat, j: Nat) -> Real:
    return pm(g, j, sa(S_An(), k), 0)
@table(S_nE0(), 22, 40)
def S_fPT(g: Nat, k: Nat, j: Nat) -> Real:
    return S_fPX(S_eg(g), k, j)
def S_fP(g: Nat, k: Nat, j: Nat) -> Real:
    return S_fPT(S_ei(0, g), k, j) if S_eg(S_ei(0, g)) == g else S_fPX(g, k, j)
@table(S_NL(), S_nK(), 200)
def S_fc(L: Nat, k: Nat, p: Nat) -> Real:
    return S_cc(L, k, p) * sqrt(sw(S_An(), S_pk(L, p), S_pj(L, p)) * dm(S_pj(L, p), L))
def S_fFXS(L: Nat, g: Nat, k: Nat) -> Real:
    return sum(ab(g, S_fc(L, k, p)) * S_fP(g, S_pk(L, p), S_pj(L, p)) for p in range(S_npa(L)))
def S_fFX(L: Nat, g: Nat, k: Nat) -> Real:
    return (sum((S_fc(L, k, p)) * S_fPT(S_ei(0, g), S_pk(L, p), S_pj(L, p)) for p in range(S_npa(L)))) if g != 0 and S_eg(S_ei(0, g)) == g else S_fFXS(L, g, k)
@table(S_NL(), S_nE0(), S_nK())
def S_fFT(L: Nat, g: Nat, k: Nat) -> Real:
    return S_fFX(L, S_eg(g), k)
def S_fF(L: Nat, g: Nat, k: Nat) -> Real:
    return S_fFT(L, S_ei(0, g), k) if S_eg(S_ei(0, g)) == g else S_fFX(L, g, k)
def S_gFXS(s: Nat, j: Nat, g: Nat, L: Nat) -> Real:
    return sum(ab(g, S_EE(L, 2 * S_nJ() + k, s * S_nJ() + j)) * S_fF(L, g, k) for k in range(S_nK()))
def S_gFX(s: Nat, j: Nat, g: Nat, L: Nat) -> Real:
    return (sum((S_EE(L, 2 * S_nJ() + k, s * S_nJ() + j)) * S_fFT(L, S_ei(0, g), k) for k in range(S_nK()))) if g != 0 and S_eg(S_ei(0, g)) == g else S_gFXS(s, j, g, L)
@table(2, S_nJ(), S_nE0(), S_NL())
def S_gFT(s: Nat, j: Nat, g: Nat, L: Nat) -> Real:
    return S_gFX(s, j, S_eg(g), L)
def S_gF(s: Nat, j: Nat, g: Nat, L: Nat) -> Real:
    return S_gFT(s, j, S_ei(0, g), L) if S_eg(S_ei(0, g)) == g else S_gFX(s, j, g, L)
def S_BF0(s: Nat, j: Nat, g: Nat, m: Nat, l: Nat, d: Nat) -> Real:
    return sum(ab(g, gau(d + 2 * i, m, l)) * S_gF(s, j, g, d + 2 * i) for i in range((S_NL() + 1 - d) // 2))
def S_BF1(s: Nat, j: Nat, g: Nat, m: Nat, l: Nat, d: Nat) -> Real:
    return sum((gau(d + 2 * i, m, l)) * S_gFT(s, j, S_ei(0, g), d + 2 * i) for i in range((S_NL() + 1 - d) // 2))
def S_BFXS(s: Nat, c: Nat, g: Nat, j: Nat, l: Nat) -> Real:
    return sum(S_BF0(s, j, g, m, l, m - l + (l - m)) * S_vF(s, 1 - c, j, g, m) if S_act(1 - c, m) == 1 else 0 for m in range(S_Lu())) if S_act(c, l) == 1 else 0
def S_BFX(s: Nat, c: Nat, g: Nat, j: Nat, l: Nat) -> Real:
    return (sum(S_BF1(s, j, g, m, l, m - l + (l - m)) * S_vFT(s, 1 - c, j, S_ei(0, g), m) if S_act(1 - c, m) == 1 else 0 for m in range(S_Lu())) if S_act(c, l) == 1 else 0) if g != 0 and S_eg(S_ei(0, g)) == g and S_el(S_ei(l, g)) == l and S_eg(S_ei(l, g)) == g else S_BFXS(s, c, g, j, l)
@table(2, 2, S_nE1(), S_nJ())
def S_BFT(s: Nat, c: Nat, g: Nat, j: Nat) -> Real:
    return S_BFX(s, c, S_eg(g), j, S_el(g))
def S_BF(s: Nat, c: Nat, g: Nat, j: Nat, l: Nat) -> Real:
    return S_BFT(s, c, S_ei(l, g), j) if S_el(S_ei(l, g)) == l and S_eg(S_ei(l, g)) == g else S_BFX(s, c, g, j, l)
def S_wFXS(s: Nat, l: Nat, g: Nat, a: Nat) -> Real:
    return sum(ab(g, S_hx(s, l, a, b)) * S_eF(l, g, b) for b in range(S_nr())) + sum(ab(g, 1 - 2 * real(c)) * sum(ab(g, S_co(s, c, l, j, a)) * S_BF(s, c, g, j, l) for j in range(S_nJ())) if S_act(c, l) == 1 else 0 for c in range(2))
def S_wFX(s: Nat, l: Nat, g: Nat, a: Nat) -> Real:
    return (sum((S_hx(s, l, a, b)) * S_eFT(l, S_ei(0, g), b) for b in range(S_nr())) + sum((1 - 2 * real(c)) * sum((S_co(s, c, l, j, a)) * S_BFT(s, c, S_ei(l, g), j) for j in range(S_nJ())) if S_act(c, l) == 1 else 0 for c in range(2))) if g != 0 and S_eg(S_ei(0, g)) == g and S_el(S_ei(l, g)) == l and S_eg(S_ei(l, g)) == g else S_wFXS(s, l, g, a)
@table(2, S_nE1(), S_nr())
def S_wFT(s: Nat, g: Nat, a: Nat) -> Real:
    return S_wFX(s, S_el(g), S_eg(g), a)
def S_wF(s: Nat, l: Nat, g: Nat, a: Nat) -> Real:
    return S_wFT(s, S_ei(l, g), a) if S_el(S_ei(l, g)) == l and S_eg(S_ei(l, g)) == g else S_wFX(s, l, g, a)
def S_aFX(l: Nat, g: Nat, y: Nat, j: Nat) -> Real:
    return sum(ab(g, S_lag(l, y, j, i)) * S_pmf(g, l + 2 * i, S_yg(y)) for i in range(j + 1)) if j < S_nap(l, y) else 0
@table(S_nE1(), S_ny(), 16)
def S_aFT(g: Nat, y: Nat, j: Nat) -> Real:
    return S_aFX(S_el(g), S_eg(g), y, j)
def S_aF(l: Nat, g: Nat, y: Nat, j: Nat) -> Real:
    return S_aFT(S_ei(l, g), y, j) if S_el(S_ei(l, g)) == l and S_eg(S_ei(l, g)) == g else S_aFX(l, g, y, j)
@table(NG() + 1)
def S_rF(g: Nat) -> Real:
    return pm(g, 1, 0, -0.01)
@table(NG() + 1)
def S_VF(g: Nat) -> Real:
    return S_vs(0, g) + ab(g, -ZN(S_An())) + ab(g, e0(S_An())) * S_rF(g)
@table(NG() + 1)
def S_OF(g: Nat) -> Real:
    return ab(g, S_wa()) + ab(g, S_wb()) * pm(g, 12, 0, -0.38)
def S_UF(s: Nat, l: Nat, u: Nat, g: Nat) -> Real:
    return S_rF(g) * (S_eF(l, g, u) if u < S_nr() else (S_wF(s, l, g, u - S_nr()) if u < 2 * S_nr() else (ab(g, lc(S_An(), l, u - 2 * S_nr())) * pm(g, l, la(S_An(), u - 2 * S_nr()), 0.25) if u < 2 * S_nr() + nl(S_An(), l) else S_aF(l, g, S_uy(l, u), S_uj(l, u)))))
def S_zPX(l: Nat, g: Nat, z: Nat) -> Real:
    return S_pmf(g, l + 2 * S_zj(l, z), S_za(l, z))
@table(S_nE1(), S_mZ())
def S_zPT(g: Nat, z: Nat) -> Real:
    return S_zPX(S_el(g), S_eg(g), z)
def S_zP(l: Nat, g: Nat, z: Nat) -> Real:
    return S_zPT(S_ei(l, g), z) if S_el(S_ei(l, g)) == l and S_eg(S_ei(l, g)) == g else S_zPX(l, g, z)
@table(S_Lu(), S_mZ(), S_ny(), 16)
def S_zS(l: Nat, z: Nat, y: Nat, j: Nat) -> Real:
    return S_yD(y) * sum(S_lag(l, y, j, i) * rmom(2 + ((l + 2 * i) + (l + 2 * S_zj(l, z))), S_yg(y) + S_za(l, z)) for i in range(j + 1))
def S_kF(l: Nat, n: Nat, a: Real, c: Real, b: Real, g: Nat) -> Real:
    return ab(g, c / 2 * (l * (real(l) + 1) - n * (real(n) + 1))) * pm(g, n - 1, a + b, 0.25) + ab(g, c * (3 * a + (2 * a + b) * n)) * pm(g, n + 1, a + b, 0.25) + ab(g, -(2 * c * a * (a + b))) * pm(g, n + 3, a + b, 0.25)
@table(S_Lu(), S_mZ(), 2)
def S_kG0(l: Nat, z: Nat, i: Nat) -> Real:
    return thc(S_An(), i) / 2 * (l * (real(l) + 1) - (l + 2 * S_zj(l, z)) * (real((l + 2 * S_zj(l, z))) + 1))
@table(S_Lu(), S_mZ(), 2)
def S_kG1(l: Nat, z: Nat, i: Nat) -> Real:
    return thc(S_An(), i) * (3 * S_za(l, z) + (2 * S_za(l, z) + thg(S_An(), i)) * (l + 2 * S_zj(l, z)))
@table(S_Lu(), S_mZ(), 2)
def S_kG2(l: Nat, z: Nat, i: Nat) -> Real:
    return -(2 * thc(S_An(), i) * S_za(l, z) * (S_za(l, z) + thg(S_An(), i)))
def S_kH(l: Nat, z: Nat, i: Nat, n: Nat, a: Real, g: Nat, e: Real) -> Real:
    return ab(g, S_kG0(l, z, i)) * S_pme(g, n - 1, a, e) + ab(g, S_kG1(l, z, i)) * S_pme(g, n + 1, a, e) + ab(g, S_kG2(l, z, i)) * S_pme(g, n + 3, a, e)
def S_kG(l: Nat, z: Nat, i: Nat, n: Nat, a: Real, g: Nat) -> Real:
    return S_kH(l, z, i, n, a, g, exp(-a * S_rpw(g - 1, 2)))
def S_AFXS(l: Nat, g: Nat, z: Nat) -> Real:
    return sum(S_kG(l, z, i, l + 2 * S_zj(l, z), S_za(l, z) + thg(S_An(), i), g) for i in range(2)) + S_VF(g) * S_zP(l, g, z) + S_rF(g) * sum(ab(g, S_zS(l, z, y, j)) * S_aF(l, g, y, j) for y in range(S_ny()) for j in range(S_nap(l, y))) if z < S_nz(l) else 0
def S_AFX(l: Nat, g: Nat, z: Nat) -> Real:
    return (sum(S_kG(l, z, i, l + 2 * S_zj(l, z), S_za(l, z) + thg(S_An(), i), g) for i in range(2)) + S_VF(g) * S_zPT(S_ei(l, g), z) + S_rF(g) * sum((S_zS(l, z, y, j)) * S_aFT(S_ei(l, g), y, j) for y in range(S_ny()) for j in range(S_nap(l, y))) if z < S_nz(l) else 0) if g != 0 and S_eg(S_ei(0, g)) == g and S_el(S_ei(l, g)) == l and S_eg(S_ei(l, g)) == g else S_AFXS(l, g, z)
@table(S_nE1(), S_mZ())
def S_AFT(g: Nat, z: Nat) -> Real:
    return S_AFX(S_el(g), S_eg(g), z)
def S_AF(l: Nat, g: Nat, z: Nat) -> Real:
    return S_AFT(S_ei(l, g), z) if S_el(S_ei(l, g)) == l and S_eg(S_ei(l, g)) == g else S_AFX(l, g, z)
@table(2, S_Lu(), S_mU(), S_mZ())
def S_ch(s: Nat, l: Nat, u: Nat, z: Nat) -> Real:
    return sum(S_zo(l, z, y) * S_ch0(s if S_nr() <= u and u < 2 * S_nr() else 0, l, u, y) for y in range(S_nz(l)))
def S_zF1S(s: Nat, l: Nat, u: Nat, g: Nat) -> Real:
    return sum(ab(g, S_ch(s, l, u, z)) * S_zP(l, g, z) for z in range(S_nz(l))) if u < S_nu(l) else 0
def S_zF1(s: Nat, l: Nat, u: Nat, g: Nat) -> Real:
    return (sum((S_ch(s, l, u, z)) * S_zPT(S_ei(l, g), z) for z in range(S_nz(l))) if u < S_nu(l) else 0) if g != 0 and S_eg(S_ei(0, g)) == g and S_el(S_ei(l, g)) == l and S_eg(S_ei(l, g)) == g else S_zF1S(s, l, u, g)
def S_zF0X(s: Nat, l: Nat, u: Nat, g: Nat) -> Real:
    return S_zF1(s, l, u, g) if s == 0 or (S_nr() <= u and u < 2 * S_nr()) else 0
@table(2, S_mU(), S_nE1())
def S_zF0T(s: Nat, u: Nat, g: Nat) -> Real:
    return S_zF0X(s, S_el(g), u, S_eg(g))
def S_zF0(s: Nat, l: Nat, u: Nat, g: Nat) -> Real:
    return S_zF0T(s, u, S_ei(l, g)) if S_el(S_ei(l, g)) == l and S_eg(S_ei(l, g)) == g else S_zF0X(s, l, u, g)
def S_zF(s: Nat, l: Nat, u: Nat, g: Nat) -> Real:
    return S_zF0(s if S_nr() <= u and u < 2 * S_nr() else 0, l, u, g)
def S_sF1S(s: Nat, l: Nat, u: Nat, g: Nat) -> Real:
    return S_UF(s, l, u, g) + ab(g, -1) * sum(ab(g, S_ch(s, l, u, z)) * S_AF(l, g, z) for z in range(S_nz(l))) if u < S_nu(l) else 0
def S_sF1(s: Nat, l: Nat, u: Nat, g: Nat) -> Real:
    return (S_UF(s, l, u, g) + (-1) * sum((S_ch(s, l, u, z)) * S_AFT(S_ei(l, g), z) for z in range(S_nz(l))) if u < S_nu(l) else 0) if g != 0 and S_eg(S_ei(0, g)) == g and S_el(S_ei(l, g)) == l and S_eg(S_ei(l, g)) == g else S_sF1S(s, l, u, g)
def S_sF0X(s: Nat, l: Nat, u: Nat, g: Nat) -> Real:
    return S_sF1(s, l, u, g) if s == 0 or (S_nr() <= u and u < 2 * S_nr()) else 0
@table(2, S_mU(), S_nE1())
def S_sF0T(s: Nat, u: Nat, g: Nat) -> Real:
    return S_sF0X(s, S_el(g), u, S_eg(g))
def S_sF0(s: Nat, l: Nat, u: Nat, g: Nat) -> Real:
    return S_sF0T(s, u, S_ei(l, g)) if S_el(S_ei(l, g)) == l and S_eg(S_ei(l, g)) == g else S_sF0X(s, l, u, g)
def S_sF(s: Nat, l: Nat, u: Nat, g: Nat) -> Real:
    return S_sF0(s if S_nr() <= u and u < 2 * S_nr() else 0, l, u, g)
def S_gc(l: Nat) -> Nat: ...
assert 0 < qh() and 0 < qr() and all(S_gc(l) <= NG() for l in range(S_Lu())) # h_gc
@table(S_Lu())
def S_rc(l: Nat) -> Real:
    return rg(S_gc(l))
@table(S_Lu())
def S_Wc(l: Nat) -> Real:
    return sum(wg(g) for g in range(S_gc(l)))
def S_pmb(l: Nat, n: Nat, a: Real, d: Real) -> Real:
    return S_rc(l)**n * exp(max(0, -a) * S_rc(l)**2)
def S_vtb(md: Nat, g: Nat, c: Real, n: Nat, a: Real) -> Real:
    return abs(c) * S_pmb(g, n, a, 0)
def S_vsb(md: Nat, g: Nat) -> Real:
    return sum(S_vtb(md, g, delta(own(j), S_An()) * (vh(j) - vm(j)), 1, ta(j)) for j in range(nT())) + sum(S_vtb(md, g, 2 * S_c0(10 + k, j) * sw(S_An(), 10 + k, j) * dm(j, 0), j + 1, sa(S_An(), 10 + k)) + S_vtb(md, g, -sw(S_An(), 10 + k, j), j + j + 1, sa(S_An(), 10 + k) + sa(S_An(), 10 + k)) for k in range(12) for j in range(sn(S_An(), 10 + k)))
@table(S_Lu(), S_npe())
def S_ePb(g: Nat, p: Nat) -> Real:
    return S_pmb(g, S_en(p), S_ea(p), 0.25)
@table(S_Lu(), S_Lu(), S_nr())
def S_eFb(l: Nat, g: Nat, a: Nat) -> Real:
    return sum(abs(S_ex(l, a, p)) * S_ePb(g, p) for p in range(S_npe()))
@table(2, 2, S_nJ(), S_Lu(), S_Lu())
def S_vFb(s: Nat, c: Nat, j: Nat, g: Nat, l: Nat) -> Real:
    return sum(abs(S_co(s, c, l, j, a)) * S_eFb(l, g, a) for a in range(S_nr())) if S_act(c, l) == 1 else 0
@table(S_Lu(), 22, 40)
def S_fPb(g: Nat, k: Nat, j: Nat) -> Real:
    return S_pmb(g, j, sa(S_An(), k), 0)
@table(S_NL(), S_Lu(), S_nK())
def S_fFb(L: Nat, g: Nat, k: Nat) -> Real:
    return sum(abs(S_fc(L, k, p)) * S_fPb(g, S_pk(L, p), S_pj(L, p)) for p in range(S_npa(L)))
@table(2, S_nJ(), S_Lu(), S_NL())
def S_gFb(s: Nat, j: Nat, g: Nat, L: Nat) -> Real:
    return sum(abs(S_EE(L, 2 * S_nJ() + k, s * S_nJ() + j)) * S_fFb(L, g, k) for k in range(S_nK()))
@table(2, 2, S_Lu(), S_nJ(), S_Lu())
def S_BFb(s: Nat, c: Nat, g: Nat, j: Nat, l: Nat) -> Real:
    return sum(sum(abs(gau(L, m, l)) * S_gFb(s, j, g, L) if (L + m + l) % 2 == 0 and l <= L + m and m <= L + l else 0 for L in range(S_NL())) * S_vFb(s, 1 - c, j, g, m) if S_act(1 - c, m) == 1 else 0 for m in range(S_Lu())) if S_act(c, l) == 1 else 0
@table(2, S_Lu(), S_Lu(), S_nr())
def S_wFb(s: Nat, l: Nat, g: Nat, a: Nat) -> Real:
    return sum(abs(S_hx(s, l, a, b)) * S_eFb(l, g, b) for b in range(S_nr())) + sum(abs(1 - 2 * real(c)) * sum(abs(S_co(s, c, l, j, a)) * S_BFb(s, c, g, j, l) for j in range(S_nJ())) if S_act(c, l) == 1 else 0 for c in range(2))
@table(S_Lu(), S_Lu(), S_ny(), 16)
def S_aFb(l: Nat, g: Nat, y: Nat, j: Nat) -> Real:
    return sum(abs(S_lag(l, y, j, i)) * S_pmb(g, l + 2 * i, S_yg(y), 0.25) for i in range(j + 1)) if j < S_nap(l, y) else 0
@table(S_Lu())
def S_rFb(g: Nat) -> Real:
    return S_pmb(g, 1, 0, -0.01)
@table(S_Lu())
def S_VFb(g: Nat) -> Real:
    return S_vsb(0, g) + abs(-ZN(S_An())) + abs(e0(S_An())) * S_rFb(g)
@table(S_Lu())
def S_OFb(g: Nat) -> Real:
    return abs(S_wa()) + abs(S_wb()) * S_pmb(g, 12, 0, -0.38)
def S_UFb(s: Nat, l: Nat, u: Nat, g: Nat) -> Real:
    return S_rFb(g) * (S_eFb(l, g, u) if u < S_nr() else (S_wFb(s, l, g, u - S_nr()) if u < 2 * S_nr() else (abs(lc(S_An(), l, u - 2 * S_nr())) * S_pmb(g, l, la(S_An(), u - 2 * S_nr()), 0.25) if u < 2 * S_nr() + nl(S_An(), l) else S_aFb(l, g, S_uy(l, u), S_uj(l, u)))))
@table(S_Lu(), S_Lu(), S_mZ())
def S_zPb(l: Nat, g: Nat, z: Nat) -> Real:
    return S_pmb(g, l + 2 * S_zj(l, z), S_za(l, z), 0.25)
def S_kFb(l: Nat, n: Nat, a: Real, c: Real, b: Real, g: Nat) -> Real:
    return abs(c / 2 * (l * (real(l) + 1) - n * (real(n) + 1))) * S_pmb(g, n - 1, a + b, 0.25) + abs(c * (3 * a + (2 * a + b) * n)) * S_pmb(g, n + 1, a + b, 0.25) + abs(-(2 * c * a * (a + b))) * S_pmb(g, n + 3, a + b, 0.25)
@table(S_Lu(), S_Lu(), S_mZ())
def S_AFb(l: Nat, g: Nat, z: Nat) -> Real:
    return sum(S_kFb(l, l + 2 * S_zj(l, z), S_za(l, z), thc(S_An(), i), thg(S_An(), i), g) for i in range(2)) + S_VFb(g) * S_zPb(l, g, z) + S_rFb(g) * sum(abs(S_zS(l, z, y, j)) * S_aFb(l, g, y, j) for y in range(S_ny()) for j in range(S_nap(l, y))) if z < S_nz(l) else 0
@table(2, S_Lu(), S_mU(), S_Lu())
def S_zFb(s: Nat, l: Nat, u: Nat, g: Nat) -> Real:
    return sum(abs(S_ch(s, l, u, z)) * S_zPb(l, g, z) for z in range(S_nz(l))) if u < S_nu(l) else 0
@table(2, S_Lu(), S_mU(), S_Lu())
def S_sFb(s: Nat, l: Nat, u: Nat, g: Nat) -> Real:
    return S_UFb(s, l, u, g) + abs(-real(1)) * sum(abs(S_ch(s, l, u, z)) * S_AFb(l, g, z) for z in range(S_nz(l))) if u < S_nu(l) else 0
assert all(S_nu(l) * (qeps * ((S_UF(s, l, u, 0) + S_sF(s, l, u, 0)) * S_zF(s, l, v, 0) + S_OF(0) * S_sF(s, l, u, 0) * S_sF(s, l, v, 0)) + S_Wc(l) * ((S_UFb(s, l, u, l) + S_sFb(s, l, u, l)) * S_zFb(s, l, v, l) + S_OFb(l) * S_sFb(s, l, u, l) * S_sFb(s, l, v, l))) <= S_eta() for s in range(2) for l in range(S_Lu()) for u in range(S_nu(l)) for v in range(S_nu(l))) # h_err
def S_t1X(s: Nat, l: Nat, u: Nat, g: Nat) -> Real:
    return S_wgT(g) * (S_UF(s, l, u, g + 1) + S_sF(s, l, u, g + 1)) if u < S_nu(l) else 0
@table(2, S_mU(), S_nE1())
def S_t1T(s: Nat, u: Nat, g: Nat) -> Real:
    return S_t1X(s, S_el(g), u, S_eh(g))
def S_t1(s: Nat, l: Nat, u: Nat, g: Nat) -> Real:
    return S_t1T(s, u, S_ei(l, g + 1)) if S_el(S_ei(l, g + 1)) == l and S_eh(S_ei(l, g + 1)) == g else S_t1X(s, l, u, g)
def S_t2X(s: Nat, l: Nat, u: Nat, g: Nat) -> Real:
    return S_wgT(g) * (S_OF(g + 1) * S_sF(s, l, u, g + 1))
@table(2, S_mU(), S_nE1())
def S_t2T(s: Nat, u: Nat, g: Nat) -> Real:
    return S_t2X(s, S_el(g), u, S_eh(g))
def S_t2(s: Nat, l: Nat, u: Nat, g: Nat) -> Real:
    return S_t2T(s, u, S_ei(l, g + 1)) if S_el(S_ei(l, g + 1)) == l and S_eh(S_ei(l, g + 1)) == g else S_t2X(s, l, u, g)
def S_Gq1S(s: Nat, l: Nat, u: Nat, v: Nat, t: Nat, g: Nat) -> Real:
    return S_t1(s, l, u, g) * S_zF0(t, l, v, g + 1) + S_t2(s, l, u, g) * S_sF0(t, l, v, g + 1)
def S_Gq1(s: Nat, l: Nat, u: Nat, v: Nat, t: Nat, g: Nat) -> Real:
    return S_t1T(s, u, S_ei(l, g + 1)) * S_zF0T(t, v, S_ei(l, g + 1)) + S_t2T(s, u, S_ei(l, g + 1)) * S_sF0T(t, v, S_ei(l, g + 1)) if S_el(S_ei(l, g + 1)) == l and S_eg(S_ei(l, g + 1)) == g + 1 and S_eh(S_ei(l, g + 1)) == g else S_Gq1S(s, l, u, v, t, g)
@table(2, S_Lu(), S_mU(), S_mU())
def S_GqT(s: Nat, l: Nat, u: Nat, v: Nat) -> Real:
    return (sum(S_Gq1(s, l, u, v, s if S_nr() <= v and v < 2 * S_nr() else 0, S_gc(l) + g) for g in range(NG() - S_gc(l))) if u < S_nu(l) and v < S_nu(l) else 0) if s == 0 or ((S_nr() <= u and u < 2 * S_nr()) or (S_nr() <= v and v < 2 * S_nr())) else 0
def S_Gq(s: Nat, l: Nat, u: Nat, v: Nat) -> Real:
    return S_GqT(s if (S_nr() <= u and u < 2 * S_nr()) or (S_nr() <= v and v < 2 * S_nr()) else 0, l, u, v)
@table(2, S_Lu(), S_mU(), S_mU())
def S_Gm(s: Nat, l: Nat, u: Nat, v: Nat) -> Real:
    return 1 / 2 * (S_Gq(s, l, u, v) + S_Gq(s, l, v, u)) + 2 * S_eta() * delta(u, v)
assert all(psd(S_nu(l), lambda u, v: S_Gm(s, l, u, v) - S_eta() * delta(u, v)) for s in range(2) for l in range(S_Lu())) # h_G
assert all(psd(S_nu(l), lambda u, v: S_Gm(s, l, u, v) + 2 * sum(S_Gm(s, l, a, u) * S_Gm(s, l, S_nr() + a, v) for a in range(S_nr())) - sum(RL(S_An(), s, l, a, b) * (S_Gm(s, l, 2 * S_nr() + a, u) * S_Gm(s, l, 2 * S_nr() + b, v)) for a in range(nl(S_An(), l)) for b in range(nl(S_An(), l))) - sum(S_yD(y) * (S_Gm(s, l, S_ai(l, y, j), u) * S_Gm(s, l, S_ai(l, y, j), v)) for y in range(S_ny()) for j in range(S_nap(l, y)))) for s in range(2) for l in range(S_Lu())) # h_fin
def B_An() -> Nat: ...
def B_Lu() -> Nat: ...
def B_NL() -> Nat: ...
def B_nJ() -> Nat: ...
def B_nK() -> Nat: ...
def B_nr() -> Nat: ...
def B_npe() -> Nat: ...
def B_en(p: Nat) -> Nat: ...
def B_ea(p: Nat) -> Real: ...
def B_ex(l: Nat, a: Nat, p: Nat) -> Real: ...
def B_cu(s: Nat, l: Nat, j: Nat, a: Nat) -> Real: ...
def B_cg(s: Nat, l: Nat, j: Nat, a: Nat) -> Real: ...
def B_npa(L: Nat) -> Nat: ...
def B_pk(L: Nat, p: Nat) -> Nat: ...
def B_pj(L: Nat, p: Nat) -> Nat: ...
def B_pinv(L: Nat, k: Nat, j: Nat) -> Nat: ...
def B_cc(L: Nat, k: Nat, p: Nat) -> Real: ...
def B_Eb(d: Nat, L: Nat, r: Nat, c: Nat) -> Real: ...
def B_Es() -> Real: ...
def B_c0(k: Nat, j: Nat) -> Real: ...
def B_ny() -> Nat: ...
def B_ya(y: Nat) -> Real: ...
def B_yg(y: Nat) -> Real: ...
def B_yN(y: Nat) -> Nat: ...
def B_ha() -> Real: ...
def B_hm() -> Real: ...
def B_wa() -> Real: ...
def B_wb() -> Real: ...
def B_nz(l: Nat) -> Nat: ...
def B_zj(l: Nat, z: Nat) -> Nat: ...
def B_za(l: Nat, z: Nat) -> Real: ...
def B_nu(l: Nat) -> Nat: ...
def B_mU() -> Nat: ...
def B_mZ() -> Nat: ...
def B_uy(l: Nat, u: Nat) -> Nat: ...
def B_uj(l: Nat, u: Nat) -> Nat: ...
def B_ai(l: Nat, y: Nat, j: Nat) -> Nat: ...
def B_zo(l: Nat, z: Nat, y: Nat) -> Real: ...
def B_ch0(s: Nat, l: Nat, u: Nat, z: Nat) -> Real: ...
def B_eta() -> Real: ...
assert B_An() < 3 and 6 <= B_Lu() and B_Lu() <= B_NL() and B_NL() <= 32 # h_dim
assert all(B_en(p) <= 50 and 0.25 < B_ea(p) for p in range(B_npe())) # h_e
assert all(B_pk(L, p) < 22 and B_pj(L, p) < sn(B_An(), B_pk(L, p)) and B_pinv(L, B_pk(L, p), B_pj(L, p)) == p for L in range(B_NL()) for p in range(B_npa(L))) # h_p
assert all(psd(B_nK(), lambda i, j: 0.9999999 * delta(i, j) - sum(B_cc(L, i, p) * B_cc(L, j, p) for p in range(B_npa(L)))) for L in range(B_NL())) # h_cc
assert 0 <= B_ha() and thg(B_An(), 0) <= B_hm() and thg(B_An(), 0) <= thg(B_An(), 1) and thc(B_An(), 1) <= 0 and B_ha() + sum(B_ya(y) for y in range(B_ny())) <= thc(B_An(), 0) + thc(B_An(), 1) # h_th
assert 0 < B_wa() and 0 < B_wb() and 0 < e0(B_An()) and 0 < B_eta() # h_w
assert all(0 <= B_ya(y) and 0.25 < B_yg(y) and thg(B_An(), 0) <= B_yg(y) and B_yN(y) <= B_Lu() for y in range(B_ny())) # h_y
def B_nap(l: Nat, y: Nat) -> Nat:
    return (B_yN(y) + 1 - l) // 2
def B_yD(y: Nat) -> Real:
    return B_ya(y) * B_yg(y) * B_yN(y)
@table(B_Lu(), B_ny(), 16, 16)
def B_lag(l: Nat, y: Nat, j: Nat, i: Nat) -> Real:
    return 1.000001 * (-B_yg(y))**i * choose(j, i) / hg(2 * (l + i) + 2) * sqrt(2 * sqrt(B_yg(y))**(2 * l + 3) * hg(2 * (l + j) + 2) / factorial(j))
assert all(B_lag(l, y, j, j) != 0 and 2 * B_nr() + nl(B_An(), l) <= B_ai(l, y, j) and B_ai(l, y, j) < B_nu(l) and B_uy(l, B_ai(l, y, j)) == y and B_uj(l, B_ai(l, y, j)) == j for l in range(B_Lu()) for y in range(B_ny()) for j in range(B_nap(l, y))) # h_ai
assert all(psd(B_nap(l, y), lambda j, k: sum(B_lag(l, y, j, a) * B_lag(l, y, k, b) * rmom(2 + ((l + 2 * a) + (l + 2 * b)), B_yg(y) / 2 + B_yg(y) / 2) for a in range(j + 1) for b in range(k + 1)) - delta(j, k)) for l in range(B_Lu()) for y in range(B_ny())) # h_lag
assert all(2 * B_nr() + nl(B_An(), l) <= B_nu(l) and (l < 6 or nl(B_An(), l) == 0) and all(0.25 < la(B_An(), a) for a in range(nl(B_An(), l))) and all(u < 2 * B_nr() + nl(B_An(), l) or (B_uy(l, u) < B_ny() and B_uj(l, u) < B_nap(l, B_uy(l, u))) for u in range(B_nu(l))) for l in range(B_Lu())) # h_u
assert all(l + 2 * B_zj(l, z) <= 50 and 0.25 < B_za(l, z) for l in range(B_Lu()) for z in range(B_nz(l))) # h_z
def B_vs(md: Nat, g: Nat) -> Real:
    return sum(vt(md, g, delta(own(j), B_An()) * (vh(j) - vm(j)), 1, ta(j)) for j in range(nT())) + sum(vt(md, g, 2 * B_c0(10 + k, j) * sw(B_An(), 10 + k, j) * dm(j, 0), j + 1, sa(B_An(), 10 + k)) + vt(md, g, -sw(B_An(), 10 + k, j), j + j + 1, sa(B_An(), 10 + k) + sa(B_An(), 10 + k)) for k in range(12) for j in range(sn(B_An(), 10 + k)))
def B_va(md: Nat, g: Nat) -> Real:
    return B_vs(md, g) + (sum(vt(md, g, B_yD(y), 1, B_yg(y)) for y in range(B_ny())) + vt(md, g, -(3 / 2 * B_ha() * B_hm()**2), 3, B_hm()))
def B_hdy(r: Real) -> Real:
    return 3 / 32 * B_ha() * exp(-B_hm() * r**2) / r
assert B_va(0, 0) + ZN(B_An()) + 1 / B_wa() <= B_hdy(ra(0)) and B_va(0, 0) + ZN(B_An()) + 1 / B_wa() <= e0(B_An()) * ra(NA()) # h_end
assert all(ZN(B_An()) + 1 / (B_wa() + B_wb() * ra(i)**12) <= B_va(md + 1, i) + e0(B_An()) * ra(i) * (1 + md * ah()) + B_hdy(ra(i + 1)) for i in range(NA()) for md in range(2)) # h_cell
@table(B_NL(), 2 * B_nJ() + B_nK(), 2 * B_nJ())
def B_E0(L: Nat, r: Nat, c: Nat) -> Real:
    return delta(r, c) + B_Es() * (B_Eb(0, L, r, c) + 256 * B_Eb(1, L, r, c) + 65536 * B_Eb(2, L, r, c))
@table(B_NL(), 2 * B_nJ(), 2 * B_nJ())
def B_E1(L: Nat, c: Nat, d: Nat) -> Real:
    return 1.49999999999999 * delta(c, d) - sum(B_E0(L, r, c) * B_E0(L, r, d) for r in range(2 * B_nJ() + B_nK())) / 2 if d <= c else 0
@table(B_NL(), 2 * B_nJ() + B_nK(), 2 * B_nJ())
def B_EE(L: Nat, r: Nat, c: Nat) -> Real:
    return sum(B_E0(L, r, d) * B_E1(L, max(c, d), min(c, d)) for d in range(2 * B_nJ()))
assert all(psd(2 * B_nJ(), lambda c, d: delta(c, d) - sum(B_EE(L, r, c) * B_EE(L, r, d) for r in range(2 * B_nJ() + B_nK()))) for L in range(B_NL())) # h_E
def B_act(c: Nat, l: Nat) -> Nat:
    return 1 if c == 1 or l < 5 else 0
@table(2, 2, B_Lu(), B_nJ(), B_nr())
def B_co(s: Nat, c: Nat, l: Nat, j: Nat, a: Nat) -> Real:
    return (B_cu(s, l, j, a) if c == 1 else B_cg(s, l, j, a)) if B_act(c, l) == 1 else 0
@table(B_npe(), B_npe())
def B_pS(p: Nat, q: Nat) -> Real:
    return rmom(2 + (B_en(p) + B_en(q)), B_ea(p) + B_ea(q))
@table(B_Lu(), B_npe(), B_nr())
def B_eS1(l: Nat, p: Nat, b: Nat) -> Real:
    return sum(B_ex(l, b, q) * B_pS(p, q) for q in range(B_npe()))
@table(B_Lu(), B_nr(), B_nr())
def B_eS(l: Nat, a: Nat, b: Nat) -> Real:
    return sum(B_ex(l, a, p) * B_eS1(l, p, b) for p in range(B_npe()))
@table(2, 2, B_Lu(), B_nr(), B_nJ())
def B_vS1(s: Nat, d: Nat, l: Nat, a: Nat, k: Nat) -> Real:
    return sum(B_co(s, d, l, k, b) * B_eS(l, a, b) for b in range(B_nr()))
@table(2, 2, 2, B_nJ(), B_nJ(), B_Lu())
def B_vS(s: Nat, c: Nat, d: Nat, j: Nat, k: Nat, l: Nat) -> Real:
    return sum(B_co(s, c, l, j, a) * B_vS1(s, d, l, a, k) for a in range(B_nr()))
@table(2, B_Lu(), B_nJ(), B_nJ(), B_Lu())
def B_EG(s: Nat, l: Nat, j: Nat, k: Nat, m: Nat) -> Real:
    return sum(gau(L, m, l) * B_EE(L, s * B_nJ() + j, s * B_nJ() + k) for L in range(B_NL()))
@table(2, 2, 2, B_Lu(), B_nJ(), B_nJ())
def B_Mx(s: Nat, c: Nat, d: Nat, l: Nat, j: Nat, k: Nat) -> Real:
    return (1 - 2 * real(d)) * sum(B_EG(s, l, j, k, m) * B_vS(s, 1 - c, 1 - d, j, k, m) for m in range(B_Lu()))
@table(2, 2, B_Lu(), B_nJ(), B_nr())
def B_tc(s: Nat, c: Nat, l: Nat, j: Nat, b: Nat) -> Real:
    return sum(B_Mx(s, c, d, l, j, k) * B_co(s, d, l, k, b) for d in range(2) for k in range(B_nJ())) - sum(B_vS(s, 1 - c, 1 - c, j, j, m) * (2 * real(m) + 1) for m in range(B_Lu())) * B_co(s, c, l, j, b)
@table(2, B_Lu(), B_nr(), B_nr())
def B_hx(s: Nat, l: Nat, a: Nat, b: Nat) -> Real:
    return sum(B_co(s, c, l, j, a) * B_tc(s, c, l, j, b) for c in range(2) for j in range(B_nJ()))
@table(NG(), 54)
def B_rpw(g: Nat, n: Nat) -> Real:
    return rg(g)**n
def B_nE0() -> Nat: ...
def B_nE1() -> Nat: ...
def B_ei(l: Nat, g: Nat) -> Nat: ...
def B_el(e: Nat) -> Nat: ...
def B_eg(e: Nat) -> Nat: ...
def B_eh(e: Nat) -> Nat: ...
@table(NG())
def B_wgT(g: Nat) -> Real:
    return wg(g)
def B_pme(g: Nat, n: Nat, a: Real, e: Real) -> Real:
    return sqrt(n / (2 * (a - 0.25)))**n * exp(-(n / 2)) if g == 0 else B_rpw(g - 1, n) * e
def B_pmf(g: Nat, n: Nat, a: Real) -> Real:
    return B_pme(g, n, a, exp(-a * B_rpw(g - 1, 2)))
def B_ePX(g: Nat, p: Nat) -> Real:
    return B_pmf(g, B_en(p), B_ea(p))
@table(B_nE0(), B_npe())
def B_ePT(g: Nat, p: Nat) -> Real:
    return B_ePX(B_eg(g), p)
def B_eP(g: Nat, p: Nat) -> Real:
    return B_ePT(B_ei(0, g), p) if B_eg(B_ei(0, g)) == g else B_ePX(g, p)
def B_eFXS(l: Nat, g: Nat, a: Nat) -> Real:
    return sum(ab(g, B_ex(l, a, p)) * B_eP(g, p) for p in range(B_npe()))
def B_eFX(l: Nat, g: Nat, a: Nat) -> Real:
    return (sum((B_ex(l, a, p)) * B_ePT(B_ei(0, g), p) for p in range(B_npe()))) if g != 0 and B_eg(B_ei(0, g)) == g else B_eFXS(l, g, a)
@table(B_Lu(), B_nE0(), B_nr())
def B_eFT(l: Nat, g: Nat, a: Nat) -> Real:
    return B_eFX(l, B_eg(g), a)
def B_eF(l: Nat, g: Nat, a: Nat) -> Real:
    return B_eFT(l, B_ei(0, g), a) if B_eg(B_ei(0, g)) == g else B_eFX(l, g, a)
def B_vFXS(s: Nat, c: Nat, j: Nat, g: Nat, l: Nat) -> Real:
    return sum(ab(g, B_co(s, c, l, j, a)) * B_eF(l, g, a) for a in range(B_nr())) if B_act(c, l) == 1 else 0
def B_vFX(s: Nat, c: Nat, j: Nat, g: Nat, l: Nat) -> Real:
    return (sum((B_co(s, c, l, j, a)) * B_eFT(l, B_ei(0, g), a) for a in range(B_nr())) if B_act(c, l) == 1 else 0) if g != 0 and B_eg(B_ei(0, g)) == g else B_vFXS(s, c, j, g, l)
@table(2, 2, B_nJ(), B_nE0(), B_Lu())
def B_vFT(s: Nat, c: Nat, j: Nat, g: Nat, l: Nat) -> Real:
    return B_vFX(s, c, j, B_eg(g), l)
def B_vF(s: Nat, c: Nat, j: Nat, g: Nat, l: Nat) -> Real:
    return B_vFT(s, c, j, B_ei(0, g), l) if B_eg(B_ei(0, g)) == g else B_vFX(s, c, j, g, l)
def B_fPX(g: Nat, k: Nat, j: Nat) -> Real:
    return pm(g, j, sa(B_An(), k), 0)
@table(B_nE0(), 22, 40)
def B_fPT(g: Nat, k: Nat, j: Nat) -> Real:
    return B_fPX(B_eg(g), k, j)
def B_fP(g: Nat, k: Nat, j: Nat) -> Real:
    return B_fPT(B_ei(0, g), k, j) if B_eg(B_ei(0, g)) == g else B_fPX(g, k, j)
@table(B_NL(), B_nK(), 200)
def B_fc(L: Nat, k: Nat, p: Nat) -> Real:
    return B_cc(L, k, p) * sqrt(sw(B_An(), B_pk(L, p), B_pj(L, p)) * dm(B_pj(L, p), L))
def B_fFXS(L: Nat, g: Nat, k: Nat) -> Real:
    return sum(ab(g, B_fc(L, k, p)) * B_fP(g, B_pk(L, p), B_pj(L, p)) for p in range(B_npa(L)))
def B_fFX(L: Nat, g: Nat, k: Nat) -> Real:
    return (sum((B_fc(L, k, p)) * B_fPT(B_ei(0, g), B_pk(L, p), B_pj(L, p)) for p in range(B_npa(L)))) if g != 0 and B_eg(B_ei(0, g)) == g else B_fFXS(L, g, k)
@table(B_NL(), B_nE0(), B_nK())
def B_fFT(L: Nat, g: Nat, k: Nat) -> Real:
    return B_fFX(L, B_eg(g), k)
def B_fF(L: Nat, g: Nat, k: Nat) -> Real:
    return B_fFT(L, B_ei(0, g), k) if B_eg(B_ei(0, g)) == g else B_fFX(L, g, k)
def B_gFXS(s: Nat, j: Nat, g: Nat, L: Nat) -> Real:
    return sum(ab(g, B_EE(L, 2 * B_nJ() + k, s * B_nJ() + j)) * B_fF(L, g, k) for k in range(B_nK()))
def B_gFX(s: Nat, j: Nat, g: Nat, L: Nat) -> Real:
    return (sum((B_EE(L, 2 * B_nJ() + k, s * B_nJ() + j)) * B_fFT(L, B_ei(0, g), k) for k in range(B_nK()))) if g != 0 and B_eg(B_ei(0, g)) == g else B_gFXS(s, j, g, L)
@table(2, B_nJ(), B_nE0(), B_NL())
def B_gFT(s: Nat, j: Nat, g: Nat, L: Nat) -> Real:
    return B_gFX(s, j, B_eg(g), L)
def B_gF(s: Nat, j: Nat, g: Nat, L: Nat) -> Real:
    return B_gFT(s, j, B_ei(0, g), L) if B_eg(B_ei(0, g)) == g else B_gFX(s, j, g, L)
def B_BF0(s: Nat, j: Nat, g: Nat, m: Nat, l: Nat, d: Nat) -> Real:
    return sum(ab(g, gau(d + 2 * i, m, l)) * B_gF(s, j, g, d + 2 * i) for i in range((B_NL() + 1 - d) // 2))
def B_BF1(s: Nat, j: Nat, g: Nat, m: Nat, l: Nat, d: Nat) -> Real:
    return sum((gau(d + 2 * i, m, l)) * B_gFT(s, j, B_ei(0, g), d + 2 * i) for i in range((B_NL() + 1 - d) // 2))
def B_BFXS(s: Nat, c: Nat, g: Nat, j: Nat, l: Nat) -> Real:
    return sum(B_BF0(s, j, g, m, l, m - l + (l - m)) * B_vF(s, 1 - c, j, g, m) if B_act(1 - c, m) == 1 else 0 for m in range(B_Lu())) if B_act(c, l) == 1 else 0
def B_BFX(s: Nat, c: Nat, g: Nat, j: Nat, l: Nat) -> Real:
    return (sum(B_BF1(s, j, g, m, l, m - l + (l - m)) * B_vFT(s, 1 - c, j, B_ei(0, g), m) if B_act(1 - c, m) == 1 else 0 for m in range(B_Lu())) if B_act(c, l) == 1 else 0) if g != 0 and B_eg(B_ei(0, g)) == g and B_el(B_ei(l, g)) == l and B_eg(B_ei(l, g)) == g else B_BFXS(s, c, g, j, l)
@table(2, 2, B_nE1(), B_nJ())
def B_BFT(s: Nat, c: Nat, g: Nat, j: Nat) -> Real:
    return B_BFX(s, c, B_eg(g), j, B_el(g))
def B_BF(s: Nat, c: Nat, g: Nat, j: Nat, l: Nat) -> Real:
    return B_BFT(s, c, B_ei(l, g), j) if B_el(B_ei(l, g)) == l and B_eg(B_ei(l, g)) == g else B_BFX(s, c, g, j, l)
def B_wFXS(s: Nat, l: Nat, g: Nat, a: Nat) -> Real:
    return sum(ab(g, B_hx(s, l, a, b)) * B_eF(l, g, b) for b in range(B_nr())) + sum(ab(g, 1 - 2 * real(c)) * sum(ab(g, B_co(s, c, l, j, a)) * B_BF(s, c, g, j, l) for j in range(B_nJ())) if B_act(c, l) == 1 else 0 for c in range(2))
def B_wFX(s: Nat, l: Nat, g: Nat, a: Nat) -> Real:
    return (sum((B_hx(s, l, a, b)) * B_eFT(l, B_ei(0, g), b) for b in range(B_nr())) + sum((1 - 2 * real(c)) * sum((B_co(s, c, l, j, a)) * B_BFT(s, c, B_ei(l, g), j) for j in range(B_nJ())) if B_act(c, l) == 1 else 0 for c in range(2))) if g != 0 and B_eg(B_ei(0, g)) == g and B_el(B_ei(l, g)) == l and B_eg(B_ei(l, g)) == g else B_wFXS(s, l, g, a)
@table(2, B_nE1(), B_nr())
def B_wFT(s: Nat, g: Nat, a: Nat) -> Real:
    return B_wFX(s, B_el(g), B_eg(g), a)
def B_wF(s: Nat, l: Nat, g: Nat, a: Nat) -> Real:
    return B_wFT(s, B_ei(l, g), a) if B_el(B_ei(l, g)) == l and B_eg(B_ei(l, g)) == g else B_wFX(s, l, g, a)
def B_aFX(l: Nat, g: Nat, y: Nat, j: Nat) -> Real:
    return sum(ab(g, B_lag(l, y, j, i)) * B_pmf(g, l + 2 * i, B_yg(y)) for i in range(j + 1)) if j < B_nap(l, y) else 0
@table(B_nE1(), B_ny(), 16)
def B_aFT(g: Nat, y: Nat, j: Nat) -> Real:
    return B_aFX(B_el(g), B_eg(g), y, j)
def B_aF(l: Nat, g: Nat, y: Nat, j: Nat) -> Real:
    return B_aFT(B_ei(l, g), y, j) if B_el(B_ei(l, g)) == l and B_eg(B_ei(l, g)) == g else B_aFX(l, g, y, j)
@table(NG() + 1)
def B_rF(g: Nat) -> Real:
    return pm(g, 1, 0, -0.01)
@table(NG() + 1)
def B_VF(g: Nat) -> Real:
    return B_vs(0, g) + ab(g, -ZN(B_An())) + ab(g, e0(B_An())) * B_rF(g)
@table(NG() + 1)
def B_OF(g: Nat) -> Real:
    return ab(g, B_wa()) + ab(g, B_wb()) * pm(g, 12, 0, -0.38)
def B_UF(s: Nat, l: Nat, u: Nat, g: Nat) -> Real:
    return B_rF(g) * (B_eF(l, g, u) if u < B_nr() else (B_wF(s, l, g, u - B_nr()) if u < 2 * B_nr() else (ab(g, lc(B_An(), l, u - 2 * B_nr())) * pm(g, l, la(B_An(), u - 2 * B_nr()), 0.25) if u < 2 * B_nr() + nl(B_An(), l) else B_aF(l, g, B_uy(l, u), B_uj(l, u)))))
def B_zPX(l: Nat, g: Nat, z: Nat) -> Real:
    return B_pmf(g, l + 2 * B_zj(l, z), B_za(l, z))
@table(B_nE1(), B_mZ())
def B_zPT(g: Nat, z: Nat) -> Real:
    return B_zPX(B_el(g), B_eg(g), z)
def B_zP(l: Nat, g: Nat, z: Nat) -> Real:
    return B_zPT(B_ei(l, g), z) if B_el(B_ei(l, g)) == l and B_eg(B_ei(l, g)) == g else B_zPX(l, g, z)
@table(B_Lu(), B_mZ(), B_ny(), 16)
def B_zS(l: Nat, z: Nat, y: Nat, j: Nat) -> Real:
    return B_yD(y) * sum(B_lag(l, y, j, i) * rmom(2 + ((l + 2 * i) + (l + 2 * B_zj(l, z))), B_yg(y) + B_za(l, z)) for i in range(j + 1))
def B_kF(l: Nat, n: Nat, a: Real, c: Real, b: Real, g: Nat) -> Real:
    return ab(g, c / 2 * (l * (real(l) + 1) - n * (real(n) + 1))) * pm(g, n - 1, a + b, 0.25) + ab(g, c * (3 * a + (2 * a + b) * n)) * pm(g, n + 1, a + b, 0.25) + ab(g, -(2 * c * a * (a + b))) * pm(g, n + 3, a + b, 0.25)
@table(B_Lu(), B_mZ(), 2)
def B_kG0(l: Nat, z: Nat, i: Nat) -> Real:
    return thc(B_An(), i) / 2 * (l * (real(l) + 1) - (l + 2 * B_zj(l, z)) * (real((l + 2 * B_zj(l, z))) + 1))
@table(B_Lu(), B_mZ(), 2)
def B_kG1(l: Nat, z: Nat, i: Nat) -> Real:
    return thc(B_An(), i) * (3 * B_za(l, z) + (2 * B_za(l, z) + thg(B_An(), i)) * (l + 2 * B_zj(l, z)))
@table(B_Lu(), B_mZ(), 2)
def B_kG2(l: Nat, z: Nat, i: Nat) -> Real:
    return -(2 * thc(B_An(), i) * B_za(l, z) * (B_za(l, z) + thg(B_An(), i)))
def B_kH(l: Nat, z: Nat, i: Nat, n: Nat, a: Real, g: Nat, e: Real) -> Real:
    return ab(g, B_kG0(l, z, i)) * B_pme(g, n - 1, a, e) + ab(g, B_kG1(l, z, i)) * B_pme(g, n + 1, a, e) + ab(g, B_kG2(l, z, i)) * B_pme(g, n + 3, a, e)
def B_kG(l: Nat, z: Nat, i: Nat, n: Nat, a: Real, g: Nat) -> Real:
    return B_kH(l, z, i, n, a, g, exp(-a * B_rpw(g - 1, 2)))
def B_AFXS(l: Nat, g: Nat, z: Nat) -> Real:
    return sum(B_kG(l, z, i, l + 2 * B_zj(l, z), B_za(l, z) + thg(B_An(), i), g) for i in range(2)) + B_VF(g) * B_zP(l, g, z) + B_rF(g) * sum(ab(g, B_zS(l, z, y, j)) * B_aF(l, g, y, j) for y in range(B_ny()) for j in range(B_nap(l, y))) if z < B_nz(l) else 0
def B_AFX(l: Nat, g: Nat, z: Nat) -> Real:
    return (sum(B_kG(l, z, i, l + 2 * B_zj(l, z), B_za(l, z) + thg(B_An(), i), g) for i in range(2)) + B_VF(g) * B_zPT(B_ei(l, g), z) + B_rF(g) * sum((B_zS(l, z, y, j)) * B_aFT(B_ei(l, g), y, j) for y in range(B_ny()) for j in range(B_nap(l, y))) if z < B_nz(l) else 0) if g != 0 and B_eg(B_ei(0, g)) == g and B_el(B_ei(l, g)) == l and B_eg(B_ei(l, g)) == g else B_AFXS(l, g, z)
@table(B_nE1(), B_mZ())
def B_AFT(g: Nat, z: Nat) -> Real:
    return B_AFX(B_el(g), B_eg(g), z)
def B_AF(l: Nat, g: Nat, z: Nat) -> Real:
    return B_AFT(B_ei(l, g), z) if B_el(B_ei(l, g)) == l and B_eg(B_ei(l, g)) == g else B_AFX(l, g, z)
@table(2, B_Lu(), B_mU(), B_mZ())
def B_ch(s: Nat, l: Nat, u: Nat, z: Nat) -> Real:
    return sum(B_zo(l, z, y) * B_ch0(s if B_nr() <= u and u < 2 * B_nr() else 0, l, u, y) for y in range(B_nz(l)))
def B_zF1S(s: Nat, l: Nat, u: Nat, g: Nat) -> Real:
    return sum(ab(g, B_ch(s, l, u, z)) * B_zP(l, g, z) for z in range(B_nz(l))) if u < B_nu(l) else 0
def B_zF1(s: Nat, l: Nat, u: Nat, g: Nat) -> Real:
    return (sum((B_ch(s, l, u, z)) * B_zPT(B_ei(l, g), z) for z in range(B_nz(l))) if u < B_nu(l) else 0) if g != 0 and B_eg(B_ei(0, g)) == g and B_el(B_ei(l, g)) == l and B_eg(B_ei(l, g)) == g else B_zF1S(s, l, u, g)
def B_zF0X(s: Nat, l: Nat, u: Nat, g: Nat) -> Real:
    return B_zF1(s, l, u, g) if s == 0 or (B_nr() <= u and u < 2 * B_nr()) else 0
@table(2, B_mU(), B_nE1())
def B_zF0T(s: Nat, u: Nat, g: Nat) -> Real:
    return B_zF0X(s, B_el(g), u, B_eg(g))
def B_zF0(s: Nat, l: Nat, u: Nat, g: Nat) -> Real:
    return B_zF0T(s, u, B_ei(l, g)) if B_el(B_ei(l, g)) == l and B_eg(B_ei(l, g)) == g else B_zF0X(s, l, u, g)
def B_zF(s: Nat, l: Nat, u: Nat, g: Nat) -> Real:
    return B_zF0(s if B_nr() <= u and u < 2 * B_nr() else 0, l, u, g)
def B_sF1S(s: Nat, l: Nat, u: Nat, g: Nat) -> Real:
    return B_UF(s, l, u, g) + ab(g, -1) * sum(ab(g, B_ch(s, l, u, z)) * B_AF(l, g, z) for z in range(B_nz(l))) if u < B_nu(l) else 0
def B_sF1(s: Nat, l: Nat, u: Nat, g: Nat) -> Real:
    return (B_UF(s, l, u, g) + (-1) * sum((B_ch(s, l, u, z)) * B_AFT(B_ei(l, g), z) for z in range(B_nz(l))) if u < B_nu(l) else 0) if g != 0 and B_eg(B_ei(0, g)) == g and B_el(B_ei(l, g)) == l and B_eg(B_ei(l, g)) == g else B_sF1S(s, l, u, g)
def B_sF0X(s: Nat, l: Nat, u: Nat, g: Nat) -> Real:
    return B_sF1(s, l, u, g) if s == 0 or (B_nr() <= u and u < 2 * B_nr()) else 0
@table(2, B_mU(), B_nE1())
def B_sF0T(s: Nat, u: Nat, g: Nat) -> Real:
    return B_sF0X(s, B_el(g), u, B_eg(g))
def B_sF0(s: Nat, l: Nat, u: Nat, g: Nat) -> Real:
    return B_sF0T(s, u, B_ei(l, g)) if B_el(B_ei(l, g)) == l and B_eg(B_ei(l, g)) == g else B_sF0X(s, l, u, g)
def B_sF(s: Nat, l: Nat, u: Nat, g: Nat) -> Real:
    return B_sF0(s if B_nr() <= u and u < 2 * B_nr() else 0, l, u, g)
def B_gc(l: Nat) -> Nat: ...
assert 0 < qh() and 0 < qr() and all(B_gc(l) <= NG() for l in range(B_Lu())) # h_gc
@table(B_Lu())
def B_rc(l: Nat) -> Real:
    return rg(B_gc(l))
@table(B_Lu())
def B_Wc(l: Nat) -> Real:
    return sum(wg(g) for g in range(B_gc(l)))
def B_pmb(l: Nat, n: Nat, a: Real, d: Real) -> Real:
    return B_rc(l)**n * exp(max(0, -a) * B_rc(l)**2)
def B_vtb(md: Nat, g: Nat, c: Real, n: Nat, a: Real) -> Real:
    return abs(c) * B_pmb(g, n, a, 0)
def B_vsb(md: Nat, g: Nat) -> Real:
    return sum(B_vtb(md, g, delta(own(j), B_An()) * (vh(j) - vm(j)), 1, ta(j)) for j in range(nT())) + sum(B_vtb(md, g, 2 * B_c0(10 + k, j) * sw(B_An(), 10 + k, j) * dm(j, 0), j + 1, sa(B_An(), 10 + k)) + B_vtb(md, g, -sw(B_An(), 10 + k, j), j + j + 1, sa(B_An(), 10 + k) + sa(B_An(), 10 + k)) for k in range(12) for j in range(sn(B_An(), 10 + k)))
@table(B_Lu(), B_npe())
def B_ePb(g: Nat, p: Nat) -> Real:
    return B_pmb(g, B_en(p), B_ea(p), 0.25)
@table(B_Lu(), B_Lu(), B_nr())
def B_eFb(l: Nat, g: Nat, a: Nat) -> Real:
    return sum(abs(B_ex(l, a, p)) * B_ePb(g, p) for p in range(B_npe()))
@table(2, 2, B_nJ(), B_Lu(), B_Lu())
def B_vFb(s: Nat, c: Nat, j: Nat, g: Nat, l: Nat) -> Real:
    return sum(abs(B_co(s, c, l, j, a)) * B_eFb(l, g, a) for a in range(B_nr())) if B_act(c, l) == 1 else 0
@table(B_Lu(), 22, 40)
def B_fPb(g: Nat, k: Nat, j: Nat) -> Real:
    return B_pmb(g, j, sa(B_An(), k), 0)
@table(B_NL(), B_Lu(), B_nK())
def B_fFb(L: Nat, g: Nat, k: Nat) -> Real:
    return sum(abs(B_fc(L, k, p)) * B_fPb(g, B_pk(L, p), B_pj(L, p)) for p in range(B_npa(L)))
@table(2, B_nJ(), B_Lu(), B_NL())
def B_gFb(s: Nat, j: Nat, g: Nat, L: Nat) -> Real:
    return sum(abs(B_EE(L, 2 * B_nJ() + k, s * B_nJ() + j)) * B_fFb(L, g, k) for k in range(B_nK()))
@table(2, 2, B_Lu(), B_nJ(), B_Lu())
def B_BFb(s: Nat, c: Nat, g: Nat, j: Nat, l: Nat) -> Real:
    return sum(sum(abs(gau(L, m, l)) * B_gFb(s, j, g, L) if (L + m + l) % 2 == 0 and l <= L + m and m <= L + l else 0 for L in range(B_NL())) * B_vFb(s, 1 - c, j, g, m) if B_act(1 - c, m) == 1 else 0 for m in range(B_Lu())) if B_act(c, l) == 1 else 0
@table(2, B_Lu(), B_Lu(), B_nr())
def B_wFb(s: Nat, l: Nat, g: Nat, a: Nat) -> Real:
    return sum(abs(B_hx(s, l, a, b)) * B_eFb(l, g, b) for b in range(B_nr())) + sum(abs(1 - 2 * real(c)) * sum(abs(B_co(s, c, l, j, a)) * B_BFb(s, c, g, j, l) for j in range(B_nJ())) if B_act(c, l) == 1 else 0 for c in range(2))
@table(B_Lu(), B_Lu(), B_ny(), 16)
def B_aFb(l: Nat, g: Nat, y: Nat, j: Nat) -> Real:
    return sum(abs(B_lag(l, y, j, i)) * B_pmb(g, l + 2 * i, B_yg(y), 0.25) for i in range(j + 1)) if j < B_nap(l, y) else 0
@table(B_Lu())
def B_rFb(g: Nat) -> Real:
    return B_pmb(g, 1, 0, -0.01)
@table(B_Lu())
def B_VFb(g: Nat) -> Real:
    return B_vsb(0, g) + abs(-ZN(B_An())) + abs(e0(B_An())) * B_rFb(g)
@table(B_Lu())
def B_OFb(g: Nat) -> Real:
    return abs(B_wa()) + abs(B_wb()) * B_pmb(g, 12, 0, -0.38)
def B_UFb(s: Nat, l: Nat, u: Nat, g: Nat) -> Real:
    return B_rFb(g) * (B_eFb(l, g, u) if u < B_nr() else (B_wFb(s, l, g, u - B_nr()) if u < 2 * B_nr() else (abs(lc(B_An(), l, u - 2 * B_nr())) * B_pmb(g, l, la(B_An(), u - 2 * B_nr()), 0.25) if u < 2 * B_nr() + nl(B_An(), l) else B_aFb(l, g, B_uy(l, u), B_uj(l, u)))))
@table(B_Lu(), B_Lu(), B_mZ())
def B_zPb(l: Nat, g: Nat, z: Nat) -> Real:
    return B_pmb(g, l + 2 * B_zj(l, z), B_za(l, z), 0.25)
def B_kFb(l: Nat, n: Nat, a: Real, c: Real, b: Real, g: Nat) -> Real:
    return abs(c / 2 * (l * (real(l) + 1) - n * (real(n) + 1))) * B_pmb(g, n - 1, a + b, 0.25) + abs(c * (3 * a + (2 * a + b) * n)) * B_pmb(g, n + 1, a + b, 0.25) + abs(-(2 * c * a * (a + b))) * B_pmb(g, n + 3, a + b, 0.25)
@table(B_Lu(), B_Lu(), B_mZ())
def B_AFb(l: Nat, g: Nat, z: Nat) -> Real:
    return sum(B_kFb(l, l + 2 * B_zj(l, z), B_za(l, z), thc(B_An(), i), thg(B_An(), i), g) for i in range(2)) + B_VFb(g) * B_zPb(l, g, z) + B_rFb(g) * sum(abs(B_zS(l, z, y, j)) * B_aFb(l, g, y, j) for y in range(B_ny()) for j in range(B_nap(l, y))) if z < B_nz(l) else 0
@table(2, B_Lu(), B_mU(), B_Lu())
def B_zFb(s: Nat, l: Nat, u: Nat, g: Nat) -> Real:
    return sum(abs(B_ch(s, l, u, z)) * B_zPb(l, g, z) for z in range(B_nz(l))) if u < B_nu(l) else 0
@table(2, B_Lu(), B_mU(), B_Lu())
def B_sFb(s: Nat, l: Nat, u: Nat, g: Nat) -> Real:
    return B_UFb(s, l, u, g) + abs(-real(1)) * sum(abs(B_ch(s, l, u, z)) * B_AFb(l, g, z) for z in range(B_nz(l))) if u < B_nu(l) else 0
assert all(B_nu(l) * (qeps * ((B_UF(s, l, u, 0) + B_sF(s, l, u, 0)) * B_zF(s, l, v, 0) + B_OF(0) * B_sF(s, l, u, 0) * B_sF(s, l, v, 0)) + B_Wc(l) * ((B_UFb(s, l, u, l) + B_sFb(s, l, u, l)) * B_zFb(s, l, v, l) + B_OFb(l) * B_sFb(s, l, u, l) * B_sFb(s, l, v, l))) <= B_eta() for s in range(2) for l in range(B_Lu()) for u in range(B_nu(l)) for v in range(B_nu(l))) # h_err
def B_t1X(s: Nat, l: Nat, u: Nat, g: Nat) -> Real:
    return B_wgT(g) * (B_UF(s, l, u, g + 1) + B_sF(s, l, u, g + 1)) if u < B_nu(l) else 0
@table(2, B_mU(), B_nE1())
def B_t1T(s: Nat, u: Nat, g: Nat) -> Real:
    return B_t1X(s, B_el(g), u, B_eh(g))
def B_t1(s: Nat, l: Nat, u: Nat, g: Nat) -> Real:
    return B_t1T(s, u, B_ei(l, g + 1)) if B_el(B_ei(l, g + 1)) == l and B_eh(B_ei(l, g + 1)) == g else B_t1X(s, l, u, g)
def B_t2X(s: Nat, l: Nat, u: Nat, g: Nat) -> Real:
    return B_wgT(g) * (B_OF(g + 1) * B_sF(s, l, u, g + 1))
@table(2, B_mU(), B_nE1())
def B_t2T(s: Nat, u: Nat, g: Nat) -> Real:
    return B_t2X(s, B_el(g), u, B_eh(g))
def B_t2(s: Nat, l: Nat, u: Nat, g: Nat) -> Real:
    return B_t2T(s, u, B_ei(l, g + 1)) if B_el(B_ei(l, g + 1)) == l and B_eh(B_ei(l, g + 1)) == g else B_t2X(s, l, u, g)
def B_Gq1S(s: Nat, l: Nat, u: Nat, v: Nat, t: Nat, g: Nat) -> Real:
    return B_t1(s, l, u, g) * B_zF0(t, l, v, g + 1) + B_t2(s, l, u, g) * B_sF0(t, l, v, g + 1)
def B_Gq1(s: Nat, l: Nat, u: Nat, v: Nat, t: Nat, g: Nat) -> Real:
    return B_t1T(s, u, B_ei(l, g + 1)) * B_zF0T(t, v, B_ei(l, g + 1)) + B_t2T(s, u, B_ei(l, g + 1)) * B_sF0T(t, v, B_ei(l, g + 1)) if B_el(B_ei(l, g + 1)) == l and B_eg(B_ei(l, g + 1)) == g + 1 and B_eh(B_ei(l, g + 1)) == g else B_Gq1S(s, l, u, v, t, g)
@table(2, B_Lu(), B_mU(), B_mU())
def B_GqT(s: Nat, l: Nat, u: Nat, v: Nat) -> Real:
    return (sum(B_Gq1(s, l, u, v, s if B_nr() <= v and v < 2 * B_nr() else 0, B_gc(l) + g) for g in range(NG() - B_gc(l))) if u < B_nu(l) and v < B_nu(l) else 0) if s == 0 or ((B_nr() <= u and u < 2 * B_nr()) or (B_nr() <= v and v < 2 * B_nr())) else 0
def B_Gq(s: Nat, l: Nat, u: Nat, v: Nat) -> Real:
    return B_GqT(s if (B_nr() <= u and u < 2 * B_nr()) or (B_nr() <= v and v < 2 * B_nr()) else 0, l, u, v)
@table(2, B_Lu(), B_mU(), B_mU())
def B_Gm(s: Nat, l: Nat, u: Nat, v: Nat) -> Real:
    return 1 / 2 * (B_Gq(s, l, u, v) + B_Gq(s, l, v, u)) + 2 * B_eta() * delta(u, v)
assert all(psd(B_nu(l), lambda u, v: B_Gm(s, l, u, v) - B_eta() * delta(u, v)) for s in range(2) for l in range(B_Lu())) # h_G
assert all(psd(B_nu(l), lambda u, v: B_Gm(s, l, u, v) + 2 * sum(B_Gm(s, l, a, u) * B_Gm(s, l, B_nr() + a, v) for a in range(B_nr())) - sum(RL(B_An(), s, l, a, b) * (B_Gm(s, l, 2 * B_nr() + a, u) * B_Gm(s, l, 2 * B_nr() + b, v)) for a in range(nl(B_An(), l)) for b in range(nl(B_An(), l))) - sum(B_yD(y) * (B_Gm(s, l, B_ai(l, y, j), u) * B_Gm(s, l, B_ai(l, y, j), v)) for y in range(B_ny()) for j in range(B_nap(l, y)))) for s in range(2) for l in range(B_Lu())) # h_fin
def A_An() -> Nat: ...
def A_Lu() -> Nat: ...
def A_NL() -> Nat: ...
def A_nJ() -> Nat: ...
def A_nK() -> Nat: ...
def A_nr() -> Nat: ...
def A_npe() -> Nat: ...
def A_en(p: Nat) -> Nat: ...
def A_ea(p: Nat) -> Real: ...
def A_ex(l: Nat, a: Nat, p: Nat) -> Real: ...
def A_cu(s: Nat, l: Nat, j: Nat, a: Nat) -> Real: ...
def A_cg(s: Nat, l: Nat, j: Nat, a: Nat) -> Real: ...
def A_npa(L: Nat) -> Nat: ...
def A_pk(L: Nat, p: Nat) -> Nat: ...
def A_pj(L: Nat, p: Nat) -> Nat: ...
def A_pinv(L: Nat, k: Nat, j: Nat) -> Nat: ...
def A_cc(L: Nat, k: Nat, p: Nat) -> Real: ...
def A_Eb(d: Nat, L: Nat, r: Nat, c: Nat) -> Real: ...
def A_Es() -> Real: ...
def A_c0(k: Nat, j: Nat) -> Real: ...
def A_ny() -> Nat: ...
def A_ya(y: Nat) -> Real: ...
def A_yg(y: Nat) -> Real: ...
def A_yN(y: Nat) -> Nat: ...
def A_ha() -> Real: ...
def A_hm() -> Real: ...
def A_wa() -> Real: ...
def A_wb() -> Real: ...
def A_nz(l: Nat) -> Nat: ...
def A_zj(l: Nat, z: Nat) -> Nat: ...
def A_za(l: Nat, z: Nat) -> Real: ...
def A_nu(l: Nat) -> Nat: ...
def A_mU() -> Nat: ...
def A_mZ() -> Nat: ...
def A_uy(l: Nat, u: Nat) -> Nat: ...
def A_uj(l: Nat, u: Nat) -> Nat: ...
def A_ai(l: Nat, y: Nat, j: Nat) -> Nat: ...
def A_zo(l: Nat, z: Nat, y: Nat) -> Real: ...
def A_ch0(s: Nat, l: Nat, u: Nat, z: Nat) -> Real: ...
def A_eta() -> Real: ...
assert A_An() < 3 and 6 <= A_Lu() and A_Lu() <= A_NL() and A_NL() <= 32 # h_dim
assert all(A_en(p) <= 50 and 0.25 < A_ea(p) for p in range(A_npe())) # h_e
assert all(A_pk(L, p) < 22 and A_pj(L, p) < sn(A_An(), A_pk(L, p)) and A_pinv(L, A_pk(L, p), A_pj(L, p)) == p for L in range(A_NL()) for p in range(A_npa(L))) # h_p
assert all(psd(A_nK(), lambda i, j: 0.9999999 * delta(i, j) - sum(A_cc(L, i, p) * A_cc(L, j, p) for p in range(A_npa(L)))) for L in range(A_NL())) # h_cc
assert 0 <= A_ha() and thg(A_An(), 0) <= A_hm() and thg(A_An(), 0) <= thg(A_An(), 1) and thc(A_An(), 1) <= 0 and A_ha() + sum(A_ya(y) for y in range(A_ny())) <= thc(A_An(), 0) + thc(A_An(), 1) # h_th
assert 0 < A_wa() and 0 < A_wb() and 0 < e0(A_An()) and 0 < A_eta() # h_w
assert all(0 <= A_ya(y) and 0.25 < A_yg(y) and thg(A_An(), 0) <= A_yg(y) and A_yN(y) <= A_Lu() for y in range(A_ny())) # h_y
def A_nap(l: Nat, y: Nat) -> Nat:
    return (A_yN(y) + 1 - l) // 2
def A_yD(y: Nat) -> Real:
    return A_ya(y) * A_yg(y) * A_yN(y)
@table(A_Lu(), A_ny(), 16, 16)
def A_lag(l: Nat, y: Nat, j: Nat, i: Nat) -> Real:
    return 1.000001 * (-A_yg(y))**i * choose(j, i) / hg(2 * (l + i) + 2) * sqrt(2 * sqrt(A_yg(y))**(2 * l + 3) * hg(2 * (l + j) + 2) / factorial(j))
assert all(A_lag(l, y, j, j) != 0 and 2 * A_nr() + nl(A_An(), l) <= A_ai(l, y, j) and A_ai(l, y, j) < A_nu(l) and A_uy(l, A_ai(l, y, j)) == y and A_uj(l, A_ai(l, y, j)) == j for l in range(A_Lu()) for y in range(A_ny()) for j in range(A_nap(l, y))) # h_ai
assert all(psd(A_nap(l, y), lambda j, k: sum(A_lag(l, y, j, a) * A_lag(l, y, k, b) * rmom(2 + ((l + 2 * a) + (l + 2 * b)), A_yg(y) / 2 + A_yg(y) / 2) for a in range(j + 1) for b in range(k + 1)) - delta(j, k)) for l in range(A_Lu()) for y in range(A_ny())) # h_lag
assert all(2 * A_nr() + nl(A_An(), l) <= A_nu(l) and (l < 6 or nl(A_An(), l) == 0) and all(0.25 < la(A_An(), a) for a in range(nl(A_An(), l))) and all(u < 2 * A_nr() + nl(A_An(), l) or (A_uy(l, u) < A_ny() and A_uj(l, u) < A_nap(l, A_uy(l, u))) for u in range(A_nu(l))) for l in range(A_Lu())) # h_u
assert all(l + 2 * A_zj(l, z) <= 50 and 0.25 < A_za(l, z) for l in range(A_Lu()) for z in range(A_nz(l))) # h_z
def A_vs(md: Nat, g: Nat) -> Real:
    return sum(vt(md, g, delta(own(j), A_An()) * (vh(j) - vm(j)), 1, ta(j)) for j in range(nT())) + sum(vt(md, g, 2 * A_c0(10 + k, j) * sw(A_An(), 10 + k, j) * dm(j, 0), j + 1, sa(A_An(), 10 + k)) + vt(md, g, -sw(A_An(), 10 + k, j), j + j + 1, sa(A_An(), 10 + k) + sa(A_An(), 10 + k)) for k in range(12) for j in range(sn(A_An(), 10 + k)))
def A_va(md: Nat, g: Nat) -> Real:
    return A_vs(md, g) + (sum(vt(md, g, A_yD(y), 1, A_yg(y)) for y in range(A_ny())) + vt(md, g, -(3 / 2 * A_ha() * A_hm()**2), 3, A_hm()))
def A_hdy(r: Real) -> Real:
    return 3 / 32 * A_ha() * exp(-A_hm() * r**2) / r
assert A_va(0, 0) + ZN(A_An()) + 1 / A_wa() <= A_hdy(ra(0)) and A_va(0, 0) + ZN(A_An()) + 1 / A_wa() <= e0(A_An()) * ra(NA()) # h_end
assert all(ZN(A_An()) + 1 / (A_wa() + A_wb() * ra(i)**12) <= A_va(md + 1, i) + e0(A_An()) * ra(i) * (1 + md * ah()) + A_hdy(ra(i + 1)) for i in range(NA()) for md in range(2)) # h_cell
@table(A_NL(), 2 * A_nJ() + A_nK(), 2 * A_nJ())
def A_E0(L: Nat, r: Nat, c: Nat) -> Real:
    return delta(r, c) + A_Es() * (A_Eb(0, L, r, c) + 256 * A_Eb(1, L, r, c) + 65536 * A_Eb(2, L, r, c))
@table(A_NL(), 2 * A_nJ(), 2 * A_nJ())
def A_E1(L: Nat, c: Nat, d: Nat) -> Real:
    return 1.49999999999999 * delta(c, d) - sum(A_E0(L, r, c) * A_E0(L, r, d) for r in range(2 * A_nJ() + A_nK())) / 2 if d <= c else 0
@table(A_NL(), 2 * A_nJ() + A_nK(), 2 * A_nJ())
def A_EE(L: Nat, r: Nat, c: Nat) -> Real:
    return sum(A_E0(L, r, d) * A_E1(L, max(c, d), min(c, d)) for d in range(2 * A_nJ()))
assert all(psd(2 * A_nJ(), lambda c, d: delta(c, d) - sum(A_EE(L, r, c) * A_EE(L, r, d) for r in range(2 * A_nJ() + A_nK()))) for L in range(A_NL())) # h_E
def A_act(c: Nat, l: Nat) -> Nat:
    return 1 if c == 1 or l < 5 else 0
@table(2, 2, A_Lu(), A_nJ(), A_nr())
def A_co(s: Nat, c: Nat, l: Nat, j: Nat, a: Nat) -> Real:
    return (A_cu(s, l, j, a) if c == 1 else A_cg(s, l, j, a)) if A_act(c, l) == 1 else 0
@table(A_npe(), A_npe())
def A_pS(p: Nat, q: Nat) -> Real:
    return rmom(2 + (A_en(p) + A_en(q)), A_ea(p) + A_ea(q))
@table(A_Lu(), A_npe(), A_nr())
def A_eS1(l: Nat, p: Nat, b: Nat) -> Real:
    return sum(A_ex(l, b, q) * A_pS(p, q) for q in range(A_npe()))
@table(A_Lu(), A_nr(), A_nr())
def A_eS(l: Nat, a: Nat, b: Nat) -> Real:
    return sum(A_ex(l, a, p) * A_eS1(l, p, b) for p in range(A_npe()))
@table(2, 2, A_Lu(), A_nr(), A_nJ())
def A_vS1(s: Nat, d: Nat, l: Nat, a: Nat, k: Nat) -> Real:
    return sum(A_co(s, d, l, k, b) * A_eS(l, a, b) for b in range(A_nr()))
@table(2, 2, 2, A_nJ(), A_nJ(), A_Lu())
def A_vS(s: Nat, c: Nat, d: Nat, j: Nat, k: Nat, l: Nat) -> Real:
    return sum(A_co(s, c, l, j, a) * A_vS1(s, d, l, a, k) for a in range(A_nr()))
@table(2, A_Lu(), A_nJ(), A_nJ(), A_Lu())
def A_EG(s: Nat, l: Nat, j: Nat, k: Nat, m: Nat) -> Real:
    return sum(gau(L, m, l) * A_EE(L, s * A_nJ() + j, s * A_nJ() + k) for L in range(A_NL()))
@table(2, 2, 2, A_Lu(), A_nJ(), A_nJ())
def A_Mx(s: Nat, c: Nat, d: Nat, l: Nat, j: Nat, k: Nat) -> Real:
    return (1 - 2 * real(d)) * sum(A_EG(s, l, j, k, m) * A_vS(s, 1 - c, 1 - d, j, k, m) for m in range(A_Lu()))
@table(2, 2, A_Lu(), A_nJ(), A_nr())
def A_tc(s: Nat, c: Nat, l: Nat, j: Nat, b: Nat) -> Real:
    return sum(A_Mx(s, c, d, l, j, k) * A_co(s, d, l, k, b) for d in range(2) for k in range(A_nJ())) - sum(A_vS(s, 1 - c, 1 - c, j, j, m) * (2 * real(m) + 1) for m in range(A_Lu())) * A_co(s, c, l, j, b)
@table(2, A_Lu(), A_nr(), A_nr())
def A_hx(s: Nat, l: Nat, a: Nat, b: Nat) -> Real:
    return sum(A_co(s, c, l, j, a) * A_tc(s, c, l, j, b) for c in range(2) for j in range(A_nJ()))
@table(NG(), 54)
def A_rpw(g: Nat, n: Nat) -> Real:
    return rg(g)**n
def A_nE0() -> Nat: ...
def A_nE1() -> Nat: ...
def A_ei(l: Nat, g: Nat) -> Nat: ...
def A_el(e: Nat) -> Nat: ...
def A_eg(e: Nat) -> Nat: ...
def A_eh(e: Nat) -> Nat: ...
@table(NG())
def A_wgT(g: Nat) -> Real:
    return wg(g)
def A_pme(g: Nat, n: Nat, a: Real, e: Real) -> Real:
    return sqrt(n / (2 * (a - 0.25)))**n * exp(-(n / 2)) if g == 0 else A_rpw(g - 1, n) * e
def A_pmf(g: Nat, n: Nat, a: Real) -> Real:
    return A_pme(g, n, a, exp(-a * A_rpw(g - 1, 2)))
def A_ePX(g: Nat, p: Nat) -> Real:
    return A_pmf(g, A_en(p), A_ea(p))
@table(A_nE0(), A_npe())
def A_ePT(g: Nat, p: Nat) -> Real:
    return A_ePX(A_eg(g), p)
def A_eP(g: Nat, p: Nat) -> Real:
    return A_ePT(A_ei(0, g), p) if A_eg(A_ei(0, g)) == g else A_ePX(g, p)
def A_eFXS(l: Nat, g: Nat, a: Nat) -> Real:
    return sum(ab(g, A_ex(l, a, p)) * A_eP(g, p) for p in range(A_npe()))
def A_eFX(l: Nat, g: Nat, a: Nat) -> Real:
    return (sum((A_ex(l, a, p)) * A_ePT(A_ei(0, g), p) for p in range(A_npe()))) if g != 0 and A_eg(A_ei(0, g)) == g else A_eFXS(l, g, a)
@table(A_Lu(), A_nE0(), A_nr())
def A_eFT(l: Nat, g: Nat, a: Nat) -> Real:
    return A_eFX(l, A_eg(g), a)
def A_eF(l: Nat, g: Nat, a: Nat) -> Real:
    return A_eFT(l, A_ei(0, g), a) if A_eg(A_ei(0, g)) == g else A_eFX(l, g, a)
def A_vFXS(s: Nat, c: Nat, j: Nat, g: Nat, l: Nat) -> Real:
    return sum(ab(g, A_co(s, c, l, j, a)) * A_eF(l, g, a) for a in range(A_nr())) if A_act(c, l) == 1 else 0
def A_vFX(s: Nat, c: Nat, j: Nat, g: Nat, l: Nat) -> Real:
    return (sum((A_co(s, c, l, j, a)) * A_eFT(l, A_ei(0, g), a) for a in range(A_nr())) if A_act(c, l) == 1 else 0) if g != 0 and A_eg(A_ei(0, g)) == g else A_vFXS(s, c, j, g, l)
@table(2, 2, A_nJ(), A_nE0(), A_Lu())
def A_vFT(s: Nat, c: Nat, j: Nat, g: Nat, l: Nat) -> Real:
    return A_vFX(s, c, j, A_eg(g), l)
def A_vF(s: Nat, c: Nat, j: Nat, g: Nat, l: Nat) -> Real:
    return A_vFT(s, c, j, A_ei(0, g), l) if A_eg(A_ei(0, g)) == g else A_vFX(s, c, j, g, l)
def A_fPX(g: Nat, k: Nat, j: Nat) -> Real:
    return pm(g, j, sa(A_An(), k), 0)
@table(A_nE0(), 22, 40)
def A_fPT(g: Nat, k: Nat, j: Nat) -> Real:
    return A_fPX(A_eg(g), k, j)
def A_fP(g: Nat, k: Nat, j: Nat) -> Real:
    return A_fPT(A_ei(0, g), k, j) if A_eg(A_ei(0, g)) == g else A_fPX(g, k, j)
@table(A_NL(), A_nK(), 200)
def A_fc(L: Nat, k: Nat, p: Nat) -> Real:
    return A_cc(L, k, p) * sqrt(sw(A_An(), A_pk(L, p), A_pj(L, p)) * dm(A_pj(L, p), L))
def A_fFXS(L: Nat, g: Nat, k: Nat) -> Real:
    return sum(ab(g, A_fc(L, k, p)) * A_fP(g, A_pk(L, p), A_pj(L, p)) for p in range(A_npa(L)))
def A_fFX(L: Nat, g: Nat, k: Nat) -> Real:
    return (sum((A_fc(L, k, p)) * A_fPT(A_ei(0, g), A_pk(L, p), A_pj(L, p)) for p in range(A_npa(L)))) if g != 0 and A_eg(A_ei(0, g)) == g else A_fFXS(L, g, k)
@table(A_NL(), A_nE0(), A_nK())
def A_fFT(L: Nat, g: Nat, k: Nat) -> Real:
    return A_fFX(L, A_eg(g), k)
def A_fF(L: Nat, g: Nat, k: Nat) -> Real:
    return A_fFT(L, A_ei(0, g), k) if A_eg(A_ei(0, g)) == g else A_fFX(L, g, k)
def A_gFXS(s: Nat, j: Nat, g: Nat, L: Nat) -> Real:
    return sum(ab(g, A_EE(L, 2 * A_nJ() + k, s * A_nJ() + j)) * A_fF(L, g, k) for k in range(A_nK()))
def A_gFX(s: Nat, j: Nat, g: Nat, L: Nat) -> Real:
    return (sum((A_EE(L, 2 * A_nJ() + k, s * A_nJ() + j)) * A_fFT(L, A_ei(0, g), k) for k in range(A_nK()))) if g != 0 and A_eg(A_ei(0, g)) == g else A_gFXS(s, j, g, L)
@table(2, A_nJ(), A_nE0(), A_NL())
def A_gFT(s: Nat, j: Nat, g: Nat, L: Nat) -> Real:
    return A_gFX(s, j, A_eg(g), L)
def A_gF(s: Nat, j: Nat, g: Nat, L: Nat) -> Real:
    return A_gFT(s, j, A_ei(0, g), L) if A_eg(A_ei(0, g)) == g else A_gFX(s, j, g, L)
def A_BF0(s: Nat, j: Nat, g: Nat, m: Nat, l: Nat, d: Nat) -> Real:
    return sum(ab(g, gau(d + 2 * i, m, l)) * A_gF(s, j, g, d + 2 * i) for i in range((A_NL() + 1 - d) // 2))
def A_BF1(s: Nat, j: Nat, g: Nat, m: Nat, l: Nat, d: Nat) -> Real:
    return sum((gau(d + 2 * i, m, l)) * A_gFT(s, j, A_ei(0, g), d + 2 * i) for i in range((A_NL() + 1 - d) // 2))
def A_BFXS(s: Nat, c: Nat, g: Nat, j: Nat, l: Nat) -> Real:
    return sum(A_BF0(s, j, g, m, l, m - l + (l - m)) * A_vF(s, 1 - c, j, g, m) if A_act(1 - c, m) == 1 else 0 for m in range(A_Lu())) if A_act(c, l) == 1 else 0
def A_BFX(s: Nat, c: Nat, g: Nat, j: Nat, l: Nat) -> Real:
    return (sum(A_BF1(s, j, g, m, l, m - l + (l - m)) * A_vFT(s, 1 - c, j, A_ei(0, g), m) if A_act(1 - c, m) == 1 else 0 for m in range(A_Lu())) if A_act(c, l) == 1 else 0) if g != 0 and A_eg(A_ei(0, g)) == g and A_el(A_ei(l, g)) == l and A_eg(A_ei(l, g)) == g else A_BFXS(s, c, g, j, l)
@table(2, 2, A_nE1(), A_nJ())
def A_BFT(s: Nat, c: Nat, g: Nat, j: Nat) -> Real:
    return A_BFX(s, c, A_eg(g), j, A_el(g))
def A_BF(s: Nat, c: Nat, g: Nat, j: Nat, l: Nat) -> Real:
    return A_BFT(s, c, A_ei(l, g), j) if A_el(A_ei(l, g)) == l and A_eg(A_ei(l, g)) == g else A_BFX(s, c, g, j, l)
def A_wFXS(s: Nat, l: Nat, g: Nat, a: Nat) -> Real:
    return sum(ab(g, A_hx(s, l, a, b)) * A_eF(l, g, b) for b in range(A_nr())) + sum(ab(g, 1 - 2 * real(c)) * sum(ab(g, A_co(s, c, l, j, a)) * A_BF(s, c, g, j, l) for j in range(A_nJ())) if A_act(c, l) == 1 else 0 for c in range(2))
def A_wFX(s: Nat, l: Nat, g: Nat, a: Nat) -> Real:
    return (sum((A_hx(s, l, a, b)) * A_eFT(l, A_ei(0, g), b) for b in range(A_nr())) + sum((1 - 2 * real(c)) * sum((A_co(s, c, l, j, a)) * A_BFT(s, c, A_ei(l, g), j) for j in range(A_nJ())) if A_act(c, l) == 1 else 0 for c in range(2))) if g != 0 and A_eg(A_ei(0, g)) == g and A_el(A_ei(l, g)) == l and A_eg(A_ei(l, g)) == g else A_wFXS(s, l, g, a)
@table(2, A_nE1(), A_nr())
def A_wFT(s: Nat, g: Nat, a: Nat) -> Real:
    return A_wFX(s, A_el(g), A_eg(g), a)
def A_wF(s: Nat, l: Nat, g: Nat, a: Nat) -> Real:
    return A_wFT(s, A_ei(l, g), a) if A_el(A_ei(l, g)) == l and A_eg(A_ei(l, g)) == g else A_wFX(s, l, g, a)
def A_aFX(l: Nat, g: Nat, y: Nat, j: Nat) -> Real:
    return sum(ab(g, A_lag(l, y, j, i)) * A_pmf(g, l + 2 * i, A_yg(y)) for i in range(j + 1)) if j < A_nap(l, y) else 0
@table(A_nE1(), A_ny(), 16)
def A_aFT(g: Nat, y: Nat, j: Nat) -> Real:
    return A_aFX(A_el(g), A_eg(g), y, j)
def A_aF(l: Nat, g: Nat, y: Nat, j: Nat) -> Real:
    return A_aFT(A_ei(l, g), y, j) if A_el(A_ei(l, g)) == l and A_eg(A_ei(l, g)) == g else A_aFX(l, g, y, j)
@table(NG() + 1)
def A_rF(g: Nat) -> Real:
    return pm(g, 1, 0, -0.01)
@table(NG() + 1)
def A_VF(g: Nat) -> Real:
    return A_vs(0, g) + ab(g, -ZN(A_An())) + ab(g, e0(A_An())) * A_rF(g)
@table(NG() + 1)
def A_OF(g: Nat) -> Real:
    return ab(g, A_wa()) + ab(g, A_wb()) * pm(g, 12, 0, -0.38)
def A_UF(s: Nat, l: Nat, u: Nat, g: Nat) -> Real:
    return A_rF(g) * (A_eF(l, g, u) if u < A_nr() else (A_wF(s, l, g, u - A_nr()) if u < 2 * A_nr() else (ab(g, lc(A_An(), l, u - 2 * A_nr())) * pm(g, l, la(A_An(), u - 2 * A_nr()), 0.25) if u < 2 * A_nr() + nl(A_An(), l) else A_aF(l, g, A_uy(l, u), A_uj(l, u)))))
def A_zPX(l: Nat, g: Nat, z: Nat) -> Real:
    return A_pmf(g, l + 2 * A_zj(l, z), A_za(l, z))
@table(A_nE1(), A_mZ())
def A_zPT(g: Nat, z: Nat) -> Real:
    return A_zPX(A_el(g), A_eg(g), z)
def A_zP(l: Nat, g: Nat, z: Nat) -> Real:
    return A_zPT(A_ei(l, g), z) if A_el(A_ei(l, g)) == l and A_eg(A_ei(l, g)) == g else A_zPX(l, g, z)
@table(A_Lu(), A_mZ(), A_ny(), 16)
def A_zS(l: Nat, z: Nat, y: Nat, j: Nat) -> Real:
    return A_yD(y) * sum(A_lag(l, y, j, i) * rmom(2 + ((l + 2 * i) + (l + 2 * A_zj(l, z))), A_yg(y) + A_za(l, z)) for i in range(j + 1))
def A_kF(l: Nat, n: Nat, a: Real, c: Real, b: Real, g: Nat) -> Real:
    return ab(g, c / 2 * (l * (real(l) + 1) - n * (real(n) + 1))) * pm(g, n - 1, a + b, 0.25) + ab(g, c * (3 * a + (2 * a + b) * n)) * pm(g, n + 1, a + b, 0.25) + ab(g, -(2 * c * a * (a + b))) * pm(g, n + 3, a + b, 0.25)
@table(A_Lu(), A_mZ(), 2)
def A_kG0(l: Nat, z: Nat, i: Nat) -> Real:
    return thc(A_An(), i) / 2 * (l * (real(l) + 1) - (l + 2 * A_zj(l, z)) * (real((l + 2 * A_zj(l, z))) + 1))
@table(A_Lu(), A_mZ(), 2)
def A_kG1(l: Nat, z: Nat, i: Nat) -> Real:
    return thc(A_An(), i) * (3 * A_za(l, z) + (2 * A_za(l, z) + thg(A_An(), i)) * (l + 2 * A_zj(l, z)))
@table(A_Lu(), A_mZ(), 2)
def A_kG2(l: Nat, z: Nat, i: Nat) -> Real:
    return -(2 * thc(A_An(), i) * A_za(l, z) * (A_za(l, z) + thg(A_An(), i)))
def A_kH(l: Nat, z: Nat, i: Nat, n: Nat, a: Real, g: Nat, e: Real) -> Real:
    return ab(g, A_kG0(l, z, i)) * A_pme(g, n - 1, a, e) + ab(g, A_kG1(l, z, i)) * A_pme(g, n + 1, a, e) + ab(g, A_kG2(l, z, i)) * A_pme(g, n + 3, a, e)
def A_kG(l: Nat, z: Nat, i: Nat, n: Nat, a: Real, g: Nat) -> Real:
    return A_kH(l, z, i, n, a, g, exp(-a * A_rpw(g - 1, 2)))
def A_AFXS(l: Nat, g: Nat, z: Nat) -> Real:
    return sum(A_kG(l, z, i, l + 2 * A_zj(l, z), A_za(l, z) + thg(A_An(), i), g) for i in range(2)) + A_VF(g) * A_zP(l, g, z) + A_rF(g) * sum(ab(g, A_zS(l, z, y, j)) * A_aF(l, g, y, j) for y in range(A_ny()) for j in range(A_nap(l, y))) if z < A_nz(l) else 0
def A_AFX(l: Nat, g: Nat, z: Nat) -> Real:
    return (sum(A_kG(l, z, i, l + 2 * A_zj(l, z), A_za(l, z) + thg(A_An(), i), g) for i in range(2)) + A_VF(g) * A_zPT(A_ei(l, g), z) + A_rF(g) * sum((A_zS(l, z, y, j)) * A_aFT(A_ei(l, g), y, j) for y in range(A_ny()) for j in range(A_nap(l, y))) if z < A_nz(l) else 0) if g != 0 and A_eg(A_ei(0, g)) == g and A_el(A_ei(l, g)) == l and A_eg(A_ei(l, g)) == g else A_AFXS(l, g, z)
@table(A_nE1(), A_mZ())
def A_AFT(g: Nat, z: Nat) -> Real:
    return A_AFX(A_el(g), A_eg(g), z)
def A_AF(l: Nat, g: Nat, z: Nat) -> Real:
    return A_AFT(A_ei(l, g), z) if A_el(A_ei(l, g)) == l and A_eg(A_ei(l, g)) == g else A_AFX(l, g, z)
@table(2, A_Lu(), A_mU(), A_mZ())
def A_ch(s: Nat, l: Nat, u: Nat, z: Nat) -> Real:
    return sum(A_zo(l, z, y) * A_ch0(s if A_nr() <= u and u < 2 * A_nr() else 0, l, u, y) for y in range(A_nz(l)))
def A_zF1S(s: Nat, l: Nat, u: Nat, g: Nat) -> Real:
    return sum(ab(g, A_ch(s, l, u, z)) * A_zP(l, g, z) for z in range(A_nz(l))) if u < A_nu(l) else 0
def A_zF1(s: Nat, l: Nat, u: Nat, g: Nat) -> Real:
    return (sum((A_ch(s, l, u, z)) * A_zPT(A_ei(l, g), z) for z in range(A_nz(l))) if u < A_nu(l) else 0) if g != 0 and A_eg(A_ei(0, g)) == g and A_el(A_ei(l, g)) == l and A_eg(A_ei(l, g)) == g else A_zF1S(s, l, u, g)
def A_zF0X(s: Nat, l: Nat, u: Nat, g: Nat) -> Real:
    return A_zF1(s, l, u, g) if s == 0 or (A_nr() <= u and u < 2 * A_nr()) else 0
@table(2, A_mU(), A_nE1())
def A_zF0T(s: Nat, u: Nat, g: Nat) -> Real:
    return A_zF0X(s, A_el(g), u, A_eg(g))
def A_zF0(s: Nat, l: Nat, u: Nat, g: Nat) -> Real:
    return A_zF0T(s, u, A_ei(l, g)) if A_el(A_ei(l, g)) == l and A_eg(A_ei(l, g)) == g else A_zF0X(s, l, u, g)
def A_zF(s: Nat, l: Nat, u: Nat, g: Nat) -> Real:
    return A_zF0(s if A_nr() <= u and u < 2 * A_nr() else 0, l, u, g)
def A_sF1S(s: Nat, l: Nat, u: Nat, g: Nat) -> Real:
    return A_UF(s, l, u, g) + ab(g, -1) * sum(ab(g, A_ch(s, l, u, z)) * A_AF(l, g, z) for z in range(A_nz(l))) if u < A_nu(l) else 0
def A_sF1(s: Nat, l: Nat, u: Nat, g: Nat) -> Real:
    return (A_UF(s, l, u, g) + (-1) * sum((A_ch(s, l, u, z)) * A_AFT(A_ei(l, g), z) for z in range(A_nz(l))) if u < A_nu(l) else 0) if g != 0 and A_eg(A_ei(0, g)) == g and A_el(A_ei(l, g)) == l and A_eg(A_ei(l, g)) == g else A_sF1S(s, l, u, g)
def A_sF0X(s: Nat, l: Nat, u: Nat, g: Nat) -> Real:
    return A_sF1(s, l, u, g) if s == 0 or (A_nr() <= u and u < 2 * A_nr()) else 0
@table(2, A_mU(), A_nE1())
def A_sF0T(s: Nat, u: Nat, g: Nat) -> Real:
    return A_sF0X(s, A_el(g), u, A_eg(g))
def A_sF0(s: Nat, l: Nat, u: Nat, g: Nat) -> Real:
    return A_sF0T(s, u, A_ei(l, g)) if A_el(A_ei(l, g)) == l and A_eg(A_ei(l, g)) == g else A_sF0X(s, l, u, g)
def A_sF(s: Nat, l: Nat, u: Nat, g: Nat) -> Real:
    return A_sF0(s if A_nr() <= u and u < 2 * A_nr() else 0, l, u, g)
def A_gc(l: Nat) -> Nat: ...
assert 0 < qh() and 0 < qr() and all(A_gc(l) <= NG() for l in range(A_Lu())) # h_gc
@table(A_Lu())
def A_rc(l: Nat) -> Real:
    return rg(A_gc(l))
@table(A_Lu())
def A_Wc(l: Nat) -> Real:
    return sum(wg(g) for g in range(A_gc(l)))
def A_pmb(l: Nat, n: Nat, a: Real, d: Real) -> Real:
    return A_rc(l)**n * exp(max(0, -a) * A_rc(l)**2)
def A_vtb(md: Nat, g: Nat, c: Real, n: Nat, a: Real) -> Real:
    return abs(c) * A_pmb(g, n, a, 0)
def A_vsb(md: Nat, g: Nat) -> Real:
    return sum(A_vtb(md, g, delta(own(j), A_An()) * (vh(j) - vm(j)), 1, ta(j)) for j in range(nT())) + sum(A_vtb(md, g, 2 * A_c0(10 + k, j) * sw(A_An(), 10 + k, j) * dm(j, 0), j + 1, sa(A_An(), 10 + k)) + A_vtb(md, g, -sw(A_An(), 10 + k, j), j + j + 1, sa(A_An(), 10 + k) + sa(A_An(), 10 + k)) for k in range(12) for j in range(sn(A_An(), 10 + k)))
@table(A_Lu(), A_npe())
def A_ePb(g: Nat, p: Nat) -> Real:
    return A_pmb(g, A_en(p), A_ea(p), 0.25)
@table(A_Lu(), A_Lu(), A_nr())
def A_eFb(l: Nat, g: Nat, a: Nat) -> Real:
    return sum(abs(A_ex(l, a, p)) * A_ePb(g, p) for p in range(A_npe()))
@table(2, 2, A_nJ(), A_Lu(), A_Lu())
def A_vFb(s: Nat, c: Nat, j: Nat, g: Nat, l: Nat) -> Real:
    return sum(abs(A_co(s, c, l, j, a)) * A_eFb(l, g, a) for a in range(A_nr())) if A_act(c, l) == 1 else 0
@table(A_Lu(), 22, 40)
def A_fPb(g: Nat, k: Nat, j: Nat) -> Real:
    return A_pmb(g, j, sa(A_An(), k), 0)
@table(A_NL(), A_Lu(), A_nK())
def A_fFb(L: Nat, g: Nat, k: Nat) -> Real:
    return sum(abs(A_fc(L, k, p)) * A_fPb(g, A_pk(L, p), A_pj(L, p)) for p in range(A_npa(L)))
@table(2, A_nJ(), A_Lu(), A_NL())
def A_gFb(s: Nat, j: Nat, g: Nat, L: Nat) -> Real:
    return sum(abs(A_EE(L, 2 * A_nJ() + k, s * A_nJ() + j)) * A_fFb(L, g, k) for k in range(A_nK()))
@table(2, 2, A_Lu(), A_nJ(), A_Lu())
def A_BFb(s: Nat, c: Nat, g: Nat, j: Nat, l: Nat) -> Real:
    return sum(sum(abs(gau(L, m, l)) * A_gFb(s, j, g, L) if (L + m + l) % 2 == 0 and l <= L + m and m <= L + l else 0 for L in range(A_NL())) * A_vFb(s, 1 - c, j, g, m) if A_act(1 - c, m) == 1 else 0 for m in range(A_Lu())) if A_act(c, l) == 1 else 0
@table(2, A_Lu(), A_Lu(), A_nr())
def A_wFb(s: Nat, l: Nat, g: Nat, a: Nat) -> Real:
    return sum(abs(A_hx(s, l, a, b)) * A_eFb(l, g, b) for b in range(A_nr())) + sum(abs(1 - 2 * real(c)) * sum(abs(A_co(s, c, l, j, a)) * A_BFb(s, c, g, j, l) for j in range(A_nJ())) if A_act(c, l) == 1 else 0 for c in range(2))
@table(A_Lu(), A_Lu(), A_ny(), 16)
def A_aFb(l: Nat, g: Nat, y: Nat, j: Nat) -> Real:
    return sum(abs(A_lag(l, y, j, i)) * A_pmb(g, l + 2 * i, A_yg(y), 0.25) for i in range(j + 1)) if j < A_nap(l, y) else 0
@table(A_Lu())
def A_rFb(g: Nat) -> Real:
    return A_pmb(g, 1, 0, -0.01)
@table(A_Lu())
def A_VFb(g: Nat) -> Real:
    return A_vsb(0, g) + abs(-ZN(A_An())) + abs(e0(A_An())) * A_rFb(g)
@table(A_Lu())
def A_OFb(g: Nat) -> Real:
    return abs(A_wa()) + abs(A_wb()) * A_pmb(g, 12, 0, -0.38)
def A_UFb(s: Nat, l: Nat, u: Nat, g: Nat) -> Real:
    return A_rFb(g) * (A_eFb(l, g, u) if u < A_nr() else (A_wFb(s, l, g, u - A_nr()) if u < 2 * A_nr() else (abs(lc(A_An(), l, u - 2 * A_nr())) * A_pmb(g, l, la(A_An(), u - 2 * A_nr()), 0.25) if u < 2 * A_nr() + nl(A_An(), l) else A_aFb(l, g, A_uy(l, u), A_uj(l, u)))))
@table(A_Lu(), A_Lu(), A_mZ())
def A_zPb(l: Nat, g: Nat, z: Nat) -> Real:
    return A_pmb(g, l + 2 * A_zj(l, z), A_za(l, z), 0.25)
def A_kFb(l: Nat, n: Nat, a: Real, c: Real, b: Real, g: Nat) -> Real:
    return abs(c / 2 * (l * (real(l) + 1) - n * (real(n) + 1))) * A_pmb(g, n - 1, a + b, 0.25) + abs(c * (3 * a + (2 * a + b) * n)) * A_pmb(g, n + 1, a + b, 0.25) + abs(-(2 * c * a * (a + b))) * A_pmb(g, n + 3, a + b, 0.25)
@table(A_Lu(), A_Lu(), A_mZ())
def A_AFb(l: Nat, g: Nat, z: Nat) -> Real:
    return sum(A_kFb(l, l + 2 * A_zj(l, z), A_za(l, z), thc(A_An(), i), thg(A_An(), i), g) for i in range(2)) + A_VFb(g) * A_zPb(l, g, z) + A_rFb(g) * sum(abs(A_zS(l, z, y, j)) * A_aFb(l, g, y, j) for y in range(A_ny()) for j in range(A_nap(l, y))) if z < A_nz(l) else 0
@table(2, A_Lu(), A_mU(), A_Lu())
def A_zFb(s: Nat, l: Nat, u: Nat, g: Nat) -> Real:
    return sum(abs(A_ch(s, l, u, z)) * A_zPb(l, g, z) for z in range(A_nz(l))) if u < A_nu(l) else 0
@table(2, A_Lu(), A_mU(), A_Lu())
def A_sFb(s: Nat, l: Nat, u: Nat, g: Nat) -> Real:
    return A_UFb(s, l, u, g) + abs(-real(1)) * sum(abs(A_ch(s, l, u, z)) * A_AFb(l, g, z) for z in range(A_nz(l))) if u < A_nu(l) else 0
assert all(A_nu(l) * (qeps * ((A_UF(s, l, u, 0) + A_sF(s, l, u, 0)) * A_zF(s, l, v, 0) + A_OF(0) * A_sF(s, l, u, 0) * A_sF(s, l, v, 0)) + A_Wc(l) * ((A_UFb(s, l, u, l) + A_sFb(s, l, u, l)) * A_zFb(s, l, v, l) + A_OFb(l) * A_sFb(s, l, u, l) * A_sFb(s, l, v, l))) <= A_eta() for s in range(2) for l in range(A_Lu()) for u in range(A_nu(l)) for v in range(A_nu(l))) # h_err
def A_t1X(s: Nat, l: Nat, u: Nat, g: Nat) -> Real:
    return A_wgT(g) * (A_UF(s, l, u, g + 1) + A_sF(s, l, u, g + 1)) if u < A_nu(l) else 0
@table(2, A_mU(), A_nE1())
def A_t1T(s: Nat, u: Nat, g: Nat) -> Real:
    return A_t1X(s, A_el(g), u, A_eh(g))
def A_t1(s: Nat, l: Nat, u: Nat, g: Nat) -> Real:
    return A_t1T(s, u, A_ei(l, g + 1)) if A_el(A_ei(l, g + 1)) == l and A_eh(A_ei(l, g + 1)) == g else A_t1X(s, l, u, g)
def A_t2X(s: Nat, l: Nat, u: Nat, g: Nat) -> Real:
    return A_wgT(g) * (A_OF(g + 1) * A_sF(s, l, u, g + 1))
@table(2, A_mU(), A_nE1())
def A_t2T(s: Nat, u: Nat, g: Nat) -> Real:
    return A_t2X(s, A_el(g), u, A_eh(g))
def A_t2(s: Nat, l: Nat, u: Nat, g: Nat) -> Real:
    return A_t2T(s, u, A_ei(l, g + 1)) if A_el(A_ei(l, g + 1)) == l and A_eh(A_ei(l, g + 1)) == g else A_t2X(s, l, u, g)
def A_Gq1S(s: Nat, l: Nat, u: Nat, v: Nat, t: Nat, g: Nat) -> Real:
    return A_t1(s, l, u, g) * A_zF0(t, l, v, g + 1) + A_t2(s, l, u, g) * A_sF0(t, l, v, g + 1)
def A_Gq1(s: Nat, l: Nat, u: Nat, v: Nat, t: Nat, g: Nat) -> Real:
    return A_t1T(s, u, A_ei(l, g + 1)) * A_zF0T(t, v, A_ei(l, g + 1)) + A_t2T(s, u, A_ei(l, g + 1)) * A_sF0T(t, v, A_ei(l, g + 1)) if A_el(A_ei(l, g + 1)) == l and A_eg(A_ei(l, g + 1)) == g + 1 and A_eh(A_ei(l, g + 1)) == g else A_Gq1S(s, l, u, v, t, g)
@table(2, A_Lu(), A_mU(), A_mU())
def A_GqT(s: Nat, l: Nat, u: Nat, v: Nat) -> Real:
    return (sum(A_Gq1(s, l, u, v, s if A_nr() <= v and v < 2 * A_nr() else 0, A_gc(l) + g) for g in range(NG() - A_gc(l))) if u < A_nu(l) and v < A_nu(l) else 0) if s == 0 or ((A_nr() <= u and u < 2 * A_nr()) or (A_nr() <= v and v < 2 * A_nr())) else 0
def A_Gq(s: Nat, l: Nat, u: Nat, v: Nat) -> Real:
    return A_GqT(s if (A_nr() <= u and u < 2 * A_nr()) or (A_nr() <= v and v < 2 * A_nr()) else 0, l, u, v)
@table(2, A_Lu(), A_mU(), A_mU())
def A_Gm(s: Nat, l: Nat, u: Nat, v: Nat) -> Real:
    return 1 / 2 * (A_Gq(s, l, u, v) + A_Gq(s, l, v, u)) + 2 * A_eta() * delta(u, v)
assert all(psd(A_nu(l), lambda u, v: A_Gm(s, l, u, v) - A_eta() * delta(u, v)) for s in range(2) for l in range(A_Lu())) # h_G
assert all(psd(A_nu(l), lambda u, v: A_Gm(s, l, u, v) + 2 * sum(A_Gm(s, l, a, u) * A_Gm(s, l, A_nr() + a, v) for a in range(A_nr())) - sum(RL(A_An(), s, l, a, b) * (A_Gm(s, l, 2 * A_nr() + a, u) * A_Gm(s, l, 2 * A_nr() + b, v)) for a in range(nl(A_An(), l)) for b in range(nl(A_An(), l))) - sum(A_yD(y) * (A_Gm(s, l, A_ai(l, y, j), u) * A_Gm(s, l, A_ai(l, y, j), v)) for y in range(A_ny()) for j in range(A_nap(l, y)))) for s in range(2) for l in range(A_Lu())) # h_fin
def U_nS() -> Nat: ...
def U_sX(S: Nat) -> Real: ...
def U_sE(S: Nat) -> Real: ...
def U_sL(S: Nat) -> Nat: ...
def U_nx(S: Nat) -> Nat: ...
def U_mp(x: Nat, d: Nat) -> Nat: ...
def U_ad(x: Nat, y: Nat) -> Nat: ...
def U_C0(i: Nat, S: Nat, x: Nat) -> Real: ...
def U_uh(j: Nat) -> Real: ...
def U_ur(j: Nat) -> Real: ...
def U_uK(j: Nat) -> Nat: ...
def U_T0(j: Nat) -> Real: ...
assert all(1 / 50 <= U_sE(S) and U_nx(S) <= 35 for S in range(U_nS())) # h_S
assert all(U_mp(U_ad(x, y), d) == U_mp(x, d) + U_mp(y, d) for x in range(35) for y in range(35) for d in range(3)) # h_ad
@table(U_nS(), 3)
def U_be(S: Nat, d: Nat) -> Real:
    return sel(d, 2 * U_sE(S) * U_sX(S), -0.65 * U_sX(S), 0, 0)
@table(U_nS(), U_nS(), 3)
def U_pb(S: Nat, R: Nat, d: Nat) -> Real:
    return ep(d) * U_be(S, d) + U_be(R, d)
@table(U_nS(), U_nS(), 3, 6, 6)
def U_o1(S: Nat, R: Nat, d: Nat, n: Nat, m: Nat) -> Real:
    return ep(d)**n * I1(d, n + m, U_sE(S) + U_sE(R), U_pb(S, R, d))
@table(U_nS(), 35, U_nS(), 35)
def U_ov(S: Nat, x: Nat, R: Nat, y: Nat) -> Real:
    return prod(U_o1(S, R, d, U_mp(x, d), U_mp(y, d)) for d in range(3))
@table(U_uK(0))
def U_nt(k: Nat) -> Real:
    return (U_ur(0) * exp(k * U_uh(0)))**2
@table(U_uK(0))
def U_nc(k: Nat) -> Real:
    return 2 * U_uh(0) / sqrt(pi) * (U_ur(0) * exp(k * U_uh(0))) * (1 + delta(k, 0) / (exp(U_uh(0)) - 1)) / (1 + pe(1 / 2, pi / U_uh(0)))
@table(3, U_uK(0))
def U_nw(A: Nat, k: Nat) -> Real:
    return ZN(A) * U_nc(k) * exp(-U_nt(k) * XN(A)**2)
@table(U_nS(), U_nS(), 3, 9, 3, U_uK(0))
def U_OT(S: Nat, R: Nat, d: Nat, n: Nat, A: Nat, k: Nat) -> Real:
    return I1(d, n, U_sE(S) + (U_sE(R) + U_nt(k)), ep(d) * U_be(S, d) + (U_be(R, d) + delta(d, 0) * (2 * U_nt(k) * XN(A))))
@table(24, U_nS(), 35)
def U_CS(i: Nat, S: Nat, x: Nat) -> Real:
    return U_C0(i, S, x) * exp(-U_sE(S) * U_sX(S)**2)
@table(24, 24)
def U_So(a: Nat, b: Nat) -> Real:
    return sum(U_CS(a, S, x) * U_CS(b, R, y) * U_ov(S, x, R, y) for S in range(U_nS()) for x in range(U_nx(S)) for R in range(U_nS()) for y in range(U_nx(R)))
@table(25, 24, 24)
def U_GS(n: Nat, i: Nat, c: Nat) -> Real:
    return delta(i, c) if n == 0 else U_GS(n - 1, i, c) - (sum(U_GS(n - 1, n - 1, a) * U_GS(n - 1, i, b) * U_So(a, b) for a in range(24) for b in range(24)) / sum(U_GS(n - 1, n - 1, a) * U_GS(n - 1, n - 1, b) * U_So(a, b) for a in range(24) for b in range(24)) if n <= i and spn(n - 1) == spn(i) else 0) * U_GS(n - 1, n - 1, c)
@table(24)
def U_nr(i: Nat) -> Real:
    return sum(U_GS(24, i, a) * U_GS(24, i, b) * U_So(a, b) for a in range(24) for b in range(24))
assert all(0 < U_nr(i) for i in range(24)) # h_n
@table(24, U_nS(), 35)
def U_CC(i: Nat, S: Nat, x: Nat) -> Real:
    return 1 / sqrt(U_nr(i)) * sum(U_GS(24, i, a) * U_CS(a, S, x) for a in range(24))
def U_DT(S: Nat, x: Nat, R: Nat, y: Nat) -> Real:
    return sum(U_CC(i, S, x) * U_CC(i, R, y) for i in range(24))
@table(U_nS(), 35, 3, 4)
def U_kc(S: Nat, x: Nat, k: Nat, t: Nat) -> Real:
    return kco(U_mp(x, k), U_sE(S), U_be(S, k), k, t)
U_Ek = sum(U_DT(S, x, R, y) * sum(U_kc(S, x, k, t) * U_kc(R, y, k, u) * prod(U_o1(S, R, d, kix(U_mp(x, d), k, t, d), kix(U_mp(y, d), k, u, d)) for d in range(3)) for t in range(4) for u in range(4)) for k in range(3) for S in range(U_nS()) for x in range(U_nx(S)) for R in range(U_nS()) for y in range(U_nx(R)))
U_Ev = sum(U_DT(S, x, R, y) * sum(U_nw(A, k) * prod(ep(d)**U_mp(x, d) * U_OT(S, R, d, U_mp(x, d) + U_mp(y, d), A, k) for d in range(3)) for A in range(3) for k in range(U_uK(0))) for S in range(U_nS()) for x in range(U_nx(S)) for R in range(U_nS()) for y in range(U_nx(R)))
U_pe1 = pe(1 / 2, pi / U_uh(1))
def U_TT(j: Nat) -> Real:
    return 3 / 4 * (U_ur(1) * exp(U_uK(1) * U_uh(1)))**2 if j == 0 else U_T0(j)
assert all(0 < U_uh(j) and 0 < U_ur(j) for j in range(2)) and 0 < U_uK(0) and U_pe1 < 1 and all(0 < U_TT(j) for j in range(4)) # h_u
@table(U_uK(1) + 4)
def U_ut(k: Nat) -> Real:
    return (U_ur(1) * exp(k * U_uh(1)))**2 if k < U_uK(1) else (U_TT(k - U_uK(1)) if k < U_uK(1) + 3 else 0)
@table(U_uK(1) + 4)
def U_uc(k: Nat) -> Real:
    return 2 * U_uh(1) / sqrt(pi) * (U_ur(1) * exp(k * U_uh(1))) if k < U_uK(1) else (2 * (1 + U_pe1) * sqrt(U_TT(k - U_uK(1) + 1)) if k < U_uK(1) + 3 else 2 * U_uh(1) / sqrt(pi) * U_ur(1) * (1 / (exp(U_uh(1)) - 1)))
@table(2, U_nS(), U_nS(), 35, 35)
def U_Ds(s: Nat, S: Nat, R: Nat, x: Nat, y: Nat) -> Real:
    return ep(1)**U_mp(x, 1) * sum(U_CC(i, S, x) * U_CC(i, R, y) if spn(i) == s else 0 for i in range(24))
@table(U_nS(), U_nS(), 35, 35)
def U_Dt(S: Nat, R: Nat, x: Nat, y: Nat) -> Real:
    return U_Ds(0, S, R, x, y) + U_Ds(1, S, R, x, y)
@table(U_nS(), U_nS(), U_uK(1) + 4)
def U_lam(S: Nat, R: Nat, k: Nat) -> Real:
    return U_ut(k) / (U_sE(S) + U_sE(R) + U_ut(k))
@table(U_nS(), U_nS(), 3, U_uK(1) + 4, 9)
def U_B0(S: Nat, R: Nat, d: Nat, k: Nat, m: Nat) -> Real:
    return I1(d, m, U_sE(S) + U_sE(R) + U_ut(k), U_pb(S, R, d))
@table(U_nS(), U_nS(), 3, 9, U_uK(1) + 4, 9)
def U_BB(S: Nat, R: Nat, d: Nat, m: Nat, k: Nat, j: Nat) -> Real:
    return (U_uc(k) if d == 0 else 1) * (choose(m, j) * U_lam(S, R, k)**j * U_B0(S, R, d, k, m - j))
def U_QQ(S: Nat, R: Nat, U: Nat, V: Nat) -> Real:
    @table(3, U_uK(1) + 4, 3)
    def qa(d: Nat, k: Nat, r: Nat) -> Real:
        return ipar(d, U_sE(S) + U_sE(R) + U_lam(U, V, k) * (U_sE(U) + U_sE(V)), U_pb(S, R, d) + U_lam(U, V, k) * U_pb(U, V, d), r)
    @table(3, U_uK(1) + 4, U_sL(S) + U_sL(R) + U_sL(U) + U_sL(V) + 1)
    def qm(d: Nat, k: Nat, n: Nat) -> Real:
        return mr(n, 0, qa(d, k, 0), qa(d, k, 1), qa(d, k, 2), qa(d, k, 2))
    @table(3, U_sL(S) + U_sL(R) + 1, U_sL(U) + U_sL(V) + 1, U_uK(1) + 4)
    def qx(d: Nat, n: Nat, m: Nat, k: Nat) -> Real:
        return sum(U_BB(U, V, d, m, k, j) * qm(d, k, n + j) for j in range(m + 1))
    @table(U_sL(S) + U_sL(R) + 1, U_sL(U) + U_sL(V) + 1)
    def qz(n: Nat, m: Nat) -> Real:
        return sum(abs(qx(2, n, m, k)) for k in range(U_uK(1) + 4))
    @table(nmo(U_sL(S) + U_sL(R)), nmo(U_sL(U) + U_sL(V)))
    def qw(x: Nat, y: Nat) -> Real:
        return 0 if qz(U_mp(x, 2), U_mp(y, 2)) == 0 else sum(qx(0, U_mp(x, 0), U_mp(y, 0), k) * qx(1, U_mp(x, 1), U_mp(y, 1), k) * qx(2, U_mp(x, 2), U_mp(y, 2), k) for k in range(U_uK(1) + 4))
    return sum(0 if U_Dt(S, R, x, y) == 0 else U_Dt(S, R, x, y) * sum(U_Dt(U, V, u, v) * qw(U_ad(x, y), U_ad(u, v)) for u in range(U_nx(U)) for v in range(U_nx(V))) for x in range(U_nx(S)) for y in range(U_nx(R))) - sum(0 if U_Ds(s, S, V, x, v) == 0 else U_Ds(s, S, V, x, v) * sum(U_Ds(s, U, R, u, y) * qw(U_ad(x, y), U_ad(u, v)) for u in range(U_nx(U)) for y in range(U_nx(R))) for s in range(2) for x in range(U_nx(S)) for v in range(U_nx(V)))
def U_wt(S: Nat, R: Nat, U: Nat, V: Nat) -> Nat: ...
assert all(U_wt(S, R, U, V) + U_wt(U, V, S, R) + (U_wt(R, S, V, U) + U_wt(V, U, R, S)) == 4 for S in range(U_nS()) for R in range(U_nS()) for U in range(U_nS()) for V in range(U_nS())) # h_wt
@table(U_nS(), U_nS())
def U_QR(S: Nat, R: Nat) -> Real:
    return sum(0 if U_wt(S, R, U, V) == 0 else U_wt(S, R, U, V) * U_QQ(S, R, U, V) for U in range(U_nS()) for V in range(U_nS()))
def U_Mb(i: Nat) -> Real:
    return sum(abs(U_CC(i, S, x)) * prod(factorial(U_mp(x, d)) * exp(((0 if d == 1 else abs(U_be(S, d))) + 1)**2 / (4 * U_sE(S))) for d in range(3)) for S in range(U_nS()) for x in range(U_nx(S)))
U_Ee = (sum(U_QR(S, R) for S in range(U_nS()) for R in range(U_nS())) + 2 * (1 + U_pe1) * (2 * sum(U_Mb(i)**2 for i in range(24))) * (2 * pi / U_TT(3) * 24)) / (1 - U_pe1)
U_Et = U_Ek / 2 - U_Ev + U_Ee / 2
assert A_An() == 0 and B_An() == 1 and S_An() == 2
assert -445.615055 <= show((20 / 3.369 + 64 / 6.399 + 80 / 3.03) - (sum(ck(k) / 2 * hcon(k) + 12 * ck(k) for k in range(10)) + sum(276 * ck(10 + k) * she(10 + k) for k in range(12)) + (sum(sw(0, 10 + k, j) * dm(j, 0) * A_c0(10 + k, j)**2 for k in range(12) for j in range(sn(0, 10 + k))) + sum(sw(1, 10 + k, j) * dm(j, 0) * B_c0(10 + k, j)**2 for k in range(12) for j in range(sn(1, 10 + k))) + sum(sw(2, 10 + k, j) * dm(j, 0) * S_c0(10 + k, j)**2 for k in range(12) for j in range(sn(2, 10 + k))))) - M_cost - 24 * (M_oe() + M_vc() + sum(e0(A) for A in range(3)) + 0.65))
assert show(U_Et + (20 / 3.369 + 64 / 6.399 + 80 / 3.03) - 6.5) < -440.42
```

## Proof

Comments that start with `-->` or `/->` are Lean's own output: what is new in the first goal and its hypotheses before the next tactic, apart from very long entries. In them, … is a subterm that hasn't changed since that goal or hypothesis was last shown.

```lean
/-! ## MB -/
section
noncomputable section
namespace Sol
open MeasureTheory Finset ComplexConjugate

def ip {α : Type} [MeasureSpace α] (f g : α → ℂ) : ℂ := ∫ x, conj (f x) * g x

lemma ip_conj {α : Type} [MeasureSpace α] (f g : α → ℂ) : conj (ip f g) = ip g f := by
  unfold ip; rw [← integral_conj]; simp [mul_comm]
lemma ip_re_comm {α : Type} [MeasureSpace α] (f g : α → ℂ) : (ip f g).re = (ip g f).re := by
  rw [← ip_conj f g]; simp
lemma ip_self {α : Type} [MeasureSpace α] (f : α → ℂ) : ip f f = ((∫ x, ‖f x‖ ^ 2 : ℝ) : ℂ) := by
  unfold ip; rw [← integral_complex_ofReal]; simp [Complex.conj_mul']
lemma ip_self_nonneg {α : Type} [MeasureSpace α] (f : α → ℂ) : 0 ≤ (ip f f).re := by
  rw [ip_self, Complex.ofReal_re]; /-> ⊢ 0 ≤ ∫ (x : α), ‖f x‖ ^ 2 -/ positivity
lemma ip_smul_left {α : Type} [MeasureSpace α] (c : ℂ) (f g : α → ℂ) : ip (c • f) g = conj c * ip f g := by
  simp [ip, mul_assoc, integral_const_mul]
lemma ip_smul_right {α : Type} [MeasureSpace α] (c : ℂ) (f g : α → ℂ) : ip f (c • g) = c * ip f g := by
  simp [ip, mul_left_comm _ c, integral_const_mul]

lemma integrable_gauss {a : ℝ} (ha : 0 < a) : Integrable fun x : Space => Real.exp (-a * ‖x‖ ^ 2) := by
  apply Integrable.of_integral_ne_zero
  rw [GaussianFourier.integral_rexp_neg_mul_sq_norm ha]; positivity

lemma integrable_gauss_div {a : ℝ} (ha : 0 < a) {n : ℕ} (hn : n ≤ 2) :
    Integrable fun x : Space => Real.exp (-a * ‖x‖ ^ 2) / ‖x‖ ^ n := by
  rw [integrable_fun_norm_addHaar volume (f := fun r => Real.exp (-a * r ^ 2) / r ^ n)]
  --> ⊢ IntegrableOn (fun y => y ^ (Module.finrank ℝ Space - 1) • (Real.exp (-a * y ^ 2) / y ^ n)) (Set.Ioi 0) volume
  refine (integrableOn_rpow_mul_exp_neg_mul_sq ha (s := (2 - n : ℕ)) (by linarith [Nat.cast_nonneg (α := ℝ) (2 - n)])).congr_fun ?_ measurableSet_Ioi
  --> ⊢ Set.EqOn (fun x => x ^ ↑(2 - n) * Real.exp (-a * x ^ 2)) … (Set.Ioi 0)
  intro r (hr : 0 < r)
  --> r : ℝ;  hr : 0 < r
  --> ⊢ (fun x => x ^ ↑(2 - n) * Real.exp (-a * x ^ 2)) r = (fun y => y ^ (Module.finrank ℝ Space - 1) • (Real.exp (-a * y ^ 2) / y ^ n)) r
  simp only [Real.rpow_natCast, finrank_euclideanSpace, Fintype.card_fin, smul_eq_mul]
  --> ⊢ r ^ (2 - n) * Real.exp (-a * r ^ 2) = r ^ (3 - 1) * (Real.exp (-a * r ^ 2) / r ^ n)
  interval_cases n <;> norm_num <;> field_simp

class Env (α : Type) [MeasureSpace α] where
  env : α → ℝ
  pos : ∀ x, 0 < env x
  le : ∀ x, env x ≤ 1
  int : Integrable env
open Env (env)
instance : Env Space := ⟨fun x => Real.exp (-(1/100) * ‖x‖ ^ 2), fun _ => Real.exp_pos _,
  fun x => by simp, integrable_gauss (by norm_num)⟩
instance (n : ℕ) : Env (Fin n → Space) := ⟨fun x => ∏ i, env (x i), fun _ => prod_pos fun _ _ => Env.pos _,
  fun _ => prod_le_one (fun _ _ => (Env.pos _).le) fun _ _ => Env.le _, Integrable.fintype_prod fun _ => Env.int⟩
lemma env1 (x : Space) : env x = Real.exp (-(1/100) * ‖x‖ ^ 2) := rfl
lemma envN {n : ℕ} (x : Fin n → Space) : env x = ∏ i, env (x i) := rfl
@[fun_prop] lemma env1_cont : Continuous (env : Space → ℝ) := by
  show Continuous fun x : Space => Real.exp (-(1/100) * ‖x‖ ^ 2); fun_prop
@[fun_prop] lemma envN_cont {n : ℕ} : Continuous (env : (Fin n → Space) → ℝ) := by
  show Continuous fun x : Fin n → Space => ∏ i, env (x i); fun_prop

section KK
variable {α : Type} [MeasureSpace α] [Env α] {f g h : α → ℂ}
def KK (f : α → ℂ) : Prop := Measurable f ∧ ∃ C, ∀ x, ‖f x‖ ≤ C * env x
def Bd (f : α → ℂ) : Prop := Measurable f ∧ ∃ C, ∀ x, ‖f x‖ ≤ C
lemma KK.bound (hf : KK f) : ∃ C, 0 ≤ C ∧ ∀ x, ‖f x‖ ≤ C * env x := by
  obtain ⟨C, h⟩ := hf.2
  --> C : ℝ;  h : ∀ (x : α), ‖f x‖ ≤ C * env x
  exact ⟨|C|, abs_nonneg _, fun x => (h x).trans (mul_le_mul_of_nonneg_right (le_abs_self _) (Env.pos x).le)⟩
lemma KK.bd (hf : KK f) : Bd f := by
  obtain ⟨C, h0, h⟩ := hf.bound
  --> C : ℝ;  h0 : 0 ≤ C;  h : ∀ (x : α), ‖f x‖ ≤ C * env x
  exact ⟨hf.1, C, fun x => (h x).trans (mul_le_of_le_one_right h0 (Env.le x))⟩
lemma KK.int (hf : KK f) : Integrable f := by
  obtain ⟨C, h⟩ := hf.2
  exact (Env.int.const_mul C).mono' hf.1.aestronglyMeasurable (.of_forall h)
lemma KK.zero : KK (0 : α → ℂ) := ⟨measurable_const, 0, by simp⟩
lemma KK.add (hf : KK f) (hg : KK g) : KK (f + g) := by
  obtain ⟨C, h⟩ := hf.2; obtain ⟨D, k⟩ := hg.2
  --> C : ℝ;  h : ∀ (x : α), ‖f x‖ ≤ C * env x;  D : ℝ;  k : ∀ (x : α), ‖g x‖ ≤ D * env x
  exact ⟨hf.1.add hg.1, C + D, fun x => (norm_add_le _ _).trans (by linarith [h x, k x])⟩
lemma Bd.mul (hf : Bd f) (hg : KK g) : KK (fun x => f x * g x) := by
  obtain ⟨C, h⟩ := hf.2; obtain ⟨D, k⟩ := hg.2
  --> C : ℝ;  h : ∀ (x : α), ‖f x‖ ≤ C;  D : ℝ;  k : ∀ (x : α), ‖g x‖ ≤ D * env x
  refine ⟨hf.1.mul hg.1, C * D, fun x => ?_⟩
  --> x : α  ⊢ ‖(fun x => f x * g x) x‖ ≤ C * D * env x
  rw [norm_mul, mul_assoc]; /-> ⊢ ‖f x‖ * ‖g x‖ ≤ C * (D * env x) -/ exact mul_le_mul (h x) (k x) (norm_nonneg _) ((norm_nonneg _).trans (h x))
lemma KK.smul (hf : KK f) (c : ℂ) : KK (c • f) := Bd.mul (f := fun _ => c) ⟨measurable_const, _, fun _ => le_rfl⟩ hf
lemma KK.cj (hf : KK f) : KK (fun x => conj (f x)) :=
  ⟨Complex.continuous_conj.measurable.comp hf.1, by simpa using hf.2⟩
lemma KK.sum {ι : Type} {s : Finset ι} {f : ι → α → ℂ} (h : ∀ i ∈ s, KK (f i)) : KK (∑ i ∈ s, f i) :=
  sum_induction _ _ (fun _ _ => KK.add) KK.zero h
lemma KK.int2 (hf : KK f) (hg : KK g) : Integrable fun x => conj (f x) * g x := (hf.cj.bd.mul hg).int
lemma KK.intsq (hf : KK f) : Integrable fun x => ‖f x‖ ^ 2 := by simpa [sq] using (hf.int2 hf).norm
lemma ip_add_left (hf : KK f) (hg : KK g) (hh : KK h) : ip (f + g) h = ip f h + ip g h := by
  simp only [ip, Pi.add_apply, map_add, add_mul]; /-> ⊢ ∫ (x : α), (starRingEnd ℂ) (f x) * h x + (starRingEnd ℂ) (g x) * h x = (∫ (x : α), (starRingEnd ℂ) (f x) * h x) + ∫ (x : α), (starRingEnd ℂ) (g x) * h x -/ exact integral_add (hf.int2 hh) (hg.int2 hh)
lemma ip_add_right (hf : KK f) (hg : KK g) (hh : KK h) : ip f (g + h) = ip f g + ip f h := by
  simp only [ip, Pi.add_apply, mul_add]; /-> ⊢ ∫ (x : α), (starRingEnd ℂ) (f x) * g x + (starRingEnd ℂ) (f x) * h x = (∫ (x : α), (starRingEnd ℂ) (f x) * g x) + ∫ (x : α), (starRingEnd ℂ) (f x) * h x -/ exact integral_add (hf.int2 hg) (hf.int2 hh)
lemma ip_sum_left {ι : Type} {s : Finset ι} {f : ι → α → ℂ} (h : ∀ i ∈ s, KK (f i)) (hg : KK g) :
    ip (∑ i ∈ s, f i) g = ∑ i ∈ s, ip (f i) g := by
  simp only [ip, Finset.sum_apply, map_sum, sum_mul]; /-> ⊢ ∫ (x : α), ∑ i ∈ s, (starRingEnd ℂ) (f i x) * g x = ∑ i ∈ s, ∫ (x : α), (starRingEnd ℂ) (f i x) * g x -/ exact integral_finset_sum _ fun i hi => (h i hi).int2 hg
lemma ip_sum_right {ι : Type} {s : Finset ι} {f : ι → α → ℂ} (h : ∀ i ∈ s, KK (f i)) (hg : KK g) :
    ip g (∑ i ∈ s, f i) = ∑ i ∈ s, ip g (f i) := by
  simp only [ip, Finset.sum_apply, mul_sum]; /-> ⊢ ∫ (x : α), ∑ i ∈ s, (starRingEnd ℂ) (g x) * f i x = ∑ i ∈ s, ∫ (x : α), (starRingEnd ℂ) (g x) * f i x -/ exact integral_finset_sum _ fun i hi => hg.int2 (h i hi)
lemma KK.of_cpt [TopologicalSpace α] [OpensMeasurableSpace α] (he : Continuous (env : α → ℝ)) (hc : Continuous f)
    (hs : HasCompactSupport f) : KK f := by
  obtain ⟨C, h⟩ := (hc.norm.mul (he.inv₀ fun x => (Env.pos x).ne')).bounded_above_of_compact_support hs.norm.mul_right
  --> C : ℝ;  h : ∀ (x : α), ‖((fun x => ‖f x‖) * env⁻¹) x‖ ≤ C
  exact ⟨hc.measurable, C, fun x => (mul_inv_le_iff₀ (Env.pos x)).1 ((le_abs_self _).trans (h x))⟩
end KK

/-- integrable with given integral -/
def HI {α : Type} [MeasureSpace α] (f : α → ℝ) (v : ℝ) : Prop := Integrable f ∧ ∫ x, f x = v
section HI
variable {α : Type} [MeasureSpace α] {f g : α → ℝ} {a b : ℝ}
lemma HI.add (h : HI f a) (k : HI g b) : HI (fun x => f x + g x) (a + b) := ⟨h.1.add k.1, by rw [integral_add h.1 k.1, h.2, k.2]⟩
lemma HI.sub (h : HI f a) (k : HI g b) : HI (fun x => f x - g x) (a - b) := ⟨h.1.sub k.1, by rw [integral_sub h.1 k.1, h.2, k.2]⟩
lemma HI.mul (h : HI f a) (c : ℝ) : HI (fun x => c * f x) (c * a) := ⟨h.1.const_mul c, by rw [integral_const_mul, h.2]⟩
lemma HI.sum {ι : Type} (s : Finset ι) {f : ι → α → ℝ} {a : ι → ℝ} (h : ∀ i ∈ s, HI (f i) (a i)) :
    HI (fun x => ∑ i ∈ s, f i x) (∑ i ∈ s, a i) := …  -- left out, as it's much like another proof
lemma HI.le_ae (h : HI f a) (k : HI g b) (l : ∀ᵐ x, f x ≤ g x) : a ≤ b := h.2 ▸ k.2 ▸ integral_mono_ae h.1 k.1 l
lemma HI.le (h : HI f a) (k : HI g b) (l : ∀ x, f x ≤ g x) : a ≤ b := h.le_ae k (.of_forall l)
lemma HI.nonneg (h : HI f a) (l : ∀ x, 0 ≤ f x) : 0 ≤ a := h.2 ▸ integral_nonneg l
lemma HI.congr (h : HI f a) (e : ∀ x, f x = g x) (e' : a = b) : HI g b := by rwa [← funext e, ← e']
lemma HI.congr_ae (h : HI f a) (e : ∀ᵐ x, f x = g x) : HI g a := ⟨h.1.congr e, (integral_congr_ae e).symm.trans h.2⟩
lemma HI.of (h : Integrable f) : HI f (∫ x, f x) := ⟨h, rfl⟩
lemma HI.re {f : α → ℂ} (h : Integrable f) : HI (fun x => (f x).re) (∫ x, f x).re := ⟨h.re, integral_re h⟩
lemma HI.ip [Env α] {f g : α → ℂ} (hf : KK f) (hg : KK g) : HI (fun x => (conj (f x) * g x).re) (ip f g).re := HI.re (hf.int2 hg)
end HI

section Many
variable {n : ℕ}
abbrev Cf (n : ℕ) := Fin (n + 1) → Space
variable {F G Ψ : Cf n → ℂ} {a b c d : Space → ℂ}
def ins (i : Fin (n + 1)) (z : Space) (y : Fin n → Space) : Cf n := Fin.insertNth (α := fun _ => Space) i z y
@[simp] lemma ins_same (i : Fin (n + 1)) (z y) : ins i z y i = z := by simp [ins]
@[simp] lemma ins_update (i : Fin (n + 1)) (z w y) : Function.update (ins i z y) i w = ins i w y := by simp [ins]
lemma ins_meas (i : Fin (n + 1)) : Measurable fun p : Space × (Fin n → Space) => ins i p.1 p.2 :=
  (MeasurableEquiv.piFinSuccAbove (fun _ => Space) i).symm.measurable
lemma env_ins (i : Fin (n + 1)) (z y) : env (ins i z y) = env z * env y := by
  rw [envN, Fin.prod_univ_succAbove _ i]; /-> ⊢ env (ins i z y i) * ∏ i_1, env (ins i z y (i.succAbove i_1)) = env z * env y -/ simp [ins, envN]
lemma ins_surj (i : Fin (n + 1)) (x : Cf n) : ∃ z y, x = ins i z y := ⟨x i, Fin.removeNth i x, by simp [ins]⟩
def sl (i : Fin (n + 1)) (F : Cf n → ℂ) (y : Fin n → Space) : Space → ℂ := fun z => F (ins i z y)
lemma fubini {E : Type} [NormedAddCommGroup E] [NormedSpace ℝ E] (i : Fin (n + 1)) {F : Cf n → E} (h : Integrable F) :
    (Integrable fun y => ∫ z, F (ins i z y)) ∧ ∫ y, ∫ z, F (ins i z y) = ∫ x, F x := by
  have e := (volume_preserving_piFinSuccAbove (fun _ => Space) i).symm
  --> e : MeasurePreserving (⇑(MeasurableEquiv.piFinSuccAbove (fun x => Space) i).symm) volume volume
  have h2 := (e.integrable_comp_emb (MeasurableEquiv.measurableEmbedding _)).2 h
  --> h2 : Integrable (F ∘ ⇑(MeasurableEquiv.piFinSuccAbove (fun x => Space) i).symm) volume
  refine ⟨h2.integral_prod_right, ?_⟩
  --> ⊢ ∫ (y : Fin n → Space) (z : Space), F (ins i z y) = ∫ (x : Cf n), F x
  rw [← e.integral_comp']; /-> ⊢ … = ∫ (x : Space × (Fin n → Space)), F ((MeasurableEquiv.piFinSuccAbove (fun x => Space) i).symm x) ∂volume -/ exact (integral_prod_symm _ h2).symm
lemma KK.sl (h : KK F) (i y) : KK (sl i F y) := by
  obtain ⟨C, k⟩ := h.2
  --> C : ℝ;  k : ∀ (x : Cf n), ‖F x‖ ≤ C * env x
  refine ⟨h.1.comp ((ins_meas i).comp (measurable_prodMk_right (y := y))), C * env y, fun z => (k _).trans ?_⟩
  --> z : Space  ⊢ C * env (ins i z y) ≤ C * env y * env z
  rw [env_ins]; /-> ⊢ C * (env z * env y) ≤ C * env y * env z -/ linarith
lemma ip_sl (hF : KK F) (hG : KK G) (i) : (Integrable fun y => ip (sl i F y) (sl i G y)) ∧ ∫ y, ip (sl i F y) (sl i G y) = ip F G :=
  fubini i (hF.int2 hG)
lemma HI.sl (hF : KK F) (hG : KK G) (i) : HI (fun y => (Sol.ip (sl i F y) (sl i G y)).re) (Sol.ip F G).re :=
  (ip_sl hF hG i).2 ▸ HI.re (ip_sl hF hG i).1
def con (i : Fin (n + 1)) (b : Space → ℂ) (F : Cf n → ℂ) (x : Cf n) : ℂ := ∫ z, conj (b z) * F (Function.update x i z)
def Op (i : Fin (n + 1)) (a b : Space → ℂ) (F : Cf n → ℂ) : Cf n → ℂ := fun x => a (x i) * con i b F x
lemma sl_Op (i y) : sl i (Op i a b F) y = ip b (sl i F y) • a := by
  ext z; /-> z : Space  ⊢ sl i (Op i a b F) y z = (ip b (sl i F y) • a) z -/ simp [sl, Op, con, ip, mul_comm]
lemma KK.op (hF : KK F) (ha : KK a) (hb : KK b) (i) : KK (Op i a b F) := by
  constructor
  --> ⊢ Measurable (Op i a b F)
  · refine (ha.1.comp (measurable_pi_apply i)).mul (StronglyMeasurable.measurable ?_)
    --> ⊢ StronglyMeasurable (con i b F)
    exact ((hb.cj.1.comp measurable_snd).mul (hF.1.comp measurable_update')).stronglyMeasurable.integral_prod_right'
  --> ⊢ ∃ C, ∀ (x : Cf n), ‖Op i a b F x‖ ≤ C * env x
  obtain ⟨C, C0, hC⟩ := hF.bound; obtain ⟨A, A0, hA⟩ := ha.bound
  --> C : ℝ;  C0 : 0 ≤ C;  hC : ∀ (x : Cf n), ‖F x‖ ≤ C * env x;  A : ℝ;  A0 : 0 ≤ A
  --> hA : ∀ (x : Space), ‖a x‖ ≤ A * env x
  refine ⟨A * (∫ z, ‖b z‖) * C, fun x => ?_⟩
  --> x : Cf n  ⊢ ‖Op i a b F x‖ ≤ (A * ∫ (z : Space), ‖b z‖) * C * env x
  obtain ⟨z, y, rfl⟩ := ins_surj i x
  --> z : Space;  y : Fin n → Space
  --> ⊢ ‖Op i a b F (ins i z y)‖ ≤ (A * ∫ (z : Space), ‖b z‖) * C * env (ins i z y)
  have := Env.pos y; have := Env.pos z
  --> this✝ : 0 < env y;  this : 0 < env z
  have h1 : ‖con i b F (ins i z y)‖ ≤ (∫ z, ‖b z‖) * (C * env y) := by
    rw [← integral_mul_const]
    --> ⊢ ‖con i b F (ins i z y)‖ ≤ ∫ (a : Space), ‖b a‖ * (C * env y)
    refine norm_integral_le_of_norm_le (hb.int.norm.mul_const _) (.of_forall fun w => ?_)
    --> w : Space  ⊢ ‖(starRingEnd ℂ) (b w) * F (Function.update (ins i z y) i w)‖ ≤ ‖b w‖ * (C * env y)
    rw [norm_mul, Complex.norm_conj, ins_update]; gcongr
    --> ⊢ ‖F (ins i w y)‖ ≤ C * env y
    refine (hC _).trans ?_; rw [env_ins]; gcongr; /-> ⊢ env w * env y ≤ env y -/ exact mul_le_of_le_one_left (Env.pos y).le (Env.le _)
  rw [Op, norm_mul, ins_same, env_ins]
  --> ⊢ ‖a z‖ * ‖con i b F (ins i z y)‖ ≤ (A * ∫ (z : Space), ‖b z‖) * C * (env z * env y)
  exact (mul_le_mul (hA z) h1 (norm_nonneg _) (by positivity)).trans (le_of_eq (by ring))
lemma Op_adj (hF : KK F) (hG : KK G) (ha : KK a) (hb : KK b) (i) : ip (Op i a b F) G = ip F (Op i b a G) := by
  rw [← (ip_sl (hF.op ha hb i) hG i).2, ← (ip_sl hF (hG.op hb ha i) i).2]
  --> ⊢ ∫ (y : Fin n → Space), ip (sl i (Op i a b F) y) (sl i G y) = ∫ (y : Fin n → Space), ip (sl i F y) (sl i (Op i b a G) y)
  simp only [sl_Op, ip_smul_left, ip_smul_right, ip_conj, mul_comm]
lemma Op_Op (i : Fin (n + 1)) : Op i a b (Op i c d F) = ip b c • Op i a d F := by
  ext x; simp only [Op, con, Function.update_self, Function.update_idem, ← mul_assoc, integral_mul_const, ip, Pi.smul_apply, smul_eq_mul]; /-> x : Cf n  ⊢ (a (x i) * ∫ (a : Space), (starRingEnd ℂ) (b a) * c a) * ∫ (z : Space), (starRingEnd ℂ) (d z) * F (Function.update x i z) = (∫ (x : Space), (starRingEnd ℂ) (b x) * c x) * a (x i) * ∫ (z : Space), (starRingEnd ℂ) (d z) * F (Function.update x i z) -/ ring
def con2 (i j : Fin (n + 1)) (b d : Space → ℂ) (F : Cf n → ℂ) (x : Cf n) : ℂ :=
  ∫ p : Space × Space, conj (b p.1) * conj (d p.2) * F (Function.update (Function.update x i p.1) j p.2)
lemma Op2 (hF : KK F) (hb : KK b) (hd : KK d) {i j : Fin (n + 1)} (h : i ≠ j) :
    Op i a b (Op j c d F) = fun x => a (x i) * c (x j) * con2 i j b d F x := by
  ext x
  --> x : Cf n  ⊢ Op i a b (Op j c d F) x = a (x i) * c (x j) * con2 i j b d F x
  obtain ⟨C, hC⟩ := hF.bd.2
  --> C : ℝ;  hC : ∀ (x : Cf n), ‖F x‖ ≤ C
  have hI : Integrable (fun p : Space × Space => conj (b p.1) * conj (d p.2) * F (Function.update (Function.update x i p.1) j p.2)) (volume.prod volume) :=
    (hb.cj.int.mul_prod hd.cj.int).mul_bdd (c := C) (hF.1.comp (by fun_prop)).aestronglyMeasurable (.of_forall fun _ => hC _)
  rw [con2, Measure.volume_eq_prod, integral_prod _ hI]
  --> ⊢ Op i a b (Op j c d F) x = a (x i) * c (x j) * ∫ (x_1 : Space) (y : Space), (starRingEnd ℂ) (b (x_1, y).1) * (starRingEnd ℂ) (d (x_1, y).2) * F (Function.update (Function.update x i (x_1, y).1) j (x_1, y).2)
  simp only [Op, con, Function.update_of_ne h.symm, ← integral_const_mul]
  --> ⊢ ∫ (a_1 : Space) (a_2 : Space), a (x i) * ((starRingEnd ℂ) (b a_1) * (c (x j) * ((starRingEnd ℂ) (d a_2) * F (Function.update (Function.update x i a_1) j a_2)))) = ∫ (a_1 : Space) (a_2 : Space), a (x i) * c (x j) * ((starRingEnd ℂ) (b a_1) * (starRingEnd ℂ) (d a_2) * F (Function.update (Function.update x i a_1) j a_2))
  congr 1; ext z; congr 1; ext w; /-> z w : Space  ⊢ a (x i) * ((starRingEnd ℂ) (b z) * (c (x j) * ((starRingEnd ℂ) (d w) * F (Function.update (Function.update x i z) j w)))) = a (x i) * c (x j) * ((starRingEnd ℂ) (b z) * (starRingEnd ℂ) (d w) * F (Function.update (Function.update x i z) j w)) -/ ring
lemma con2_comm {i j : Fin (n + 1)} (h : i ≠ j) (x) : con2 i j b d F x = con2 j i d b F x := by
  rw [con2, con2, Measure.volume_eq_prod, ← integral_prod_swap]
  --> ⊢ ∫ (z : Space × Space), (starRingEnd ℂ) (b z.swap.1) * (starRingEnd ℂ) (d z.swap.2) * F (Function.update (Function.update x i z.swap.1) j z.swap.2) ∂volume.prod volume = ∫ (p : Space × Space), (starRingEnd ℂ) (d p.1) * (starRingEnd ℂ) (b p.2) * F (Function.update (Function.update x j p.1) i p.2) ∂volume.prod volume
  congr 1; ext p; rw [Function.update_comm h]; /-> p : Space × Space  ⊢ (starRingEnd ℂ) (b p.swap.1) * (starRingEnd ℂ) (d p.swap.2) * F (Function.update (Function.update x j p.swap.2) i p.swap.1) = … -/ simp [mul_comm]
lemma Op_comm (hF : KK F) (hb : KK b) (hd : KK d) {i j : Fin (n + 1)} (h : i ≠ j) :
    Op i a b (Op j c d F) = Op j c d (Op i a b F) := by
  rw [Op2 hF hb hd h, Op2 hF hd hb h.symm]; ext x; rw [con2_comm h]; /-> x : Cf n  ⊢ a (x i) * c (x j) * con2 j i d b F x = c (x j) * a (x i) * con2 j i d b F x -/ ring
lemma Op_anti (hF : KK F) (hb : KK b) (hd : KK d) {i j : Fin (n + 1)} (h : i ≠ j) (hA : ∀ x, F (x ∘ Equiv.swap i j) = -F x) :
    Op i a b (Op j c d F) = (-1 : ℂ) • Op i a d (Op j c b F) := by
  rw [Op2 hF hb hd h, Op2 hF hd hb h]; ext x
  --> x : Cf n
  --> ⊢ a (x i) * c (x j) * con2 i j b d F x = (-1 • fun x => a (x i) * c (x j) * con2 i j d b F x) x
  suffices con2 i j b d F x = - con2 i j d b F x by simp [this]
  rw [con2_comm h, con2, con2, ← integral_neg]; congr 1; ext p
  --> p : Space × Space
  --> ⊢ (starRingEnd ℂ) (d p.1) * (starRingEnd ℂ) (b p.2) * F (Function.update (Function.update x j p.1) i p.2) = -((starRingEnd ℂ) (d p.1) * (starRingEnd ℂ) (b p.2) * F (Function.update (Function.update x i p.1) j p.2))
  rw [← mul_neg, ← hA]; congr 2; ext1 k
  --> k : Fin (n + 1)
  --> ⊢ Function.update (Function.update x j p.1) i p.2 k = (Function.update (Function.update x i p.1) j p.2 ∘ ⇑(Equiv.swap i j)) k
  simp only [Function.comp, Function.update_apply, Equiv.swap_apply_def]; /-> ⊢ (if k = i then p.2 else if k = j then p.1 else x k) = if (if k = i then j else if k = j then i else k) = j then p.2 else if (if k = i then j else if k = j then i else k) = i then p.1 else x (if k = i then j else if k = j then i else k) -/ grind
lemma Op_pos (hF : KK F) (ha : KK a) (hb : KK b) {i j : Fin (n + 1)} (h : i ≠ j) : 0 ≤ (ip F (Op i a a (Op j b b F))).re := by
  obtain ⟨g, t, hg, ht, e⟩ : ∃ (g : Space → ℂ) (t : ℝ), KK g ∧ 0 < t ∧ ip g g = t := by
    have hg : KK fun x : Space => ((env x : ℝ) : ℂ) := ⟨by fun_prop, 1, fun x => by simp [abs_of_pos (Env.pos x)]⟩
    refine ⟨_, _, hg, ?_, ip_self _⟩
    --> ⊢ 0 < ∫ (x : Space), ‖↑(env x)‖ ^ 2
    exact integral_pos_of_integrable_nonneg_nonzero (x := 0) (by fun_prop) hg.intsq (fun x => by positivity) (by simp [(Env.pos _).ne'])
  have h1 := hF.op hg hb j; have h2 := h1.op hg ha i
  --> h1 : KK (Op j g b F);  h2 : KK (Op i g a (Op j g b F))
  have := ip_self_nonneg (Op i g a (Op j g b F))
  --> this : 0 ≤ (ip (Op i g a (Op j g b F)) (Op i g a (Op j g b F))).re
  rw [Op_adj h1 h2 hg ha, Op_Op, ip_smul_right, Op_adj hF (h1.op ha ha i) hg hb, ← Op_comm h1 ha hg h, Op_comm (h1.op hb hg j |> fun _ => h1) ha hg h,
    Op_comm hF ha hb h, Op_Op, ip_smul_right, ← Op_comm hF ha hb h, e, Complex.re_ofReal_mul, Complex.re_ofReal_mul] at this
  --> this : 0 ≤ t * (t * (ip F (Op i a a (Op j b b F))).re)
  exact nonneg_of_mul_nonneg_right (nonneg_of_mul_nonneg_right this ht) ht
lemma Op_zero (hF : KK F) (hb : KK b) {i j : Fin (n + 1)} (h : i ≠ j) (hA : ∀ x, F (x ∘ Equiv.swap i j) = -F x) :
    ip F (Op i a b (Op j c b F)) = 0 := by
  have := congrArg (ip F) (Op_anti (a := a) (c := c) hF hb hb h hA)
  --> this : ip F (Op i a b (Op j c b F)) = ip F (-1 • Op i a b (Op j c b F))
  rw [ip_smul_right] at this; /-> this : ip F (Op i a b (Op j c b F)) = -1 * ip F (Op i a b (Op j c b F)) -/ linear_combination this / 2

def q1 (s : ℝ) (a b ψ : Space → ℂ) : Space → ℂ := ip a ψ • b + (s : ℂ) • ip b ψ • a
def qN (i : Fin (n + 1)) (s : ℝ) (a b : Space → ℂ) (F : Cf n → ℂ) : Cf n → ℂ := Op i b a F + (s : ℂ) • Op i a b F
lemma sl_qN (i y s) : sl i (qN i s a b F) y = q1 s a b (sl i F y) := by
  rw [q1, ← sl_Op, ← sl_Op]; /-> ⊢ sl i (qN i s a b F) y = sl i (Op i b a F) y + ↑s • sl i (Op i a b F) y -/ rfl
lemma KK.q (hF : KK F) (ha : KK a) (hb : KK b) (i s) : KK (qN i s a b F) := (hF.op hb ha i).add ((hF.op ha hb i).smul _)
lemma ip_qq (hF : KK F) (ha : KK a) (hb : KK b) (hc : KK c) (hd : KK d) (i j s t) :
    (ip (qN i s a b F) (qN j t c d F)).re = (ip (Op i b a F) (Op j d c F)).re + t * (ip (Op i b a F) (Op j c d F)).re
      + s * ((ip (Op i a b F) (Op j d c F)).re + t * (ip (Op i a b F) (Op j c d F)).re) := by
  rw [qN, ip_add_left (hF.op hb ha i) ((hF.op ha hb i).smul _) (hF.q hc hd j t), ip_smul_left, qN,
    ip_add_right (hF.op hb ha i) (hF.op hd hc j) ((hF.op hc hd j).smul _), ip_add_right (hF.op ha hb i) (hF.op hd hc j) ((hF.op hc hd j).smul _)]
  --> ⊢ (ip (Op i b a F) (Op j d c F) + ip (Op i b a F) (↑t • Op j c d F) + (starRingEnd ℂ) ↑s * (ip (Op i a b F) (Op j d c F) + ip (Op i a b F) (↑t • Op j c d F))).re = …
  simp only [ip_smul_right]; /-> ⊢ (ip (Op i b a F) (Op j d c F) + ↑t * ip (Op i b a F) (Op j c d F) + (starRingEnd ℂ) ↑s * (ip (Op i a b F) (Op j d c F) + ↑t * ip (Op i a b F) (Op j c d F))).re = … -/ simp
lemma pair_qq (hF : KK F) (ha : KK a) (hb : KK b) {i j : Fin (n + 1)} (h : i ≠ j) (hA : ∀ x, F (x ∘ Equiv.swap i j) = -F x) (s) :
    (ip (qN i s a b F) (qN j s a b F)).re ≤ 0 := by
  rw [ip_qq hF ha hb ha hb, Op_adj hF (hF.op hb ha j) hb ha, Op_adj hF (hF.op ha hb j) hb ha, Op_adj hF (hF.op hb ha j) ha hb,
    Op_adj hF (hF.op ha hb j) ha hb, Op_zero hF hb h hA, Op_zero hF ha h hA, Op_anti (a := a) hF hb ha h hA, Op_anti (a := b) hF ha hb h hA]
  --> ⊢ (ip F (-1 • Op i a a (Op j b b F))).re + s * Complex.re 0 + s * (Complex.re 0 + s * (ip F (-1 • Op i b b (Op j a a F))).re) ≤ 0
  simp only [ip_smul_right, neg_one_mul, Complex.neg_re, Complex.zero_re]
  --> ⊢ -(ip F (Op i a a (Op j b b F))).re + s * 0 + s * (0 + s * -(ip F (Op i b b (Op j a a F))).re) ≤ 0
  nlinarith [Op_pos hF ha hb h, mul_nonneg (sq_nonneg s) (Op_pos hF hb ha h)]
lemma pair_qp (hF : KK F) (ha : KK a) (hb : KK b) (hc : KK c) (hd : KK d) {i j : Fin (n + 1)} (h : i ≠ j) :
    (ip (qN i 1 a b F) (qN j (-1) c d F)).re = 0 := by
  have key : ∀ {a b c d}, KK a → KK b → KK c → KK d → (ip (Op i a b F) (Op j c d F)).re = (ip (Op i b a F) (Op j d c F)).re := by
    intro a b c d ha hb hc hd
    --> ha✝ : KK a✝;  hb✝ : KK b✝;  hc✝ : KK c✝;  hd✝ : KK d✝
    rw [Op_adj hF (hF.op hc hd j) ha hb, Op_comm hF ha hd h, ← Op_adj hF (hF.op hb ha i) hd hc, ip_re_comm]
  rw [ip_qq hF ha hb hc hd, key ha hb hc hd, key ha hb hd hc]; /-> ⊢ (ip (Op i b a F) (Op j d c F)).re + -1 * (ip (Op i b a F) (Op j c d F)).re + 1 * ((ip (Op i b a F) (Op j c d F)).re + -1 * (ip (Op i b a F) (Op j d c F)).re) = 0 -/ ring
lemma ip_fp (hF : KK F) (ha : KK a) (hb : KK b) (j : Fin (n + 1)) {f : Cf n → ℝ} (hf : Bd fun x => (f x : ℂ))
    (hi : ∀ x z, f (Function.update x j z) = f x) : (ip (fun x => f x * F x) (qN j (-1) a b F)).re = 0 := by
  rw [← (HI.sl (hf.mul hF) (hF.q ha hb j _) j).2]
  --> ⊢ ∫ (x : Fin n → Space), (fun y => (ip (sl j (fun x => ↑(f x) * F x) y) (sl j (qN j (-1) a b F) y)).re) x = 0
  refine integral_eq_zero_of_ae (.of_forall fun y => ?_)
  --> y : Fin n → Space
  --> ⊢ (fun y => (ip (sl j (fun x => ↑(f x) * F x) y) (sl j (qN j (-1) a b F) y)).re) y = 0 y
  have : sl j (fun x => f x * F x) y = (f (ins j 0 y) : ℂ) • sl j F y := by
    ext z; /-> z : Space  ⊢ sl j (fun x => ↑(f x) * F x) y z = (↑(f (ins j 0 y)) • sl j F y) z -/ simp [sl, ← hi (ins j 0 y) z]
  simp only [this, sl_qN, q1, ip_smul_left]
  --> ⊢ ((starRingEnd ℂ) ↑(f (ins j 0 y)) * ip (sl j F y) (ip a (sl j F y) • b + ↑(-1) • ip b (sl j F y) • a)).re = 0 y
  rw [ip_add_right (hF.sl _ _) (hb.smul _) ((ha.smul _).smul _)]
  --> ⊢ ((starRingEnd ℂ) ↑(f (ins j 0 y)) * (ip (sl j F y) (ip a (sl j F y) • b) + ip (sl j F y) (↑(-1) • ip b (sl j F y) • a))).re = 0 y
  simp only [ip_smul_right]; rw [← ip_conj a (sl j F y), ← ip_conj b (sl j F y)]; simp; right; /-> ⊢ (ip a (sl j F y)).re * (ip b (sl j F y)).re + (ip a (sl j F y)).im * (ip b (sl j F y)).im + (-((ip b (sl j F y)).im * (ip a (sl j F y)).im) + -((ip b (sl j F y)).re * (ip a (sl j F y)).re)) = 0 -/ ring

def spin (up : ℕ) (i : Fin (n + 1)) : ℕ := if i.val < up then 0 else 1
lemma spin_lt (up : ℕ) (i : Fin (n + 1)) : spin up i < 2 := by unfold spin; /-> ⊢ (if ↑i < up then 0 else 1) < 2 -/ split <;> omega
structure St (up : ℕ) (Ψ : Cf n → ℂ) : Prop where
  k : KK Ψ
  anti : ∀ i j, i ≠ j → spin up i = spin up j → ∀ x, Ψ (x ∘ Equiv.swap i j) = -Ψ x
  nrm : HI (fun x => ‖Ψ x‖ ^ 2) 1
def Low (n : ℕ) (P : Cf n → ℝ) (R : ℕ → (Space → ℂ) → ℝ) : Prop :=
  ∀ up Ψ, St up Ψ → ∃ (p : ℝ) (r : Fin (n + 1) → ℝ), HI (fun x => P x * ‖Ψ x‖ ^ 2) p ∧ (∀ i, HI (fun y => R (spin up i) (sl i Ψ y)) (r i)) ∧ ∑ i, r i ≤ p
lemma Low.add {P Q R S} (h : Low n P R) (k : Low n Q S) : Low n (fun x => P x + Q x) (fun s ψ => R s ψ + S s ψ) := by
  intro up Ψ H
  --> up : ℕ;  Ψ : Cf n → ℂ;  H : St up Ψ
  --> ⊢ ∃ p r, HI (fun x => (fun x => P x + Q x) x * ‖Ψ x‖ ^ 2) p ∧ (∀ (i : Fin (n + 1)), HI (fun y => (fun s ψ => R s ψ + S s ψ) (spin up i) (sl i Ψ y)) (r i)) ∧ ∑ i, r i ≤ p
  obtain ⟨p, r, h1, h2, h3⟩ := h up Ψ H; obtain ⟨q, s, k1, k2, k3⟩ := k up Ψ H
  --> p : ℝ;  r : Fin (n + 1) → ℝ;  h1 : HI (fun x => P x * ‖Ψ x‖ ^ 2) p
  --> h2 : ∀ (i : Fin (n + 1)), HI (fun y => R (spin up i) (sl i Ψ y)) (r i);  h3 : ∑ i, r i ≤ p;  q : ℝ
  --> s : Fin (n + 1) → ℝ;  k1 : HI (fun x => Q x * ‖Ψ x‖ ^ 2) q
  --> k2 : ∀ (i : Fin (n + 1)), HI (fun y => S (spin up i) (sl i Ψ y)) (s i);  k3 : ∑ i, s i ≤ q
  exact ⟨p + q, _, (h1.add k1).congr (fun x => by ring) rfl, fun i => (h2 i).add (k2 i), by rw [sum_add_distrib]; /-> ⊢ ∑ x, r x + ∑ x, s x ≤ p + q -/ linarith⟩
lemma Low.sum {ι : Type} (t : Finset ι) {P : ι → Cf n → ℝ} {R : ι → ℕ → (Space → ℂ) → ℝ} (h : ∀ k ∈ t, Low n (P k) (R k)) :
    Low n (fun x => ∑ k ∈ t, P k x) (fun s ψ => ∑ k ∈ t, R k s ψ) := by
  induction t using Finset.cons_induction with
  --> h : ∀ k ∈ ∅, Low n (P k) (R k)  ⊢ Low n (fun x => ∑ k ∈ ∅, P k x) fun s ψ => ∑ k ∈ ∅, R k s ψ
  | empty => intro up Ψ H; /-> up : ℕ;  Ψ : Cf n → ℂ;  H : St up Ψ  ⊢ ∃ p r, HI (fun x => (fun x => ∑ k ∈ ∅, P k x) x * ‖Ψ x‖ ^ 2) p ∧ (∀ (i : Fin (n + 1)), HI (fun y => (fun s ψ => ∑ k ∈ ∅, R k s ψ) (spin up i) (sl i Ψ y)) (r i)) ∧ ∑ i, r i ≤ p -/ exact ⟨0, 0, by simp [HI]⟩
  --> a : ι;  ha : a ∉ t
  --> ih : (∀ k ∈ t, Low n (P k) (R k)) → Low n (fun x => ∑ k ∈ t, P k x) fun s ψ => ∑ k ∈ t, R k s ψ
  --> h : ∀ k ∈ cons a t ha, Low n (P k) (R k)
  --> ⊢ Low n (fun x => ∑ k ∈ cons a t ha, P k x) fun s ψ => ∑ k ∈ cons a t ha, R k s ψ
  | cons a t ha ih => simp only [sum_cons]; /-> ⊢ Low n (fun x => P a x + ∑ k ∈ t, P k x) fun s ψ => R a s ψ + ∑ k ∈ t, R k s ψ -/ exact (h a (by simp)).add (ih fun k hk => h k (by simp [hk]))
def kd (a b : ℕ) : ℝ := if a = b then 1 else 0
lemma ip_sums {u v : Fin (n + 1) → Cf n → ℂ} (hu : ∀ i, KK (u i)) (hv : ∀ i, KK (v i)) (p q : Fin (n + 1) → ℝ) :
    (ip (∑ i, (p i : ℂ) • u i) (∑ i, (q i : ℂ) • v i)).re = ∑ i, (p i * q i * (ip (u i) (v i)).re + ∑ j ∈ univ.erase i, p i * q j * (ip (u i) (v j)).re) := by
  rw [ip_sum_left (fun i _ => (hu i).smul _) (KK.sum fun i _ => (hv i).smul _), Complex.re_sum]
  --> ⊢ ∑ i, (ip (↑(p i) • u i) (∑ i, ↑(q i) • v i)).re = …
  refine sum_congr rfl fun i _ => ?_
  --> i : Fin (n + 1);  x✝ : i ∈ univ  ⊢ … = p i * q i * (ip (u i) (v i)).re + …
  rw [ip_sum_right (fun i _ => (hv i).smul _) ((hu i).smul _), Complex.re_sum, ← add_sum_erase _ _ (mem_univ i)]
  --> ⊢ (ip (↑(p i) • u i) (↑(q i) • v i)).re + ∑ x ∈ univ.erase i, (ip (↑(p i) • u i) (↑(q x) • v x)).re = …
  simp only [ip_smul_left, ip_smul_right, Complex.conj_ofReal, Complex.re_ofReal_mul, mul_assoc, mul_left_comm]

theorem low_pauli (ha : KK a) (t : ℕ) : Low n (fun _ => (ip a a).re) (fun s ψ => kd s t * ‖ip a ψ‖ ^ 2) := by
  intro up Ψ H
  --> up : ℕ;  Ψ : Cf n → ℂ;  H : St up Ψ
  --> ⊢ ∃ p r, HI (fun x => (fun x => (ip a a).re) x * ‖Ψ x‖ ^ 2) p ∧ (∀ (i : Fin (n + 1)), HI (fun y => (fun s ψ => kd s t * ‖ip a ψ‖ ^ 2) (spin up i) (sl i Ψ y)) (r i)) ∧ ∑ i, r i ≤ p
  have hO := fun i => H.k.op ha ha i
  --> hO : ∀ (i : Fin (n + 1)), KK (Op i a a Ψ)
  refine ⟨_, fun i => kd (spin up i) t * (ip Ψ (Op i a a Ψ)).re, H.nrm.mul _, fun i => ((HI.sl H.k (hO i) i).mul _).congr (fun y => ?_) rfl, ?_⟩
  --> i : Fin (n + 1);  y : Fin n → Space
  --> ⊢ kd (spin up i) t * (ip (sl i Ψ y) (sl i (Op i a a Ψ) y)).re = …
  · rw [sl_Op, ip_smul_right, ← ip_conj a, Complex.mul_conj']; /-> ⊢ kd (spin up i) t * (↑‖ip a (sl i Ψ y)‖ ^ 2).re = (fun s ψ => kd s t * ‖ip a ψ‖ ^ 2) (spin up i) (sl i Ψ y) -/ norm_cast
  --> ⊢ ∑ i, (fun i => kd (spin up i) t * (ip Ψ (Op i a a Ψ)).re) i ≤ (ip a a).re * 1
  set N := ∑ i, (kd (spin up i) t : ℂ) • Op i a a Ψ
  have hN : KK N := KK.sum fun i _ => (hO i).smul _
  have e1 : ∑ i, kd (spin up i) t * (ip Ψ (Op i a a Ψ)).re = (ip Ψ N).re := by
    rw [ip_sum_right (fun i _ => (hO i).smul _) H.k]; simp only [ip_smul_right]; /-> ⊢ ∑ i, kd (spin up i) t * (ip Ψ (Op i a a Ψ)).re = (∑ x, ↑(kd (spin up x) t) * ip Ψ (Op x a a Ψ)).re -/ simp
  have e2 : (ip N N).re = (ip a a).re * (ip Ψ N).re := by
    rw [ip_sums hO hO, ← e1, mul_sum]
    --> ⊢ ∑ i, (kd (spin up i) t * kd (spin up i) t * (ip (Op i a a Ψ) (Op i a a Ψ)).re + ∑ j ∈ univ.erase i, kd (spin up i) t * kd (spin up j) t * (ip (Op i a a Ψ) (Op j a a Ψ)).re) = ∑ i, (ip a a).re * (kd (spin up i) t * (ip Ψ (Op i a a Ψ)).re)
    refine sum_congr rfl fun i _ => ?_
    --> i : Fin (n + 1);  x✝ : i ∈ univ
    --> ⊢ kd (spin up i) t * kd (spin up i) t * (ip (Op i a a Ψ) (Op i a a Ψ)).re + ∑ j ∈ univ.erase i, kd (spin up i) t * kd (spin up j) t * (ip (Op i a a Ψ) (Op j a a Ψ)).re = (ip a a).re * (kd (spin up i) t * (ip Ψ (Op i a a Ψ)).re)
    rw [sum_eq_zero, Op_adj H.k (hO i) ha ha, Op_Op, ip_smul_right, ip_self a]
    --> ⊢ kd (spin up i) t * kd (spin up i) t * (↑(∫ (x : Space), ‖a x‖ ^ 2) * ip Ψ (Op i a a Ψ)).re + 0 = (↑(∫ (x : Space), ‖a x‖ ^ 2)).re * …
    · unfold kd; /-> ⊢ ((if spin up i = t then 1 else 0) * if spin up i = t then 1 else 0) * … + 0 = (↑(∫ (x : Space), ‖a x‖ ^ 2)).re * ((if spin up i = t then 1 else 0) * (ip Ψ (Op i a a Ψ)).re) -/ split <;> simp
    --> ⊢ ∀ x ∈ univ.erase i, kd (spin up i) t * kd (spin up x) t * (ip (Op i a a Ψ) (Op x a a Ψ)).re = 0
    intro j hj
    --> j : Fin (n + 1);  hj : j ∈ univ.erase i
    --> ⊢ kd (spin up i) t * kd (spin up j) t * (ip (Op i a a Ψ) (Op j a a Ψ)).re = 0
    have h := (ne_of_mem_erase hj).symm
    --> h : i ≠ j
    unfold kd; split_ifs with h1 h2 <;> simp
    --> h1 : spin up i = t;  h2 : spin up j = t  ⊢ (ip (Op i a a Ψ) (Op j a a Ψ)).re = 0
    rw [Op_adj H.k (hO j) ha ha, Op_zero H.k ha h (H.anti i j h (by omega))]; /-> ⊢ Complex.re 0 = 0 -/ rfl
  rw [e1]
  --> ⊢ (ip Ψ N).re ≤ (ip a a).re * 1
  generalize hm : (ip Ψ N).re = m at *
  --> m : ℝ;  hm : (ip Ψ N).re = m;  e1 : ∑ i, kd (spin up i) t * (ip Ψ (Op i a a Ψ)).re = m
  --> e2 : (ip N N).re = (ip a a).re * m  ⊢ m ≤ (ip a a).re * 1
  have := ((HI.ip H.k hN).mul (2 * m)).le ((HI.ip hN hN).add (H.nrm.mul (m ^ 2))) fun x => by
    --> x : Cf n
    --> ⊢ 2 * m * ((starRingEnd ℂ) (Ψ x) * N x).re ≤ ((starRingEnd ℂ) (N x) * N x).re + m ^ 2 * ‖Ψ x‖ ^ 2
    simp only [Complex.sq_norm, Complex.normSq_apply, Complex.mul_re, Complex.conj_re, Complex.conj_im]
    --> ⊢ 2 * m * ((Ψ x).re * (N x).re - -(Ψ x).im * (N x).im) ≤ (N x).re * (N x).re - -(N x).im * (N x).im + m ^ 2 * ((Ψ x).re * (Ψ x).re + (Ψ x).im * (Ψ x).im)
    nlinarith [sq_nonneg (m * (Ψ x).re - (N x).re), sq_nonneg (m * (Ψ x).im - (N x).im)]
  --> this : 2 * m * (ip Ψ N).re ≤ (ip N N).re + m ^ 2 * 1
  rw [hm, e2] at this
  --> this : 2 * m * m ≤ (ip a a).re * m + m ^ 2 * 1
  nlinarith [ip_self_nonneg a]

def Rform {ι κ : Type} (I : Finset ι) (K : Finset κ) (sp : ι → ℕ) (φ u : ι → Space → ℂ) (f : κ → Space → ℝ)
    (w : ι → ℝ) (E : ι → ι → ℝ) (Z : κ → ι → ℝ) (s : ℕ) (ψ : Space → ℂ) : ℝ :=
  ∑ b ∈ I, kd s (sp b) * (2 * (∑ a ∈ I, kd s (sp a) * E a b * (ip (q1 1 (φ a) (u a) ψ) (q1 (-1) (φ b) (u b) ψ)).re
    + ∑ k ∈ K, Z k b * (ip (fun x => f k x * ψ x) (q1 (-1) (φ b) (u b) ψ)).re)
    - w b * ((ip (q1 1 (φ b) (u b) ψ) (q1 1 (φ b) (u b) ψ)).re + (ip (q1 (-1) (φ b) (u b) ψ) (q1 (-1) (φ b) (u b) ψ)).re))

theorem low_boson {ι κ : Type} (I : Finset ι) (K : Finset κ) (sp : ι → ℕ) (φ u : ι → Space → ℂ) (f : κ → Space → ℝ)
    (w : ι → ℝ) (E : ι → ι → ℝ) (Z : κ → ι → ℝ) (c : κ → ℝ) (hφ : ∀ b, KK (φ b)) (hu : ∀ b, KK (u b)) (hf : ∀ k, Bd fun x => (f k x : ℂ))
    (hw : ∀ b, 0 ≤ w b) (hE : ∀ (x y : ι → ℝ) (z : κ → ℝ),
      ∑ b ∈ I, (2 * (∑ a ∈ I, E a b * (x a * y b) + ∑ k ∈ K, Z k b * (z k * y b)) - w b * (x b * x b + y b * y b)) ≤ ∑ k ∈ K, z k * z k) :
    Low n (fun x => ∑ k ∈ K, (∑ i, f k (x i) - c k) ^ 2) (Rform I K sp φ u f w E Z) := by
  intro up Ψ H
  --> up : ℕ;  Ψ : Cf n → ℂ;  H : St up Ψ
  --> ⊢ ∃ p r, HI (fun x => … x * ‖Ψ x‖ ^ 2) p ∧ (∀ (i : Fin (n + 1)), HI (fun y => Rform I K sp φ u f w E Z (spin up i) (sl i Ψ y)) (r i)) ∧ ∑ i, r i ≤ p
  have hq := fun s b i => H.k.q (hφ b) (hu b) i s
  --> hq : ∀ (s : ℝ) (b : ι) (i : Fin (n + 1)), KK (qN i s (φ b) (u b) Ψ)
  have hb : ∀ k (i : Fin (n + 1)), Bd fun x : Cf n => (f k (x i) : ℂ) := fun k i =>
    ⟨(hf k).1.comp (measurable_pi_apply i), (hf k).2.imp fun _ h _ => h _⟩
  have hm := fun k i => (hb k i).mul H.k
  --> hm : ∀ (k : κ) (i : Fin (n + 1)), KK fun x => ↑(f k (x i)) * Ψ x
  let Q := fun s b => ∑ i, (kd (spin up i) (sp b) : ℂ) • qN i s (φ b) (u b) Ψ
  let A := fun k => ∑ i, ((1 : ℝ) : ℂ) • (fun x => f k (x i) * Ψ x) + fun x => (-c k : ℝ) * Ψ x
  have hQ : ∀ s b, KK (Q s b) := fun s b => KK.sum fun i _ => (hq s b i).smul _
  have hA : ∀ k, KK (A k) := fun k => (KK.sum fun i _ => (hm k i).smul _).add (H.k.smul _)
  have T2 := HI.sum K fun k _ => HI.ip (hA k) (hA k)
  --> T2 : HI (fun x => ∑ i ∈ K, ((starRingEnd ℂ) (A i x) * A i x).re) (∑ i ∈ K, (ip (A i) (A i)).re)
  refine ⟨_, _, T2.congr (fun x => ?_) rfl, fun i => (HI.sum I fun b _ => ((((HI.sum I fun a _ => (HI.sl (hq 1 a i) (hq (-1) b i) i).mul (kd (spin up i) (sp a) * E a b)).add
    (HI.sum K fun k _ => (HI.sl (hm k i) (hq (-1) b i) i).mul (Z k b))).mul 2).sub
    (((HI.sl (hq 1 b i) (hq 1 b i) i).add (HI.sl (hq (-1) b i) (hq (-1) b i) i)).mul (w b))).mul (kd (spin up i) (sp b))).congr (fun y => ?_) rfl, ?_⟩
  --> x : Cf n
  --> ⊢ ∑ i ∈ K, ((starRingEnd ℂ) (A i x) * A i x).re = (fun x => ∑ k ∈ K, (∑ i, f k (x i) - c k) ^ 2) x * ‖Ψ x‖ ^ 2
  · rw [sum_mul]; refine sum_congr rfl fun k _ => ?_
    --> k : κ;  x✝ : k ∈ K  ⊢ ((starRingEnd ℂ) (A k x) * A k x).re = (∑ i, f k (x i) - c k) ^ 2 * ‖Ψ x‖ ^ 2
    have : A k x = ((∑ i, f k (x i) - c k : ℝ) : ℂ) * Ψ x := by simp [A, ← sum_mul]; /-> ⊢ (∑ i, ↑(f k (x i))) * Ψ x + -(↑(c k) * Ψ x) = (∑ i, ↑(f k (x i)) - ↑(c k)) * Ψ x -/ ring
    rw [Complex.conj_mul', this, norm_mul, Complex.norm_real]; norm_cast; /-> ⊢ (‖∑ i, f k (x i) - c k‖ * ‖Ψ x‖) ^ 2 = (∑ i, f k (x i) - c k) ^ 2 * ‖Ψ x‖ ^ 2 -/ simp [mul_pow]
  --> i : Fin (n + 1);  y : Fin n → Space  ⊢ (long)
  · have : ∀ k, sl i (fun x => (f k (x i) : ℂ) * Ψ x) y = fun x => f k x * sl i Ψ y x := fun k => by ext z; /-> k : κ;  z : Space  ⊢ sl i (fun x => ↑(f k (x i)) * Ψ x) y z = ↑(f k z) * sl i Ψ y z -/ simp [sl]
    simp only [sl_qN, this, Rform]
  have T1 := HI.sum I fun b _ => (((HI.sum I fun a _ => (HI.ip (hQ 1 a) (hQ (-1) b)).mul (E a b)).add
    (HI.sum K fun k _ => (HI.ip (hA k) (hQ (-1) b)).mul (Z k b))).mul 2).sub (((HI.ip (hQ 1 b) (hQ 1 b)).add (HI.ip (hQ (-1) b) (hQ (-1) b))).mul (w b))
  refine le_trans ?_ (T1.le T2 fun x => ?_)
  swap
  --> x : Cf n
  --> ⊢ ∑ i ∈ I, (2 * (∑ i_1 ∈ I, E i_1 i * ((starRingEnd ℂ) (Q 1 i_1 x) * Q (-1) i x).re + ∑ i_1 ∈ K, Z i_1 i * ((starRingEnd ℂ) (A i_1 x) * Q (-1) i x).re) - w i * (((starRingEnd ℂ) (Q 1 i x) * Q 1 i x).re + ((starRingEnd ℂ) (Q (-1) i x) * Q (-1) i x).re)) ≤ ∑ i ∈ K, ((starRingEnd ℂ) (A i x) * A i x).re
  · have h1 := hE (fun b => (Q 1 b x).re) (fun b => (Q (-1) b x).re) (fun k => (A k x).re)
    --> h1 : ∑ b ∈ I, (2 * (∑ a ∈ I, E a b * ((Q 1 a x).re * (Q (-1) b x).re) + ∑ k ∈ K, Z k b * ((A k x).re * (Q (-1) b x).re)) - w b * ((Q 1 b x).re * (Q 1 b x).re + (Q (-1) b x).re * (Q (-1) b x).re)) ≤ ∑ k ∈ K, (A k x).re * (A k x).re
    have h2 := hE (fun b => (Q 1 b x).im) (fun b => (Q (-1) b x).im) (fun k => (A k x).im)
    --> h2 : ∑ b ∈ I, (2 * (∑ a ∈ I, E a b * ((Q 1 a x).im * (Q (-1) b x).im) + ∑ k ∈ K, Z k b * ((A k x).im * (Q (-1) b x).im)) - w b * ((Q 1 b x).im * (Q 1 b x).im + (Q (-1) b x).im * (Q (-1) b x).im)) ≤ ∑ k ∈ K, (A k x).im * (A k x).im
    simp only [Complex.mul_re, Complex.conj_re, Complex.conj_im, neg_mul, sub_neg_eq_add, mul_add, sum_add_distrib, sum_sub_distrib] at h1 h2 ⊢
    --> h1 : ∑ x_1 ∈ I, 2 * ∑ a ∈ I, E a x_1 * ((Q 1 a x).re * (Q (-1) x_1 x).re) + ∑ x_1 ∈ I, 2 * ∑ k ∈ K, Z k x_1 * ((A k x).re * (Q (-1) x_1 x).re) - (∑ x_1 ∈ I, w x_1 * ((Q 1 x_1 x).re * (Q 1 x_1 x).re) + ∑ x_1 ∈ I, w x_1 * ((Q (-1) x_1 x).re * (Q (-1) x_1 x).re)) ≤ ∑ k ∈ K, (A k x).re * (A k x).re
    --> h2 : ∑ x_1 ∈ I, 2 * ∑ a ∈ I, E a x_1 * ((Q 1 a x).im * (Q (-1) x_1 x).im) + ∑ x_1 ∈ I, 2 * ∑ k ∈ K, Z k x_1 * ((A k x).im * (Q (-1) x_1 x).im) - (∑ x_1 ∈ I, w x_1 * ((Q 1 x_1 x).im * (Q 1 x_1 x).im) + ∑ x_1 ∈ I, w x_1 * ((Q (-1) x_1 x).im * (Q (-1) x_1 x).im)) ≤ ∑ k ∈ K, (A k x).im * (A k x).im
    --> ⊢ (long)
    linarith
  rw [sum_comm]; refine sum_le_sum fun b _ => ?_
  --> b : ι;  x✝ : b ∈ I  ⊢ (long)
  have e1 : ∀ a, (ip (Q 1 a) (Q (-1) b)).re = ∑ i, kd (spin up i) (sp a) * kd (spin up i) (sp b) * (ip (qN i 1 (φ a) (u a) Ψ) (qN i (-1) (φ b) (u b) Ψ)).re := by
    intro a; rw [ip_sums (hq _ _) (hq _ _)]; refine sum_congr rfl fun i _ => ?_
    --> a : ι;  i : Fin (n + 1);  x✝ : i ∈ univ
    --> ⊢ … + ∑ j ∈ univ.erase i, kd (spin up i) (sp a) * kd (spin up j) (sp b) * (ip (qN i 1 (φ a) (u a) Ψ) (qN j (-1) (φ b) (u b) Ψ)).re = kd (spin up i) (sp a) * kd (spin up i) (sp b) * (ip (qN i 1 (φ a) (u a) Ψ) (qN i (-1) (φ b) (u b) Ψ)).re
    rw [sum_eq_zero, add_zero]; intro j hj
    --> j : Fin (n + 1);  hj : j ∈ univ.erase i
    --> ⊢ kd (spin up i) (sp a) * kd (spin up j) (sp b) * (ip (qN i 1 (φ a) (u a) Ψ) (qN j (-1) (φ b) (u b) Ψ)).re = 0
    rw [pair_qp H.k (hφ a) (hu a) (hφ b) (hu b) (ne_of_mem_erase hj).symm, mul_zero]
  have e2 : ∀ k, (ip (A k) (Q (-1) b)).re = ∑ i, kd (spin up i) (sp b) * (ip (fun x => f k (x i) * Ψ x) (qN i (-1) (φ b) (u b) Ψ)).re := by
    intro k
    --> k : κ
    have hc : KK fun x => ((-c k : ℝ) : ℂ) * Ψ x := H.k.smul _
    rw [ip_add_left (KK.sum fun i _ => (hm k i).smul _) hc (hQ _ _), Complex.add_re, ip_sums (hm k) (hq _ _),
      ip_sum_right (fun i _ => (hq _ _ i).smul _) hc, Complex.re_sum, ← sum_add_distrib]
    --> ⊢ ∑ x, (1 * kd (spin up x) (sp b) * (ip (fun x_1 => ↑(f k (x_1 x)) * Ψ x_1) (qN x (-1) (φ b) (u b) Ψ)).re + ∑ j ∈ univ.erase x, 1 * kd (spin up j) (sp b) * (ip (fun x_1 => ↑(f k (x_1 x)) * Ψ x_1) (qN j (-1) (φ b) (u b) Ψ)).re + (ip (fun x => ↑(-c k) * Ψ x) (↑(kd (spin up x) (sp b)) • qN x (-1) (φ b) (u b) Ψ)).re) = …
    refine sum_congr rfl fun i _ => ?_
    --> i : Fin (n + 1);  x✝ : i ∈ univ
    --> ⊢ 1 * kd (spin up i) (sp b) * … + ∑ j ∈ univ.erase i, 1 * kd (spin up j) (sp b) * (ip (fun x => ↑(f k (x i)) * Ψ x) (qN j (-1) (φ b) (u b) Ψ)).re + (ip (fun x => ↑(-c k) * Ψ x) (↑(kd (spin up i) (sp b)) • qN i (-1) (φ b) (u b) Ψ)).re = kd (spin up i) (sp b) * (ip (fun x => ↑(f k (x i)) * Ψ x) (qN i (-1) (φ b) (u b) Ψ)).re
    rw [ip_smul_right, Complex.re_ofReal_mul, ip_fp (f := fun _ => -c k) H.k (hφ b) (hu b) i ⟨measurable_const, _, fun _ => le_rfl⟩ (fun _ _ => rfl), sum_eq_zero]
    --> ⊢ … + 0 + kd (spin up i) (sp b) * 0 = …
    · ring
    --> ⊢ ∀ x ∈ univ.erase i, 1 * kd (spin up x) (sp b) * (ip (fun x => ↑(f k (x i)) * Ψ x) (qN x (-1) (φ b) (u b) Ψ)).re = 0
    intro j hj
    --> j : Fin (n + 1);  hj : j ∈ univ.erase i
    --> ⊢ 1 * kd (spin up j) (sp b) * (ip (fun x => ↑(f k (x i)) * Ψ x) (qN j (-1) (φ b) (u b) Ψ)).re = 0
    rw [ip_fp H.k (hφ b) (hu b) j (hb k i) (fun x z => by rw [Function.update_of_ne (ne_of_mem_erase hj).symm]), mul_zero]
  have e3 : ∀ s, (ip (Q s b) (Q s b)).re ≤ ∑ i, kd (spin up i) (sp b) * (ip (qN i s (φ b) (u b) Ψ) (qN i s (φ b) (u b) Ψ)).re := by
    intro s; rw [ip_sums (hq _ _) (hq _ _)]; refine sum_le_sum fun i _ => ?_
    --> s : ℝ;  i : Fin (n + 1);  x✝ : i ∈ univ
    --> ⊢ kd (spin up i) (sp b) * kd (spin up i) (sp b) * … + ∑ j ∈ univ.erase i, kd (spin up i) (sp b) * kd (spin up j) (sp b) * (ip (qN i s (φ b) (u b) Ψ) (qN j s (φ b) (u b) Ψ)).re ≤ kd (spin up i) (sp b) * (ip (qN i s (φ b) (u b) Ψ) (qN i s (φ b) (u b) Ψ)).re
    refine add_le_of_le_of_nonpos (by unfold kd; split <;> simp) (sum_nonpos fun j hj => ?_)
    --> j : Fin (n + 1);  hj : j ∈ univ.erase i
    --> ⊢ kd (spin up i) (sp b) * kd (spin up j) (sp b) * (ip (qN i s (φ b) (u b) Ψ) (qN j s (φ b) (u b) Ψ)).re ≤ 0
    have h := (ne_of_mem_erase hj).symm
    --> h : i ≠ j
    unfold kd; split_ifs with h1 h2 <;> simp
    --> h1 : spin up i = sp b;  h2 : spin up j = sp b
    --> ⊢ (ip (qN i s (φ b) (u b) Ψ) (qN j s (φ b) (u b) Ψ)).re ≤ 0
    exact pair_qq H.k (hφ b) (hu b) h (H.anti i j h (by omega)) s
  refine le_trans (le_of_eq ?_) (sub_le_sub_left (mul_le_mul_of_nonneg_left (add_le_add (e3 1) (e3 (-1))) (hw b)) _)
  simp only [e1, e2, mul_sub, mul_add, sum_add_distrib, sum_sub_distrib, mul_sum]
  rw [sum_comm (t := I), sum_comm (t := K)]
  simp only [mul_assoc, mul_left_comm]

lemma int_coul (i : Fin (n + 1)) {c : Cf n → Space} (hc : Measurable c) (hi : ∀ x z, c (Function.update x i z) = c x) (hF : KK F) :
    Integrable fun x => ((1 / ‖x i - c x‖ : ℝ) : ℂ) * F x := by
  obtain ⟨C, C0, hC⟩ := hF.bound
  --> C : ℝ;  C0 : 0 ≤ C;  hC : ∀ (x : Cf n), ‖F x‖ ≤ C * env x
  let g := fun z : Space => Real.exp (-1 * ‖z‖ ^ 2) / ‖z‖ ^ 1
  have hg : Integrable g := integrable_gauss_div one_pos (by norm_num)
  have e := (volume_preserving_piFinSuccAbove (fun _ => Space) i).symm
  --> e : MeasurePreserving (⇑(MeasurableEquiv.piFinSuccAbove (fun x => Space) i).symm) volume volume
  have hm : Measurable fun x => ((1 / ‖x i - c x‖ : ℝ) : ℂ) * F x := by have := hF.1; /-> this : Measurable F -/ fun_prop
  refine (e.integrable_comp_emb (MeasurableEquiv.measurableEmbedding _)).1 ?_
  --> ⊢ Integrable ((fun x => ↑(1 / ‖x i - c x‖) * F x) ∘ ⇑(MeasurableEquiv.piFinSuccAbove (fun x => Space) i).symm) volume
  have h0 : Measurable fun y => c (ins i 0 y) := hc.comp ((ins_meas i).comp (measurable_prodMk_left (x := (0 : Space))))
  have h1 : Integrable (fun p : Space × (Fin n → Space) => g (p.1 - c (ins i 0 p.2)) * env p.2) (volume.prod volume) := by
    rw [integrable_prod_iff']
    --> ⊢ (∀ᵐ (y : Fin n → Space), Integrable (fun x => g ((x, y).1 - c (ins i 0 (x, y).2)) * env (x, y).2) volume) ∧ Integrable (fun y => ∫ (x : Space), ‖g ((x, y).1 - c (ins i 0 (x, y).2)) * env (x, y).2‖) volume
    · dsimp only
      --> ⊢ (∀ᵐ (y : Fin n → Space), Integrable (fun x => g (x - c (ins i 0 y)) * env y) volume) ∧ Integrable (fun y => ∫ (x : Space), ‖g (x - c (ins i 0 y)) * env y‖) volume
      refine ⟨.of_forall fun y => (hg.comp_sub_right (c (ins i 0 y))).mul_const (env y), ?_⟩
      --> ⊢ Integrable (fun y => ∫ (x : Space), ‖g (x - c (ins i 0 y)) * env y‖) volume
      simp only [norm_mul, integral_mul_const, integral_sub_right_eq_self (fun z => ‖g z‖)]
      --> ⊢ Integrable (fun y => (∫ (x : Space), ‖g x‖ ∂volume) * ‖env y‖) volume
      exact Env.int.norm.const_mul _
    --> ⊢ AEStronglyMeasurable (fun p => g (p.1 - c (ins i 0 p.2)) * env p.2) (volume.prod volume)
    exact (((by fun_prop : Measurable g).comp (measurable_fst.sub (h0.comp measurable_snd))).mul (envN_cont.measurable.comp measurable_snd)).aestronglyMeasurable
  refine (((h1.const_mul (Real.exp 1)).add (Env.int.mul_prod Env.int)).const_mul C).mono' (hm.comp (MeasurableEquiv.measurable _)).aestronglyMeasurable (.of_forall ?_)
  --> ⊢ ∀ (x : Space × (Fin n → Space)), ‖… x‖ ≤ C * ((fun x => Real.exp 1 * (g (x.1 - c (ins i 0 x.2)) * env x.2)) + fun z => env z.1 * env z.2) x
  rintro ⟨z, y⟩
  --> z : Space;  y : Fin n → Space  ⊢ ‖… (z, y)‖ ≤ C * … (z, y)
  show ‖((1 / ‖ins i z y i - c (ins i z y)‖ : ℝ) : ℂ) * F (ins i z y)‖ ≤ C * (Real.exp 1 * (g (z - c (ins i 0 y)) * env y) + env z * env y)
  rw [← hi (ins i z y) 0, ins_update, ins_same, norm_mul, Complex.norm_real]
  --> ⊢ ‖1 / ‖z - c (ins i 0 y)‖‖ * ‖F (ins i z y)‖ ≤ …
  generalize z - c (ins i 0 y) = w
  --> w : Space  ⊢ ‖1 / ‖w‖‖ * ‖F (ins i z y)‖ ≤ C * (Real.exp 1 * (g w * env y) + env z * env y)
  have := Env.pos y; have := Env.pos z
  --> this✝ : 0 < env y;  this : 0 < env z
  have k : env z / ‖w‖ ≤ Real.exp 1 * g w + env z := by
    rcases le_total 1 ‖w‖ with h | h
    --> h : 1 ≤ ‖w‖
    · exact le_add_of_nonneg_of_le (by positivity) (div_le_self this.le h)
    --> h : ‖w‖ ≤ 1
    refine le_add_of_le_of_nonneg ?_ this.le
    --> ⊢ env z / ‖w‖ ≤ Real.exp 1 * g w
    simp only [g, pow_one, ← mul_div_assoc, ← Real.exp_add]; gcongr
    --> ⊢ env z ≤ Real.exp (1 + -1 * ‖w‖ ^ 2)
    exact (Env.le z).trans (Real.one_le_exp (by nlinarith [norm_nonneg w]))
  calc _ ≤ 1 / ‖w‖ * (C * env (ins i z y)) := by rw [Real.norm_of_nonneg (by positivity)]; gcongr; /-> ⊢ ‖F (ins i z y)‖ ≤ C * env (ins i z y) -/ exact hC _
    _ = C * env y * (env z / ‖w‖) := by rw [env_ins]; /-> ⊢ 1 / ‖w‖ * (C * (env z * env y)) = C * env y * (env z / ‖w‖) -/ ring
    _ ≤ C * env y * (Real.exp 1 * g w + env z) := by gcongr
    _ = _ := by ring
end Many
end Sol
end
end

/-! ## Fn -/
section
noncomputable section
namespace Sol
open MeasureTheory Finset ComplexConjugate
open Complex (I)

def dd (k : Fin 3) (f : Space → ℂ) (x : Space) : ℂ := fderiv ℝ f x (EuclideanSpace.single k 1)
def HD (f : Space → ℂ) (g : Fin 3 → Space → ℂ) : Prop := Differentiable ℝ f ∧ ∀ k x, dd k f x = g k x
section
variable {f g : Space → ℂ} {f' g' : Fin 3 → Space → ℂ}
lemma HD.const (c : ℂ) : HD (fun _ => c) fun _ _ => 0 := ⟨by fun_prop, by simp [dd]⟩
lemma HD.coord (j : Fin 3) : HD (fun x => (x j : ℂ)) fun k _ => if j = k then 1 else 0 := by
  let L : Space →L[ℝ] ℂ := Complex.ofRealCLM.comp (EuclideanSpace.proj j)
  refine ⟨L.differentiable, fun k x => ?_⟩
  --> k : Fin 3;  x : Space  ⊢ dd k (fun x => ↑(x.ofLp j)) x = (fun k x => if j = k then 1 else 0) k x
  show fderiv ℝ L x _ = _
  --> ⊢ (fderiv ℝ (⇑L) x) (EuclideanSpace.single k 1) = (fun k x => if j = k then 1 else 0) k x
  rw [L.fderiv]; /-> ⊢ L (EuclideanSpace.single k 1) = (fun k x => if j = k then 1 else 0) k x -/ by_cases h : j = k <;> simp [L, h]
lemma HD.add (h : HD f f') (k : HD g g') : HD (fun x => f x + g x) fun k x => f' k x + g' k x :=
  ⟨h.1.add k.1, fun j x => by simp [← h.2, ← k.2, dd, fderiv_fun_add (h.1 x) (k.1 x)]⟩
lemma HD.mul (h : HD f f') (k : HD g g') : HD (fun x => f x * g x) fun k x => f' k x * g x + f x * g' k x :=
  ⟨h.1.mul k.1, fun j x => by simp [← h.2, ← k.2, dd, fderiv_fun_mul (h.1 x) (k.1 x)]; /-> ⊢ f x * (fderiv ℝ g x) (EuclideanSpace.single j 1) + g x * (fderiv ℝ f x) (EuclideanSpace.single j 1) = (fderiv ℝ f x) (EuclideanSpace.single j 1) * g x + f x * (fderiv ℝ g x) (EuclideanSpace.single j 1) -/ ring⟩
lemma HD.exp (h : HD f f') : HD (fun x => Complex.exp (f x)) fun k x => f' k x * Complex.exp (f x) :=
  ⟨h.1.cexp, fun j x => by simp [← h.2, dd, (h.1 x).hasFDerivAt.cexp.fderiv]; /-> ⊢ Complex.exp (f x) * (fderiv ℝ f x) (EuclideanSpace.single j 1) = (fderiv ℝ f x) (EuclideanSpace.single j 1) * Complex.exp (f x) -/ ring⟩
lemma HD.congr (h : HD f f') (e : ∀ x, f x = g x) (e' : ∀ k x, f' k x = g' k x) : HD g g' := by
  rwa [← funext e, ← funext₂ e']
end
def GG (a : Fin 3 → ℝ) (b : Fin 3 → ℂ) (x : Space) : ℂ := Complex.exp (∑ k, (b k + (-a k : ℂ) * x k) * x k)
lemma HD.gg (a b) : HD (GG a b) fun k x => (b k + (-2 * a k : ℂ) * x k) * GG a b x := by
  have h := fun k => ((HD.const (b k)).add ((HD.const (-a k)).mul (HD.coord k))).mul (HD.coord k)
  --> h : ∀ (k : Fin 3), HD (fun x => (b k + -↑(a k) * ↑(x.ofLp k)) * ↑(x.ofLp k)) fun k_1 x => (0 + (0 * ↑(x.ofLp k) + -↑(a k) * if k = k_1 then 1 else 0)) * ↑(x.ofLp k) + (b k + -↑(a k) * ↑(x.ofLp k)) * if k = k_1 then 1 else 0
  refine (((h 0).add (h 1)).add (h 2)).exp.congr (fun x => by rw [GG, Fin.sum_univ_three]) fun k x => ?_
  --> k : Fin 3;  x : Space  ⊢ (long)
  rw [GG, Fin.sum_univ_three]; congr 1; fin_cases k <;> simp <;> ring
lemma GG_mul (a b c d x) : GG a b x * GG c d x = GG (a + c) (b + d) x := by
  simp only [GG, ← Complex.exp_add, ← sum_add_distrib]; congr 1; refine sum_congr rfl fun k _ => ?_; simp; /-> k : Fin 3;  x✝ : k ∈ univ  ⊢ (b k + -(↑(a k) * ↑(x.ofLp k))) * ↑(x.ofLp k) + (d k + -(↑(c k) * ↑(x.ofLp k))) * ↑(x.ofLp k) = (b k + d k + (-↑(c k) + -↑(a k)) * ↑(x.ofLp k)) * ↑(x.ofLp k) -/ ring
lemma GG_conj (a b x) : conj (GG a b x) = GG a (fun k => conj (b k)) x := by simp [GG, ← Complex.exp_conj]
lemma nsq (x : Space) : ‖x‖ ^ 2 = ∑ k, x k ^ 2 := by simp [EuclideanSpace.norm_sq_eq]
lemma nsq3 (x : Space) : ‖x‖ ^ 2 = x 0 ^ 2 + x 1 ^ 2 + x 2 ^ 2 := by rw [nsq, Fin.sum_univ_three]
lemma inner3 (x y : Space) : inner ℝ x y = x 0 * y 0 + x 1 * y 1 + x 2 * y 2 := by
  simp [PiLp.inner_apply, Fin.sum_univ_three, mul_comm]
lemma coord_le (x : Space) (k) : |x k| ≤ ‖x‖ := PiLp.norm_apply_le x k

inductive Tm : (Space → ℂ) → Prop
  | const (c) : Tm fun _ => c
  | coord (k) : Tm fun x => (x k : ℂ)
  | gg (a b) : (∀ k, 0 ≤ a k) → Tm (GG a b)
  | add {f g} : Tm f → Tm g → Tm fun x => f x + g x
  | mul {f g} : Tm f → Tm g → Tm fun x => f x * g x
inductive Sc : (Space → ℂ) → Prop
  | cpt {f} : ContDiff ℝ (⊤ : ℕ∞) f → HasCompactSupport f → Sc f
  | gg (a b) : (∀ k, 1 / 50 ≤ a k) → Sc (GG a b)
  | add {f g} : Sc f → Sc g → Sc fun x => f x + g x
  | mul {f g} : Tm f → Sc g → Sc fun x => f x * g x
variable {f g : Space → ℂ}
lemma Tm.lin (a b : ℂ) (k) : Tm fun x => a + b * x k := (Tm.const a).add ((Tm.const b).mul (.coord k))
lemma Tm.hd (h : Tm f) : ∃ g, HD f g ∧ ∀ k, Tm (g k) := by
  induction h with
  --> c : ℂ  ⊢ ∃ g, HD (fun x => c) g ∧ ∀ (k : Fin 3), Tm (g k)
  | const c => exact ⟨_, .const c, fun _ => .const _⟩
  --> k : Fin 3  ⊢ ∃ g, HD (fun x => ↑(x.ofLp k)) g ∧ ∀ (k : Fin 3), Tm (g k)
  | coord k => exact ⟨_, .coord k, fun _ => .const _⟩
  --> a : Fin 3 → ℝ;  b : Fin 3 → ℂ;  h : ∀ (k : Fin 3), 0 ≤ a k
  --> ⊢ ∃ g, HD (GG a b) g ∧ ∀ (k : Fin 3), Tm (g k)
  | gg a b h => exact ⟨_, .gg a b, fun k => (Tm.lin _ _ k).mul (.gg a b h)⟩
  --> a✝¹ : Tm f✝;  a✝ : Tm g✝;  h : ∃ g, HD f✝ g ∧ ∀ (k : Fin 3), Tm (g k)
  --> k : ∃ g, HD g✝ g ∧ ∀ (k : Fin 3), Tm (g k)
  --> ⊢ ∃ g, HD (fun x => f✝ x + g✝ x) g ∧ ∀ (k : Fin 3), Tm (g k)
  | add _ _ h k => obtain ⟨_, h1, h2⟩ := h; obtain ⟨_, k1, k2⟩ := k; /-> w✝¹ : Fin 3 → Space → ℂ;  h1 : HD f✝ w✝¹;  h2 : ∀ (k : Fin 3), Tm (w✝¹ k);  w✝ : Fin 3 → Space → ℂ;  k1 : HD g✝ w✝;  k2 : ∀ (k : Fin 3), Tm (w✝ k) -/ exact ⟨_, h1.add k1, fun k => (h2 k).add (k2 k)⟩
  --> a : Tm f✝;  b : Tm g✝;  h : ∃ g, HD f✝ g ∧ ∀ (k : Fin 3), Tm (g k)
  --> k : ∃ g, HD g✝ g ∧ ∀ (k : Fin 3), Tm (g k)
  --> ⊢ ∃ g, HD (fun x => f✝ x * g✝ x) g ∧ ∀ (k : Fin 3), Tm (g k)
  | mul a b h k => obtain ⟨_, h1, h2⟩ := h; obtain ⟨_, k1, k2⟩ := k; exact ⟨_, h1.mul k1, fun k => ((h2 k).mul b).add (a.mul (k2 k))⟩
lemma Sc.hd (h : Sc f) : ∃ g, HD f g ∧ ∀ k, Sc (g k) := by
  induction h with
  | @cpt f h c =>
    --> h : ContDiff ℝ (↑⊤) f;  c : HasCompactSupport f
    exact ⟨fun k => dd k f, ⟨h.differentiable (by simp), fun _ _ => rfl⟩, fun k =>
      .cpt ((contDiff_infty_iff_fderiv.1 h).2.clm_apply contDiff_const) (c.fderiv_apply ℝ _)⟩
  --> a : Fin 3 → ℝ;  b : Fin 3 → ℂ;  h : ∀ (k : Fin 3), 1 / 50 ≤ a k
  --> ⊢ ∃ g, HD (GG a b) g ∧ ∀ (k : Fin 3), Sc (g k)
  | gg a b h => exact ⟨_, .gg a b, fun k => .mul (Tm.lin _ _ k) (.gg a b h)⟩
  --> a✝¹ : Sc f✝;  a✝ : Sc g✝;  h : ∃ g, HD f✝ g ∧ ∀ (k : Fin 3), Sc (g k)
  --> k : ∃ g, HD g✝ g ∧ ∀ (k : Fin 3), Sc (g k)
  --> ⊢ ∃ g, HD (fun x => f✝ x + g✝ x) g ∧ ∀ (k : Fin 3), Sc (g k)
  | add _ _ h k => obtain ⟨_, h1, h2⟩ := h; obtain ⟨_, k1, k2⟩ := k; /-> w✝¹ : Fin 3 → Space → ℂ;  h1 : HD f✝ w✝¹;  h2 : ∀ (k : Fin 3), Sc (w✝¹ k);  w✝ : Fin 3 → Space → ℂ;  k1 : HD g✝ w✝;  k2 : ∀ (k : Fin 3), Sc (w✝ k) -/ exact ⟨_, h1.add k1, fun k => (h2 k).add (k2 k)⟩
  --> a : Tm f✝;  b : Sc g✝;  k : ∃ g, HD g✝ g ∧ ∀ (k : Fin 3), Sc (g k)
  --> ⊢ ∃ g, HD (fun x => f✝ x * g✝ x) g ∧ ∀ (k : Fin 3), Sc (g k)
  | mul a b k => obtain ⟨_, h1, h2⟩ := a.hd; obtain ⟨_, k1, k2⟩ := k; /-> w✝¹ : Fin 3 → Space → ℂ;  h1 : HD f✝ w✝¹;  h2 : ∀ (k : Fin 3), Tm (w✝¹ k);  w✝ : Fin 3 → Space → ℂ;  k1 : HD g✝ w✝;  k2 : ∀ (k : Fin 3), Sc (w✝ k) -/ exact ⟨_, h1.mul k1, fun k => (Sc.mul (h2 k) b).add (.mul a (k2 k))⟩
lemma GG_bound (a b) (d : ℝ) (h : ∀ k, d ≤ a k) (x : Space) : ‖GG a b x‖ ≤ Real.exp ((∑ k, |(b k).re|) * ‖x‖ - d * ‖x‖ ^ 2) := by
  rw [GG, Complex.norm_exp, Real.exp_le_exp, nsq, sum_mul, mul_sum, ← sum_sub_distrib, Complex.re_sum]
  --> ⊢ ∑ i, ((b i + -↑(a i) * ↑(x.ofLp i)) * ↑(x.ofLp i)).re ≤ ∑ x_1, (|(b x_1).re| * ‖x‖ - d * x.ofLp x_1 ^ 2)
  refine sum_le_sum fun k _ => ?_
  --> k : Fin 3;  x✝ : k ∈ univ
  --> ⊢ ((b k + -↑(a k) * ↑(x.ofLp k)) * ↑(x.ofLp k)).re ≤ |(b k).re| * ‖x‖ - d * x.ofLp k ^ 2
  have : (b k).re * x k ≤ |(b k).re| * ‖x‖ := (le_abs_self _).trans (by rw [abs_mul]; gcongr; /-> ⊢ |x.ofLp k| ≤ ‖x‖ -/ exact coord_le x k)
  simp; /-> ⊢ ((b k).re + -(a k * x.ofLp k)) * x.ofLp k ≤ |(b k).re| * ‖x‖ - d * x.ofLp k ^ 2 -/ nlinarith [mul_le_mul_of_nonneg_right (h k) (sq_nonneg (x k))]
def Gr (d : ℝ) (f : Space → ℂ) : Prop := ∃ C L, 0 ≤ C ∧ ∀ x, ‖f x‖ ≤ C * Real.exp (L * ‖x‖ - d * ‖x‖ ^ 2)
lemma Gr.add {d} (h : Gr d f) (k : Gr d g) : Gr d fun x => f x + g x := by
  obtain ⟨C, L, C0, h⟩ := h; obtain ⟨D, M, D0, k⟩ := k
  --> C L : ℝ;  C0 : 0 ≤ C;  h : ∀ (x : Space), ‖f x‖ ≤ C * Real.exp (L * ‖x‖ - d * ‖x‖ ^ 2);  D M : ℝ
  --> D0 : 0 ≤ D;  k : ∀ (x : Space), ‖g x‖ ≤ D * Real.exp (M * ‖x‖ - d * ‖x‖ ^ 2)
  refine ⟨C + D, max L M, by positivity, fun x => (norm_add_le _ _).trans ((add_le_add (h x) (k x)).trans ?_)⟩
  --> x : Space
  --> ⊢ C * Real.exp (L * ‖x‖ - d * ‖x‖ ^ 2) + D * Real.exp (M * ‖x‖ - d * ‖x‖ ^ 2) ≤ (C + D) * Real.exp (max L M * ‖x‖ - d * ‖x‖ ^ 2)
  rw [add_mul]; /-> ⊢ … ≤ C * … + D * Real.exp (max L M * ‖x‖ - d * ‖x‖ ^ 2) -/ gcongr <;> simp
lemma Gr.mul {d} (h : Gr 0 f) (k : Gr d g) : Gr d fun x => f x * g x := by
  obtain ⟨C, L, C0, h⟩ := h; obtain ⟨D, M, D0, k⟩ := k
  --> C L : ℝ;  C0 : 0 ≤ C;  h : ∀ (x : Space), ‖f x‖ ≤ C * Real.exp (L * ‖x‖ - 0 * ‖x‖ ^ 2);  D M : ℝ
  --> D0 : 0 ≤ D;  k : ∀ (x : Space), ‖g x‖ ≤ D * Real.exp (M * ‖x‖ - d * ‖x‖ ^ 2)
  refine ⟨C * D, L + M, by positivity, fun x => (norm_mul_le_of_le (h x) (k x)).trans (le_of_eq ?_)⟩
  --> x : Space
  --> ⊢ C * Real.exp (L * ‖x‖ - 0 * ‖x‖ ^ 2) * (D * Real.exp (M * ‖x‖ - d * ‖x‖ ^ 2)) = C * D * Real.exp ((L + M) * ‖x‖ - d * ‖x‖ ^ 2)
  rw [mul_mul_mul_comm, ← Real.exp_add]; /-> ⊢ C * D * Real.exp (L * ‖x‖ - 0 * ‖x‖ ^ 2 + (M * ‖x‖ - d * ‖x‖ ^ 2)) = … -/ ring_nf
lemma Tm.gr (h : Tm f) : Gr 0 f := by
  induction h with
  --> c : ℂ  ⊢ Gr 0 fun x => c
  | const c => exact ⟨‖c‖, 0, by simp⟩
  --> k : Fin 3  ⊢ Gr 0 fun x => ↑(x.ofLp k)
  | coord k => exact ⟨1, 1, by simp, fun x => by simp; /-> x : Space  ⊢ |x.ofLp k| ≤ Real.exp ‖x‖ -/ linarith [coord_le x k, Real.add_one_le_exp ‖x‖]⟩
  --> a : Fin 3 → ℝ;  b : Fin 3 → ℂ;  h : ∀ (k : Fin 3), 0 ≤ a k  ⊢ Gr 0 (GG a b)
  | gg a b h => exact ⟨1, _, by simp, fun x => by rw [one_mul]; /-> x : Space  ⊢ ‖GG a b x‖ ≤ Real.exp (?m.66 * ‖x‖ - 0 * ‖x‖ ^ 2) -/ exact GG_bound a b 0 h x⟩
  --> a✝¹ : Tm f✝;  a✝ : Tm g✝;  h : Gr 0 f✝;  k : Gr 0 g✝  ⊢ Gr 0 fun x => f✝ x + g✝ x
  | add _ _ h k => exact h.add k
  --> a✝¹ : Tm f✝;  a✝ : Tm g✝;  h : Gr 0 f✝;  k : Gr 0 g✝  ⊢ Gr 0 fun x => f✝ x * g✝ x
  | mul _ _ h k => exact h.mul k
lemma Sc.gr (h : Sc f) : Gr (1 / 50) f := by
  induction h with
  | @cpt f h c =>
    --> h : ContDiff ℝ (↑⊤) f;  c : HasCompactSupport f
    obtain ⟨C, k⟩ := (h.continuous.norm.mul (by fun_prop : Continuous fun x : Space => Real.exp (1 / 50 * ‖x‖ ^ 2))).bounded_above_of_compact_support c.norm.mul_right
    --> C : ℝ;  k : ∀ (x : Space), ‖((fun x => ‖f x‖) * fun x => Real.exp (1 / 50 * ‖x‖ ^ 2)) x‖ ≤ C
    refine ⟨C, 0, (norm_nonneg _).trans (k 0), fun x => ?_⟩
    --> x : Space  ⊢ ‖f x‖ ≤ C * Real.exp (0 * ‖x‖ - 1 / 50 * ‖x‖ ^ 2)
    rw [zero_mul, zero_sub, Real.exp_neg, le_mul_inv_iff₀ (Real.exp_pos _)]; /-> ⊢ ‖f x‖ * Real.exp (1 / 50 * ‖x‖ ^ 2) ≤ C -/ exact (le_abs_self _).trans (k x)
  --> a : Fin 3 → ℝ;  b : Fin 3 → ℂ;  h : ∀ (k : Fin 3), 1 / 50 ≤ a k  ⊢ Gr (1 / 50) (GG a b)
  | gg a b h => exact ⟨1, _, by simp, fun x => by rw [one_mul]; /-> x : Space  ⊢ ‖GG a b x‖ ≤ Real.exp (?m.216 * ‖x‖ - 1 / 50 * ‖x‖ ^ 2) -/ exact GG_bound a b _ h x⟩
  --> a✝¹ : Sc f✝;  a✝ : Sc g✝;  h : Gr (1 / 50) f✝;  k : Gr (1 / 50) g✝
  --> ⊢ Gr (1 / 50) fun x => f✝ x + g✝ x
  | add _ _ h k => exact h.add k
  --> h : Tm f✝;  a✝ : Sc g✝;  k : Gr (1 / 50) g✝  ⊢ Gr (1 / 50) fun x => f✝ x * g✝ x
  | mul h _ k => exact h.gr.mul k
lemma Sc.diff (h : Sc f) : Differentiable ℝ f := h.hd.choose_spec.1.1
lemma Sc.d (h : Sc f) (k) : Sc (dd k f) := by obtain ⟨g, h1, h2⟩ := h.hd; rw [funext (h1.2 k)]; /-> g : Fin 3 → Space → ℂ;  h1 : HD f g;  h2 : ∀ (k : Fin 3), Sc (g k)  ⊢ Sc (g k) -/ exact h2 k
lemma Sc.kk (h : Sc f) : KK f := by
  obtain ⟨C, L, C0, k⟩ := h.gr
  --> C L : ℝ;  C0 : 0 ≤ C;  k : ∀ (x : Space), ‖f x‖ ≤ C * Real.exp (L * ‖x‖ - 1 / 50 * ‖x‖ ^ 2)
  refine ⟨h.diff.continuous.measurable, C * Real.exp (25 * L ^ 2), fun x => (k x).trans ?_⟩
  --> x : Space  ⊢ C * Real.exp (L * ‖x‖ - 1 / 50 * ‖x‖ ^ 2) ≤ C * Real.exp (25 * L ^ 2) * Env.env x
  rw [env1, mul_assoc, ← Real.exp_add]; gcongr; /-> ⊢ L * ‖x‖ - 1 / 50 * ‖x‖ ^ 2 ≤ 25 * L ^ 2 + -(1 / 100) * ‖x‖ ^ 2 -/ nlinarith [sq_nonneg (50 * L - ‖x‖)]
lemma Sc.ibp (hf : Sc f) (hg : Sc g) (k) : ip f (dd k g) = - ip (dd k f) g := by
  have d : ∀ x, HasFDerivAt (fun x => conj (f x)) _ x := fun x => Complex.conjCLE.hasFDerivAt.comp x (hf.diff x).hasFDerivAt
  --> d : ∀ (x : Space), HasFDerivAt (fun x => (starRingEnd ℂ) (f x)) (↑Complex.conjCLE ∘SL fderiv ℝ f x) x
  have e : ∀ x, fderiv ℝ (fun x => conj (f x)) x (EuclideanSpace.single k 1) = conj (dd k f x) := fun x => by rw [(d x).fderiv]; /-> x : Space  ⊢ (↑Complex.conjCLE ∘SL fderiv ℝ f x) (EuclideanSpace.single k 1) = (starRingEnd ℂ) (dd k f x) -/ rfl
  have := integral_mul_fderiv_eq_neg_fderiv_mul_of_integrable (μ := volume) (f := fun x => conj (f x)) (g := g) (v := EuclideanSpace.single k 1)
  simp only [e] at this
  exact this ((hf.d k).kk.int2 hg.kk) (hf.kk.int2 (hg.d k).kk) (hf.kk.int2 hg.kk) (fun x _ => (d x).differentiableAt) fun x _ => hg.diff x

def ScM : Submodule ℂ (Space → ℂ) where
  carrier := {f | Sc f}
  add_mem' := Sc.add
  zero_mem' := Sc.cpt contDiff_const HasCompactSupport.zero
  smul_mem' c _ h := Sc.mul (.const c) h
def Sf : Type := ScM
instance : AddCommGroup Sf := inferInstanceAs (AddCommGroup ScM)
instance : Module ℂ Sf := inferInstanceAs (Module ℂ ScM)
instance : FunLike Sf Space ℂ := ⟨fun f => f.1, fun _ _ h => Subtype.ext h⟩
@[ext] lemma Sf.ext {u v : Sf} (h : ∀ x, u x = v x) : u = v := DFunLike.ext _ _ h
lemma Sf.sc (u : Sf) : Sc u := u.2
lemma Sf.kk (u : Sf) : KK u := u.sc.kk
@[fun_prop] lemma Sf.cont (u : Sf) : Continuous u := u.sc.diff.continuous
def Sf.mk (f : Space → ℂ) (h : Sc f) : Sf := ⟨f, h⟩
@[simp] lemma Sf.mk_apply (h : Sc f) : ⇑(Sf.mk f h) = f := rfl
@[simp] lemma Sf.add_apply (u v : Sf) (x) : (u + v) x = u x + v x := rfl
@[simp] lemma Sf.sub_apply (u v : Sf) (x) : (u - v) x = u x - v x := rfl
@[simp] lemma Sf.neg_apply (u : Sf) (x) : (-u) x = -u x := rfl
@[simp] lemma Sf.zero_apply (x) : (0 : Sf) x = 0 := rfl
@[simp] lemma Sf.smul_apply (c : ℂ) (u : Sf) (x) : (c • u) x = c * u x := rfl
@[simp] lemma Sf.sum_apply {ι : Type} (s : Finset ι) (u : ι → Sf) (x) : (∑ i ∈ s, u i) x = ∑ i ∈ s, u i x := by
  induction s using Finset.cons_induction <;> simp [*]
@[reducible] def SfCore : InnerProductSpace.Core ℂ Sf where
  inner u v := ip u v
  conj_inner_symm u v := ip_conj _ _
  re_inner_nonneg u := ip_self_nonneg u
  add_left u v w := ip_add_left u.kk v.kk w.kk
  smul_left u v c := ip_smul_left c u v
  definite u h := by
    --> ⊢ u = 0
    rw [ip_self, Complex.ofReal_eq_zero] at h
    --> h : ∫ (x : Space), ‖u x‖ ^ 2 = 0
    ext x; by_contra k
    --> x : Space;  k : ¬u x = 0 x  ⊢ False
    exact (integral_pos_of_integrable_nonneg_nonzero (x := x) (by fun_prop) u.kk.intsq (fun x => by positivity) (by simpa using k)).ne' h
instance : NormedAddCommGroup Sf := SfCore.toNormedAddCommGroup
instance : InnerProductSpace ℂ Sf := InnerProductSpace.ofCore SfCore.toCore
lemma Sf.inner_def (u v : Sf) : inner ℂ u v = ip u v := rfl
@[simp] lemma Sf.rsmul_apply (c : ℝ) (u : Sf) (x) : (c • u) x = c * u x := rfl
lemma Sf.hi (u : Sf) : HI (fun x => ‖u x‖ ^ 2) (‖u‖ ^ 2) := ⟨u.kk.intsq, by
  --> ⊢ ∫ (x : Space), (fun x => ‖u x‖ ^ 2) x = ‖u‖ ^ 2
  rw [← inner_self_eq_norm_sq (𝕜 := ℂ) u, Sf.inner_def, ip_self]; /-> ⊢ ∫ (x : Space), (fun x => ‖u x‖ ^ 2) x = RCLike.re ↑(∫ (x : Space), ‖u x‖ ^ 2) -/ simp⟩
def DD (k : Fin 3) : Sf →ₗ[ℂ] Sf where
  toFun u := Sf.mk (dd k u) (u.sc.d k)
  map_add' u v := Sf.ext ((HD.add ⟨u.sc.diff, fun _ _ => rfl⟩ ⟨v.sc.diff, fun _ _ => rfl⟩).2 k)
  map_smul' c u := Sf.ext fun x => (((HD.const c).mul ⟨u.sc.diff, fun _ _ => rfl⟩).2 k x).trans (by simp)
lemma Sf.hd (u : Sf) : HD u fun k => DD k u := ⟨u.sc.diff, fun _ _ => rfl⟩
lemma DD_of {u : Sf} {g} (h : HD u g) (k x) : DD k u x = g k x := h.2 k x
def MM (f : Space → ℂ) (h : Tm f) : Sf →ₗ[ℂ] Sf where
  toFun u := Sf.mk _ (Sc.mul h u.sc)
  map_add' u v := by ext; /-> x✝ : Space  ⊢ (Sf.mk (fun x => f x * (u + v) x) ⋯) x✝ = (Sf.mk (fun x => f x * u x) ⋯ + Sf.mk (fun x => f x * v x) ⋯) x✝ -/ simp [mul_add]
  map_smul' c u := by ext; /-> x✝ : Space  ⊢ (Sf.mk (fun x => f x * (c • u) x) ⋯) x✝ = ((RingHom.id ℂ) c • Sf.mk (fun x => f x * u x) ⋯) x✝ -/ simp [mul_left_comm]
@[simp] lemma MM_apply (h : Tm f) (u x) : MM f h u x = f x * u x := rfl
def XX (k : Fin 3) : Sf →ₗ[ℂ] Sf := MM _ (.coord k)
@[simp] lemma XX_apply (k u x) : XX k u x = x k * u x := rfl
lemma DD_adj (k) (u v : Sf) : inner ℂ (DD k u) v = - inner ℂ u (DD k v) := neg_eq_iff_eq_neg.1 (u.sc.ibp v.sc k).symm
lemma inner_congr {u v w z : Sf} (h : ∀ x, conj (u x) * v x = conj (w x) * z x) : inner ℂ u v = inner ℂ w z := by
  simp only [Sf.inner_def, ip, h]
lemma XX_adj (k) (u v : Sf) : inner ℂ (XX k u) v = inner ℂ u (XX k v) := inner_congr fun x => by simp; /-> ⊢ ↑(x.ofLp k) * (starRingEnd ℂ) (u x) * v x = (starRingEnd ℂ) (u x) * (↑(x.ofLp k) * v x) -/ ring
lemma DD_XX (k j u) : DD k (XX j u) = XX j (DD k u) + if j = k then u else 0 := by
  ext x; rw [DD_of (u := XX j u) ((HD.coord j).mul u.hd)]; /-> x : Space  ⊢ (if j = k then 1 else 0) * u x + ↑(x.ofLp j) * ((DD k) u) x = ((XX j) ((DD k) u) + if j = k then u else 0) x -/ split <;> simp [add_comm]
lemma ae_ne (c : Space) : ∀ᵐ x : Space, x ≠ c := by simp [ae_iff]

lemma KK.hi_div {f : Space → ℂ} (hf : KK f) {n : ℕ} (hn : n ≤ 2) : Integrable fun x => ‖f x‖ ^ 2 / ‖x‖ ^ n := by
  obtain ⟨C, h⟩ := (hf.bd.mul hf).2
  --> C : ℝ;  h : ∀ (x : Space), ‖(fun x => f x * f x) x‖ ≤ C * Env.env x
  have := hf.1
  --> this : Measurable f
  refine ((integrable_gauss_div (a := 1 / 100) (by norm_num) hn).const_mul C).mono' (Measurable.aestronglyMeasurable (by fun_prop)) (.of_forall fun x => ?_)
  --> x : Space  ⊢ ‖‖f x‖ ^ 2 / ‖x‖ ^ n‖ ≤ C * (Real.exp (-(1 / 100) * ‖x‖ ^ 2) / ‖x‖ ^ n)
  rw [Real.norm_of_nonneg (by positivity), ← mul_div_assoc]; gcongr; /-> ⊢ ‖f x‖ ^ 2 ≤ C * Real.exp (-(1 / 100) * ‖x‖ ^ 2) -/ simpa [sq, env1] using h x

lemma hardy (u : Sf) : ∫ x, ‖u x‖ ^ 2 / ‖x‖ ^ 2 ≤ 4 * ∑ k, ‖DD k u‖ ^ 2 := by
  have key : ∀ e : ℝ, 0 < e → ∫ x, ‖u x‖ ^ 2 / (‖x‖ ^ 2 + e) ≤ 4 * ∑ k, ‖DD k u‖ ^ 2 := by
    intro e he
    --> e : ℝ;  he : 0 < e
    let q := fun x : Space => (‖x‖ ^ 2 + e)⁻¹
    have q0 : ∀ x, 0 < q x := fun x => by positivity
    have q1 : ∀ x, q x ≤ e⁻¹ := fun x => inv_anti₀ he (by simp)
    have q2 : ∀ x, ‖x‖ ^ 2 * q x ≤ 1 := fun x => mul_inv_le_one_of_le₀ (by linarith) (by positivity)
    have q3 : ∀ (x : Space) k, x k ^ 2 * q x ≤ 1 := fun x k => le_trans (mul_le_mul_of_nonneg_right (sq_le_sq.2 (by simpa using coord_le x k)) (q0 x).le) (q2 x)
    have qc : Continuous q := Continuous.inv₀ (by fun_prop) fun x => by positivity
    have h : ∀ k, HI (fun x => (q x - 2 * x k ^ 2 * q x ^ 2) * ‖u x‖ ^ 2 + x k * q x * (2 * (conj (u x) * DD k u x).re)) 0 := by
      intro k
      --> k : Fin 3
      have d1 := fun x : Space => (EuclideanSpace.proj (𝕜 := ℝ) k).hasFDerivAt.mul
        ((hasDerivAt_inv (by positivity : ‖x‖ ^ 2 + e ≠ 0)).comp_hasFDerivAt x ((hasFDerivAt_id x).norm_sq.add_const e))
      --> d1 : ∀ (x : Space), HasFDerivAt (⇑(EuclideanSpace.proj k) * (fun y => y⁻¹) ∘ fun x => ‖id x‖ ^ 2 + e) ((EuclideanSpace.proj k) x • -((‖x‖ ^ 2 + e) ^ 2)⁻¹ • 2 • (innerSL ℝ) (id x) ∘SL ContinuousLinearMap.id ℝ Space + ((fun y => y⁻¹) ∘ fun x => ‖id x‖ ^ 2 + e) x • EuclideanSpace.proj k) x
      have d2 := fun x => (u.sc.diff x).hasFDerivAt.norm_sq
      --> d2 : ∀ (x : Space), HasFDerivAt (fun x => ‖u x‖ ^ 2) (2 • (innerSL ℝ) (u x) ∘SL fderiv ℝ (⇑u) x) x
      have e1 : ∀ x, fderiv ℝ (fun x : Space => x k * q x) x (EuclideanSpace.single k 1) = q x - 2 * x k ^ 2 * q x ^ 2 := fun x => by
        --> x : Space
        --> ⊢ (fderiv ℝ (fun x => x.ofLp k * q x) x) (EuclideanSpace.single k 1) = q x - 2 * x.ofLp k ^ 2 * q x ^ 2
        erw [(d1 x).fderiv]; simp [q, EuclideanSpace.inner_single_right]; /-> ⊢ -(x.ofLp k * (((‖x‖ ^ 2 + e) ^ 2)⁻¹ * (2 * x.ofLp k))) + (‖x‖ ^ 2 + e)⁻¹ = (‖x‖ ^ 2 + e)⁻¹ - 2 * x.ofLp k ^ 2 * ((‖x‖ ^ 2 + e) ^ 2)⁻¹ -/ ring
      have e2 : ∀ x, fderiv ℝ (fun x => ‖u x‖ ^ 2) x (EuclideanSpace.single k 1) = 2 * (conj (u x) * DD k u x).re := fun x => by
        --> x : Space
        --> ⊢ (fderiv ℝ (fun x => ‖u x‖ ^ 2) x) (EuclideanSpace.single k 1) = 2 * ((starRingEnd ℂ) (u x) * ((DD k) u) x).re
        rw [(d2 x).fderiv]; simp [DD, dd]; /-> ⊢ 2 * (((fderiv ℝ (⇑u) x) (EuclideanSpace.single k 1)).re * (u x).re) + 2 * (((fderiv ℝ (⇑u) x) (EuclideanSpace.single k 1)).im * (u x).im) = 2 * ((u x).re * ((fderiv ℝ (⇑u) x) (EuclideanSpace.single k 1)).re + (u x).im * ((fderiv ℝ (⇑u) x) (EuclideanSpace.single k 1)).im) -/ ring
      have b1 : ∀ x : Space, ‖x k * q x‖ ≤ 1 + e⁻¹ := fun x => by
        --> x : Space  ⊢ ‖x.ofLp k * q x‖ ≤ 1 + e⁻¹
        rw [Real.norm_eq_abs, abs_le]; have := q0 x; have := q1 x; have := q3 x k
        --> this✝¹ : 0 < q x;  this✝ : q x ≤ e⁻¹;  this : x.ofLp k ^ 2 * q x ≤ 1
        --> ⊢ -(1 + e⁻¹) ≤ x.ofLp k * q x ∧ x.ofLp k * q x ≤ 1 + e⁻¹
        constructor <;> nlinarith [mul_nonneg (sq_nonneg (x k + 1)) (q0 x).le, mul_nonneg (sq_nonneg (x k - 1)) (q0 x).le]
      have b2 : ∀ x : Space, ‖q x - 2 * x k ^ 2 * q x ^ 2‖ ≤ e⁻¹ := fun x => by
        --> x : Space  ⊢ ‖q x - 2 * x.ofLp k ^ 2 * q x ^ 2‖ ≤ e⁻¹
        rw [Real.norm_eq_abs, abs_le]; have := q0 x; have := q1 x; have := q3 x k
        --> this✝¹ : 0 < q x;  this✝ : q x ≤ e⁻¹;  this : x.ofLp k ^ 2 * q x ≤ 1
        --> ⊢ -e⁻¹ ≤ q x - 2 * x.ofLp k ^ 2 * q x ^ 2 ∧ q x - 2 * x.ofLp k ^ 2 * q x ^ 2 ≤ e⁻¹
        constructor <;> nlinarith [sq_nonneg (x k * q x)]
      have i1 := u.kk.intsq.bdd_mul (Continuous.aestronglyMeasurable (by fun_prop)) (.of_forall b2)
      --> i1 : Integrable (fun x => (q x - 2 * x.ofLp k ^ 2 * q x ^ 2) * ‖u x‖ ^ 2) volume
      have i2 := ((HI.ip u.kk (DD k u).kk).mul 2).1.bdd_mul (Continuous.aestronglyMeasurable (by fun_prop)) (.of_forall b1)
      --> i2 : Integrable (fun x => x.ofLp k * q x * (2 * ((starRingEnd ℂ) (u x) * ((DD k) u) x).re)) volume
      have := integral_mul_fderiv_eq_neg_fderiv_mul_of_integrable (μ := volume) (f := fun x : Space => x k * q x) (g := fun x => ‖u x‖ ^ 2) (v := EuclideanSpace.single k 1)
      simp only [e1, e2] at this
      refine ((HI.of i1).add (HI.of i2)).congr (fun _ => rfl) ?_
      --> ⊢ (∫ (x : Space), …) + ∫ (x : Space), … = 0
      rw [this i1 i2 (u.kk.intsq.bdd_mul (Continuous.aestronglyMeasurable (by fun_prop)) (.of_forall b1))
        (fun x _ => (d1 x).differentiableAt) (fun x _ => (d2 x).differentiableAt), add_neg_cancel]
    have i0 := u.kk.intsq.mul_bdd qc.aestronglyMeasurable (.of_forall fun x => (Real.norm_of_nonneg (q0 x).le).trans_le (q1 x))
    --> i0 : Integrable (fun x => ‖u x‖ ^ 2 * q x) volume
    have := (HI.of i0).le (HI.sum univ fun k _ => ((DD k u).hi.mul 4).add ((h k).mul 2)) fun x => by
      --> x : Space
      --> ⊢ ‖u x‖ ^ 2 * q x ≤ ∑ i, (4 * ‖((DD i) u) x‖ ^ 2 + 2 * ((q x - 2 * x.ofLp i ^ 2 * q x ^ 2) * ‖u x‖ ^ 2 + x.ofLp i * q x * (2 * ((starRingEnd ℂ) (u x) * ((DD i) u) x).re)))
      have : ∀ k, (2 * q x - 5 * x k ^ 2 * q x ^ 2) * ‖u x‖ ^ 2 ≤ 4 * ‖DD k u x‖ ^ 2 + 2 * ((q x - 2 * x k ^ 2 * q x ^ 2) * ‖u x‖ ^ 2 + x k * q x * (2 * (conj (u x) * DD k u x).re)) := by
        intro k
        --> k : Fin 3
        simp only [Complex.sq_norm, Complex.normSq_apply, Complex.mul_re, Complex.conj_re, Complex.conj_im]
        --> ⊢ … * ((u x).re * (u x).re + (u x).im * (u x).im) ≤ 4 * ((((DD k) u) x).re * (((DD k) u) x).re + (((DD k) u) x).im * (((DD k) u) x).im) + 2 * ((q x - 2 * x.ofLp k ^ 2 * q x ^ 2) * ((u x).re * (u x).re + (u x).im * (u x).im) + x.ofLp k * q x * (2 * ((u x).re * (((DD k) u) x).re - -(u x).im * (((DD k) u) x).im)))
        nlinarith [sq_nonneg (2 * (DD k u x).re + x k * q x * (u x).re), sq_nonneg (2 * (DD k u x).im + x k * q x * (u x).im)]
      refine le_trans ?_ (sum_le_sum fun k _ => this k)
      --> ⊢ ‖u x‖ ^ 2 * q x ≤ ∑ i, (2 * q x - 5 * x.ofLp i ^ 2 * q x ^ 2) * ‖u x‖ ^ 2
      have := mul_le_mul_of_nonneg_right (q2 x) (mul_nonneg (q0 x).le (sq_nonneg ‖u x‖))
      --> this : ‖x‖ ^ 2 * q x * (q x * ‖u x‖ ^ 2) ≤ 1 * (q x * ‖u x‖ ^ 2)
      rw [nsq3] at this; rw [Fin.sum_univ_three]; /-> this : (x.ofLp 0 ^ 2 + x.ofLp 1 ^ 2 + x.ofLp 2 ^ 2) * q x * (q x * ‖u x‖ ^ 2) ≤ 1 * (q x * ‖u x‖ ^ 2)  ⊢ ‖u x‖ ^ 2 * q x ≤ (2 * q x - 5 * x.ofLp 0 ^ 2 * q x ^ 2) * ‖u x‖ ^ 2 + (2 * q x - 5 * x.ofLp 1 ^ 2 * q x ^ 2) * ‖u x‖ ^ 2 + (2 * q x - 5 * x.ofLp 2 ^ 2 * q x ^ 2) * ‖u x‖ ^ 2 -/ linarith
    --> this : ∫ (x : Space), ‖u x‖ ^ 2 * q x ≤ ∑ i, (4 * ‖(DD i) u‖ ^ 2 + 2 * 0)
    simpa [mul_sum, q, div_eq_mul_inv] using this
  refine le_of_tendsto (x := nhdsWithin (0 : ℝ) (Set.Ioi 0)) ?_ (eventually_nhdsWithin_of_forall key)
  --> ⊢ Filter.Tendsto (fun x => ∫ (x_1 : Space), ‖u x_1‖ ^ 2 / (‖x_1‖ ^ 2 + x)) (nhdsWithin 0 (Set.Ioi 0)) (nhds (∫ (x : Space), ‖u x‖ ^ 2 / ‖x‖ ^ 2))
  have := u.kk.1
  --> this : Measurable ⇑u
  refine tendsto_integral_filter_of_dominated_convergence _ (.of_forall fun e => Measurable.aestronglyMeasurable (by fun_prop))
    (eventually_nhdsWithin_of_forall fun e (he : 0 < e) => ?_) (u.kk.hi_div le_rfl) ?_
  --> e : ℝ;  he : 0 < e  ⊢ ∀ᵐ (a : Space), ‖‖u a‖ ^ 2 / (‖a‖ ^ 2 + e)‖ ≤ ‖u a‖ ^ 2 / ‖a‖ ^ 2
  · filter_upwards [ae_ne 0] with x hx
    --> x : Space;  hx : x ≠ 0  ⊢ ‖‖u x‖ ^ 2 / (‖x‖ ^ 2 + e)‖ ≤ ‖u x‖ ^ 2 / ‖x‖ ^ 2
    rw [Real.norm_of_nonneg (by positivity)]; gcongr; /-> ⊢ ‖x‖ ^ 2 ≤ ‖x‖ ^ 2 + e -/ linarith
  --> ⊢ ∀ᵐ (a : Space), Filter.Tendsto (fun n => ‖u a‖ ^ 2 / (‖a‖ ^ 2 + n)) (nhdsWithin 0 (Set.Ioi 0)) (nhds (‖u a‖ ^ 2 / ‖a‖ ^ 2))
  · filter_upwards [ae_ne 0] with x hx
    --> x : Space;  hx : x ≠ 0
    --> ⊢ Filter.Tendsto (fun n => ‖u x‖ ^ 2 / (‖x‖ ^ 2 + n)) (nhdsWithin 0 (Set.Ioi 0)) (nhds (‖u x‖ ^ 2 / ‖x‖ ^ 2))
    have : ContinuousAt (fun e : ℝ => ‖u x‖ ^ 2 / (‖x‖ ^ 2 + e)) 0 := continuousAt_const.div (by fun_prop) (by simpa)
    simpa using this.tendsto.mono_left nhdsWithin_le_nhds
end Sol
end
end

/-! ## Zo -/
section
noncomputable section
namespace Sol
open MeasureTheory Finset ComplexConjugate MvPolynomial

abbrev Pl := MvPolynomial (Fin 3) ℝ
def ev (x : Space) : Pl →ₐ[ℝ] ℝ := aeval fun k => x k
@[simp] lemma ev_X (x k) : ev x (X k) = x k := aeval_X _ _
@[simp] lemma ev_C (x c) : ev x (C c) = c := aeval_C _ _
@[fun_prop] lemma ev_cont (p : Pl) : Continuous fun x => ev x p := by
  induction p using MvPolynomial.induction_on <;> simp <;> fun_prop
lemma ev_tm (p : Pl) : Tm fun x => (ev x p : ℂ) := by
  induction p using MvPolynomial.induction_on with
  --> c : ℝ  ⊢ Tm fun x => ↑((ev x) (C c))
  | C c => simpa using Tm.const c
  --> p q : MvPolynomial (Fin 3) ℝ;  h : Tm fun x => ↑((ev x) p);  k : Tm fun x => ↑((ev x) q)
  --> ⊢ Tm fun x => ↑((ev x) (p + q))
  | add p q h k => simpa using h.add k
  --> p : MvPolynomial (Fin 3) ℝ;  k : Fin 3;  h : Tm fun x => ↑((ev x) p)
  --> ⊢ Tm fun x => ↑((ev x) (p * X k))
  | mul_X p k h => simpa using h.mul (.coord k)
lemma ev_hd (p : Pl) : HD (fun x => (ev x p : ℂ)) fun k x => ev x (pderiv k p) := by
  induction p using MvPolynomial.induction_on with
  --> c : ℝ  ⊢ HD (fun x => ↑((ev x) (C c))) fun k x => ↑((ev x) ((pderiv k) (C c)))
  | C c => simpa using HD.const c
  --> p q : MvPolynomial (Fin 3) ℝ;  h : HD (fun x => ↑((ev x) p)) fun k x => ↑((ev x) ((pderiv k) p))
  --> k : HD (fun x => ↑((ev x) q)) fun k x => ↑((ev x) ((pderiv k) q))
  --> ⊢ HD (fun x => ↑((ev x) (p + q))) fun k x => ↑((ev x) ((pderiv k) (p + q)))
  | add p q h k => simpa using h.add k
  --> p : MvPolynomial (Fin 3) ℝ;  j : Fin 3
  --> h : HD (fun x => ↑((ev x) p)) fun k x => ↑((ev x) ((pderiv k) p))
  --> ⊢ HD (fun x => ↑((ev x) (p * X j))) fun k x => ↑((ev x) ((pderiv k) (p * X j)))
  | mul_X p j h => exact (h.mul (.coord j)).congr (by simp) fun k x => by by_cases h : j = k <;> simp [h, pderiv_X] <;> ring
lemma ev_smul {p : Pl} {n} (h : p.IsHomogeneous n) (c : ℝ) (x) : ev (c • x) p = c ^ n * ev x p := by
  simp only [ev, aeval_def, eval₂_eq', mul_sum]
  refine sum_congr rfl fun d hd => ?_
  have : ∑ i, d i = n := by rw [← h (mem_support_iff.1 hd)]; simp [Finsupp.weight_apply, Finsupp.sum_fintype]
  simp [mul_pow, prod_mul_distrib, prod_pow_eq_pow_sum, this]; ring
def Lap (p : Pl) : Pl := ∑ k, pderiv k (pderiv k p)
def R2 : Pl := ∑ k, X k * X k
@[simp] lemma ev_R2 (x) : ev x R2 = ‖x‖ ^ 2 := by rw [nsq]; simp [R2, sq]
lemma R2_hom : R2.IsHomogeneous 2 := IsHomogeneous.sum _ _ _ fun k _ => (isHomogeneous_X ℝ k).mul (isHomogeneous_X ℝ k)
lemma pd_R2 (k) : pderiv k R2 = X k + X k := by fin_cases k <;> simp [R2, Fin.sum_univ_three]
lemma pd_comm (i j) (p : Pl) : pderiv i (pderiv j p) = pderiv j (pderiv i p) := by
  induction p using MvPolynomial.induction_on with
  | C c => simp
  | add p q h k => simp [h, k]
  | mul_X p k h =>
    have : ∀ i j : Fin 3, pderiv i (pderiv j (X k : Pl)) = 0 := fun i j => by by_cases h : k = j <;> simp [pderiv_X, h]
    simp only [pderiv_mul, map_add, h, this]; ring
lemma Lap_R2 {p : Pl} {n} (h : p.IsHomogeneous n) : Lap (R2 * p) = R2 * Lap p + (6 + 4 * n : ℝ) • p := by
  have := h.sum_X_mul_pderiv
  --> this : ∑ i, X i * (pderiv i) p = n • p
  simp only [Lap, Fin.sum_univ_three, pderiv_mul, pd_R2, map_add, pderiv_X_self, nsmul_eq_mul, smul_eq_C_mul, map_mul, map_ofNat, map_natCast] at this ⊢
  --> this : X 0 * (pderiv 0) p + X 1 * (pderiv 1) p + X 2 * (pderiv 2) p = ↑n * p  ⊢ (long)
  linear_combination 4 * this
def Harm (l : ℕ) : Submodule ℝ Pl where
  carrier := {p | p.IsHomogeneous l ∧ Lap p = 0}
  zero_mem' := ⟨isHomogeneous_zero _ _ _, by simp [Lap]⟩
  add_mem' h k := ⟨h.1.add k.1, by have := h.2; have := k.2; simp_all [Lap, sum_add_distrib]⟩
  smul_mem' c p h := ⟨(homogeneousSubmodule _ ℝ l).smul_mem c h.1, by have := h.2; simp_all [Lap, ← smul_sum]⟩
variable {l : ℕ} {p q : Pl}
lemma harm_pd (h : p ∈ Harm l) (k) : pderiv k p ∈ Harm (l - 1) := ⟨h.1.pderiv, by
  simp only [Lap, pd_comm _ k]; rw [← map_sum, ← Lap, h.2, map_zero]⟩
def Dy (y : Space) (p : Pl) : Pl := ∑ k, y k • pderiv k p
def Up (l : ℕ) (y : Space) (p : Pl) : Pl := ∑ k, y k • (X k * p - (2 * l + 1 : ℝ)⁻¹ • (R2 * pderiv k p))
lemma harm_Dy (h : p ∈ Harm l) (y) : Dy y p ∈ Harm (l - 1) := sum_mem fun k _ => Submodule.smul_mem _ _ (harm_pd h k)
lemma harm_zero (h : p ∈ Harm 0) : ∃ c, p = C c := ⟨_, totalDegree_eq_zero_iff_eq_C.1 (Nat.le_zero.1 h.1.totalDegree_le)⟩
lemma harm_Up (h : p ∈ Harm l) (y) : Up l y p ∈ Harm (l + 1) := by
  refine sum_mem fun k _ => Submodule.smul_mem _ _ ⟨IsHomogeneous.sub (add_comm 1 l ▸ (isHomogeneous_X ℝ k).mul h.1) ((homogeneousSubmodule _ ℝ _).smul_mem _ ?_), ?_⟩
  --> k : Fin 3;  x✝ : k ∈ univ  ⊢ R2 * (pderiv k) p ∈ homogeneousSubmodule (Fin 3) ℝ (l + 1)
  · cases l with
    --> h : p ∈ Harm 0  ⊢ R2 * (pderiv k) p ∈ homogeneousSubmodule (Fin 3) ℝ (0 + 1)
    | zero => obtain ⟨c, rfl⟩ := harm_zero h; /-> c : ℝ;  h : C c ∈ Harm 0  ⊢ R2 * (pderiv k) (C c) ∈ homogeneousSubmodule (Fin 3) ℝ (0 + 1) -/ simp
    --> h : p ∈ Harm (l + 1)  ⊢ R2 * (pderiv k) p ∈ homogeneousSubmodule (Fin 3) ℝ (l + 1 + 1)
    | succ l => exact (by omega : 2 + (l + 1 - 1) = l + 1 + 1) ▸ R2_hom.mul (harm_pd h k).1
  --> k : Fin 3;  x✝ : k ∈ univ  ⊢ Lap (X k * p - (2 * ↑l + 1)⁻¹ • (R2 * (pderiv k) p)) = 0
  have e1 : Lap (X k * p) = (2 : ℝ) • pderiv k p + X k * Lap p := by
    fin_cases k <;> simp [Lap, Fin.sum_univ_three, two_smul] <;> ring
  have e2 : ∀ (c : ℝ) (p q : Pl), Lap (p - c • q) = Lap p - c • Lap q := by simp [Lap, smul_sum]
  rw [e2, e1, Lap_R2 (harm_pd h k).1, (harm_pd h k).2, h.2]
  --> ⊢ 2 • (pderiv k) p + X k * 0 - (2 * ↑l + 1)⁻¹ • (R2 * 0 + (6 + 4 * ↑(l - 1)) • (pderiv k) p) = 0
  cases l with
  --> h : p ∈ Harm 0
  --> ⊢ 2 • (pderiv k) p + X k * 0 - (2 * ↑0 + 1)⁻¹ • (R2 * 0 + (6 + 4 * ↑(0 - 1)) • (pderiv k) p) = 0
  | zero => obtain ⟨c, rfl⟩ := harm_zero h; /-> c : ℝ;  e1 : Lap (X k * C c) = 2 • (pderiv k) (C c) + X k * Lap (C c);  h : C c ∈ Harm 0  ⊢ 2 • (pderiv k) (C c) + X k * 0 - (2 * ↑0 + 1)⁻¹ • (R2 * 0 + (6 + 4 * ↑(0 - 1)) • (pderiv k) (C c)) = 0 -/ simp
  --> h : p ∈ Harm (l + 1)
  --> ⊢ 2 • (pderiv k) p + X k * 0 - (2 * ↑(l + 1) + 1)⁻¹ • (R2 * 0 + (6 + 4 * ↑(l + 1 - 1)) • (pderiv k) p) = 0
  | succ l => simp only [mul_zero, add_zero, zero_add, Nat.add_sub_cancel]; match_scalars; field_simp; /-> ⊢ 2 * (2 * (↑l + 1) + 1) - (6 + ↑l * 4) = (2 * (↑l + 1) + 1) * 0 -/ ring
lemma ev_Up (x y) : ev x (Up l y p) = inner ℝ x y * ev x p - ‖x‖ ^ 2 * ev x (Dy y p) / (2 * l + 1) := by
  simp [Up, Dy, inner3, Fin.sum_univ_three]; ring
lemma ev_Dy (h : p.IsHomogeneous l) (y) : ev y (Dy y p) = l * ev y p := by
  simpa [Dy] using congrArg (ev y) h.sum_X_mul_pderiv

def Ga (a : ℝ) (x : Space) : ℂ := (Real.exp (-a * ‖x‖ ^ 2) : ℝ)
lemma Ga_eq (a) : Ga a = GG (fun _ => a) 0 := by
  ext x; rw [Ga, nsq3, GG, Fin.sum_univ_three]; simp; /-> x : Space  ⊢ Complex.exp (-(↑a * (↑(x.ofLp 0) ^ 2 + ↑(x.ofLp 1) ^ 2 + ↑(x.ofLp 2) ^ 2))) = Complex.exp (-(↑a * ↑(x.ofLp 0) * ↑(x.ofLp 0)) + -(↑a * ↑(x.ofLp 1) * ↑(x.ofLp 1)) + -(↑a * ↑(x.ofLp 2) * ↑(x.ofLp 2))) -/ ring_nf
lemma Ga_tm {a} (h : 0 ≤ a) : Tm (Ga a) := Ga_eq a ▸ .gg _ _ fun _ => h
def PG (a : ℝ) : Pl →ₗ[ℝ] Sf where
  toFun p := Sf.mk (fun x => ev x p * Ga (max a (1/50)) x) (.mul (ev_tm p) (Ga_eq _ ▸ .gg _ _ fun _ => le_max_right _ _))
  map_add' p q := by ext; /-> x✝ : Space  ⊢ (Sf.mk (fun x => ↑((ev x) (p + q)) * Ga (max a (1 / 50)) x) ⋯) x✝ = (Sf.mk (fun x => ↑((ev x) p) * Ga (max a (1 / 50)) x) ⋯ + Sf.mk (fun x => ↑((ev x) q) * Ga (max a (1 / 50)) x) ⋯) x✝ -/ simp [add_mul]
  map_smul' c p := by ext; /-> x✝ : Space  ⊢ (Sf.mk (fun x => ↑((ev x) (c • p)) * Ga (max a (1 / 50)) x) ⋯) x✝ = ((RingHom.id ℝ) c • Sf.mk (fun x => ↑((ev x) p) * Ga (max a (1 / 50)) x) ⋯) x✝ -/ simp [mul_assoc]
lemma PG_apply {a} (h : 1 / 50 ≤ a) (p x) : PG a p x = ev x p * Ga a x := by
  show _ * Ga (max a (1/50)) x = _; /-> ⊢ ↑((ev x) p) * Ga (max a (1 / 50)) x = ↑((ev x) p) * Ga a x -/ rw [max_eq_left h]
lemma DD_PG {a} (h : 1 / 50 ≤ a) (p k) : DD k (PG a p) = PG a (pderiv k p - (2 * a) • (X k * p)) := by
  ext x
  --> x : Space  ⊢ ((DD k) ((PG a) p)) x = ((PG a) ((pderiv k) p - (2 * a) • (X k * p))) x
  rw [DD_of (u := PG a p) (((ev_hd p).mul (HD.gg (fun _ => a) 0)).congr (fun x => by rw [PG_apply h, Ga_eq]) fun _ _ => rfl), PG_apply h, Ga_eq]
  --> ⊢ ↑((ev x) ((pderiv k) p)) * GG (fun x => a) 0 x + ↑((ev x) p) * ((0 k + -2 * ↑a * ↑(x.ofLp k)) * GG (fun x => a) 0 x) = ↑((ev x) …) * GG (fun x => a) 0 x
  simp; /-> ⊢ … + -(↑((ev x) p) * (2 * ↑a * ↑(x.ofLp k) * GG (fun x => a) 0 x)) = (↑((ev x) ((pderiv k) p)) - 2 * ↑a * (↑(x.ofLp k) * ↑((ev x) p))) * GG (fun x => a) 0 x -/ ring

def nrm (x : Space) : Space := if ‖x‖ = 0 then EuclideanSpace.single 0 1 else ‖x‖⁻¹ • x
lemma nrm_norm (x) : ‖nrm x‖ = 1 := by
  unfold nrm; split_ifs with h
  --> h : ‖x‖ = 0  ⊢ ‖EuclideanSpace.single 0 1‖ = 1
  · simp
  --> h : ¬‖x‖ = 0  ⊢ ‖‖x‖⁻¹ • x‖ = 1
  · rw [norm_smul, norm_inv, norm_norm, inv_mul_cancel₀ h]
lemma nrm_smul (x) : ‖x‖ • nrm x = x := by
  unfold nrm; split_ifs with h
  --> h : ‖x‖ = 0  ⊢ ‖x‖ • EuclideanSpace.single 0 1 = x
  · simp [norm_eq_zero.1 h]
  --> h : ¬‖x‖ = 0  ⊢ ‖x‖ • ‖x‖⁻¹ • x = x
  · rw [smul_inv_smul₀ h]
@[fun_prop] lemma nrm_meas : Measurable nrm := Measurable.ite (measurableSet_eq_fun (by fun_prop) (by fun_prop)) measurable_const (by fun_prop)
lemma ev_nrm (h : p.IsHomogeneous l) (x) : ev x p = ‖x‖ ^ l * ev (nrm x) p := by rw [← ev_smul h, nrm_smul]
def Av (f : Space → ℝ) : ℝ := (4 * Real.pi)⁻¹ * ∫ w, f w.1 ∂(volume : Measure Space).toSphere
lemma Av_int {f : Space → ℝ} (h : Continuous f) : Integrable (fun w => f w.1) (volume : Measure Space).toSphere :=
  (h.comp continuous_subtype_val).integrable_of_hasCompactSupport (.of_compactSpace _)
lemma Av_congr {f g : Space → ℝ} (h : ∀ x, ‖x‖ = 1 → f x = g x) : Av f = Av g := by
  unfold Av; congr 2; ext w; /-> w : ↑(Metric.sphere 0 1)  ⊢ f ↑w = g ↑w -/ exact h _ (by simp)
lemma Av_lin {f g : Space → ℝ} (h : Continuous f) (k : Continuous g) (a b : ℝ) : Av (fun x => a * f x + b * g x) = a * Av f + b * Av g := by
  unfold Av; rw [integral_add ((Av_int h).const_mul a) ((Av_int k).const_mul b), integral_const_mul, integral_const_mul]; /-> ⊢ (4 * Real.pi)⁻¹ * (a * ∫ (a : ↑(Metric.sphere 0 1)), f ↑a ∂volume.toSphere + b * ∫ (a : ↑(Metric.sphere 0 1)), g ↑a ∂volume.toSphere) = a * ((4 * Real.pi)⁻¹ * ∫ (w : ↑(Metric.sphere 0 1)), f ↑w ∂volume.toSphere) + b * ((4 * Real.pi)⁻¹ * ∫ (w : ↑(Metric.sphere 0 1)), g ↑w ∂volume.toSphere) -/ ring
lemma Av_mul (f : Space → ℝ) (a : ℝ) : Av (fun x => a * f x) = a * Av f := by unfold Av; rw [integral_const_mul]; /-> ⊢ (4 * Real.pi)⁻¹ * (a * ∫ (a : ↑(Metric.sphere 0 1)), f ↑a ∂volume.toSphere) = a * ((4 * Real.pi)⁻¹ * ∫ (w : ↑(Metric.sphere 0 1)), f ↑w ∂volume.toSphere) -/ ring
lemma sph_vol : (volume : Measure Space).toSphere.real Set.univ = 4 * Real.pi := by
  rw [Measure.toSphere_real_apply_univ, Measure.real, EuclideanSpace.volume_ball_fin_three]
  simp [ENNReal.toReal_ofReal (by positivity : 0 ≤ Real.pi * 4 / 3)]; ring
lemma Av_const (c : ℝ) : Av (fun _ => c) = c := by rw [Av, integral_const, sph_vol, smul_eq_mul]; /-> ⊢ (4 * Real.pi)⁻¹ * (4 * Real.pi * c) = c -/ field_simp
lemma polar (w : ℝ → ℝ) (f : Space → ℝ) : ∫ x, w ‖x‖ * f (nrm x) = 4 * Real.pi * Av f * ∫ r in Set.Ioi 0, r ^ 2 * w r := by
  have key : ∀ f : Space → ℝ, ∫ x, w ‖x‖ * f (nrm x) = 4 * Real.pi * Av f * ∫ r, w r.1 ∂Measure.volumeIoiPow (Module.finrank ℝ Space - 1) := by
    intro f
    rw [Av, mul_inv_cancel_left₀ (by positivity), ← integral_prod_mul,
      ← (volume : Measure Space).measurePreserving_homeomorphUnitSphereProd.integral_comp (Homeomorph.measurableEmbedding _)]
    --> ⊢ ∫ (x : Space), w ‖x‖ * f (nrm x) = ∫ (x : ↑{0}ᶜ), f ↑((homeomorphUnitSphereProd Space) x).1 * w ↑((homeomorphUnitSphereProd Space) x).2 ∂Measure.comap Subtype.val volume
    conv_lhs => rw [← restrict_compl_singleton (μ := volume) (0 : Space), ← integral_subtype_comap (measurableSet_singleton _).compl]
    --> ⊢ ∫ (x : ↑{0}ᶜ), w ‖↑x‖ * f (nrm ↑x) ∂Measure.comap Subtype.val volume = …
    congr 1; ext x
    --> x : ↑{0}ᶜ
    --> ⊢ w ‖↑x‖ * f (nrm ↑x) = f ↑((homeomorphUnitSphereProd Space) x).1 * w ↑((homeomorphUnitSphereProd Space) x).2
    have : x.1 ≠ 0 := x.2
    simp [nrm, this, mul_comm]
  have := key fun _ => 1
  --> this : ∫ (x : Space), w ‖x‖ * 1 = (4 * Real.pi * Av fun x => 1) * ∫ (r : ↑(Set.Ioi 0)), w ↑r ∂Measure.volumeIoiPow (Module.finrank ℝ Space - 1)
  simp only [mul_one, Av_const] at this
  --> this : ∫ (x : Space), w ‖x‖ = 4 * Real.pi * …
  rw [integral_fun_norm_addHaar, nsmul_eq_mul, smul_eq_mul, ← mul_assoc, ← Measure.toSphere_real_apply_univ, sph_vol] at this
  --> this : 4 * Real.pi * ∫ (y : ℝ) in Set.Ioi 0, y ^ (Module.finrank ℝ Space - 1) • w y = …
  rw [key, ← mul_left_cancel₀ (by positivity) this]; /-> ⊢ 4 * Real.pi * Av f * ∫ (y : ℝ) in Set.Ioi 0, y ^ (Module.finrank ℝ Space - 1) • w y = … -/ simp

lemma mean_value (h : p ∈ Harm l) (y) : Av (fun x => ev x p) = kd l 0 * ev y p := by
  by_cases hl : l = 0
  --> hl : l = 0
  · subst hl; obtain ⟨c, rfl⟩ := harm_zero h; /-> c : ℝ;  h : C c ∈ Harm 0  ⊢ (Av fun x => (ev x) (C c)) = kd 0 0 * (ev y) (C c) -/ simp [Av_const, kd]
  --> hl : ¬l = 0
  have a1 : (1 / 50 : ℝ) ≤ 1 := by norm_num
  have k1 : ∀ q k, inner ℂ (PG 1 1) (PG 1 (pderiv k q)) = 4 * inner ℂ (PG 1 1) (PG 1 (X k * q)) := by
    intro q k
    --> q : MvPolynomial (Fin 3) ℝ;  k : Fin 3
    have := DD_adj k (PG 1 1) (PG 1 q)
    --> this : inner ℂ ((DD k) ((PG 1) 1)) ((PG 1) q) = -inner ℂ ((PG 1) 1) ((DD k) ((PG 1) q))
    have e : inner ℂ (PG 1 (X k)) (PG 1 q) = inner ℂ (PG 1 1) (PG 1 (X k * q)) := inner_congr fun x => by simp [PG_apply a1]; /-> x : Space  ⊢ ↑(x.ofLp k) * (starRingEnd ℂ) (Ga 1 x) * (↑((ev x) q) * Ga 1 x) = (starRingEnd ℂ) (Ga 1 x) * (↑(x.ofLp k) * ↑((ev x) q) * Ga 1 x) -/ ring
    simp [DD_PG a1, two_smul, inner_add_left, inner_add_right, inner_sub_right, e] at this
    --> this : -inner ℂ ((PG 1) 1) ((PG 1) (X k * q)) + -inner ℂ ((PG 1) 1) ((PG 1) (X k * q)) = inner ℂ ((PG 1) 1) ((PG 1) (X k * q)) + inner ℂ ((PG 1) 1) ((PG 1) (X k * q)) - inner ℂ ((PG 1) 1) ((PG 1) ((pderiv k) q))
    linear_combination this
  have k2 : inner ℂ (PG 1 1) (PG 1 (Lap p)) = 4 * inner ℂ (PG 1 1) (PG 1 (∑ k, X k * pderiv k p)) := by
    simp only [Lap, map_sum, inner_sum, mul_sum]; /-> ⊢ ∑ i, inner ℂ ((PG 1) 1) ((PG 1) ((pderiv i) ((pderiv i) p))) = ∑ i, 4 * inner ℂ ((PG 1) 1) ((PG 1) (X i * (pderiv i) p)) -/ exact sum_congr rfl fun k _ => k1 _ k
  rw [h.2, h.1.sum_X_mul_pderiv, map_nsmul, ← Nat.cast_smul_eq_nsmul ℂ, inner_smul_right] at k2
  --> k2 : inner ℂ ((PG 1) 1) ((PG 1) 0) = 4 * (↑l * inner ℂ ((PG 1) 1) ((PG 1) p))
  have k3 : inner ℂ (PG 1 1) (PG 1 p) = 0 := by simpa [hl] using k2
  have k4 : ∫ x : Space, (‖x‖ ^ l * Real.exp (-2 * ‖x‖ ^ 2)) * ev (nrm x) p = 0 := by
    rw [← Complex.ofReal_eq_zero, ← integral_complex_ofReal, ← k3, Sf.inner_def, ip]; congr 1; ext x
    --> x : Space
    --> ⊢ ↑(‖x‖ ^ l * Real.exp (-2 * ‖x‖ ^ 2) * (ev (nrm x)) p) = (starRingEnd ℂ) (((PG 1) 1) x) * ((PG 1) p) x
    rw [PG_apply a1, PG_apply a1, ev_nrm h.1 x, show -2 * ‖x‖ ^ 2 = -1 * ‖x‖ ^ 2 + -1 * ‖x‖ ^ 2 by ring, Real.exp_add]
    --> ⊢ ↑(‖x‖ ^ l * (Real.exp (-1 * ‖x‖ ^ 2) * Real.exp (-1 * ‖x‖ ^ 2)) * (ev (nrm x)) p) = (starRingEnd ℂ) (↑((ev x) 1) * Ga 1 x) * (↑(‖x‖ ^ l * (ev (nrm x)) p) * Ga 1 x)
    simp only [Ga, map_mul, Complex.conj_ofReal, map_one]; push_cast; /-> ⊢ ↑‖x‖ ^ l * (Complex.exp (-1 * ↑‖x‖ ^ 2) * Complex.exp (-1 * ↑‖x‖ ^ 2)) * ↑((ev (nrm x)) p) = 1 * Complex.exp (-1 * ↑‖x‖ ^ 2) * (↑‖x‖ ^ l * ↑((ev (nrm x)) p) * Complex.exp (-1 * ↑‖x‖ ^ 2)) -/ ring
  rw [polar (fun r => r ^ l * Real.exp (-2 * r ^ 2)) fun x => ev x p] at k4
  --> k4 : (4 * Real.pi * Av fun x => (ev x) p) * ∫ (r : ℝ) in Set.Ioi 0, r ^ 2 * (r ^ l * Real.exp (-2 * r ^ 2)) = 0
  have k5 := integral_rpow_mul_exp_neg_mul_rpow (p := 2) (q := (2 + l : ℕ)) (b := 2) two_pos (by linarith [Nat.cast_nonneg (α := ℝ) (2 + l)]) two_pos
  --> k5 : ∫ (x : ℝ) in Set.Ioi 0, x ^ ↑(2 + l) * Real.exp (-2 * x ^ 2) = 2 ^ (-(↑(2 + l) + 1) / 2) * (1 / 2) * Real.Gamma ((↑(2 + l) + 1) / 2)
  simp only [Real.rpow_natCast, Real.rpow_two, pow_add, mul_assoc] at k5
  --> k5 : ∫ (x : ℝ) in Set.Ioi 0, x ^ 2 * (x ^ l * Real.exp (-2 * x ^ 2)) = 2 ^ (-(↑(2 + l) + 1) / 2) * (1 / 2 * Real.Gamma ((↑(2 + l) + 1) / 2))
  rw [k5] at k4
  --> k4 : … * (2 ^ (-(↑(2 + l) + 1) / 2) * (1 / 2 * Real.Gamma ((↑(2 + l) + 1) / 2))) = 0
  simpa [kd, hl] using (mul_eq_zero.1 k4).resolve_right (by positivity)

def Eig (M : ℕ) (κ : ℝ → ℝ) (e : ℕ → ℝ) : Prop := Continuous κ ∧
  ∀ l < M, ∀ p ∈ Harm l, ∀ y : Space, ‖y‖ = 1 → Av (fun x => κ (inner ℝ x y) * ev x p) = e l * ev y p
def stp (e : ℕ → ℝ) (l : ℕ) : ℝ := ((l + 1) * e (l + 1) + l * e (l - 1)) / (2 * l + 1)
lemma Eig.one (M) : Eig M (fun _ => 1) (fun l => kd l 0) := ⟨continuous_const, fun l _ p h y _ => by simpa using mean_value h y⟩
lemma Eig.lin {M κ e κ' e'} (h : Eig M κ e) (k : Eig M κ' e') (a b : ℝ) : Eig M (fun t => a * κ t + b * κ' t) (fun l => a * e l + b * e' l) := by
  have := h.1; have := k.1
  --> this✝ : Continuous κ;  this : Continuous κ'
  refine ⟨by fun_prop, fun l hl p hp y hy => ?_⟩
  --> l : ℕ;  hl : l < M;  p : Pl;  hp : p ∈ Harm l;  y : Space;  hy : ‖y‖ = 1
  --> ⊢ (Av fun x => (fun t => a * κ t + b * κ' t) (inner ℝ x y) * (ev x) p) = (fun l => a * e l + b * e' l) l * (ev y) p
  simp only [add_mul, mul_assoc]; /-> ⊢ (Av fun x => a * (κ (inner ℝ x y) * (ev x) p) + b * (κ' (inner ℝ x y) * (ev x) p)) = a * (e l * (ev y) p) + b * (e' l * (ev y) p) -/ rw [Av_lin (by fun_prop) (by fun_prop), h.2 l hl p hp y hy, k.2 l hl p hp y hy]
lemma Eig.congr {M N κ e κ' e'} (h : Eig M κ e) (hN : N ≤ M) (k : ∀ t, κ t = κ' t) (m : ∀ l < N, e l = e' l) : Eig N κ' e' := by
  rw [← funext k]; /-> ⊢ Eig N κ e' -/ exact ⟨h.1, fun l hl => m l hl ▸ h.2 l (by omega)⟩
lemma Eig.step {M κ e} (h : Eig M κ e) : Eig (M - 1) (fun t => t * κ t) (stp e) := by
  have := h.1
  --> this : Continuous κ
  refine ⟨by fun_prop, fun l hl p hp y hy => ?_⟩
  --> l : ℕ;  hl : l < M - 1;  p : Pl;  hp : p ∈ Harm l;  y : Space;  hy : ‖y‖ = 1
  --> ⊢ (Av fun x => (fun t => t * κ t) (inner ℝ x y) * (ev x) p) = stp e l * (ev y) p
  rw [Av_congr (g := fun x => 1 * (κ (inner ℝ x y) * ev x (Up l y p)) + (2 * l + 1 : ℝ)⁻¹ * (κ (inner ℝ x y) * ev x (Dy y p))) fun x hx => by rw [ev_Up, hx]; /-> x : Space;  hx : ‖x‖ = 1  ⊢ … = 1 * (κ (inner ℝ x y) * (inner ℝ x y * (ev x) p - 1 ^ 2 * (ev x) (Dy y p) / (2 * ↑l + 1))) + (2 * ↑l + 1)⁻¹ * (κ (inner ℝ x y) * (ev x) (Dy y p)) -/ ring,
    Av_lin (by fun_prop) (by fun_prop), h.2 _ (by omega) _ (harm_Up hp y) y hy, h.2 _ (by omega) _ (harm_Dy hp y) y hy, ev_Up, ev_Dy hp.1, real_inner_self_eq_norm_sq, hy, stp]
  --> ⊢ 1 * (e (l + 1) * (1 ^ 2 * (ev y) p - 1 ^ 2 * (↑l * (ev y) p) / (2 * ↑l + 1))) + (2 * ↑l + 1)⁻¹ * (e (l - 1) * (↑l * (ev y) p)) = ((↑l + 1) * e (l + 1) + ↑l * e (l - 1)) / (2 * ↑l + 1) * (ev y) p
  field_simp; /-> ⊢ (ev y) p * (e (l + 1) * (↑l * 2 + 1 - ↑l) + ↑l * e (l - 1)) = (ev y) p * (e (l + 1) * (↑l + 1) + ↑l * e (l - 1)) -/ ring
def leg : ℕ → ℝ → ℝ
  | 0, _ => 1
  | n + 1, t => ((2 * n + 1) * t * leg n t - n * leg (n - 1) t) / (n + 1)
def KL (l : ℕ) (t : ℝ) : ℝ := (2 * l + 1) * leg l t
lemma eig_leg (n M) : Eig M (leg n) fun l => kd l n / (2 * n + 1) := by
  induction n using Nat.strong_induction_on generalizing M with | _ n ih => ?_
  --> ih : ∀ m < n, ∀ (M : ℕ), Eig M (leg m) fun l => kd l m / (2 * ↑m + 1)
  cases n with
  --> ih : ∀ m < 0, ∀ (M : ℕ), Eig M (leg m) fun l => kd l m / (2 * ↑m + 1)
  --> ⊢ Eig M (leg 0) fun l => kd l 0 / (2 * ↑0 + 1)
  | zero => exact (Eig.one M).congr le_rfl (by simp [leg]) (by simp)
  | succ n =>
    --> ih : ∀ m < n + 1, ∀ (M : ℕ), Eig M (leg m) fun l => kd l m / (2 * ↑m + 1)
    --> ⊢ Eig M (leg (n + 1)) fun l => kd l (n + 1) / (2 * ↑(n + 1) + 1)
    refine ((ih n (by omega) (M + 1)).step.lin (ih (n - 1) (by omega) _) ((2 * n + 1) / (n + 1)) (-n / (n + 1))).congr le_rfl (fun t => by rw [leg]; ring) fun l _ => ?_
    --> l : ℕ;  x✝ : l < M
    --> ⊢ (2 * ↑n + 1) / (↑n + 1) * stp (fun l => kd l n / (2 * ↑n + 1)) l + -↑n / (↑n + 1) * (kd l (n - 1) / (2 * ↑(n - 1) + 1)) = kd l (n + 1) / (2 * ↑(n + 1) + 1)
    simp only [stp, kd]
    --> ⊢ (2 * ↑n + 1) / (↑n + 1) * (((↑l + 1) * ((if l + 1 = n then 1 else 0) / (2 * ↑n + 1)) + ↑l * ((if l - 1 = n then 1 else 0) / (2 * ↑n + 1))) / (2 * ↑l + 1)) + -↑n / (↑n + 1) * ((if l = n - 1 then 1 else 0) / (2 * ↑(n - 1) + 1)) = (if l = n + 1 then 1 else 0) / (2 * ↑(n + 1) + 1)
    rcases n with _ | n <;> rcases l with _ | l <;> simp <;> split_ifs <;> first | omega | (subst_vars; push_cast; field_simp; try ring)
lemma eig_KL (n M) : Eig M (KL n) fun l => kd l n :=
  ((eig_leg n M).lin (eig_leg n M) (2 * n + 1) 0).congr le_rfl (by simp [KL]) fun l _ => by field_simp; /-> ⊢ kd l n * (2 * ↑n + 1 + 0) = (2 * ↑n + 1) * kd l n -/ ring

lemma zonal_poly (y : Space) (hy : ‖y‖ = 1) (l) : ∃ p ∈ Harm l, ∀ x, ‖x‖ = 1 → ev x p = leg l (inner ℝ x y) := by
  suffices ∃ p ∈ Harm l, ∃ q, Dy y p = (l : ℝ) • q ∧ (∑ k, y k • X k) * Dy y p - (2 * l - 1 : ℝ)⁻¹ • (R2 * Dy y (Dy y p)) = (l ^ 2 / (2 * l - 1) : ℝ) • p ∧
      ∀ x, ‖x‖ = 1 → ev x p = leg l (inner ℝ x y) ∧ ev x q = leg (l - 1) (inner ℝ x y) by
    --> this : ∃ p ∈ Harm l, ∃ q, Dy y p = ↑l • q ∧ (∑ k, y.ofLp k • X k) * Dy y p - (2 * ↑l - 1)⁻¹ • (R2 * Dy y (Dy y p)) = (↑l ^ 2 / (2 * ↑l - 1)) • p ∧ ∀ (x : Space), ‖x‖ = 1 → (ev x) p = leg l (inner ℝ x y) ∧ (ev x) q = leg (l - 1) (inner ℝ x y)
    obtain ⟨p, h, q, -, -, k⟩ := this; /-> p : Pl;  h : p ∈ Harm l;  q : Pl;  k : ∀ (x : Space), ‖x‖ = 1 → (ev x) p = leg l (inner ℝ x y) ∧ (ev x) q = leg (l - 1) (inner ℝ x y) -/ exact ⟨p, h, fun x hx => (k x hx).1⟩
  generalize eL : (∑ k, y k • X k : Pl) = L
  --> L : Pl;  eL : ∑ k, y.ofLp k • X k = L
  --> ⊢ ∃ p ∈ Harm l, ∃ q, Dy y p = ↑l • q ∧ L * Dy y p - … = (↑l ^ 2 / (2 * ↑l - 1)) • p ∧ …
  obtain ⟨D, hD⟩ : ∃ D : Derivation ℝ Pl Pl, ∀ p, Dy y p = D p := ⟨∑ k, y k • pderiv k, fun p => by simp [Dy, Fin.sum_univ_three]⟩
  have hL : D L = 1 := by
    have : D L = (‖y‖ ^ 2) • 1 := by rw [nsq3, ← hD, ← eL]; simp [Dy, Fin.sum_univ_three]; /-> ⊢ y.ofLp 0 • y.ofLp 0 • 1 + y.ofLp 1 • y.ofLp 1 • 1 + y.ofLp 2 • y.ofLp 2 • 1 = (y.ofLp 0 ^ 2 + y.ofLp 1 ^ 2 + y.ofLp 2 ^ 2) • 1 -/ module
    simpa [hy] using this
  have hR : D R2 = (2 : ℝ) • L := by rw [← hD, ← eL]; simp [Dy, Fin.sum_univ_three, pd_R2]; /-> ⊢ y.ofLp 0 • X 0 + y.ofLp 0 • X 0 + (y.ofLp 1 • X 1 + y.ofLp 1 • X 1) + (y.ofLp 2 • X 2 + y.ofLp 2 • X 2) = 2 • y.ofLp 0 • X 0 + 2 • y.ofLp 1 • X 1 + 2 • y.ofLp 2 • X 2 -/ module
  induction l with
  --> ⊢ ∃ p ∈ Harm 0, ∃ q, Dy y p = ↑0 • q ∧ L * Dy y p - (2 * ↑0 - 1)⁻¹ • (R2 * Dy y (Dy y p)) = (↑0 ^ 2 / (2 * ↑0 - 1)) • p ∧ ∀ (x : Space), ‖x‖ = 1 → (ev x) p = leg 0 (inner ℝ x y) ∧ (ev x) q = leg (0 - 1) (inner ℝ x y)
  | zero => exact ⟨1, ⟨isHomogeneous_one _ _, by simp [Lap]⟩, 1, by simp [Dy, leg]⟩
  | succ l ih =>
    --> ih : ∃ p ∈ Harm l, ∃ q, Dy y p = ↑l • q ∧ L * Dy y p - (2 * ↑l - 1)⁻¹ • (R2 * Dy y (Dy y p)) = (↑l ^ 2 / (2 * ↑l - 1)) • p ∧ ∀ (x : Space), ‖x‖ = 1 → (ev x) p = leg l (inner ℝ x y) ∧ (ev x) q = leg (l - 1) (inner ℝ x y)
    --> ⊢ ∃ p ∈ Harm (l + 1), ∃ q, Dy y p = ↑(l + 1) • q ∧ L * Dy y p - (2 * ↑(l + 1) - 1)⁻¹ • (R2 * Dy y (Dy y p)) = (↑(l + 1) ^ 2 / (2 * ↑(l + 1) - 1)) • p ∧ ∀ (x : Space), ‖x‖ = 1 → (ev x) p = leg (l + 1) (inner ℝ x y) ∧ (ev x) q = leg (l + 1 - 1) (inner ℝ x y)
    obtain ⟨p, h, q, h1, h2, k⟩ := ih
    --> p : Pl;  h : p ∈ Harm l;  q : Pl;  h1 : Dy y p = ↑l • q
    --> h2 : L * Dy y p - (2 * ↑l - 1)⁻¹ • (R2 * Dy y (Dy y p)) = (↑l ^ 2 / (2 * ↑l - 1)) • p
    --> k : ∀ (x : Space), ‖x‖ = 1 → (ev x) p = leg l (inner ℝ x y) ∧ (ev x) q = leg (l - 1) (inner ℝ x y)
    have hU : Up l y p = L * p - (2 * l + 1 : ℝ)⁻¹ • (R2 * D p) := by
      rw [← hD, ← eL]; simp only [Up, Dy, Fin.sum_univ_three, smul_eq_C_mul]; /-> ⊢ C (y.ofLp 0) * (X 0 * p - C (2 * ↑l + 1)⁻¹ * (R2 * (pderiv 0) p)) + C (y.ofLp 1) * (X 1 * p - C (2 * ↑l + 1)⁻¹ * (R2 * (pderiv 1) p)) + C (y.ofLp 2) * (X 2 * p - C (2 * ↑l + 1)⁻¹ * (R2 * (pderiv 2) p)) = (C (y.ofLp 0) * X 0 + C (y.ofLp 1) * X 1 + C (y.ofLp 2) * X 2) * p - C (2 * ↑l + 1)⁻¹ * (R2 * (C (y.ofLp 0) * (pderiv 0) p + C (y.ofLp 1) * (pderiv 1) p + C (y.ofLp 2) * (pderiv 2) p)) -/ ring
    have h0 : (2 * l - 1 : ℝ) ≠ 0 := fun h => by have : 2 * l = 1 := (by exact_mod_cast sub_eq_zero.1 h); /-> h : 2 * ↑l - 1 = 0  ⊢ False -/ omega
    simp only [hD] at h1 h2 ⊢
    --> h1 : D p = ↑l • q;  h2 : L * D p - (2 * ↑l - 1)⁻¹ • (R2 * D (D p)) = (↑l ^ 2 / (2 * ↑l - 1)) • p
    --> ⊢ ∃ p ∈ Harm (l + 1), ∃ q, D p = ↑(l + 1) • q ∧ L * D p - (2 * ↑(l + 1) - 1)⁻¹ • (R2 * D (D p)) = … ∧ …
    have h3 : R2 * D (D p) = (2 * l - 1 : ℝ) • (L * D p) - (l ^ 2 : ℝ) • p := by
      rw [sub_eq_iff_eq_add.1 h2]; match_scalars <;> field_simp; /-> ⊢ 0 = ↑l ^ 2 * (1 - 1) -/ ring
    have e : D (((2 * l + 1) / (l + 1) : ℝ) • Up l y p) = ((l + 1 : ℕ) : ℝ) • p := by
      simp only [hU, D.map_smul, map_sub, D.leibniz, smul_eq_mul, hL, hR, h3, mul_one]
      --> ⊢ ((2 * ↑l + 1) / (↑l + 1)) • (L * D p + p - (2 * ↑l + 1)⁻¹ • ((2 * ↑l - 1) • (L * D p) - ↑l ^ 2 • p + D p * 2 • L)) = ↑(l + 1) • p
      rw [mul_smul_comm, mul_comm (D p)]
      --> ⊢ ((2 * ↑l + 1) / (↑l + 1)) • (L * D p + p - (2 * ↑l + 1)⁻¹ • (… + 2 • (L * D p))) = ↑(l + 1) • p
      match_scalars <;> field_simp <;> ring
    refine ⟨_, Submodule.smul_mem _ _ (harm_Up h y), p, e, ?_, fun x hx => ⟨?_, (k x hx).1⟩⟩
    --> ⊢ L * D (((2 * ↑l + 1) / (↑l + 1)) • Up l y p) - (2 * ↑(l + 1) - 1)⁻¹ • (R2 * D (D (((2 * ↑l + 1) / (↑l + 1)) • Up l y p))) = (↑(l + 1) ^ 2 / (2 * ↑(l + 1) - 1)) • ((2 * ↑l + 1) / (↑l + 1)) • Up l y p
    · rw [e, hU, show (2 * (l + 1 : ℕ) - 1 : ℝ) = 2 * l + 1 by push_cast; ring]; rw [D.map_smul, mul_smul_comm, mul_smul_comm]; /-> ⊢ ↑(l + 1) • (L * p) - (2 * ↑l + 1)⁻¹ • ↑(l + 1) • (R2 * D p) = (↑(l + 1) ^ 2 / (2 * ↑l + 1)) • ((2 * ↑l + 1) / (↑l + 1)) • (L * p - (2 * ↑l + 1)⁻¹ • (R2 * D p)) -/ match_scalars <;> field_simp
    --> x : Space;  hx : ‖x‖ = 1  ⊢ (ev x) (((2 * ↑l + 1) / (↑l + 1)) • Up l y p) = leg (l + 1) (inner ℝ x y)
    · rw [map_smul, ev_Up, hD, h1, map_smul, (k x hx).1, (k x hx).2, leg, hx]; simp only [smul_eq_mul]; /-> ⊢ (2 * ↑l + 1) / (↑l + 1) * (inner ℝ x y * leg l (inner ℝ x y) - 1 ^ 2 * (↑l * leg (l - 1) (inner ℝ x y)) / (2 * ↑l + 1)) = ((2 * ↑l + 1) * inner ℝ x y * leg l (inner ℝ x y) - ↑l * leg (l - 1) (inner ℝ x y)) / (↑l + 1) -/ field_simp

lemma exists_Y (l) : ∃ (n : ℕ) (Y : ℕ → Pl), (∀ m, Y m ∈ Harm l) ∧ (∀ m < n, ∀ k < n, Av (fun x => ev x (Y m) * ev x (Y k)) = kd m k) ∧
    ∀ p ∈ Harm l, p = ∑ m ∈ range n, Av (fun x => ev x (Y m) * ev x p) • Y m := by
  have : Module.Finite ℝ (Harm l) := Submodule.finiteDimensional_of_le (S₂ := restrictTotalDegree (Fin 3) ℝ l)
    fun p h => (mem_restrictTotalDegree _ _ _).2 h.1.totalDegree_le
  let c : InnerProductSpace.Core ℝ (Harm l) := {
    inner := fun p q => Av fun x => ev x p.1 * ev x q.1
    conj_inner_symm := fun p q => by simp [mul_comm]
    re_inner_nonneg := fun p => mul_nonneg (by positivity) (integral_nonneg fun _ => mul_self_nonneg _)
    add_left := fun p q r => by simpa [add_mul] using Av_lin (f := fun x => ev x p.1 * ev x r.1) (g := fun x => ev x q.1 * ev x r.1) (by fun_prop) (by fun_prop) 1 1
    smul_left := fun p q r => by simp [mul_assoc, Av_mul]
    definite := fun p h => by
      --> p : ↥(Harm l);  h : (Av fun x => (ev x) ↑p * (ev x) ↑p) = 0  ⊢ p = 0
      have k := polar (fun r => (r ^ l * Real.exp (-1 * r ^ 2)) ^ 2) fun x => ev x p.1 * ev x p.1
      --> k : ∫ (x : Space), (‖x‖ ^ l * Real.exp (-1 * ‖x‖ ^ 2)) ^ 2 * ((ev (nrm x)) ↑p * (ev (nrm x)) ↑p) = (4 * Real.pi * Av fun x => (ev x) ↑p * (ev x) ↑p) * ∫ (r : ℝ) in Set.Ioi 0, r ^ 2 * (r ^ l * Real.exp (-1 * r ^ 2)) ^ 2
      rw [h, mul_zero, zero_mul] at k
      --> k : ∫ (x : Space), (‖x‖ ^ l * Real.exp (-1 * ‖x‖ ^ 2)) ^ 2 * ((ev (nrm x)) ↑p * (ev (nrm x)) ↑p) = 0
      have a1 : (1 / 50 : ℝ) ≤ 1 := by norm_num
      have : ‖PG 1 p.1‖ ^ 2 = 0 := by
        rw [← (Sf.hi _).2, ← k]; congr 1; ext x; dsimp only
        --> x : Space
        --> ⊢ ‖((PG 1) ↑p) x‖ ^ 2 = (‖x‖ ^ l * Real.exp (-1 * ‖x‖ ^ 2)) ^ 2 * ((ev (nrm x)) ↑p * (ev (nrm x)) ↑p)
        rw [PG_apply a1, Ga, ← Complex.ofReal_mul, Complex.norm_real, Real.norm_eq_abs, sq_abs, ev_nrm p.2.1 x]; /-> ⊢ (‖x‖ ^ l * (ev (nrm x)) ↑p * Real.exp (-1 * ‖x‖ ^ 2)) ^ 2 = … -/ ring
      have : PG 1 p.1 = 0 := by simpa using this
      refine Subtype.ext (MvPolynomial.funext fun x => ?_)
      --> x : Fin 3 → ℝ  ⊢ (eval x) ↑p = (eval x) ↑0
      have := DFunLike.congr_fun this (WithLp.toLp 2 x)
      --> this : ((PG 1) ↑p) (WithLp.toLp 2 x) = 0 (WithLp.toLp 2 x)
      simpa [PG_apply a1, Ga, ev] using this }
  letI := c.toNormedAddCommGroup
  letI : InnerProductSpace ℝ (Harm l) := InnerProductSpace.ofCore c.toCore
  obtain ⟨n, ⟨b⟩⟩ : ∃ n, Nonempty (OrthonormalBasis (Fin n) ℝ (Harm l)) := ⟨_, ⟨stdOrthonormalBasis ℝ (Harm l)⟩⟩
  refine ⟨n, fun m => if h : m < n then (b ⟨m, h⟩).1 else 0, fun m => by dsimp only; split <;> simp, fun m hm k hk => ?_, fun p hp => ?_⟩
  --> m : ℕ;  hm : m < n;  k : ℕ;  hk : k < n
  --> ⊢ (Av fun x => (ev x) ((fun m => if h : m < n then ↑(b ⟨m, h⟩) else 0) m) * (ev x) ((fun m => if h : m < n then ↑(b ⟨m, h⟩) else 0) k)) = kd m k
  · simp only [hm, hk, dite_true]; /-> ⊢ (Av fun x => (ev x) ↑(b ⟨m, ⋯⟩) * (ev x) ↑(b ⟨k, ⋯⟩)) = kd m k -/ exact (orthonormal_iff_ite.1 b.orthonormal ⟨m, hm⟩ ⟨k, hk⟩).trans (by simp [kd])
  --> p : Pl;  hp : p ∈ Harm l
  --> ⊢ p = ∑ m ∈ range n, (Av fun x => (ev x) ((fun m => if h : m < n then ↑(b ⟨m, h⟩) else 0) m) * (ev x) p) • (fun m => if h : m < n then ↑(b ⟨m, h⟩) else 0) m
  · rw [sum_range]
    --> ⊢ p = ∑ i, (Av fun x => (ev x) (… ↑i) * (ev x) p) • … ↑i
    have := congrArg Subtype.val (b.sum_repr' ⟨p, hp⟩).symm
    --> this : ↑⟨p, hp⟩ = ↑(∑ i, inner ℝ (b i) ⟨p, hp⟩ • b i)
    refine this.trans ?_
    --> ⊢ ↑(∑ i, inner ℝ (b i) ⟨p, hp⟩ • b i) = …
    rw [Submodule.coe_sum]; refine sum_congr rfl fun m _ => ?_
    --> m : Fin n;  x✝ : m ∈ univ
    --> ⊢ ↑(inner ℝ (b m) ⟨p, hp⟩ • b m) = (Av fun x => (ev x) (… ↑m) * (ev x) p) • … ↑m
    simp only [m.2, dite_true]; /-> ⊢ ↑(inner ℝ (b m) ⟨p, hp⟩ • b m) = (Av fun x => (ev x) ↑(b ⟨↑m, ⋯⟩) * (ev x) p) • ↑(b ⟨↑m, ⋯⟩) -/ rfl
def nY (l : ℕ) : ℕ := (exists_Y l).choose
abbrev Ix := Σ _ : ℕ, ℕ
def YP (i : Ix) : Pl := (exists_Y i.1).choose_spec.choose i.2
def YY (i : Ix) (x : Space) : ℝ := ev x (YP i)
@[fun_prop] lemma YY_cont (i) : Continuous (YY i) := ev_cont _
lemma YP_harm (i : Ix) : YP i ∈ Harm i.1 := (exists_Y i.1).choose_spec.choose_spec.1 _
lemma YP_span (h : p ∈ Harm l) : p = ∑ m ∈ range (nY l), Av (fun x => YY ⟨l, m⟩ x * ev x p) • YP ⟨l, m⟩ :=
  (exists_Y l).choose_spec.choose_spec.2.2 p h
def CH (L : ℕ) : Finset Ix := (range L).sigma fun l => range (nY l)
lemma mem_CH {L} {i : Ix} : i ∈ CH L ↔ i.1 < L ∧ i.2 < nY i.1 := by simp [CH]
lemma addition (l) {x y : Space} (hx : ‖x‖ = 1) (hy : ‖y‖ = 1) : ∑ m ∈ range (nY l), YY ⟨l, m⟩ x * YY ⟨l, m⟩ y = KL l (inner ℝ x y) := by
  obtain ⟨p, h, k⟩ := zonal_poly y hy l
  --> p : Pl;  h : p ∈ Harm l;  k : ∀ (x : Space), ‖x‖ = 1 → (ev x) p = leg l (inner ℝ x y)
  rw [KL, ← k x hx, YP_span h, map_sum, mul_sum]; refine sum_congr rfl fun m _ => ?_
  --> m : ℕ;  x✝ : m ∈ range (nY l)
  --> ⊢ YY ⟨l, m⟩ x * YY ⟨l, m⟩ y = (2 * ↑l + 1) * (ev x) ((Av fun x => YY ⟨l, m⟩ x * (ev x) p) • YP ⟨l, m⟩)
  rw [Av_congr (g := fun x => leg l (inner ℝ x y) * ev x (YP ⟨l, m⟩)) fun x hx => by rw [k x hx, mul_comm, YY],
    (eig_leg l (l + 1)).2 l (by omega) _ (YP_harm ⟨l, m⟩) y hy]
  --> ⊢ YY ⟨l, m⟩ x * YY ⟨l, m⟩ y = (2 * ↑l + 1) * (ev x) (((fun l_1 => kd l_1 l / (2 * ↑l + 1)) l * (ev y) (YP ⟨l, m⟩)) • YP ⟨l, m⟩)
  simp [kd, YY]; /-> ⊢ (ev x) (YP ⟨l, m⟩) * (ev y) (YP ⟨l, m⟩) = (2 * ↑l + 1) * ((2 * ↑l + 1)⁻¹ * (ev y) (YP ⟨l, m⟩) * (ev x) (YP ⟨l, m⟩)) -/ field_simp
lemma YY_orth {L} {i j : Ix} (hi : i ∈ CH L) (hj : j ∈ CH L) : Av (fun x => YY i x * YY j x) = if i = j then 1 else 0 := by
  obtain ⟨l, m⟩ := i; obtain ⟨k, n⟩ := j
  --> l m : ℕ;  hi : ⟨l, m⟩ ∈ CH L;  k n : ℕ;  hj : ⟨k, n⟩ ∈ CH L
  --> ⊢ (Av fun x => YY ⟨l, m⟩ x * YY ⟨k, n⟩ x) = if ⟨l, m⟩ = ⟨k, n⟩ then 1 else 0
  have o : ∀ m < nY l, ∀ n < nY l, Av (fun x => YY ⟨l, m⟩ x * YY ⟨l, n⟩ x) = kd m n := (exists_Y l).choose_spec.choose_spec.2.1
  have hm := (mem_CH.1 hi).2
  --> hm : ⟨l, m⟩.snd < nY ⟨l, m⟩.fst
  by_cases h : l = k
  --> h : l = k
  · subst h; rw [o m hm n (mem_CH.1 hj).2]; /-> hj : ⟨l, n⟩ ∈ CH L  ⊢ kd m n = if ⟨l, m⟩ = ⟨l, n⟩ then 1 else 0 -/ simp [kd]
  --> h : ¬l = k
  have hs : ∀ (c : ℕ → ℝ) j, Av (fun x => (∑ a ∈ range (nY l), YY ⟨l, a⟩ x * c a) * YY j x) = ∑ a ∈ range (nY l), c a * Av fun x => YY ⟨l, a⟩ x * YY j x := by
    intro c j; simp only [← Av_mul]; simp only [Av, sum_mul]
    --> c : ℕ → ℝ
    --> ⊢ (4 * Real.pi)⁻¹ * ∫ (w : ↑(Metric.sphere 0 1)), ∑ i ∈ range (nY l), YY ⟨l, i⟩ ↑w * c i * YY j ↑w ∂volume.toSphere = ∑ x ∈ range (nY l), (4 * Real.pi)⁻¹ * ∫ (w : ↑(Metric.sphere 0 1)), c x * (YY ⟨l, x⟩ ↑w * YY j ↑w) ∂volume.toSphere
    rw [integral_finset_sum _ fun a _ => Av_int (f := fun x => YY ⟨l, a⟩ x * c a * YY j x) (by fun_prop), mul_sum]
    --> ⊢ ∑ i ∈ range (nY l), (4 * Real.pi)⁻¹ * ∫ (a : ↑(Metric.sphere 0 1)), YY ⟨l, i⟩ ↑a * c i * YY j ↑a ∂volume.toSphere = …
    simp only [mul_assoc, mul_left_comm]
  have := hs (fun a => Av fun x => YY ⟨l, a⟩ x * YY ⟨k, n⟩ x) ⟨l, m⟩
  --> this : (Av fun x => (∑ a ∈ range (nY l), YY ⟨l, a⟩ x * Av fun x => YY ⟨l, a⟩ x * YY ⟨k, n⟩ x) * YY ⟨l, m⟩ x) = ∑ a ∈ range (nY l), (Av fun x => YY ⟨l, a⟩ x * YY ⟨k, n⟩ x) * Av fun x => YY ⟨l, a⟩ x * YY ⟨l, m⟩ x
  rw [sum_congr rfl fun a ha => by rw [o a (mem_range.1 ha) m hm], Av_congr (g := fun _ => 0), Av_const] at this
  --> this : 0 = ∑ a ∈ range (nY l), (Av fun x => YY ⟨l, a⟩ x * YY ⟨k, n⟩ x) * kd a m
  · simpa [kd, hm, h] using this.symm
  --> this : … = ∑ a ∈ range (nY l), … * kd a m
  --> ⊢ ∀ (x : Space), ‖x‖ = 1 → (∑ a ∈ range (nY l), YY ⟨l, a⟩ x * Av fun x => YY ⟨l, a⟩ x * YY ⟨k, n⟩ x) * YY ⟨l, m⟩ x = 0
  intro y hy
  --> y : Space;  hy : ‖y‖ = 1
  --> ⊢ (∑ a ∈ range (nY l), YY ⟨l, a⟩ y * Av fun x => YY ⟨l, a⟩ x * YY ⟨k, n⟩ x) * YY ⟨l, m⟩ y = 0
  rw [← hs, Av_congr (g := fun x => KL l (inner ℝ x y) * ev x (YP ⟨k, n⟩)) fun x hx => by rw [addition l hx hy, YY],
    (eig_KL l (k + 1)).2 k (by omega) _ (YP_harm ⟨k, n⟩) y hy]
  --> ⊢ (fun l_1 => kd l_1 l) k * (ev y) (YP ⟨k, n⟩) * YY ⟨l, m⟩ y = 0
  simp [kd, Ne.symm h]
lemma addition' (L) (c : ℕ → ℝ) {x y : Space} (hx : ‖x‖ = 1) (hy : ‖y‖ = 1) :
    ∑ i ∈ CH L, c i.1 * (YY i x * YY i y) = ∑ l ∈ range L, c l * KL l (inner ℝ x y) := by
  simp only [CH, sum_sigma, ← mul_sum, addition _ hx hy]

lemma design0 {ι : Type} [Fintype ι] (f : Space → ι → ℝ) (hf : Continuous f) :
    ∃ (n : ℕ) (w : Fin n → ℝ) (p : Fin n → Space), (∀ a, 0 ≤ w a) ∧ (∀ a, ‖p a‖ = 1) ∧ ∀ i, ∑ a, w a * f (p a) i = Av fun x => f x i := by
  let S := Metric.sphere (0 : Space) 1
  let K := ⋃ n ∈ Set.Iic (Module.finrank ℝ (ι → ℝ) + 1), (fun q : (Fin n → ℝ) × (Fin n → Space) => ∑ a, q.1 a • f (q.2 a)) '' (stdSimplex ℝ (Fin n) ×ˢ Set.univ.pi fun _ => S)
  have hK : IsClosed K := (Set.finite_Iic _).isClosed_biUnion fun n _ =>
    (((isCompact_stdSimplex ℝ _).prod (isCompact_univ_pi fun _ => isCompact_sphere _ _)).image (by fun_prop)).isClosed
  have h1 : convexHull ℝ (f '' S) ⊆ K := by
    intro v hv
    --> v : ι → ℝ;  hv : v ∈ (convexHull ℝ) (f '' S)  ⊢ v ∈ K
    obtain ⟨κ, _, z, w, hz, ha, w0, w1, rfl⟩ := eq_pos_convex_span_of_mem_convexHull hv
    --> κ : Type;  w✝ : Fintype κ;  z : κ → ι → ℝ;  w : κ → ℝ;  hz : Set.range z ⊆ f '' S
    --> ha : AffineIndependent ℝ z;  w0 : ∀ (i : κ), 0 < w i;  w1 : ∑ i, w i = 1
    --> hv : ∑ i, w i • z i ∈ (convexHull ℝ) (f '' S)  ⊢ ∑ i, w i • z i ∈ K
    choose p hp e using fun a => hz (Set.mem_range_self a)
    --> p : κ → Space;  hp : ∀ (a : κ), p a ∈ S;  e : ∀ (a : κ), f (p a) = z a
    let q := (Fintype.equivFin κ).symm
    refine Set.mem_biUnion (x := Fintype.card κ) (ha.card_le_finrank_succ.trans (Nat.succ_le_succ (Submodule.finrank_le _)))
      ⟨(w ∘ q, p ∘ q), ⟨⟨fun _ => (w0 _).le, (q.sum_comp w).trans w1⟩, fun _ _ => hp _⟩, ?_⟩
    --> ⊢ (fun q => ∑ a, q.1 a • f (q.2 a)) (w ∘ ⇑q, p ∘ ⇑q) = ∑ i, w i • z i
    simp only [Function.comp, e]; /-> ⊢ ∑ x, w (q x) • z (q x) = ∑ i, w i • z i -/ exact q.sum_comp fun a => w a • z a
  have hI : Integrable (fun w : S => f w.1) (volume : Measure Space).toSphere := (hf.comp continuous_subtype_val).integrable_of_hasCompactSupport (.of_compactSpace _)
  have : NeZero (volume : Measure Space).toSphere := ⟨Measure.toSphere_ne_zero _⟩
  have := closure_minimal h1 hK ((convex_convexHull ℝ (f '' S)).closure.average_mem isClosed_closure
    (.of_forall fun w : S => subset_closure (subset_convexHull _ _ (Set.mem_image_of_mem f w.2))) hI)
  --> this : ⨍ (x : ↑S), f ↑x ∂volume.toSphere ∈ K
  obtain ⟨n, -, ⟨w, p⟩, ⟨hw, hp⟩, e⟩ := Set.mem_iUnion₂.1 this
  --> n : ℕ;  w : Fin n → ℝ;  p : Fin n → Space
  --> e : (fun q => ∑ a, q.1 a • f (q.2 a)) (w, p) = ⨍ (x : ↑S), f ↑x ∂volume.toSphere
  --> hw : (w, p).1 ∈ stdSimplex ℝ (Fin n);  hp : (w, p).2 ∈ Set.univ.pi fun x => S
  refine ⟨n, w, p, hw.1, fun a => by simpa [S] using hp a trivial, fun i => ?_⟩
  --> i : ι
  have := congrFun e i
  --> this : (fun q => ∑ a, q.1 a • f (q.2 a)) (w, p) i = (⨍ (x : ↑S), f ↑x ∂volume.toSphere) i
  rw [average_eq, sph_vol, Pi.smul_apply, eval_integral (fun i => hI.eval i)] at this
  --> this : (fun q => ∑ a, q.1 a • f (q.2 a)) (w, p) i = (4 * Real.pi)⁻¹ • ∫ (x : ↑S), f (↑x) i ∂volume.toSphere
  simpa [Av] using this

structure Design (M : ℕ) where
  n : ℕ
  w : Fin n → ℝ
  p : Fin n → Space
  w0 : ∀ a, 0 ≤ w a
  p1 : ∀ a, ‖p a‖ = 1
  orth : ∀ i ∈ CH M, ∀ j ∈ CH M, ∑ a, w a * (YY i (p a) * YY j (p a)) = if i = j then 1 else 0
  tri : ∀ L < M, ∀ l < M, ∀ i ∈ CH M, ∀ y, ‖y‖ = 1 →
    ∑ a, w a * (KL L (inner ℝ (p a) y) * KL l (inner ℝ (p a) y) * YY i (p a)) = Av fun x => KL L (inner ℝ x y) * KL l (inner ℝ x y) * YY i x
lemma design (M) : Nonempty (Design M) := by
  obtain ⟨n, w, p, w0, p1, h⟩ := design0 (ι := CH M × CH M × Option (CH M)) (fun x i => YY i.1 x * YY i.2.1 x * i.2.2.elim 1 fun k => YY k x)
    (continuous_pi fun ⟨i, j, k⟩ => by cases k <;> simp <;> fun_prop)
  --> n : ℕ;  w : Fin n → ℝ;  p : Fin n → Space;  w0 : ∀ (a : Fin n), 0 ≤ w a
  --> p1 : ∀ (a : Fin n), ‖p a‖ = 1
  --> h : ∀ (i : ↥(CH M) × ↥(CH M) × Option ↥(CH M)), ∑ a, w a * (YY (↑i.1) (p a) * YY (↑i.2.1) (p a) * i.2.2.elim 1 fun k => YY (↑k) (p a)) = Av fun x => YY (↑i.1) x * YY (↑i.2.1) x * i.2.2.elim 1 fun k => YY (↑k) x
  refine ⟨n, w, p, w0, p1, fun i hi j hj => ?_, fun L hL l hl i hi y hy => ?_⟩
  --> i : Ix;  hi : i ∈ CH M;  j : Ix;  hj : j ∈ CH M
  --> ⊢ ∑ a, w a * (YY i (p a) * YY j (p a)) = if i = j then 1 else 0
  · rw [← YY_orth hi hj]; /-> ⊢ ∑ a, w a * (YY i (p a) * YY j (p a)) = Av fun x => YY i x * YY j x -/ simpa using h (⟨i, hi⟩, ⟨j, hj⟩, none)
  --> L : ℕ;  hL : L < M;  l : ℕ;  hl : l < M;  i : Ix;  hi : i ∈ CH M;  y : Space;  hy : ‖y‖ = 1
  --> ⊢ ∑ a, w a * (KL L (inner ℝ (p a) y) * KL l (inner ℝ (p a) y) * YY i (p a)) = Av fun x => KL L (inner ℝ x y) * KL l (inner ℝ x y) * YY i x
  have e : ∀ x, ‖x‖ = 1 → KL L (inner ℝ x y) * KL l (inner ℝ x y) * YY i x =
      ∑ m ∈ range (nY L) ×ˢ range (nY l), YY ⟨L, m.1⟩ y * YY ⟨l, m.2⟩ y * (YY ⟨L, m.1⟩ x * YY ⟨l, m.2⟩ x * YY i x) := by
    intro x hx; rw [← addition L hx hy, ← addition l hx hy, sum_mul_sum, ← sum_product', sum_mul]; /-> x : Space;  hx : ‖x‖ = 1  ⊢ ∑ i_1 ∈ range (nY L) ×ˢ range (nY l), YY ⟨L, i_1.1⟩ x * YY ⟨L, i_1.1⟩ y * (YY ⟨l, i_1.2⟩ x * YY ⟨l, i_1.2⟩ y) * YY i x = … -/ exact sum_congr rfl fun _ _ => by ring
  rw [Av_congr e, Av, integral_finset_sum _ fun m _ => (Av_int (f := fun x => YY ⟨L, m.1⟩ x * YY ⟨l, m.2⟩ x * YY i x) (by fun_prop)).const_mul _]
  --> ⊢ … = (4 * Real.pi)⁻¹ * ∑ i_1 ∈ range (nY L) ×ˢ range (nY l), ∫ (a : ↑(Metric.sphere 0 1)), YY ⟨L, i_1.1⟩ y * YY ⟨l, i_1.2⟩ y * (YY ⟨L, i_1.1⟩ ↑a * YY ⟨l, i_1.2⟩ ↑a * YY i ↑a) ∂volume.toSphere
  simp only [e _ (p1 _), mul_sum]; rw [sum_comm]; refine sum_congr rfl fun m hm => ?_
  --> m : ℕ × ℕ;  hm : m ∈ range (nY L) ×ˢ range (nY l)
  --> ⊢ ∑ x, w x * (YY ⟨L, m.1⟩ y * YY ⟨l, m.2⟩ y * (YY ⟨L, m.1⟩ (p x) * YY ⟨l, m.2⟩ (p x) * YY i (p x))) = (4 * Real.pi)⁻¹ * ∫ (a : ↑(Metric.sphere 0 1)), YY ⟨L, m.1⟩ y * YY ⟨l, m.2⟩ y * (YY ⟨L, m.1⟩ ↑a * YY ⟨l, m.2⟩ ↑a * YY i ↑a) ∂volume.toSphere
  simp only [mem_product, mem_range] at hm
  --> hm : m.1 < nY L ∧ m.2 < nY l
  have := h (⟨⟨L, m.1⟩, mem_CH.2 ⟨hL, hm.1⟩⟩, ⟨⟨l, m.2⟩, mem_CH.2 ⟨hl, hm.2⟩⟩, some ⟨i, hi⟩)
  --> this : ∑ a, w a * (YY (↑(⟨⟨L, m.1⟩, ⋯⟩, ⟨⟨l, m.2⟩, ⋯⟩, some ⟨i, hi⟩).1) (p a) * YY (↑(⟨⟨L, m.1⟩, ⋯⟩, ⟨⟨l, m.2⟩, ⋯⟩, some ⟨i, hi⟩).2.1) (p a) * (⟨⟨L, m.1⟩, ⋯⟩, ⟨⟨l, m.2⟩, ⋯⟩, some ⟨i, hi⟩).2.2.elim 1 fun k => YY (↑k) (p a)) = Av fun x => YY (↑(⟨⟨L, m.1⟩, ⋯⟩, ⟨⟨l, m.2⟩, ⋯⟩, some ⟨i, hi⟩).1) x * YY (↑(⟨⟨L, m.1⟩, ⋯⟩, ⟨⟨l, m.2⟩, ⋯⟩, some ⟨i, hi⟩).2.1) x * (⟨⟨L, m.1⟩, ⋯⟩, ⟨⟨l, m.2⟩, ⋯⟩, some ⟨i, hi⟩).2.2.elim 1 fun k => YY (↑k) x
  simp only [mul_left_comm (w _) (_ * YY _ y), ← mul_sum, integral_const_mul]
  --> ⊢ YY ⟨L, m.1⟩ y * YY ⟨l, m.2⟩ y * ∑ i_1, w i_1 * (YY ⟨L, m.1⟩ (p i_1) * YY ⟨l, m.2⟩ (p i_1) * YY i (p i_1)) = (4 * Real.pi)⁻¹ * (YY ⟨L, m.1⟩ y * YY ⟨l, m.2⟩ y * ∫ (a : ↑(Metric.sphere 0 1)), YY ⟨L, m.1⟩ ↑a * YY ⟨l, m.2⟩ ↑a * YY i ↑a ∂volume.toSphere)
  rw [mul_left_comm]; /-> ⊢ … = YY ⟨L, m.1⟩ y * YY ⟨l, m.2⟩ y * ((4 * Real.pi)⁻¹ * …) -/ exact congrArg _ this
end Sol
end
end

/-! ## Os -/
section
noncomputable section
namespace Sol
open MeasureTheory Finset ComplexConjugate

lemma Sf.memLp (u : Sf) : MemLp u 2 := (memLp_two_iff_integrable_sq_norm u.cont.aestronglyMeasurable).2 u.kk.intsq
def Sf.lp (u : Sf) : Lp ℂ 2 (volume : Measure Space) := u.memLp.toLp _
lemma Sf.lp_inner (u : Sf) (f : Lp ℂ 2 (volume : Measure Space)) : inner ℂ u.lp f = ∫ x, conj (u x) * f x := by
  rw [L2.inner_def]; refine integral_congr_ae ?_
  --> ⊢ (fun a => inner ℂ (↑↑u.lp a) (↑↑f a)) =ᵐ[volume] fun x => (starRingEnd ℂ) (u x) * ↑↑f x
  filter_upwards [u.memLp.coeFn_toLp] with x h; /-> x : Space;  h : ↑↑(MemLp.toLp ⇑u ⋯) x = u x  ⊢ inner ℂ (↑↑u.lp x) (↑↑f x) = (starRingEnd ℂ) (u x) * ↑↑f x -/ simp [Sf.lp, h, mul_comm]
lemma Sf.lp_lp (u v : Sf) : inner ℂ u.lp v.lp = inner ℂ u v := by
  rw [Sf.lp_inner]; refine integral_congr_ae ?_
  --> ⊢ (fun x => (starRingEnd ℂ) (u x) * ↑↑v.lp x) =ᵐ[volume] fun x => (starRingEnd ℂ) (u x) * v x
  filter_upwards [v.memLp.coeFn_toLp] with x h; /-> x : Space;  h : ↑↑(MemLp.toLp ⇑v ⋯) x = v x  ⊢ (starRingEnd ℂ) (u x) * ↑↑v.lp x = (starRingEnd ℂ) (u x) * v x -/ simp [Sf.lp, h]
lemma fourier_inj {F : Space → ℂ} (hF : Integrable F) (h : ∀ y, FourierTransform.fourier F y = 0) : ∀ᵐ x, F x = 0 := …  -- left out, as it's proved elsewhere
lemma complete (K : Submodule ℂ Sf) (g : Sf) (hg : g ∈ K) (g0 : ∀ x, g x ≠ 0) (hK : ∀ k, ∀ u ∈ K, XX k u ∈ K)
    (f : Lp ℂ 2 (volume : Measure Space)) (hf : ∀ u ∈ K, inner ℂ (Sf.lp u) f = 0) : f = 0 := by
  have hI : ∀ c : ℝ, Integrable fun x => Real.exp (c * ‖x‖) * ‖conj (g x) * f x‖ := by
    intro c
    --> c : ℝ
    obtain ⟨C, L, C0, h⟩ := g.sc.gr
    --> C L : ℝ;  C0 : 0 ≤ C;  h : ∀ (x : Space), ‖g x‖ ≤ C * Real.exp (L * ‖x‖ - 1 / 50 * ‖x‖ ^ 2)
    have k : KK fun x => (Real.exp (c * ‖x‖) : ℝ) * g x := ⟨Continuous.measurable (by fun_prop), C * Real.exp (25 * (c + L) ^ 2), fun x => by
      --> x : Space  ⊢ ‖(fun x => ↑(Real.exp (c * ‖x‖)) * g x) x‖ ≤ C * Real.exp (25 * (c + L) ^ 2) * Env.env x
      rw [norm_mul, Complex.norm_real, Real.norm_of_nonneg (Real.exp_pos _).le]
      --> ⊢ Real.exp (c * ‖x‖) * ‖g x‖ ≤ C * Real.exp (25 * (c + L) ^ 2) * Env.env x
      refine (mul_le_mul_of_nonneg_left (h x) (Real.exp_pos _).le).trans ?_
      --> ⊢ Real.exp (c * ‖x‖) * (C * Real.exp (L * ‖x‖ - 1 / 50 * ‖x‖ ^ 2)) ≤ C * Real.exp (25 * (c + L) ^ 2) * Env.env x
      rw [env1, mul_assoc C, mul_left_comm, ← Real.exp_add, ← Real.exp_add]; gcongr C * Real.exp ?_; /-> ⊢ c * ‖x‖ + (L * ‖x‖ - 1 / 50 * ‖x‖ ^ 2) ≤ 25 * (c + L) ^ 2 + -(1 / 100) * ‖x‖ ^ 2 -/ nlinarith [sq_nonneg (50 * (c + L) - ‖x‖)]⟩
    refine (((memLp_two_iff_integrable_sq_norm k.1.aestronglyMeasurable).2 k.intsq).integrable_mul (Lp.memLp f)).norm.congr (.of_forall fun x => ?_)
    --> x : Space  ⊢ (fun a => ‖((fun x => ↑(Real.exp (c * ‖x‖)) * g x) * ↑↑f) a‖) x = … x
    simp only [Pi.mul_apply, norm_mul, Complex.norm_real, Real.norm_of_nonneg (Real.exp_pos _).le, Complex.norm_conj, mul_assoc]
  have hM : AEStronglyMeasurable (fun x => conj (g x) * f x) := (Continuous.aestronglyMeasurable (by fun_prop)).mul (Lp.aestronglyMeasurable f)
  refine Lp.eq_zero_iff_ae_eq_zero.2 ((fourier_inj ((integrable_norm_iff hM).1 (by simpa using hI 0)) fun y => ?_).mono fun x h => by simpa [g0] using h)
  --> y : Space  ⊢ FourierTransform.fourier (fun x => (starRingEnd ℂ) (g x) * ↑↑f x) y = 0
  let z := fun x : Space => ((-2 * Real.pi * inner ℝ x y : ℝ) : ℂ) * Complex.I
  have hz : ∀ n : ℕ, ∃ u ∈ K, ∀ x, conj (u x) = z x ^ n * conj (g x) := by
    intro n; induction n with
    --> ⊢ ∃ u ∈ K, ∀ (x : Space), (starRingEnd ℂ) (u x) = z x ^ 0 * (starRingEnd ℂ) (g x)
    | zero => exact ⟨g, hg, by simp⟩
    | succ n ih =>
      --> n : ℕ;  ih : ∃ u ∈ K, ∀ (x : Space), (starRingEnd ℂ) (u x) = z x ^ n * (starRingEnd ℂ) (g x)
      --> ⊢ ∃ u ∈ K, ∀ (x : Space), (starRingEnd ℂ) (u x) = z x ^ (n + 1) * (starRingEnd ℂ) (g x)
      obtain ⟨u, hu, e⟩ := ih
      --> u : Sf;  hu : u ∈ K;  e : ∀ (x : Space), (starRingEnd ℂ) (u x) = z x ^ n * (starRingEnd ℂ) (g x)
      refine ⟨∑ k, conj (-2 * Real.pi * y k * Complex.I) • XX k u, sum_mem fun k _ => K.smul_mem _ (hK k u hu), fun x => ?_⟩
      --> x : Space
      --> ⊢ (starRingEnd ℂ) ((∑ k, (starRingEnd ℂ) (-2 * ↑Real.pi * ↑(y.ofLp k) * Complex.I) • (XX k) u) x) = …
      simp [Fin.sum_univ_three, e, pow_succ]; generalize z x ^ n = w; simp [z, inner3]; ring
  have ex : ∀ w : ℂ, HasSum (fun n => w ^ n / n.factorial) (Complex.exp w) := fun w => Complex.exp_eq_exp_ℂ ▸ NormedSpace.expSeries_div_hasSum_exp w
  have er : ∀ w : ℝ, HasSum (fun n => w ^ n / n.factorial) (Real.exp w) := fun w => Real.exp_eq_exp_ℝ ▸ NormedSpace.expSeries_div_hasSum_exp w
  have es := fun x : Space => (er (2 * Real.pi * ‖y‖ * ‖x‖)).mul_right ‖conj (g x) * f x‖
  --> es : ∀ (x : Space), HasSum (fun i => (2 * Real.pi * ‖y‖ * ‖x‖) ^ i / ↑i.factorial * ‖(starRingEnd ℂ) (g x) * ↑↑f x‖) (Real.exp (2 * Real.pi * ‖y‖ * ‖x‖) * ‖(starRingEnd ℂ) (g x) * ↑↑f x‖)
  have et := fun x : Space => (ex (z x)).mul_right (conj (g x) * f x)
  --> et : ∀ (x : Space), HasSum (fun i => z x ^ i / ↑i.factorial * ((starRingEnd ℂ) (g x) * ↑↑f x)) (Complex.exp (z x) * ((starRingEnd ℂ) (g x) * ↑↑f x))
  have zc : Continuous z := by fun_prop
  have m1 : ∀ n : ℕ, AEStronglyMeasurable (fun x : Space => z x ^ n / n.factorial * (conj (g x) * f x)) volume := fun n =>
    AEStronglyMeasurable.fun_mul (f := fun x : Space => z x ^ n / n.factorial) (Continuous.aestronglyMeasurable (by fun_prop)) hM
  have m2 := hI (2 * Real.pi * ‖y‖); simp only [← fun x => (es x).tsum_eq] at m2
  --> m2 : Integrable (fun x => ∑' (b : ℕ), (2 * Real.pi * ‖y‖ * ‖x‖) ^ b / ↑b.factorial * ‖(starRingEnd ℂ) (g x) * ↑↑f x‖) volume
  have m3 := fun x => (es x).summable
  --> m3 : ∀ (x : Space), Summable fun i => (2 * Real.pi * ‖y‖ * ‖x‖) ^ i / ↑i.factorial * ‖(starRingEnd ℂ) (g x) * ↑↑f x‖
  suffices m4 : ∀ (n : ℕ) (x : Space), ‖z x ^ n / n.factorial * (conj (g x) * f x)‖ ≤ (2 * Real.pi * ‖y‖ * ‖x‖) ^ n / n.factorial * ‖conj (g x) * f x‖ by
    --> m4 : ∀ (n : ℕ) (x : Space), ‖z x ^ n / ↑n.factorial * ((starRingEnd ℂ) (g x) * ↑↑f x)‖ ≤ (2 * Real.pi * ‖y‖ * ‖x‖) ^ n / ↑n.factorial * ‖(starRingEnd ℂ) (g x) * ↑↑f x‖
    have := hasSum_integral_of_dominated_convergence _ m1 (fun n => ae_of_all _ (m4 n)) (ae_of_all _ m3) m2 (ae_of_all _ et)
    --> this : HasSum (fun n => ∫ (a : Space), z a ^ n / ↑n.factorial * ((starRingEnd ℂ) (g a) * ↑↑f a) ∂volume) (∫ (a : Space), Complex.exp (z a) * ((starRingEnd ℂ) (g a) * ↑↑f a) ∂volume)
    rw [Real.fourier_eq']; simp only [smul_eq_mul]; rw [← this.tsum_eq]; refine (tsum_congr fun n => ?_).trans tsum_zero
    --> n : ℕ  ⊢ ∫ (a : Space), z a ^ n / ↑n.factorial * ((starRingEnd ℂ) (g a) * ↑↑f a) ∂volume = 0
    obtain ⟨u, hu, e⟩ := hz n
    --> u : Sf;  hu : u ∈ K;  e : ∀ (x : Space), (starRingEnd ℂ) (u x) = z x ^ n * (starRingEnd ℂ) (g x)
    have := hf u hu
    --> this : inner ℂ u.lp f = 0
    simp only [Sf.lp_inner, e, mul_assoc] at this
    --> this : ∫ (x : Space), z x ^ n * ((starRingEnd ℂ) (g x) * ↑↑f x) = 0
    simp only [div_mul_eq_mul_div, integral_div, this, zero_div]
  intro n x; rw [norm_mul, norm_div, norm_pow, Complex.norm_natCast]; gcongr
  --> n : ℕ;  x : Space  ⊢ ‖z x‖ ≤ 2 * Real.pi * ‖y‖ * ‖x‖
  simp [z, abs_of_pos Real.pi_pos]; /-> ⊢ 2 * Real.pi * |inner ℝ x y| ≤ 2 * Real.pi * ‖y‖ * ‖x‖ -/ nlinarith [abs_real_inner_le_norm x y, Real.pi_pos]

abbrev N3 := Fin 3 → ℕ
def e3 (k : Fin 3) : N3 := Pi.single k 1
lemma e3_apply (k j) : e3 k j = if j = k then 1 else 0 := by simp [e3, Pi.single_apply]
lemma n3_split {n : N3} {k} (h : n k ≠ 0) : ∃ m, n = m + e3 k := ⟨n - e3 k, by ext j; simp [e3_apply]; /-> j : Fin 3  ⊢ n j = (n j - if j = k then 1 else 0) + if j = k then 1 else 0 -/ grind⟩
lemma n3_ind {P : N3 → Prop} (h0 : P 0) (h : ∀ n k, P n → (∀ j, P (n - e3 j)) → P (n + e3 k)) (n) : P n := by
  induction' hs : ∑ k, n k using Nat.strong_induction_on with s ih generalizing n
  --> s : ℕ;  ih : ∀ m < s, ∀ (n : N3), ∑ k, n k = m → P n;  hs : ∑ k, n k = s
  by_cases z : n = 0
  --> z : n = 0
  · rwa [z]
  --> z : ¬n = 0
  obtain ⟨k, hk⟩ := Function.ne_iff.1 z
  --> k : Fin 3;  hk : n k ≠ 0 k
  obtain ⟨m, rfl⟩ := n3_split hk
  --> m : N3;  hs : ∑ k_1, (m + e3 k) k_1 = s;  z : ¬m + e3 k = 0;  hk : (m + e3 k) k ≠ 0 k  ⊢ P (m + e3 k)
  have : ∑ k, m k < s := by simp [← hs, sum_add_distrib, e3_apply]
  exact h m k (ih _ this _ rfl) fun j => ih _ (lt_of_le_of_lt (sum_le_sum fun k _ => by simp) this) _ rfl
structure Osc where
  W : Fin 3 → Sf →ₗ[ℂ] Sf
  A : Fin 3 → Sf →ₗ[ℂ] Sf
  s : Fin 3 → ℝ
  p : Fin 3 → Fin 3
  h : N3 → Sf
  s0 : ∀ k, 0 < s k
  comm : ∀ i j u, A i (W j u) = W j (A i u) + if i = j then u else 0
  adj : ∀ k u v, inner ℂ (W k u - (s k : ℂ) • A (p k) u) v = s k * inner ℂ u (A k v)
  step : ∀ k n, W k (h n) = h (n + e3 k) + (s k * n (p k) : ℂ) • h (n - e3 (p k))
  vac : ∀ k, A k (h 0) = 0
  ne : ∀ x, h 0 x ≠ 0
  gen : ∀ k, ∃ (c : Fin 3 → ℂ) (d : ℂ), ∀ u, XX k u = ∑ j, c j • W j u + d • u
namespace Osc
variable (o : Osc)
lemma low (i n) : o.A i (o.h n) = (n i : ℂ) • o.h (n - e3 i) := by
  induction n using n3_ind with
  --> ⊢ (o.A i) (o.h 0) = ↑(0 i) • o.h (0 - e3 i)
  | h0 => simp [o.vac]
  | h n k h1 h2 =>
    --> k : Fin 3;  h1 : (o.A i) (o.h n) = ↑(n i) • o.h (n - e3 i)
    --> h2 : ∀ (j : Fin 3), (o.A i) (o.h (n - e3 j)) = ↑((n - e3 j) i) • o.h (n - e3 j - e3 i)
    --> ⊢ (o.A i) (o.h (n + e3 k)) = ↑((n + e3 k) i) • o.h (n + e3 k - e3 i)
    have e1 : ((n - e3 (o.p k)) i * n (o.p k) : ℂ) = n i * (n - e3 i) (o.p k) := by
      by_cases h : i = o.p k
      --> h : i = o.p k
      · rw [h]; /-> ⊢ ↑((n - e3 (o.p k)) (o.p k)) * ↑(n (o.p k)) = ↑(n (o.p k)) * ↑((n - e3 (o.p k)) (o.p k)) -/ ring
      --> h : ¬i = o.p k
      · simp [e3_apply, h, Ne.symm h]
    have e2 : (n i : ℂ) • o.h (n - e3 i + e3 k) + (if i = k then o.h n else 0) = ((n + e3 k) i : ℂ) • o.h (n + e3 k - e3 i) := by
      by_cases z : n i = 0
      --> z : n i = 0
      · by_cases h : i = k
        --> h : i = k
        · subst h; /-> e1 : ↑((n - e3 (o.p i)) i) * ↑(n (o.p i)) = ↑(n i) * ↑((n - e3 i) (o.p i))  ⊢ (↑(n i) • o.h (n - e3 i + e3 i) + if i = i then o.h n else 0) = ↑((n + e3 i) i) • o.h (n + e3 i - e3 i) -/ simp [z, e3_apply]
        --> h : ¬i = k
        · simp [z, h, e3_apply]
      --> z : ¬n i = 0
      rw [show n - e3 i + e3 k = n + e3 k - e3 i by ext j; simp [e3_apply]; /-> j : Fin 3  ⊢ ((n j - if j = i then 1 else 0) + if j = k then 1 else 0) = (n j + if j = k then 1 else 0) - if j = i then 1 else 0 -/ grind]
      --> ⊢ (↑(n i) • o.h (n + e3 k - e3 i) + if i = k then o.h n else 0) = ↑((n + e3 k) i) • o.h (n + e3 k - e3 i)
      by_cases h : i = k <;> simp [h, e3_apply, add_smul]
    rw [eq_sub_of_add_eq (o.step k n).symm, map_sub, o.comm, map_smul, h1, h2, map_smul, o.step, ← e2, tsub_right_comm]
    --> ⊢ (↑(n i) • (o.h (n - e3 i + e3 k) + (↑(o.s k) * ↑((n - e3 i) (o.p k))) • o.h (n - e3 (o.p k) - e3 i)) + if i = k then o.h n else 0) - (↑(o.s k) * ↑(n (o.p k))) • ↑((n - e3 (o.p k)) i) • o.h (n - e3 (o.p k) - e3 i) = ↑(n i) • o.h (n - e3 i + e3 k) + if i = k then o.h n else 0
    linear_combination (norm := module) (-(o.s k : ℂ) * e1) • o.h (n - e3 (o.p k) - e3 i)
lemma raise (k n v) : inner ℂ (o.h (n + e3 k)) v = o.s k * inner ℂ (o.h n) (o.A k v) := by
  rw [← o.adj, o.step, o.low, smul_smul, add_sub_cancel_right]
def nn (n : N3) : ℝ := ‖o.h 0‖ ^ 2 * ∏ k, o.s k ^ n k * (n k).factorial
lemma nn_pos (n) : 0 < o.nn n := mul_pos (pow_pos (norm_pos_iff.2 fun h => o.ne 0 (by simp [h])) _) (prod_pos fun k _ => by have := o.s0 k; /-> this : 0 < o.s k  ⊢ 0 < o.s k ^ n k * ↑(n k).factorial -/ positivity)
lemma nn_succ (n k) : o.nn (n + e3 k) = o.s k * (n k + 1) * o.nn n := by
  fin_cases k <;> simp [nn, Fin.prod_univ_three, e3_apply, Nat.factorial_succ] <;> ring
lemma orth (n m) : inner ℂ (o.h n) (o.h m) = if n = m then (o.nn n : ℂ) else 0 := by
  induction n using n3_ind generalizing m with
  | h0 =>
    --> ⊢ inner ℂ (o.h 0) (o.h m) = if 0 = m then ↑(o.nn 0) else 0
    split_ifs with h
    --> h : 0 = m  ⊢ inner ℂ (o.h 0) (o.h m) = ↑(o.nn 0)
    · subst h; /-> ⊢ inner ℂ (o.h 0) (o.h 0) = ↑(o.nn 0) -/ simp [nn]
    --> h : ¬0 = m  ⊢ inner ℂ (o.h 0) (o.h m) = 0
    obtain ⟨k, hk⟩ := Function.ne_iff.1 (Ne.symm h)
    --> k : Fin 3;  hk : m k ≠ 0 k
    obtain ⟨m, rfl⟩ := n3_split hk
    --> h : ¬0 = m + e3 k;  hk : (m + e3 k) k ≠ 0 k  ⊢ inner ℂ (o.h 0) (o.h (m + e3 k)) = 0
    rw [← inner_conj_symm, o.raise, o.vac]; /-> ⊢ (starRingEnd ℂ) (↑(o.s k) * inner ℂ (o.h m) 0) = 0 -/ simp
  | h n k ih _ =>
    --> k : Fin 3;  ih : ∀ (m : N3), inner ℂ (o.h n) (o.h m) = if n = m then ↑(o.nn n) else 0
    --> a✝ : ∀ (j : Fin 3) (m : N3), inner ℂ (o.h (n - e3 j)) (o.h m) = if n - e3 j = m then ↑(o.nn (n - e3 j)) else 0
    --> ⊢ inner ℂ (o.h (n + e3 k)) (o.h m) = if n + e3 k = m then ↑(o.nn (n + e3 k)) else 0
    rw [o.raise, o.low, inner_smul_right, ih]
    --> ⊢ ↑(o.s k) * (↑(m k) * if n = m - e3 k then ↑(o.nn n) else 0) = if n + e3 k = m then ↑(o.nn (n + e3 k)) else 0
    by_cases z : m k = 0
    --> z : m k = 0
    · rw [if_neg (c := n + e3 k = m) fun h => by simp [← h, e3_apply] at z]; /-> ⊢ ↑(o.s k) * (↑(m k) * if n = m - e3 k then ↑(o.nn n) else 0) = 0 -/ simp [z]
    --> z : ¬m k = 0
    obtain ⟨m, rfl⟩ := n3_split z
    --> z : ¬(m + e3 k) k = 0
    --> ⊢ ↑(o.s k) * (↑((m + e3 k) k) * if n = m + e3 k - e3 k then ↑(o.nn n) else 0) = if n + e3 k = m + e3 k then ↑(o.nn (n + e3 k)) else 0
    by_cases h : n = m <;> simp [h, nn_succ, e3_apply, mul_assoc]
def P (v : Sf) (n : N3) : ℝ := ‖inner ℂ (o.h n) v‖ ^ 2 / o.nn n
lemma P_nonneg (v n) : 0 ≤ o.P v n := div_nonneg (by positivity) (o.nn_pos n).le
lemma parseval (v : Sf) : HasSum (o.P v) (‖v‖ ^ 2) := by
  have sq := fun n => Real.sqrt_pos.2 (o.nn_pos n)
  --> sq : ∀ (n : N3), 0 < √(o.nn n)
  have h1 : Orthonormal ℂ fun n => ((√(o.nn n))⁻¹ : ℂ) • (o.h n).lp := by
    rw [orthonormal_iff_ite]; intro n m
    --> n m : N3
    --> ⊢ inner ℂ ((↑√(o.nn n))⁻¹ • (o.h n).lp) ((↑√(o.nn m))⁻¹ • (o.h m).lp) = if n = m then 1 else 0
    rw [inner_smul_left, inner_smul_right, Sf.lp_lp, o.orth, map_inv₀, Complex.conj_ofReal]; split_ifs with h
    --> h : n = m  ⊢ (↑√(o.nn n))⁻¹ * ((↑√(o.nn m))⁻¹ * ↑(o.nn n)) = 1
    · subst h; have := sq n; norm_cast; field_simp; /-> this : 0 < √(o.nn n)  ⊢ o.nn n = √(o.nn n) ^ 2 -/ rw [Real.sq_sqrt (o.nn_pos n).le]
    --> h : ¬n = m  ⊢ (↑√(o.nn n))⁻¹ * ((↑√(o.nn m))⁻¹ * 0) = 0
    · simp
  have h2 : (Submodule.span ℂ (Set.range fun n => ((√(o.nn n))⁻¹ : ℂ) • (o.h n).lp))ᗮ = ⊥ := by
    rw [Submodule.eq_bot_iff]; intro f hf
    --> f : ↥(Lp ℂ 2 volume);  hf : f ∈ (Submodule.span ℂ (Set.range fun n => (↑√(o.nn n))⁻¹ • (o.h n).lp))ᗮ
    --> ⊢ f = 0
    have m : ∀ n, o.h n ∈ Submodule.span ℂ (Set.range o.h) := fun n => Submodule.subset_span ⟨n, rfl⟩
    refine complete _ _ (m 0) o.ne (fun k u hu => ?_) f fun u hu => ?_
    --> k : Fin 3;  u : Sf;  hu : u ∈ Submodule.span ℂ (Set.range o.h)
    --> ⊢ (XX k) u ∈ Submodule.span ℂ (Set.range o.h)
    · obtain ⟨c, d, e⟩ := o.gen k
      --> c : Fin 3 → ℂ;  d : ℂ;  e : ∀ (u : Sf), (XX k) u = ∑ j, c j • (o.W j) u + d • u
      rw [e]; refine add_mem (sum_mem fun j _ => Submodule.smul_mem _ _ ?_) (Submodule.smul_mem _ _ hu)
      --> j : Fin 3;  x✝ : j ∈ univ  ⊢ (o.W j) u ∈ Submodule.span ℂ (Set.range o.h)
      refine (Submodule.span_le (p := (Submodule.span ℂ (Set.range o.h)).comap (o.W j))).2 ?_ hu
      --> ⊢ Set.range o.h ⊆ ↑(Submodule.comap (o.W j) (Submodule.span ℂ (Set.range o.h)))
      rintro _ ⟨n, rfl⟩; rw [SetLike.mem_coe, Submodule.mem_comap, o.step]; /-> n : N3  ⊢ o.h (n + e3 j) + (↑(o.s j) * ↑(n (o.p j))) • o.h (n - e3 (o.p j)) ∈ Submodule.span ℂ (Set.range o.h) -/ exact add_mem (m _) (Submodule.smul_mem _ _ (m _))
    --> u : Sf;  hu : u ∈ Submodule.span ℂ (Set.range o.h)  ⊢ inner ℂ u.lp f = 0
    induction hu using Submodule.span_induction with
    | mem u h =>
      --> h : u ∈ Set.range o.h
      obtain ⟨n, rfl⟩ := h
      --> n : N3  ⊢ inner ℂ (o.h n).lp f = 0
      have := hf _ (Submodule.subset_span ⟨n, rfl⟩)
      --> this : inner ℂ ((fun n => (↑√(o.nn n))⁻¹ • (o.h n).lp) n) f = 0
      rw [inner_smul_left] at this; /-> this : (starRingEnd ℂ) (↑√(o.nn n))⁻¹ * inner ℂ (o.h n).lp f = 0 -/ simpa [(sq n).ne'] using this
    --> ⊢ inner ℂ (Sf.lp 0) f = 0
    | zero => exact inner_zero_left f
    --> hy✝ : v ∈ Submodule.span ℂ (Set.range o.h);  h : inner ℂ u.lp f = 0;  k : inner ℂ v.lp f = 0
    --> ⊢ inner ℂ (u + v).lp f = 0
    | add u v _ _ h k => rw [show (u + v).lp = u.lp + v.lp from rfl, inner_add_left, h, k, add_zero]
    --> c : ℂ;  h : inner ℂ u.lp f = 0  ⊢ inner ℂ (c • u).lp f = 0
    | smul c u _ h => rw [show (c • u).lp = c • u.lp from rfl, inner_smul_left, h, mul_zero]
  have := (HilbertBasis.mkOfOrthogonalEqBot h1 h2).hasSum_inner_mul_inner v.lp v.lp
  --> this : HasSum (fun i => inner ℂ v.lp ((HilbertBasis.mkOfOrthogonalEqBot h1 h2) i) * inner ℂ ((HilbertBasis.mkOfOrthogonalEqBot h1 h2) i) v.lp) (inner ℂ v.lp v.lp)
  rw [Sf.lp_lp, inner_self_eq_norm_sq_to_K] at this
  --> this : HasSum … (↑‖v‖ ^ 2)
  rw [← Complex.hasSum_ofReal, Complex.ofReal_pow]; refine this.congr_fun fun n => ?_
  --> n : N3
  --> ⊢ ↑(o.P v n) = inner ℂ v.lp ((HilbertBasis.mkOfOrthogonalEqBot h1 h2) n) * inner ℂ ((HilbertBasis.mkOfOrthogonalEqBot h1 h2) n) v.lp
  rw [← inner_conj_symm v.lp, Complex.conj_mul', HilbertBasis.coe_mkOfOrthogonalEqBot, inner_smul_left, Sf.lp_lp, ← Complex.ofReal_pow]
  --> ⊢ ↑(o.P v n) = ↑(‖(starRingEnd ℂ) (↑√(o.nn n))⁻¹ * inner ℂ (o.h n) v‖ ^ 2)
  congr 1; /-> ⊢ o.P v n = ‖(starRingEnd ℂ) (↑√(o.nn n))⁻¹ * inner ℂ (o.h n) v‖ ^ 2 -/ simp [P, mul_pow, Real.sq_sqrt (o.nn_pos n).le, div_eq_inv_mul]
theorem ineq (v : Sf) (w : Fin 3 → ℝ) (E : ℝ) (T : Finset N3) (hT : ∀ n, ∑ k, w k * n k < E → n ∈ T) :
    E * ‖v‖ ^ 2 ≤ ∑ k, w k * o.s k * ‖o.A k v‖ ^ 2 + ∑ n ∈ T, max 0 (E - ∑ k, w k * n k) * o.P v n := by
  have h : ∀ k, HasSum (fun n : N3 => n k * o.P v n) (o.s k * ‖o.A k v‖ ^ 2) := by
    intro k
    --> k : Fin 3
    refine ((add_left_injective (e3 k)).hasSum_iff fun n hn => ?_).1 (((o.parseval _).mul_left _).congr_fun fun n => ?_)
    --> n : N3;  hn : n ∉ Set.range fun x => x + e3 k  ⊢ ↑(n k) * o.P v n = 0
    · by_cases z : n k = 0
      --> z : n k = 0
      · simp [z]
      --> z : ¬n k = 0
      obtain ⟨m, rfl⟩ := n3_split z; /-> m : N3;  hn : m + e3 k ∉ Set.range fun x => x + e3 k;  z : ¬(m + e3 k) k = 0  ⊢ ↑((m + e3 k) k) * o.P v (m + e3 k) = 0 -/ exact (hn ⟨m, rfl⟩).elim
    --> n : N3  ⊢ ((fun n => ↑(n k) * o.P v n) ∘ fun x => x + e3 k) n = o.s k * o.P ((o.A k) v) n
    have := o.s0 k; have := o.nn_pos n
    --> this✝ : 0 < o.s k;  this : 0 < o.nn n
    simp [P, o.raise, nn_succ, e3_apply, mul_pow]; /-> ⊢ (↑(n k) + 1) * (o.s k ^ 2 * ‖inner ℂ (o.h n) ((o.A k) v)‖ ^ 2 / (o.s k * (↑(n k) + 1) * o.nn n)) = o.s k * (‖inner ℂ (o.h n) ((o.A k) v)‖ ^ 2 / o.nn n) -/ field_simp
  have := hasSum_le (fun n => ?_) (((o.parseval v).mul_left E).sub (hasSum_sum (s := univ) fun k _ => (h k).mul_left (w k)))
    (hasSum_sum_of_ne_finset_zero (f := fun n : N3 => max 0 (E - ∑ k, w k * n k) * o.P v n) (s := T) fun n hn => by
      --> n : N3;  hn : n ∉ T  ⊢ max 0 (E - ∑ k, w k * ↑(n k)) * o.P v n = 0
      rw [max_eq_left (by linarith [not_lt.1 (mt (hT n) hn)]), zero_mul])
  --> this : E * ‖v‖ ^ 2 - ∑ i, w i * (o.s i * ‖(o.A i) v‖ ^ 2) ≤ ∑ b ∈ T, max 0 (E - ∑ k, w k * ↑(b k)) * o.P v b
  · simp only [mul_assoc]; /-> ⊢ E * ‖v‖ ^ 2 ≤ ∑ x, w x * (o.s x * ‖(o.A x) v‖ ^ 2) + ∑ n ∈ T, max 0 (E - ∑ k, w k * ↑(n k)) * o.P v n -/ linarith
  --> n : N3  ⊢ E * o.P v n - ∑ i, w i * (↑(n i) * o.P v n) ≤ max 0 (E - ∑ k, w k * ↑(n k)) * o.P v n
  simp only [← mul_assoc, ← sum_mul, ← sub_mul]; /-> ⊢ (E - ∑ i, w i * ↑(n i)) * o.P v n ≤ max 0 (E - ∑ k, w k * ↑(n k)) * o.P v n -/ exact mul_le_mul_of_nonneg_right (le_max_right _ _) (o.P_nonneg v n)
end Osc

open MvPolynomial in
def herm (s : ℝ) (k : Fin 3) : ℕ → Pl
  | 0 => 1
  | n + 1 => X k * herm s k n - C (s * n) * herm s k (n - 1)
open MvPolynomial in
theorem ou {a : ℝ} (ha : 1 / 50 ≤ a) (N : ℕ) (v u : Sf) (hv : ∀ l j, l + 2 * j < N → ∀ p ∈ Harm l, inner ℂ (PG a (R2 ^ j * p)) (v - u) = 0) :
    4 * a * N * (‖v‖ ^ 2 - ‖u‖ ^ 2) ≤ ∑ k, ‖DD k v + (2 * a : ℂ) • XX k v‖ ^ 2 := by
  have a0 : 0 < a := by linarith
  obtain ⟨s, s0, hs⟩ : ∃ s : ℝ, 0 < s ∧ 4 * a * s = 1 := ⟨(4 * a)⁻¹, by positivity, by field_simp⟩
  let H := fun n : N3 => ∏ k, herm s k (n k)
  have H0 : H 0 = 1 := by simp [H, herm]
  have H1 : ∀ k n, X k * H n = H (n + e3 k) + (s * n k) • H (n - e3 k) := fun k n => by
    --> k : Fin 3;  n : N3  ⊢ X k * H n = H (n + e3 k) + (s * ↑(n k)) • H (n - e3 k)
    fin_cases k <;> simp [H, Fin.prod_univ_three, e3_apply, herm, smul_eq_C_mul] <;> ring
  let o : Osc := {
    W := XX, A := fun k => DD k + (2 * a : ℂ) • XX k, s := fun _ => s, p := id, h := fun n => PG a (H n), s0 := fun _ => s0
    comm := fun i j u => by ext x; simp [DD_XX, eq_comm (a := j)]; /-> hv : ∀ (l j : ℕ), l + 2 * j < N → ∀ p ∈ Harm l, inner ℂ ((PG a) (R2 ^ j * p)) (v - u✝) = 0;  i j : Fin 3;  x : Space  ⊢ ↑(x.ofLp j) * ((DD i) u) x + (if i = j then u else 0) x + 2 * ↑a * (↑(x.ofLp i) * (↑(x.ofLp j) * u x)) = ↑(x.ofLp j) * ((DD i) u) x + 2 * ↑a * (↑(x.ofLp j) * (↑(x.ofLp i) * u x)) + (if i = j then u else 0) x -/ ring
    adj := fun k u v => by
      --> hv : ∀ (l j : ℕ), l + 2 * j < N → ∀ p ∈ Harm l, inner ℂ ((PG a) (R2 ^ j * p)) (v✝ - u✝) = 0
      --> k : Fin 3
      --> ⊢ inner ℂ ((XX k) u - ↑s • (DD (id k) + (2 * ↑a) • XX (id k)) u) v = ↑s * inner ℂ u ((DD k + (2 * ↑a) • XX k) v)
      simp [inner_sub_left, inner_add_left, inner_add_right, inner_smul_left, inner_smul_right, DD_adj, XX_adj, -Complex.coe_smul, map_ofNat]
      --> ⊢ inner ℂ u ((XX k) v) - (-(inner ℂ u ((DD k) v) * ↑s) + inner ℂ u ((XX k) v) * (2 * ↑a) * ↑s) = ↑s * (inner ℂ u ((DD k) v) + 2 * ↑a * inner ℂ u ((XX k) v))
      linear_combination (-inner ℂ u (XX k v)) * (by exact_mod_cast hs : 4 * (a : ℂ) * s = 1)
    step := fun k n => by
      --> k : Fin 3;  n : N3
      --> ⊢ (XX k) ((PG a) (H n)) = (PG a) (H (n + e3 k)) + (↑s * ↑(n (id k))) • (PG a) (H (n - e3 (id k)))
      ext x; have := congrArg (fun p => (ev x p : ℂ)) (H1 k n)
      --> x : Space;  this : ↑((ev x) (X k * H n)) = ↑((ev x) (H (n + e3 k) + (s * ↑(n k)) • H (n - e3 k)))
      --> ⊢ ((XX k) ((PG a) (H n))) x = ((PG a) (H (n + e3 k)) + (↑s * ↑(n (id k))) • (PG a) (H (n - e3 (id k)))) x
      simp [PG_apply ha] at this ⊢; /-> this : ↑(x.ofLp k) * ↑((ev x) (H n)) = ↑((ev x) (H (n + e3 k))) + ↑s * ↑(n k) * ↑((ev x) (H (n - e3 k)))  ⊢ ↑(x.ofLp k) * (↑((ev x) (H n)) * Ga a x) = ↑((ev x) (H (n + e3 k))) * Ga a x + ↑s * ↑(n k) * (↑((ev x) (H (n - e3 k))) * Ga a x) -/ linear_combination this * Ga a x
    vac := fun k => by ext x; /-> k : Fin 3;  x : Space  ⊢ ((DD k + (2 * ↑a) • XX k) ((PG a) (H 0))) x = 0 x -/ simp [H0, DD_PG ha, PG_apply ha]
    ne := fun x => by simp [H0, PG_apply ha, Ga]
    gen := fun k => ⟨Pi.single k 1, 0, by simp [Pi.single_apply]⟩ }
  let S := fun n => Submodule.span ℝ {q | ∃ l j, l + 2 * j ≤ n ∧ ∃ p ∈ Harm l, q = R2 ^ j * p}
  have S1 : ∀ n k, ∀ q ∈ S n, X k * q ∈ S (n + 1) := by
    intro n k
    --> n : ℕ;  k : Fin 3
    refine (Submodule.span_le (p := (S (n + 1)).comap (LinearMap.mulLeft ℝ (X k)))).2 ?_
    --> ⊢ {q | ∃ l j, l + 2 * j ≤ n ∧ ∃ p ∈ Harm l, q = R2 ^ j * p} ⊆ ↑(Submodule.comap (LinearMap.mulLeft ℝ (X k)) (S (n + 1)))
    rintro _ ⟨l, j, h, p, hp, rfl⟩
    --> l j : ℕ;  h : l + 2 * j ≤ n;  p : Pl;  hp : p ∈ Harm l
    --> ⊢ R2 ^ j * p ∈ ↑(Submodule.comap (LinearMap.mulLeft ℝ (X k)) (S (n + 1)))
    show X k * (R2 ^ j * p) ∈ S (n + 1)
    rw [show X k * (R2 ^ j * p) = R2 ^ j * Up l (EuclideanSpace.single k 1) p + (2 * l + 1 : ℝ)⁻¹ • (R2 ^ (j + 1) * pderiv k p) by simp [Up]; simp only [smul_eq_C_mul]; /-> ⊢ X k * (R2 ^ j * p) = R2 ^ j * (X k * p - C (2 * ↑l + 1)⁻¹ * (R2 * (pderiv k) p)) + C (2 * ↑l + 1)⁻¹ * (R2 ^ (j + 1) * (pderiv k) p) -/ ring]
    --> ⊢ R2 ^ j * Up l (EuclideanSpace.single k 1) p + (2 * ↑l + 1)⁻¹ • (R2 ^ (j + 1) * (pderiv k) p) ∈ S (n + 1)
    refine add_mem (Submodule.subset_span ⟨l + 1, j, by omega, _, harm_Up hp _, rfl⟩) (Submodule.smul_mem _ _ ?_)
    --> ⊢ R2 ^ (j + 1) * (pderiv k) p ∈ S (n + 1)
    cases l with
    --> h : 0 + 2 * j ≤ n;  hp : p ∈ Harm 0
    | zero => obtain ⟨c, rfl⟩ := harm_zero hp; /-> c : ℝ;  hp : C c ∈ Harm 0  ⊢ R2 ^ (j + 1) * (pderiv k) (C c) ∈ S (n + 1) -/ simp
    --> h : l + 1 + 2 * j ≤ n;  hp : p ∈ Harm (l + 1)
    | succ l => exact Submodule.subset_span ⟨l, j + 1, by omega, _, harm_pd hp k, rfl⟩
  have S2 : ∀ n, H n ∈ S (∑ k, n k) := by
    refine n3_ind (Submodule.subset_span ⟨0, 0, by simp, 1, ⟨isHomogeneous_one _ _, by simp [Lap]⟩, by simp [H0]⟩) fun n k h1 h2 => ?_
    --> n : N3;  k : Fin 3;  h1 : H n ∈ S (∑ k, n k)
    --> h2 : ∀ (j : Fin 3), H (n - e3 j) ∈ S (∑ k, (n - e3 j) k)  ⊢ H (n + e3 k) ∈ S (∑ k_1, (n + e3 k) k_1)
    rw [eq_sub_of_add_eq (H1 k n).symm, show ∑ j, (n + e3 k) j = ∑ j, n j + 1 by simp [sum_add_distrib, e3_apply]]
    --> ⊢ X k * H n - (s * ↑(n k)) • H (n - e3 k) ∈ S (∑ j, n j + 1)
    refine sub_mem (S1 _ _ _ h1) (Submodule.smul_mem _ _ (Submodule.span_mono ?_ (h2 k)))
    --> ⊢ {q | ∃ l j, l + 2 * j ≤ ∑ k_1, (n - e3 k) k_1 ∧ ∃ p ∈ Harm l, q = R2 ^ j * p} ⊆ {q | ∃ l j, l + 2 * j ≤ ∑ j, n j + 1 ∧ ∃ p ∈ Harm l, q = R2 ^ j * p}
    rintro q ⟨l, j, h, e⟩; /-> q : Pl;  l j : ℕ;  h : l + 2 * j ≤ ∑ k_1, (n - e3 k) k_1;  e : ∃ p ∈ Harm l, q = R2 ^ j * p  ⊢ q ∈ {q | ∃ l j, l + 2 * j ≤ ∑ j, n j + 1 ∧ ∃ p ∈ Harm l, q = R2 ^ j * p} -/ exact ⟨l, j, h.trans (Nat.le_succ_of_le (sum_le_sum fun _ _ => by simp)), e⟩
  have S3 : ∀ n, ∑ k, n k < N → o.P v n = o.P u n := by
    intro n hn
    --> n : N3;  hn : ∑ k, n k < N
    have : inner ℂ (PG a (H n)) (v - u) = 0 := by
      refine Submodule.span_induction (p := fun q _ => inner ℂ (PG a q) (v - u) = 0) ?_ (by simp) (fun _ _ _ _ h k => by rw [map_add, inner_add_left, h, k, add_zero])
        (fun c q _ h => by rw [map_smul, ← Complex.coe_smul, inner_smul_left, h, mul_zero]) (S2 n)
      --> ⊢ ∀ x ∈ {q | ∃ l j, l + 2 * j ≤ ∑ k, n k ∧ ∃ p ∈ Harm l, q = R2 ^ j * p}, inner ℂ ((PG a) x) (v - u) = 0
      rintro _ ⟨l, j, h, p, hp, rfl⟩; /-> l j : ℕ;  h : l + 2 * j ≤ ∑ k, n k;  p : Pl;  hp : p ∈ Harm l  ⊢ inner ℂ ((PG a) (R2 ^ j * p)) (v - u) = 0 -/ exact hv l j (by omega) p hp
    rw [inner_sub_right, sub_eq_zero] at this; /-> this : inner ℂ ((PG a) (H n)) v = inner ℂ ((PG a) (H n)) u -/ exact congrArg (fun z => ‖z‖ ^ 2 / o.nn n) this
  have hn : ∀ n : N3, ∑ k, 4 * a * n k < 4 * a * N → ∑ k, n k < N := fun n h => by
    --> n : N3;  h : ∑ k, 4 * a * ↑(n k) < 4 * a * ↑N  ⊢ ∑ k, n k < N
    rw [← mul_sum] at h; /-> h : 4 * a * ∑ i, ↑(n i) < 4 * a * ↑N -/ exact_mod_cast lt_of_mul_lt_mul_left h (by positivity)
  have := o.ineq v (fun _ => 4 * a) (4 * a * N) (Fintype.piFinset fun _ => range N) fun n h =>
    Fintype.mem_piFinset.2 fun k => mem_range.2 (lt_of_le_of_lt (single_le_sum (by simp) (mem_univ k)) (hn n h))
  --> this : 4 * a * ↑N * ‖v‖ ^ 2 ≤ ∑ k, 4 * a * o.s k * ‖(o.A k) v‖ ^ 2 + ∑ n ∈ Fintype.piFinset fun x => range N, max 0 (4 * a * ↑N - ∑ k, 4 * a * ↑(n k)) * o.P v n
  rw [mul_sub, sub_le_iff_le_add]
  --> ⊢ 4 * a * ↑N * ‖v‖ ^ 2 ≤ ∑ k, ‖(DD k) v + (2 * ↑a) • (XX k) v‖ ^ 2 + 4 * a * ↑N * ‖u‖ ^ 2
  refine this.trans (add_le_add (by simp [o, hs]) (le_trans (sum_le_sum fun n _ => ?_) (sum_le_hasSum _ (fun n _ => mul_nonneg (by positivity) (o.P_nonneg u n)) ((o.parseval u).mul_left (4 * a * N)))))
  --> n : N3;  x✝ : n ∈ Fintype.piFinset fun x => range N
  --> ⊢ max 0 (4 * a * ↑N - ∑ k, 4 * a * ↑(n k)) * o.P v n ≤ 4 * a * ↑N * o.P u n
  have := o.P_nonneg u n
  --> this : 0 ≤ o.P u n
  by_cases h : ∑ k, 4 * a * n k < 4 * a * N
  --> h : ∑ k, 4 * a * ↑(n k) < 4 * a * ↑N
  · rw [S3 n (hn n h)]; gcongr; /-> ⊢ max 0 (4 * a * ↑N - ∑ k, 4 * a * ↑(n k)) ≤ 4 * a * ↑N -/ exact max_le (by positivity) (sub_le_self _ (by positivity))
  --> h : ¬∑ k, 4 * a * ↑(n k) < 4 * a * ↑N
  · rw [max_eq_left (by linarith), zero_mul]; /-> ⊢ 0 ≤ 4 * a * ↑N * o.P u n -/ positivity
end Sol
end
end

/-! ## Qd -/
section
noncomputable section
namespace Sol
open MeasureTheory Finset Real
open Numerics (pe ab qh qr NG ah ar NA rg wg ra qeps pm mino vt hg rmom delta psd)

lemma delta_eq : delta = kd := rfl
lemma gamma_bound (t : ℝ) (p : ℕ) {s : ℝ} (hs : 0 < s) :
    ‖Complex.Gamma ⟨s, t⟩‖ ≤ (∏ j ∈ range p, (s + j) / √((s + j) ^ 2 + t ^ 2)) * Gamma s := by
  induction p generalizing s with
  | zero =>
    --> ⊢ ‖Complex.Gamma { re := s, im := t }‖ ≤ (∏ j ∈ range 0, (s + ↑j) / √((s + ↑j) ^ 2 + t ^ 2)) * Gamma s
    rw [prod_range_zero, one_mul, Complex.Gamma_eq_integral (by exact hs), Gamma_eq_integral hs]
    --> ⊢ ‖{ re := s, im := t }.GammaIntegral‖ ≤ ∫ (x : ℝ) in Set.Ioi 0, rexp (-x) * x ^ (s - 1)
    refine (norm_integral_le_integral_norm _).trans (le_of_eq (setIntegral_congr_fun measurableSet_Ioi fun x (hx : 0 < x) => ?_))
    --> x : ℝ;  hx : 0 < x  ⊢ ‖↑(rexp (-x)) * ↑x ^ ({ re := s, im := t } - 1)‖ = rexp (-x) * x ^ (s - 1)
    simp [Complex.norm_cpow_eq_rpow_re_of_pos hx, Complex.norm_exp]
  | succ p ih =>
    --> ih : ∀ {s : ℝ}, 0 < s → ‖Complex.Gamma { re := s, im := t }‖ ≤ (∏ j ∈ range p, (s + ↑j) / √((s + ↑j) ^ 2 + t ^ 2)) * Gamma s
    --> ⊢ ‖Complex.Gamma { re := s, im := t }‖ ≤ (∏ j ∈ range (p + 1), (s + ↑j) / √((s + ↑j) ^ 2 + t ^ 2)) * Gamma s
    have := ih (s := s + 1) (by linarith)
    --> this : ‖Complex.Gamma { re := s + 1, im := t }‖ ≤ (∏ j ∈ range p, (s + 1 + ↑j) / √((s + 1 + ↑j) ^ 2 + t ^ 2)) * Gamma (s + 1)
    rw [show (⟨s + 1, t⟩ : ℂ) = ⟨s, t⟩ + 1 by apply Complex.ext <;> simp, Complex.Gamma_add_one _ (fun h => hs.ne' (congrArg Complex.re h)), Gamma_add_one hs.ne', norm_mul,
      Complex.norm_eq_sqrt_sq_add_sq ⟨s, t⟩, ← le_div_iff₀' (by positivity)] at this
    --> this : ‖Complex.Gamma { re := s, im := t }‖ ≤ … * (s * Gamma s) / √({ re := s, im := t }.re ^ 2 + { re := s, im := t }.im ^ 2)
    refine this.trans (le_of_eq ?_)
    --> ⊢ (∏ j ∈ range p, (s + 1 + ↑j) / √((s + 1 + ↑j) ^ 2 + t ^ 2)) * (s * Gamma s) / √({ re := s, im := t }.re ^ 2 + { re := s, im := t }.im ^ 2) = …
    rw [prod_range_succ']; simp only [Nat.cast_add, Nat.cast_one, Nat.cast_zero, add_zero, ← add_assoc, add_right_comm s 1]; /-> ⊢ (∏ x ∈ range p, (s + ↑x + 1) / √((s + ↑x + 1) ^ 2 + t ^ 2)) * (s * Gamma s) / √(s ^ 2 + t ^ 2) = (∏ x ∈ range p, (s + ↑x + 1) / √((s + ↑x + 1) ^ 2 + t ^ 2)) * (s / √(s ^ 2 + t ^ 2)) * Gamma s -/ ring
lemma pe_nonneg {s} (t) (h : 0 < s) : 0 ≤ pe s t := by unfold pe; /-> ⊢ 0 ≤ π ^ 2 / 3 * (s * (s + 1) / t ^ 2 * ∏ j ∈ range 4000, (s + 2 + ↑j) / √((s + 2 + ↑j) ^ 2 + t ^ 2)) -/ exact mul_nonneg (by positivity) (mul_nonneg (by positivity) (prod_nonneg fun _ _ => by positivity))
lemma gamma_bound2 {s S t : ℝ} (hs : 0 < s) (hS : s ≤ S) (ht : 0 < t) {m : ℤ} (hm : m ≠ 0) :
    ‖Complex.Gamma ⟨s, -(t * m)⟩‖ ≤ pe S t * Gamma s * (3 / π ^ 2) * (1 / m ^ 2) := by
  have m1 : (1 : ℝ) ≤ m ^ 2 := by exact_mod_cast sq_pos_of_ne_zero hm
  have S0 : 0 < S := by linarith
  have t2 : t ^ 2 ≤ (-(t * m)) ^ 2 := by nlinarith [sq_nonneg t]
  have m0 : (m : ℝ) ≠ 0 := by exact_mod_cast hm
  unfold pe; generalize 4000 = p
  --> p : ℕ
  --> ⊢ … ≤ π ^ 2 / 3 * (S * (S + 1) / t ^ 2 * ∏ j ∈ range p, (S + 2 + ↑j) / √((S + 2 + ↑j) ^ 2 + t ^ 2)) * Gamma s * (3 / π ^ 2) * (1 / ↑m ^ 2)
  refine (gamma_bound _ (2 + p) hs).trans ?_
  --> ⊢ (∏ j ∈ range (2 + p), (s + ↑j) / √((s + ↑j) ^ 2 + (-(t * ↑m)) ^ 2)) * Gamma s ≤ …
  rw [prod_range_add]
  --> ⊢ ((∏ x ∈ range 2, (s + ↑x) / √((s + ↑x) ^ 2 + (-(t * ↑m)) ^ 2)) * ∏ x ∈ range p, (s + ↑(2 + x)) / √((s + ↑(2 + x)) ^ 2 + (-(t * ↑m)) ^ 2)) * Gamma s ≤ …
  calc _ ≤ (∏ j ∈ range 2, (S + j) / √((-(t * m)) ^ 2)) * (∏ j ∈ range p, (S + 2 + j) / √((S + 2 + j) ^ 2 + t ^ 2)) * Gamma s := ?_
    _ = _ := by
      rw [prod_div_distrib, prod_const, card_range, sq_sqrt (sq_nonneg _), prod_range_succ, prod_range_one]
      --> ⊢ ((S + ↑0) * (S + ↑1) / (-(t * ↑m)) ^ 2 * …) * Gamma s = …
      generalize ∏ j ∈ range p, (S + 2 + j) / √((S + 2 + j) ^ 2 + t ^ 2) = P
      --> P : ℝ
      --> ⊢ … * P * Gamma s = π ^ 2 / 3 * (S * (S + 1) / t ^ 2 * P) * Gamma s * (3 / π ^ 2) * (1 / ↑m ^ 2)
      push_cast; field_simp; /-> ⊢ (S + 0) * P = S * P -/ ring
  --> ⊢ … ≤ ((∏ j ∈ range 2, (S + ↑j) / √((-(t * ↑m)) ^ 2)) * …) * Gamma s
  refine mul_le_mul_of_nonneg_right (mul_le_mul (prod_le_prod (fun _ _ => by positivity) fun j _ => ?_) (prod_le_prod (fun _ _ => by positivity) fun j _ => ?_) (by positivity) (by positivity)) (by positivity)
  --> j : ℕ;  x✝ : j ∈ range 2
  --> ⊢ (s + ↑j) / √((s + ↑j) ^ 2 + (-(t * ↑m)) ^ 2) ≤ (S + ↑j) / √((-(t * ↑m)) ^ 2)
  · exact div_le_div₀ (by positivity) (by linarith) (sqrt_pos.2 (by nlinarith)) (sqrt_le_sqrt (by simp [sq_nonneg]))
  --> j : ℕ;  x✝ : j ∈ range p
  --> ⊢ (s + ↑(2 + j)) / √((s + ↑(2 + j)) ^ 2 + (-(t * ↑m)) ^ 2) ≤ (S + 2 + ↑j) / √((S + 2 + ↑j) ^ 2 + t ^ 2)
  have k : (s + (2 + j : ℕ)) ^ 2 ≤ (S + 2 + j) ^ 2 := pow_le_pow_left₀ (by positivity) (by push_cast; linarith) _
  refine le_of_sq_le_sq ?_ (by positivity)
  --> ⊢ ((s + ↑(2 + j)) / …) ^ 2 ≤ ((S + 2 + ↑j) / √((S + 2 + ↑j) ^ 2 + t ^ 2)) ^ 2
  rw [div_pow, div_pow, sq_sqrt (by positivity), sq_sqrt (by positivity), div_le_div_iff₀ (by positivity) (by positivity)]
  --> ⊢ (s + ↑(2 + j)) ^ 2 * ((S + 2 + ↑j) ^ 2 + t ^ 2) ≤ (S + 2 + ↑j) ^ 2 * ((s + ↑(2 + j)) ^ 2 + (-(t * ↑m)) ^ 2)
  linarith [mul_le_mul k t2 (sq_nonneg _) (sq_nonneg _)]

attribute [local irreducible] Numerics.pe
lemma poisson {s S H : ℝ} (hs : 0 < s) (hS : s ≤ S) (hH : 0 < H) (x : ℝ) :
    ∃ v, HasSum (fun k : ℤ => H * exp (s * (H * (x + k)) - exp (H * (x + k)))) v ∧ |v - Gamma s| ≤ pe S (2 * π / H) * Gamma s := by
  let f := fun t : ℝ => ((H * exp (s * (H * t) - exp (H * t)) : ℝ) : ℂ)
  have hF : ∀ m : ℝ, FourierTransform.fourier f m = Complex.Gamma ⟨s, -(2 * π / H * m)⟩ := by
    intro m
    --> m : ℝ
    rw [Complex.Gamma_eq_integral (by exact hs), Complex.GammaIntegral_eq_mellin, mellin_eq_fourier, fourier_real_eq_integral_exp_smul, fourier_real_eq_integral_exp_smul]
    --> ⊢ ∫ (v : ℝ), Complex.exp (↑(-2 * π * v * m) * Complex.I) • f v = ∫ (v : ℝ), Complex.exp (↑(-2 * π * v * ({ re := s, im := -(2 * π / H * m) }.im / (2 * π))) * Complex.I) • rexp (-{ re := s, im := -(2 * π / H * m) }.re * v) • ↑(rexp (-rexp (-v)))
    have e : ∀ g : ℝ → ℂ, ∫ t, g t = ∫ t, H • g (-H * t) := fun g => by
      --> g : ℝ → ℂ  ⊢ ∫ (t : ℝ), g t = ∫ (t : ℝ), H • g (-H * t)
      rw [integral_smul, Measure.integral_comp_mul_left g, abs_inv, abs_neg, abs_of_pos hH, smul_inv_smul₀ hH.ne']
    conv_rhs => rw [e]
    --> ⊢ … = ∫ (t : ℝ), H • Complex.exp (↑(-2 * π * (-H * t) * …) * Complex.I) • rexp (… * (-H * t)) • ↑(rexp (-rexp (-(-H * t))))
    congr 1; ext t
    --> t : ℝ  ⊢ Complex.exp (↑(-2 * π * t * m) * Complex.I) • f t = …
    rw [show -2 * π * (-H * t) * ((⟨s, -(2 * π / H * m)⟩ : ℂ).im / (2 * π)) = -2 * π * t * m by simp only; /-> ⊢ -2 * π * (-H * t) * (-(2 * π / H * m) / (2 * π)) = -2 * π * t * m -/ field_simp]
    --> ⊢ … = H • Complex.exp (↑(-2 * π * t * m) * Complex.I) • …
    simp [f, sub_eq_add_neg, Complex.exp_add]; /-> ⊢ Complex.exp (-(2 * ↑π * ↑t * ↑m * Complex.I)) * (↑H * (Complex.exp (↑s * (↑H * ↑t)) * Complex.exp (-Complex.exp (↑H * ↑t)))) = ↑H * (Complex.exp (-(2 * ↑π * ↑t * ↑m * Complex.I)) * (Complex.exp (↑s * (↑H * ↑t)) * Complex.exp (-Complex.exp (↑H * ↑t)))) -/ ring
  have hO : f =O[Filter.cocompact ℝ] fun t => |t| ^ (-2 : ℝ) := by
    refine Asymptotics.IsBigO.of_bound (H * exp (2 * s ^ 2) * 2 / (s * H) ^ 2) ?_
    --> ⊢ ∀ᶠ (x : ℝ) in Filter.cocompact ℝ, ‖f x‖ ≤ H * rexp (2 * s ^ 2) * 2 / (s * H) ^ 2 * ‖|x| ^ (-2)‖
    filter_upwards [(isCompact_singleton (x := (0 : ℝ))).compl_mem_cocompact] with t (ht : t ≠ 0)
    --> t : ℝ;  ht : t ≠ 0  ⊢ ‖f t‖ ≤ H * rexp (2 * s ^ 2) * 2 / (s * H) ^ 2 * ‖|t| ^ (-2)‖
    have k1 : s * (H * t) - exp (H * t) ≤ 2 * s ^ 2 - s * |H * t| := by
      generalize H * t = u
      --> u : ℝ  ⊢ s * u - rexp u ≤ 2 * s ^ 2 - s * |u|
      rcases le_total 0 u with h | h
      --> h : 0 ≤ u
      · rw [abs_of_nonneg h]; /-> ⊢ s * u - rexp u ≤ 2 * s ^ 2 - s * u -/ nlinarith [quadratic_le_exp_of_nonneg h, sq_nonneg (u - 2 * s)]
      --> h : u ≤ 0
      · rw [abs_of_nonpos h]; /-> ⊢ s * u - rexp u ≤ 2 * s ^ 2 - s * -u -/ nlinarith [exp_pos u]
    have k2 := pow_div_factorial_le_exp (s * |H * t|) (by positivity) 2
    --> k2 : (s * |H * t|) ^ 2 / ↑(Nat.factorial 2) ≤ rexp (s * |H * t|)
    rw [Complex.norm_real, norm_of_nonneg (by positivity), norm_of_nonneg (by positivity), rpow_neg (abs_nonneg _), rpow_two]
    --> ⊢ H * rexp (s * (H * t) - rexp (H * t)) ≤ H * rexp (2 * s ^ 2) * 2 / (s * H) ^ 2 * (|t| ^ 2)⁻¹
    calc _ ≤ H * (exp (2 * s ^ 2) / exp (s * |H * t|)) := by rw [← exp_sub]; /-> ⊢ H * rexp (s * (H * t) - rexp (H * t)) ≤ H * rexp (2 * s ^ 2 - s * |H * t|) -/ gcongr _ * exp ?_
      _ ≤ H * (exp (2 * s ^ 2) / ((s * |H * t|) ^ 2 / (2 : ℕ).factorial)) := by gcongr
      _ = _ := by simp [mul_pow]; /-> ⊢ H * (rexp (2 * s ^ 2) / (s ^ 2 * (H ^ 2 * t ^ 2) / 2)) = H * rexp (2 * s ^ 2) * 2 / (s ^ 2 * H ^ 2) * (t ^ 2)⁻¹ -/ field_simp
  have z := (hasSum_zeta_two.of_nat_of_neg (f := fun m : ℤ => 1 / (m : ℝ) ^ 2) (g' := π ^ 2 / 6) (by simpa using hasSum_zeta_two)).mul_left (pe S (2 * π / H) * Gamma s * (3 / π ^ 2))
  --> z : HasSum (fun i => pe S (2 * π / H) * Gamma s * (3 / π ^ 2) * (1 / ↑i ^ 2)) (pe S (2 * π / H) * Gamma s * (3 / π ^ 2) * (π ^ 2 / 6 + π ^ 2 / 6 - 1 / ↑0 ^ 2))
  have hS' : Summable fun m : ℤ => FourierTransform.fourier f m := z.summable.of_norm_bounded_eventually <| by
    --> ⊢ ∀ᶠ (i : ℤ) in Filter.cofinite, ‖FourierTransform.fourier f ↑i‖ ≤ pe S (2 * π / H) * Gamma s * (3 / π ^ 2) * (1 / ↑i ^ 2)
    filter_upwards [Filter.eventually_cofinite_ne 0] with m hm
    --> m : ℤ;  hm : m ≠ 0
    --> ⊢ ‖FourierTransform.fourier f ↑m‖ ≤ pe S (2 * π / H) * Gamma s * (3 / π ^ 2) * (1 / ↑m ^ 2)
    rw [hF]; /-> ⊢ ‖Complex.Gamma { re := s, im := -(2 * π / H * ↑m) }‖ ≤ pe S (2 * π / H) * Gamma s * (3 / π ^ 2) * (1 / ↑m ^ 2) -/ exact gamma_bound2 hs hS (by positivity) hm
  have P := Real.tsum_eq_tsum_fourier_of_rpow_decay_of_summable (f := f) (by fun_prop) one_lt_two hO hS' x
  --> P : ∑' (n : ℤ), f (x + ↑n) = ∑' (n : ℤ), FourierTransform.fourier f ↑n * (fourier n) ↑x
  have s1 : Summable fun k : ℤ => f (x + k) := by
    let F : C(ℝ, ℂ) := ⟨f, by fun_prop⟩
    refine (summable_of_isBigO (summable_abs_int_rpow one_lt_two) ((isBigO_norm_restrict_cocompact F two_pos hO ⟨{x}, isCompact_singleton⟩).comp_tendsto Int.tendsto_coe_cofinite)).of_norm_bounded fun k => ?_
    --> k : ℤ
    --> ⊢ ‖f (x + ↑k)‖ ≤ ((fun x_1 => ‖ContinuousMap.restrict (↑{ carrier := {x}, isCompact' := ⋯ }) (F.comp (ContinuousMap.addRight x_1))‖) ∘ Int.cast) k
    exact ContinuousMap.norm_coe_le_norm ((F.comp (ContinuousMap.addRight (k : ℝ))).restrict (⟨{x}, isCompact_singleton⟩ : TopologicalSpace.Compacts ℝ)) ⟨x, rfl⟩
  refine ⟨_, (Complex.summable_ofReal.1 s1).hasSum, ?_⟩
  --> ⊢ |∑' (b : ℤ), H * rexp (s * (H * (x + ↑b)) - rexp (H * (x + ↑b))) - Gamma s| ≤ pe S (2 * π / H) * Gamma s
  have s2 : Summable fun m : ℤ => FourierTransform.fourier f m * fourier m (x : UnitAddCircle) := hS'.norm.of_norm_bounded fun m => by
    --> m : ℤ  ⊢ ‖FourierTransform.fourier f ↑m * (fourier m) ↑x‖ ≤ ‖FourierTransform.fourier f ↑m‖
    rw [norm_mul, fourier_apply, Circle.norm_coe, mul_one]
  have := (s2.hasSum.sub (hasSum_ite_eq (0 : ℤ) (Gamma s : ℂ))).norm_le_of_bounded z fun m => by
    --> m : ℤ
    --> ⊢ ‖FourierTransform.fourier f ↑m * (fourier m) ↑x - if m = 0 then ↑(Gamma s) else 0‖ ≤ pe S (2 * π / H) * Gamma s * (3 / π ^ 2) * (1 / ↑m ^ 2)
    by_cases hm : m = 0
    --> hm : m = 0
    · rw [hF]; simp [hm, ← Complex.Gamma_ofReal]; /-> ⊢ Complex.Gamma { re := s, im := 0 } - Complex.Gamma ↑s = 0 -/ exact sub_self _
    --> hm : ¬m = 0
    rw [if_neg hm, sub_zero, norm_mul, fourier_apply, Circle.norm_coe, mul_one, hF]; exact gamma_bound2 hs hS (by positivity) hm
  --> this : ‖∑' (b : ℤ), FourierTransform.fourier f ↑b * (fourier b) ↑x - ↑(Gamma s)‖ ≤ pe S (2 * π / H) * Gamma s * (3 / π ^ 2) * (π ^ 2 / 6 + π ^ 2 / 6 - 1 / ↑0 ^ 2)
  rw [← P, ← Complex.ofReal_tsum, ← Complex.ofReal_sub, Complex.norm_real] at this
  --> this : ‖∑' (a : ℤ), H * rexp (s * (H * (x + ↑a)) - rexp (H * (x + ↑a))) - Gamma s‖ ≤ …
  refine this.trans (le_of_eq ?_)
  --> ⊢ pe S (2 * π / H) * Gamma s * (3 / π ^ 2) * (π ^ 2 / 6 + π ^ 2 / 6 - 1 / ↑0 ^ 2) = pe S (2 * π / H) * Gamma s
  generalize pe S (2 * π / H) = Q
  --> Q : ℝ  ⊢ Q * Gamma s * (3 / π ^ 2) * (π ^ 2 / 6 + π ^ 2 / 6 - 1 / ↑0 ^ 2) = Q * Gamma s
  simp; field_simp; /-> ⊢ Q * 3 * (1 + 1) = Q * 6 -/ ring

lemma hg_eq (n : ℕ) : hg n = Gamma ((n + 1) / 2) := by
  induction n using Nat.twoStepInduction with
  | zero => rw [hg, ← Gamma_one_half_eq]; simp
  | one => rw [hg]; simp
  | more n h _ => rw [hg, show ((n + 2 : ℕ) + 1 : ℝ) / 2 = (n + 1) / 2 + 1 by push_cast; ring, Gamma_add_one (by positivity)]; simp [h]
lemma mellin_sum {n : ℕ} {S h a r : ℝ} (hS : (n + 1) / 2 ≤ S) (hh : 0 < h) (ha : 0 < a) (hr : 0 < r) :
    ∃ v, HasSum (fun k : ℤ => h * ((r * exp (k * h)) ^ (n + 1) * exp (-a * (r * exp (k * h)) ^ 2))) v ∧ |v - rmom n a| ≤ pe S (π / h) * rmom n a := by
  obtain ⟨v, h1, h2⟩ := poisson (s := (n + 1) / 2) (by positivity) hS (by positivity : 0 < 2 * h) (log (√a * r) / h)
  --> v : ℝ
  --> h1 : HasSum (fun k => 2 * h * rexp ((↑n + 1) / 2 * (2 * h * (log (√a * r) / h + ↑k)) - rexp (2 * h * (log (√a * r) / h + ↑k)))) v
  --> h2 : |v - Gamma ((↑n + 1) / 2)| ≤ pe S (2 * π / (2 * h)) * Gamma ((↑n + 1) / 2)
  have e : rmom n a = Gamma ((n + 1) / 2) / (2 * √a ^ (n + 1)) := by rw [rmom, hg_eq]
  refine ⟨v / (2 * √a ^ (n + 1)), (h1.div_const _).congr_fun fun k => ?_, ?_⟩
  --> k : ℤ
  --> ⊢ … = 2 * h * rexp ((↑n + 1) / 2 * (2 * h * (log (√a * r) / h + ↑k)) - rexp (2 * h * (log (√a * r) / h + ↑k))) / (2 * √a ^ (n + 1))
  · rw [show 2 * h * (log (√a * r) / h + k) = (2 : ℕ) * (log (√a * r) + k * h) by push_cast; field_simp, ← mul_assoc ((n + 1 : ℝ) / 2),
      show (n + 1 : ℝ) / 2 * (2 : ℕ) = (n + 1 : ℕ) by push_cast; ring, sub_eq_add_neg, exp_add, exp_nat_mul, exp_nat_mul, exp_add, exp_log (by positivity),
      mul_assoc √a, mul_pow √a, mul_pow √a, sq_sqrt ha.le, neg_mul]
    --> ⊢ h * ((r * rexp (↑k * h)) ^ (n + 1) * rexp (-(a * (r * rexp (↑k * h)) ^ 2))) = 2 * h * (√a ^ (n + 1) * (r * rexp (↑k * h)) ^ (n + 1) * rexp (-(a * (r * rexp (↑k * h)) ^ 2))) / (2 * √a ^ (n + 1))
    field_simp
  --> ⊢ |v / (2 * √a ^ (n + 1)) - rmom n a| ≤ pe S (π / h) * rmom n a
  rw [e, ← sub_div, abs_div, abs_of_pos (a := 2 * _) (by positivity), ← mul_div_assoc]
  --> ⊢ |v - Gamma ((↑n + 1) / 2)| / (2 * √a ^ (n + 1)) ≤ pe S (π / h) * Gamma ((↑n + 1) / 2) / (2 * √a ^ (n + 1))
  rw [mul_div_mul_left _ _ two_ne_zero] at h2; /-> h2 : |v - Gamma ((↑n + 1) / 2)| ≤ pe S (π / h) * Gamma ((↑n + 1) / 2) -/ gcongr

lemma coul_sum {h r d : ℝ} (hh : 0 < h) (hr : 0 < r) (hd : 0 < d) :
    ∃ v, HasSum (fun k : ℤ => 2 * h / √π * (r * exp (k * h)) * exp (-(r * exp (k * h)) ^ 2 * d ^ 2)) v ∧ (1 - pe (1/2) (π / h)) / d ≤ v ∧ v ≤ (1 + pe (1/2) (π / h)) / d := by
  obtain ⟨v, h1, h2⟩ := mellin_sum (n := 0) (S := 1 / 2) (a := d ^ 2) (by simp) hh (by positivity) hr
  --> v : ℝ
  --> h1 : HasSum (fun k => h * ((r * rexp (↑k * h)) ^ (0 + 1) * rexp (-d ^ 2 * (r * rexp (↑k * h)) ^ 2))) v
  --> h2 : |v - rmom 0 (d ^ 2)| ≤ pe (1 / 2) (π / h) * rmom 0 (d ^ 2)
  rw [rmom, hg, sqrt_sq hd.le, abs_le] at h2; simp only [if_true, zero_add, pow_one] at h1 h2
  --> h1 : HasSum (fun k => h * (r * rexp (↑k * h) * rexp (-d ^ 2 * (r * rexp (↑k * h)) ^ 2))) v
  --> h2 : -(pe (1 / 2) (π / h) * (√π / (2 * d))) ≤ v - √π / (2 * d) ∧ v - √π / (2 * d) ≤ pe (1 / 2) (π / h) * (√π / (2 * d))
  have e : ∀ c, c / d = 2 / √π * (c * (√π / (2 * d))) := fun c => by field_simp
  refine ⟨2 / √π * v, (h1.mul_left _).congr_fun fun k => by ring_nf, ?_, ?_⟩ <;> rw [e] <;> gcongr <;> linarith [h2.1, h2.2]
lemma geo_low {h : ℝ} (hh : 0 < h) : HasSum (fun k : ℕ => exp ((-(k + 1) : ℤ) * h)) (1 / (exp h - 1)) := by
  have : 1 < exp h := one_lt_exp_iff.2 hh
  have h1 : exp h - 1 ≠ 0 := by linarith
  rw [show 1 / (exp h - 1) = (1 - (exp h)⁻¹)⁻¹ * (exp h)⁻¹ by field_simp]
  --> ⊢ HasSum (fun k => rexp (↑(-(↑k + 1)) * h)) ((1 - (rexp h)⁻¹)⁻¹ * (rexp h)⁻¹)
  refine ((hasSum_geometric_of_lt_one (r := (exp h)⁻¹) (by positivity) (inv_lt_one_of_one_lt₀ this)).mul_right (exp h)⁻¹).congr_fun fun k => ?_
  --> k : ℕ  ⊢ rexp (↑(-(↑k + 1)) * h) = (rexp h)⁻¹ ^ k * (rexp h)⁻¹
  rw [← pow_succ, ← exp_neg, ← exp_nat_mul]; push_cast; /-> ⊢ rexp (-(↑k + 1) * h) = rexp ((↑k + 1) * -h) -/ ring_nf
lemma split3 {f : ℤ → ℝ} {v} (h : HasSum f v) (K : ℕ) : ∃ a b, HasSum (fun k : ℕ => f (-(k + 1))) a ∧ HasSum (fun k : ℕ => f (k + K : ℕ)) b ∧ v = ∑ k ∈ range K, f k + b + a := by
  have s1 : Summable fun k : ℕ => f k := h.summable.comp_injective Nat.cast_injective
  have s2 : Summable fun k : ℕ => f (-(k + 1)) := h.summable.comp_injective fun a b h => by simpa using h
  refine ⟨_, _, s2.hasSum, ((summable_nat_add_iff K).2 s1).hasSum, ?_⟩
  --> ⊢ v = ∑ k ∈ range K, f ↑k + ∑' (b : ℕ), f ↑(b + K) + ∑' (b : ℕ), f (-(↑b + 1))
  rw [s1.sum_add_tsum_nat_add K]; /-> ⊢ v = ∑' (i : ℕ), f ↑i + ∑' (b : ℕ), f (-(↑b + 1)) -/ exact h.unique (s1.hasSum.of_nat_of_neg_add_one s2.hasSum)
lemma coul_lower {h r d : ℝ} (hh : 0 < h) (hr : 0 < r) (hd : 0 < d) (K : ℕ) (hK : 0 < K) :
    ∑ k ∈ range K, 2 * h / √π * (r * exp (k * h)) * (1 + delta k 0 / (exp h - 1)) / (1 + pe (1/2) (π / h)) * exp (-(r * exp (k * h)) ^ 2 * d ^ 2) ≤ 1 / d := by
  obtain ⟨v, h1, -, h2⟩ := coul_sum hh hr hd
  --> v : ℝ
  --> h1 : HasSum (fun k => 2 * h / √π * (r * rexp (↑k * h)) * rexp (-(r * rexp (↑k * h)) ^ 2 * d ^ 2)) v
  --> h2 : v ≤ (1 + pe (1 / 2) (π / h)) / d
  obtain ⟨a, b, ha, hb, rfl⟩ := split3 h1 K
  --> a b : ℝ
  --> ha : HasSum (fun k => 2 * h / √π * (r * rexp (↑(-(↑k + 1)) * h)) * rexp (-(r * rexp (↑(-(↑k + 1)) * h)) ^ 2 * d ^ 2)) a
  --> hb : HasSum (fun k => 2 * h / √π * (r * rexp (↑↑(k + K) * h)) * rexp (-(r * rexp (↑↑(k + K) * h)) ^ 2 * d ^ 2)) b
  --> h1 : HasSum … (∑ k ∈ range K, 2 * h / √π * (r * rexp (↑↑k * h)) * rexp (-(r * rexp (↑↑k * h)) ^ 2 * d ^ 2) + b + a)
  --> h2 : ∑ k ∈ range K, 2 * h / √π * (r * rexp (↑↑k * h)) * rexp (-(r * rexp (↑↑k * h)) ^ 2 * d ^ 2) + b + a ≤ (1 + pe (1 / 2) (π / h)) / d
  have b0 := hb.nonneg fun _ => by positivity
  --> b0 : 0 ≤ b
  have a0 := hasSum_le (fun k => ?_) ((geo_low hh).mul_left (2 * h / √π * r * exp (-r ^ 2 * d ^ 2))) ha
  --> a0 : 2 * h / √π * r * rexp (-r ^ 2 * d ^ 2) * (1 / (rexp h - 1)) ≤ a
  · have := pe_nonneg (π / h) one_half_pos
    --> this : 0 ≤ pe (1 / 2) (π / h)
    simp only [div_mul_eq_mul_div _ (1 + pe _ _), ← sum_div]
    --> ⊢ (∑ i ∈ range K, 2 * h / √π * (r * rexp (↑i * h)) * (1 + delta i 0 / (rexp h - 1)) * rexp (-(r * rexp (↑i * h)) ^ 2 * d ^ 2)) / (1 + pe (1 / 2) (π / h)) ≤ 1 / d
    rw [div_le_iff₀ (by positivity), one_div_mul_eq_div]
    --> ⊢ ∑ i ∈ range K, … ≤ (1 + pe (1 / 2) (π / h)) / d
    refine le_trans ?_ h2
    --> ⊢ … ≤ ∑ k ∈ range K, 2 * h / √π * (r * rexp (↑↑k * h)) * rexp (-(r * rexp (↑↑k * h)) ^ 2 * d ^ 2) + b + a
    simp only [mul_add, add_mul, sum_add_distrib, mul_one, Int.cast_natCast, add_assoc]; gcongr
    --> ⊢ ∑ x ∈ range K, 2 * h / √π * (r * rexp (↑x * h)) * (delta x 0 / (rexp h - 1)) * rexp (-(r * rexp (↑x * h)) ^ 2 * d ^ 2) ≤ b + a
    rw [sum_eq_single_of_mem 0 (mem_range.2 hK) fun k _ hk => by simp [delta, hk]]
    --> ⊢ 2 * h / √π * (r * rexp (↑0 * h)) * (delta 0 0 / (rexp h - 1)) * rexp (-(r * rexp (↑0 * h)) ^ 2 * d ^ 2) ≤ b + a
    simp only [delta, if_true, Nat.cast_zero, zero_mul, exp_zero, mul_one]; /-> ⊢ 2 * h / √π * r * (1 / (rexp h - 1)) * rexp (-r ^ 2 * d ^ 2) ≤ b + a -/ linarith
  --> k : ℕ
  --> ⊢ 2 * h / √π * r * rexp (-r ^ 2 * d ^ 2) * rexp (↑(-(↑k + 1)) * h) ≤ 2 * h / √π * (r * rexp (↑(-(↑k + 1)) * h)) * rexp (-(r * rexp (↑(-(↑k + 1)) * h)) ^ 2 * d ^ 2)
  rw [mul_right_comm, mul_assoc _ r]; gcongr
  --> ⊢ r * rexp (↑(-(↑k + 1)) * h) ≤ r
  exact mul_le_of_le_one_right hr.le (exp_le_one_iff.2 (mul_nonpos_of_nonpos_of_nonneg (by norm_cast; omega) hh.le))
lemma coul_upper {h r d : ℝ} (hh : 0 < h) (hr : 0 < r) (hd : 0 < d) (K : ℕ) :
    (1 - pe (1/2) (π / h)) / d ≤ ∑ k ∈ range K, 2 * h / √π * (r * exp (k * h)) * exp (-(r * exp (k * h)) ^ 2 * d ^ 2)
      + 2 * (1 + pe (1/2) (π / h)) * (exp (-(3 / 4 * (r * exp (K * h)) ^ 2) * d ^ 2) / d) + 2 * h / √π * r * (1 / (exp h - 1)) := by
  obtain ⟨v, h1, h2, -⟩ := coul_sum hh hr hd
  --> v : ℝ
  --> h1 : HasSum (fun k => 2 * h / √π * (r * rexp (↑k * h)) * rexp (-(r * rexp (↑k * h)) ^ 2 * d ^ 2)) v
  --> h2 : (1 - pe (1 / 2) (π / h)) / d ≤ v
  obtain ⟨a, b, ha, hb, rfl⟩ := split3 h1 K
  --> a b : ℝ
  --> ha : HasSum (fun k => 2 * h / √π * (r * rexp (↑(-(↑k + 1)) * h)) * rexp (-(r * rexp (↑(-(↑k + 1)) * h)) ^ 2 * d ^ 2)) a
  --> hb : HasSum (fun k => 2 * h / √π * (r * rexp (↑↑(k + K) * h)) * rexp (-(r * rexp (↑↑(k + K) * h)) ^ 2 * d ^ 2)) b
  --> h1 : HasSum … (∑ k ∈ range K, 2 * h / √π * (r * rexp (↑↑k * h)) * rexp (-(r * rexp (↑↑k * h)) ^ 2 * d ^ 2) + b + a)
  --> h2 : (1 - pe (1 / 2) (π / h)) / d ≤ ∑ k ∈ range K, 2 * h / √π * (r * rexp (↑↑k * h)) * rexp (-(r * rexp (↑↑k * h)) ^ 2 * d ^ 2) + b + a
  obtain ⟨v, k1, -, k2⟩ := coul_sum hh hr (half_pos hd)
  --> k1 : HasSum (fun k => 2 * h / √π * (r * rexp (↑k * h)) * rexp (-(r * rexp (↑k * h)) ^ 2 * (d / 2) ^ 2)) v
  --> k2 : v ≤ (1 + pe (1 / 2) (π / h)) / (d / 2)
  obtain ⟨a', b', ha', hb', rfl⟩ := split3 k1 K
  --> a' b' : ℝ
  --> ha' : HasSum (fun k => 2 * h / √π * (r * rexp (↑(-(↑k + 1)) * h)) * rexp (-(r * rexp (↑(-(↑k + 1)) * h)) ^ 2 * (d / 2) ^ 2)) a'
  --> hb' : HasSum (fun k => 2 * h / √π * (r * rexp (↑↑(k + K) * h)) * rexp (-(r * rexp (↑↑(k + K) * h)) ^ 2 * (d / 2) ^ 2)) b'
  --> k1 : HasSum … (∑ k ∈ range K, 2 * h / √π * (r * rexp (↑↑k * h)) * rexp (-(r * rexp (↑↑k * h)) ^ 2 * (d / 2) ^ 2) + b' + a')
  --> k2 : ∑ k ∈ range K, 2 * h / √π * (r * rexp (↑↑k * h)) * rexp (-(r * rexp (↑↑k * h)) ^ 2 * (d / 2) ^ 2) + b' + a' ≤ (1 + pe (1 / 2) (π / h)) / (d / 2)
  refine h2.trans (add_le_add (add_le_add (by simp) ?_) (hasSum_le (fun k => ?_) ha ((geo_low hh).mul_left _)))
  --> ⊢ b ≤ 2 * (1 + pe (1 / 2) (π / h)) * (rexp (-(3 / 4 * (r * rexp (↑K * h)) ^ 2) * d ^ 2) / d)
  · have : b' ≤ (1 + pe (1/2) (π / h)) / (d / 2) := le_trans (le_add_of_le_of_nonneg (le_add_of_nonneg_left (by positivity)) (ha'.nonneg fun _ => by positivity)) k2
    refine (hasSum_le (fun k => ?_) hb (hb'.mul_right (exp (-(3 / 4 * (r * exp (K * h)) ^ 2) * d ^ 2)))).trans ((mul_le_mul_of_nonneg_right this (exp_pos _).le).trans (le_of_eq (by field_simp)))
    --> k : ℕ
    --> ⊢ 2 * h / √π * (r * rexp (↑↑(k + K) * h)) * rexp (-(r * rexp (↑↑(k + K) * h)) ^ 2 * d ^ 2) ≤ 2 * h / √π * (r * rexp (↑↑(k + K) * h)) * rexp (-(r * rexp (↑↑(k + K) * h)) ^ 2 * (d / 2) ^ 2) * …
    rw [mul_assoc _ (exp _) (exp _), ← exp_add]; gcongr _ * exp ?_
    --> ⊢ -(r * rexp (↑↑(k + K) * h)) ^ 2 * d ^ 2 ≤ -(r * rexp (↑↑(k + K) * h)) ^ 2 * (d / 2) ^ 2 + -(3 / 4 * (r * rexp (↑K * h)) ^ 2) * d ^ 2
    have : (r * exp (K * h)) ^ 2 * d ^ 2 ≤ (r * exp (((k + K : ℕ) : ℤ) * h)) ^ 2 * d ^ 2 := by gcongr; /-> ⊢ ↑K ≤ ↑↑(k + K) -/ simp
    linarith
  --> k : ℕ
  --> ⊢ 2 * h / √π * (r * rexp (↑(-(↑k + 1)) * h)) * rexp (-(r * rexp (↑(-(↑k + 1)) * h)) ^ 2 * d ^ 2) ≤ 2 * h / √π * r * rexp (↑(-(↑k + 1)) * h)
  rw [mul_assoc _ r]; /-> ⊢ … ≤ 2 * h / √π * (r * rexp (↑(-(↑k + 1)) * h)) -/ exact mul_le_of_le_one_right (by positivity) (exp_le_one_iff.2 (by rw [neg_mul, neg_nonpos]; /-> ⊢ 0 ≤ (r * rexp (↑(-(↑k + 1)) * h)) ^ 2 * d ^ 2 -/ positivity))

def pr (n : ℕ) (a : ℝ) : ℝ → ℝ := fun r => r ^ n * exp (-a * r ^ 2)
lemma pr_mul (n m a b) : pr n a * pr m b = pr (n + m) (a + b) := by
  ext r; simp only [pr, Pi.mul_apply, neg_add, add_mul, exp_add]; /-> r : ℝ  ⊢ r ^ n * rexp (-a * r ^ 2) * (r ^ m * rexp (-b * r ^ 2)) = r ^ (n + m) * (rexp (-a * r ^ 2) * rexp (-b * r ^ 2)) -/ ring
lemma pr_nonneg (n a) {r} (h : 0 ≤ r) : 0 ≤ pr n a r := by unfold pr; positivity
lemma pr_int (n : ℕ) {a} (ha : 0 < a) : IntegrableOn (pr n a) (Set.Ioi 0) ∧ ∫ r in Set.Ioi 0, pr n a r = rmom n a := by
  have h1 : -1 < (n : ℝ) := by linarith [Nat.cast_nonneg (α := ℝ) n]
  have := integral_rpow_mul_exp_neg_mul_rpow two_pos h1 ha
  --> this : ∫ (x : ℝ) in Set.Ioi 0, x ^ ↑n * rexp (-a * x ^ 2) = a ^ (-(↑n + 1) / 2) * (1 / 2) * Gamma ((↑n + 1) / 2)
  have i := integrableOn_rpow_mul_exp_neg_mul_sq ha h1
  --> i : IntegrableOn (fun x => x ^ ↑n * rexp (-a * x ^ 2)) (Set.Ioi 0) volume
  simp only [rpow_natCast, rpow_two] at this i
  --> this : ∫ (x : ℝ) in Set.Ioi 0, x ^ n * rexp (-a * x ^ 2) = a ^ (-(↑n + 1) / 2) * (1 / 2) * Gamma ((↑n + 1) / 2)
  --> i : IntegrableOn (fun x => x ^ n * rexp (-a * x ^ 2)) (Set.Ioi 0) volume
  refine ⟨i, this.trans ?_⟩
  --> ⊢ a ^ (-(↑n + 1) / 2) * (1 / 2) * Gamma ((↑n + 1) / 2) = rmom n a
  rw [rmom, hg_eq, rpow_div_two_eq_sqrt _ ha.le, rpow_neg (sqrt_nonneg _), ← rpow_natCast]; push_cast; /-> ⊢ (√a ^ (↑n + 1))⁻¹ * (1 / 2) * Gamma ((↑n + 1) / 2) = Gamma ((↑n + 1) / 2) / (2 * √a ^ (↑n + 1)) -/ ring
inductive Rep (N : ℕ) (d : ℝ) : (ℝ → ℝ) → ℝ → Prop
  | prim (c : ℝ) (n a C) : n ≤ N → d ≤ a → (∀ r, 0 ≤ r → |c| * pr n a r ≤ C * pr 0 d r) → Rep N d (c • pr n a) C
  | add {f g C D} : Rep N d f C → Rep N d g D → Rep N d (f + g) (C + D)
variable {N M : ℕ} {d e C D : ℝ} {f g : ℝ → ℝ} {F G : ℕ → ℝ}
lemma Rep.bound (h : Rep N d f C) {r} (hr : 0 ≤ r) : |f r| ≤ C * pr 0 d r := by
  induction h with
  --> c : ℝ;  n : ℕ;  a : ℝ;  a✝¹ : n ≤ N;  a✝ : d ≤ a
  --> h : ∀ (r : ℝ), 0 ≤ r → |c| * pr n a r ≤ C * pr 0 d r  ⊢ |(c • pr n a) r| ≤ C * pr 0 d r
  | prim c n a C _ _ h => simpa [abs_of_nonneg (pr_nonneg n a hr)] using h r hr
  --> a✝¹ : Rep N d f✝ C✝;  a✝ : Rep N d g✝ D✝;  h : |f✝ r| ≤ C✝ * pr 0 d r;  k : |g✝ r| ≤ D✝ * pr 0 d r
  --> ⊢ |(f✝ + g✝) r| ≤ (C✝ + D✝) * pr 0 d r
  | add _ _ h k => exact (abs_add_le _ _).trans (by linarith)
lemma Rep.nonneg (h : Rep N d f C) : 0 ≤ C := by simpa [pr] using (abs_nonneg _).trans (h.bound le_rfl)
lemma Rep.cont (h : Rep N d f C) : Continuous f := by
  induction h with
  --> c : ℝ;  n : ℕ;  a : ℝ;  a✝¹ : n ≤ N;  a✝ : d ≤ a
  --> h : ∀ (r : ℝ), 0 ≤ r → |c| * pr n a r ≤ C * pr 0 d r  ⊢ Continuous (c • pr n a)
  | prim c n a C _ _ h => exact Continuous.const_smul (by unfold pr; fun_prop) c
  --> a✝¹ : Rep N d f✝ C✝;  a✝ : Rep N d g✝ D✝;  h : Continuous f✝;  k : Continuous g✝
  --> ⊢ Continuous (f✝ + g✝)
  | add _ _ h k => exact h.add k
lemma Rep.mono (h : Rep N d f C) (hN : N ≤ M) (hd : e ≤ d) : Rep M e f C := by
  induction h with
  | prim c n a C h1 h2 h =>
    --> c : ℝ;  n : ℕ;  a : ℝ;  h1 : n ≤ N;  h2 : d ≤ a;  h : ∀ (r : ℝ), 0 ≤ r → |c| * pr n a r ≤ C * pr 0 d r
    --> ⊢ Rep M e (c • pr n a) C
    have := (Rep.prim c n a C h1 h2 h).nonneg
    --> this : 0 ≤ C
    exact .prim c n a C (by omega) (by linarith) fun r hr => (h r hr).trans (by unfold pr; /-> r : ℝ;  hr : 0 ≤ r  ⊢ C * (r ^ 0 * rexp (-d * r ^ 2)) ≤ C * (r ^ 0 * rexp (-e * r ^ 2)) -/ gcongr)
  --> a✝¹ : Rep N d f✝ C✝;  a✝ : Rep N d g✝ D✝;  h : Rep M e f✝ C✝;  k : Rep M e g✝ D✝
  --> ⊢ Rep M e (f✝ + g✝) (C✝ + D✝)
  | add _ _ h k => exact h.add k
lemma Rep.mul (h : Rep N d f C) (k : Rep M e g D) : Rep (N + M) (d + e) (f * g) (C * D) := by
  induction h with
  --> a✝¹ : Rep N d f✝ C✝;  a✝ : Rep N d g✝ D✝;  h : Rep (N + M) (d + e) (f✝ * g) (C✝ * D)
  --> k : Rep (N + M) (d + e) (g✝ * g) (D✝ * D)  ⊢ Rep (N + M) (d + e) ((f✝ + g✝) * g) ((C✝ + D✝) * D)
  | add _ _ h k => rw [add_mul, add_mul]; /-> ⊢ Rep (N + M) (d + e) (f✝ * g + g✝ * g) (C✝ * D + D✝ * D) -/ exact h.add k
  | prim c n a C h1 h2 h =>
    --> c : ℝ;  n : ℕ;  a : ℝ;  h1 : n ≤ N;  h2 : d ≤ a;  h : ∀ (r : ℝ), 0 ≤ r → |c| * pr n a r ≤ C * pr 0 d r
    --> ⊢ Rep (N + M) (d + e) (c • pr n a * g) (C * D)
    induction k with
    --> a✝¹ : Rep M e f✝ C✝;  a✝ : Rep M e g✝ D✝;  h : Rep (N + M) (d + e) (c • pr n a * f✝) (C * C✝)
    --> k : Rep (N + M) (d + e) (c • pr n a * g✝) (C * D✝)
    --> ⊢ Rep (N + M) (d + e) (c • pr n a * (f✝ + g✝)) (C * (C✝ + D✝))
    | add _ _ h k => rw [mul_add, mul_add]; /-> ⊢ Rep (N + M) (d + e) (c • pr n a * f✝ + c • pr n a * g✝) (C * C✝ + C * D✝) -/ exact h.add k
    | prim c' m b D k1 k2 k =>
      --> c' : ℝ;  m : ℕ;  b : ℝ;  k1 : m ≤ M;  k2 : e ≤ b
      --> k : ∀ (r : ℝ), 0 ≤ r → |c'| * pr m b r ≤ D * pr 0 e r
      --> ⊢ Rep (N + M) (d + e) (c • pr n a * c' • pr m b) (C * D)
      rw [smul_mul_smul_comm, pr_mul]; refine .prim _ _ _ _ (by omega) (by linarith) fun r hr => ?_
      --> r : ℝ;  hr : 0 ≤ r  ⊢ |c * c'| * pr (n + m) (a + b) r ≤ C * D * pr 0 (d + e) r
      have := pr_nonneg n a hr; have := pr_nonneg m b hr
      --> this✝ : 0 ≤ pr n a r;  this : 0 ≤ pr m b r
      have := mul_le_mul (h r hr) (k r hr) (by positivity) (le_trans (by positivity) (h r hr))
      --> this : |c| * pr n a r * (|c'| * pr m b r) ≤ C * pr 0 d r * (D * pr 0 e r)
      rw [← pr_mul, ← pr_mul 0 0, abs_mul]; simp only [Pi.mul_apply]; /-> ⊢ |c| * |c'| * (pr n a r * pr m b r) ≤ C * D * (pr 0 d r * pr 0 e r) -/ linarith
def Rp (N : ℕ) (d : ℝ) (f : ℝ → ℝ) (F : ℕ → ℝ) : Prop := Rep N d f (F 0) ∧ ∀ g, F (g + 1) = f (rg g)
lemma Rp.mono (h : Rp N d f F) (hN : N ≤ M := by norm_num) (hd : e ≤ d := by norm_num) : Rp M e f F := ⟨h.1.mono hN hd, h.2⟩
lemma Rp.zero : Rp N d 0 fun _ => 0 := ⟨by simpa using Rep.prim (N := N) 0 0 d 0 (by simp) le_rfl (by simp), by simp⟩
lemma Rp.add (h : Rp N d f F) (k : Rp N d g G) : Rp N d (f + g) fun i => F i + G i := ⟨h.1.add k.1, by simp [h.2, k.2]⟩
lemma Rp.mul (h : Rp N d f F) (k : Rp M e g G) : Rp (N + M) (d + e) (f * g) fun i => F i * G i := ⟨h.1.mul k.1, by simp [h.2, k.2]⟩
lemma Rp.const (c : ℝ) : Rp 0 0 (fun _ => c) fun g => ab g c := ⟨by
  --> ⊢ Rep 0 0 (fun x => c) ((fun g => ab g c) 0)
  convert Rep.prim (N := 0) c 0 0 |c| le_rfl le_rfl (fun _ _ => le_rfl) using 1
  --> ⊢ (fun x => c) = c • pr 0 0
  · ext; /-> ⊢ c = (c • pr 0 0) x✝ -/ simp [pr]
  --> ⊢ (fun g => ab g c) 0 = |c|
  · simp [ab], by simp [ab]⟩
lemma Rp.smul (h : Rp N d f F) (c : ℝ) : Rp N d (c • f) fun i => ab i c * F i := ((Rp.const c).mul h).mono (by simp) (by simp)
lemma Rp.sum {n : ℕ} {f : ℕ → ℝ → ℝ} {F : ℕ → ℕ → ℝ} (h : ∀ i < n, Rp N d (f i) (F i)) : Rp N d (∑ i ∈ range n, f i) fun g => ∑ i ∈ range n, F i g := by
  induction n with
  --> h : ∀ i < 0, Rp N d (f i) (F i)  ⊢ Rp N d (∑ i ∈ range 0, f i) fun g => ∑ i ∈ range 0, F i g
  | zero => exact .zero
  --> ih : (∀ i < n, Rp N d (f i) (F i)) → Rp N d (∑ i ∈ range n, f i) fun g => ∑ i ∈ range n, F i g
  --> h : ∀ i < n + 1, Rp N d (f i) (F i)
  --> ⊢ Rp N d (∑ i ∈ range (n + 1), f i) fun g => ∑ i ∈ range (n + 1), F i g
  | succ n ih => simp only [sum_range_succ]; /-> ⊢ Rp N d (∑ i ∈ range n, f i + f n) fun g => ∑ i ∈ range n, F i g + F n g -/ exact (ih fun i hi => h i (by omega)).add (h n (by omega))
lemma Rp.of (e : ∀ g, G g = F g) (h : Rp N d f F) : Rp N d f G := by rwa [funext e]
lemma sup_pr (n : ℕ) {b r : ℝ} (hb : 0 < b) (hr : 0 ≤ r) : r ^ n * exp (-b * r ^ 2) ≤ √(n / (2 * b)) ^ n * exp (-(n / 2)) := by
  rcases n.eq_zero_or_pos with rfl | hn
  --> ⊢ r ^ 0 * rexp (-b * r ^ 2) ≤ √(↑0 / (2 * b)) ^ 0 * rexp (-(↑0 / 2))
  · simp; /-> ⊢ 0 ≤ b * r ^ 2 -/ positivity
  --> hn : n > 0
  have s0 : 0 < √(n / (2 * b)) := by positivity
  have s2 := sq_sqrt (by positivity : 0 ≤ n / (2 * b))
  --> s2 : √(↑n / (2 * b)) ^ 2 = ↑n / (2 * b)
  generalize √(n / (2 * b)) = s at *
  --> s : ℝ;  s0 : 0 < s;  s2 : s ^ 2 = ↑n / (2 * b)
  --> ⊢ r ^ n * rexp (-b * r ^ 2) ≤ s ^ n * rexp (-(↑n / 2))
  have : r ≤ s * exp (((r / s) ^ 2 - 1) / 2) := by
    rw [← div_le_iff₀' s0]; /-> ⊢ r / s ≤ rexp (((r / s) ^ 2 - 1) / 2) -/ nlinarith [add_one_le_exp (((r / s) ^ 2 - 1) / 2), sq_nonneg (r / s - 1)]
  refine (mul_le_mul_of_nonneg_right (pow_le_pow_left₀ hr this n) (exp_pos _).le).trans (le_of_eq ?_)
  --> ⊢ (s * rexp (((r / s) ^ 2 - 1) / 2)) ^ n * rexp (-b * r ^ 2) = s ^ n * rexp (-(↑n / 2))
  rw [mul_pow, ← exp_nat_mul, mul_assoc, ← exp_add, div_pow, s2]; congr 2; field_simp; /-> ⊢ r ^ 2 * 2 * b - ↑n + -(r ^ 2 * 2 * b) = -↑n -/ ring
lemma Rp.pm {n a} (hn : n ≤ N) (ha : d < a) : Rp N d (pr n a) fun g => pm g n a d := by
  refine ⟨one_smul ℝ (pr n a) ▸ .prim 1 n a _ hn ha.le fun r hr => ?_, by simp [Numerics.pm, pr]⟩
  --> r : ℝ;  hr : 0 ≤ r  ⊢ |1| * pr n a r ≤ (fun g => Numerics.pm g n a d) 0 * pr 0 d r
  have := mul_le_mul_of_nonneg_right (sup_pr n (sub_pos.2 ha) hr) (exp_pos (-d * r ^ 2)).le
  --> this : r ^ n * rexp (-(a - d) * r ^ 2) * rexp (-d * r ^ 2) ≤ √(↑n / (2 * (a - d))) ^ n * rexp (-(↑n / 2)) * rexp (-d * r ^ 2)
  rw [mul_assoc, ← exp_add, show -(a - d) * r ^ 2 + -d * r ^ 2 = -a * r ^ 2 by ring] at this
  --> this : r ^ n * rexp (-a * r ^ 2) ≤ √(↑n / (2 * (a - d))) ^ n * rexp (-(↑n / 2)) * rexp (-d * r ^ 2)
  simpa [Numerics.pm, pr] using this

def Grid : Prop := 0 < qh ∧ 0 < qr ∧ 0 < ah ∧ 0 < ar
lemma Rep.quad (q : Grid) (h : Rep 278 0.1 f C) : IntegrableOn (fun r => r * f r) (Set.Ioi 0) ∧
    |(∫ r in Set.Ioi 0, r * f r) - ∑ g ∈ range NG, wg g * f (rg g)| ≤ qeps * C := by
  obtain ⟨hh, hr, -⟩ := q
  --> hh : 0 < qh;  hr : 0 < qr
  induction h with
  | add _ _ h k =>
    --> a✝¹ : Rep 278 0.1 f✝ C✝;  a✝ : Rep 278 0.1 g✝ D✝
    --> h : IntegrableOn (fun r => r * f✝ r) (Set.Ioi 0) volume ∧ |(∫ (r : ℝ) in Set.Ioi 0, r * f✝ r) - ∑ g ∈ range NG, wg g * f✝ (rg g)| ≤ qeps * C✝
    --> k : IntegrableOn (fun r => r * g✝ r) (Set.Ioi 0) volume ∧ |(∫ (r : ℝ) in Set.Ioi 0, r * g✝ r) - ∑ g ∈ range NG, wg g * g✝ (rg g)| ≤ qeps * D✝
    --> ⊢ IntegrableOn (fun r => r * (f✝ + g✝) r) (Set.Ioi 0) volume ∧ |(∫ (r : ℝ) in Set.Ioi 0, r * (f✝ + g✝) r) - ∑ g ∈ range NG, wg g * (f✝ + g✝) (rg g)| ≤ qeps * (C✝ + D✝)
    simp only [Pi.add_apply, mul_add, sum_add_distrib]
    --> ⊢ IntegrableOn (fun r => r * f✝ r + r * g✝ r) (Set.Ioi 0) volume ∧ |(∫ (r : ℝ) in Set.Ioi 0, r * f✝ r + r * g✝ r) - (∑ x ∈ range NG, wg x * f✝ (rg x) + ∑ x ∈ range NG, wg x * g✝ (rg x))| ≤ qeps * C✝ + qeps * D✝
    refine ⟨h.1.add k.1, ?_⟩
    --> ⊢ |(∫ (r : ℝ) in Set.Ioi 0, r * f✝ r + r * g✝ r) - (∑ x ∈ range NG, wg x * f✝ (rg x) + ∑ x ∈ range NG, wg x * g✝ (rg x))| ≤ qeps * C✝ + qeps * D✝
    rw [integral_add h.1 k.1, add_sub_add_comm]; /-> ⊢ |(∫ (a : ℝ) in Set.Ioi 0, a * f✝ a) - ∑ x ∈ range NG, wg x * f✝ (rg x) + ((∫ (a : ℝ) in Set.Ioi 0, a * g✝ a) - ∑ x ∈ range NG, wg x * g✝ (rg x))| ≤ qeps * C✝ + qeps * D✝ -/ exact (abs_add_le _ _).trans (add_le_add h.2 k.2)
  | prim c n a C hn ha h =>
    --> c : ℝ;  n : ℕ;  a : ℝ;  hn : n ≤ 278;  ha : 0.1 ≤ a
    --> h : ∀ (r : ℝ), 0 ≤ r → |c| * pr n a r ≤ C * pr 0 0.1 r
    --> ⊢ IntegrableOn (fun r => r * (c • pr n a) r) (Set.Ioi 0) volume ∧ |(∫ (r : ℝ) in Set.Ioi 0, r * (c • pr n a) r) - ∑ g ∈ range NG, wg g * (c • pr n a) (rg g)| ≤ qeps * C
    have C0 := (Rep.prim c n a C hn ha h).nonneg
    --> C0 : 0 ≤ C
    have a0 : 0 < a := by linarith
    have e : ∀ (c : ℝ) n a r, r * (c * pr n a r) = c * pr (n + 1) a r := fun c n a r => by unfold pr; /-> hn : n✝ ≤ 278;  ha : 0.1 ≤ a✝;  h : ∀ (r : ℝ), 0 ≤ r → |c✝| * pr n✝ a✝ r ≤ C * pr 0 0.1 r;  a0 : 0 < a✝;  r : ℝ  ⊢ r * (c * (r ^ n * rexp (-a * r ^ 2))) = c * (r ^ (n + 1) * rexp (-a * r ^ 2)) -/ ring
    have I := pr_int (n + 1) a0; have J := pr_int 1 (a := 0.1) (by norm_num)
    --> I : IntegrableOn (pr (n + 1) a) (Set.Ioi 0) volume ∧ ∫ (r : ℝ) in Set.Ioi 0, pr (n + 1) a r = rmom (n + 1) a
    --> J : IntegrableOn (pr 1 0.1) (Set.Ioi 0) volume ∧ ∫ (r : ℝ) in Set.Ioi 0, pr 1 0.1 r = rmom 1 0.1
    simp only [Pi.smul_apply, smul_eq_mul, e, integral_const_mul, I.2]
    --> ⊢ IntegrableOn (fun r => c * pr (n + 1) a r) (Set.Ioi 0) volume ∧ |c * rmom (n + 1) a - ∑ x ∈ range NG, wg x * (c * pr n a (rg x))| ≤ qeps * C
    refine ⟨I.1.const_mul c, ?_⟩
    --> ⊢ |c * rmom (n + 1) a - ∑ x ∈ range NG, wg x * (c * pr n a (rg x))| ≤ qeps * C
    have k1 : |c| * rmom (n + 1) a ≤ C * 5 := by
      rw [show (5 : ℝ) = rmom 1 0.1 by rw [rmom, hg, sq_sqrt (by norm_num)]; norm_num, ← I.2, ← J.2, ← integral_const_mul, ← integral_const_mul]
      --> ⊢ ∫ (a_1 : ℝ) in Set.Ioi 0, |c| * pr (n + 1) a a_1 ≤ ∫ (a : ℝ) in Set.Ioi 0, C * pr 1 0.1 a
      refine setIntegral_mono_on (I.1.const_mul _) (J.1.const_mul _) measurableSet_Ioi fun r (hr : 0 < r) => ?_
      --> r : ℝ;  hr : 0 < r  ⊢ |c| * pr (n + 1) a r ≤ C * pr 1 0.1 r
      rw [← e, ← e _ 0]; /-> ⊢ r * (|c| * pr n a r) ≤ r * (C * pr 0 0.1 r) -/ exact mul_le_mul_of_nonneg_left (h r hr.le) hr.le
    obtain ⟨v, h1, h2⟩ := mellin_sum (n := n + 1) (S := 140) (by have : (n : ℝ) ≤ 278 := (by exact_mod_cast hn); push_cast; linarith) hh a0 hr
    --> v : ℝ
    --> h1 : HasSum (fun k => qh * ((qr * rexp (↑k * qh)) ^ (n + 1 + 1) * rexp (-a * (qr * rexp (↑k * qh)) ^ 2))) v
    --> h2 : |v - rmom (n + 1) a| ≤ pe 140 (π / qh) * rmom (n + 1) a
    obtain ⟨x, y, hx, hy, rfl⟩ := split3 h1 NG
    --> x y : ℝ
    --> hx : HasSum (fun k => qh * ((qr * rexp (↑(-(↑k + 1)) * qh)) ^ (n + 1 + 1) * rexp (-a * (qr * rexp (↑(-(↑k + 1)) * qh)) ^ 2))) x
    --> hy : HasSum (fun k => qh * ((qr * rexp (↑↑(k + NG) * qh)) ^ (n + 1 + 1) * rexp (-a * (qr * rexp (↑↑(k + NG) * qh)) ^ 2))) y
    --> h1 : HasSum … (∑ k ∈ range NG, qh * ((qr * rexp (↑↑k * qh)) ^ (n + 1 + 1) * rexp (-a * (qr * rexp (↑↑k * qh)) ^ 2)) + y + x)
    --> h2 : |∑ k ∈ range NG, qh * ((qr * rexp (↑↑k * qh)) ^ (n + 1 + 1) * rexp (-a * (qr * rexp (↑↑k * qh)) ^ 2)) + y + x - rmom (n + 1) a| ≤ pe 140 (π / qh) * rmom (n + 1) a
    have k0 : ∀ r, 0 ≤ r → |c| * (qh * (r ^ (n + 1 + 1) * exp (-a * r ^ 2))) ≤ C * qh * (r ^ 2 * exp (-(0.1 * r ^ 2))) := fun r hr => by
      --> r : ℝ;  hr : 0 ≤ r
      --> ⊢ |c| * (qh * (r ^ (n + 1 + 1) * rexp (-a * r ^ 2))) ≤ C * qh * (r ^ 2 * rexp (-(0.1 * r ^ 2)))
      have := mul_le_mul_of_nonneg_left (h r hr) (by positivity : 0 ≤ qh * r ^ 2)
      --> this : qh * r ^ 2 * (|c| * pr n a r) ≤ qh * r ^ 2 * (C * pr 0 0.1 r)
      simp only [pr, neg_mul] at this ⊢; /-> this : qh * r ^ 2 * (|c| * (r ^ n * rexp (-(a * r ^ 2)))) ≤ qh * r ^ 2 * (C * (r ^ 0 * rexp (-(0.1 * r ^ 2))))  ⊢ |c| * (qh * (r ^ (n + 1 + 1) * rexp (-(a * r ^ 2)))) ≤ C * qh * (r ^ 2 * rexp (-(0.1 * r ^ 2))) -/ exact le_of_eq_of_le (by ring) (this.trans_eq (by ring))
    have k2 : |c| * x ≤ C * (qr ^ 2 / 2) := by
      refine (hasSum_le (fun k => (k0 _ (by positivity)).trans ?_) (hx.mul_left _) ((geo_low (by positivity : 0 < 2 * qh)).mul_left (C * qh * qr ^ 2))).trans ?_
      --> k : ℕ
      --> ⊢ C * qh * ((qr * rexp (↑(-(↑k + 1)) * qh)) ^ 2 * rexp (-(0.1 * (qr * rexp (↑(-(↑k + 1)) * qh)) ^ 2))) ≤ C * qh * qr ^ 2 * rexp (↑(-(↑k + 1)) * (2 * qh))
      · rw [mul_assoc _ (qr ^ 2)]; gcongr _ * ?_
        --> ⊢ (qr * rexp (↑(-(↑k + 1)) * qh)) ^ 2 * … ≤ qr ^ 2 * rexp (↑(-(↑k + 1)) * (2 * qh))
        refine (mul_le_of_le_one_right (by positivity) (exp_le_one_iff.2 (neg_nonpos.2 (by positivity)))).trans (le_of_eq ?_)
        --> ⊢ (qr * rexp (↑(-(↑k + 1)) * qh)) ^ 2 = qr ^ 2 * rexp (↑(-(↑k + 1)) * (2 * qh))
        rw [mul_pow, ← exp_nat_mul]; congr 2; push_cast; /-> ⊢ 2 * (-(↑k + 1) * qh) = -(↑k + 1) * (2 * qh) -/ ring
      --> ⊢ C * qh * qr ^ 2 * (1 / (rexp (2 * qh) - 1)) ≤ C * (qr ^ 2 / 2)
      calc _ ≤ C * qh * qr ^ 2 * (1 / (2 * qh)) := by gcongr; /-> ⊢ 2 * qh ≤ rexp (2 * qh) - 1 -/ linarith [add_one_le_exp (2 * qh)]
        _ = _ := by field_simp
    have k3 : ∀ p : ℕ, 1 ≤ p → |c| * y ≤ C * ((p + 1).factorial * 10 ^ (p + 1) / rg NG ^ (2 * p) * (qh + 1 / 2)) := by
      intro p hp
      --> p : ℕ;  hp : 1 ≤ p
      have R0 : 0 < rg NG := by unfold rg; /-> ⊢ 0 < qr * rexp (↑NG * qh) -/ positivity
      have E1 : 1 < exp (2 * qh) := one_lt_exp_iff.2 (by positivity)
      refine (hasSum_le (fun k => (k0 _ (by positivity)).trans ?_) (hy.mul_left _) ((hasSum_geometric_of_lt_one (by positivity) (inv_lt_one_of_one_lt₀ E1)).mul_left
        (C * qh * ((p + 1).factorial * 10 ^ (p + 1) / rg NG ^ (2 * p))))).trans ?_
      --> k : ℕ
      --> ⊢ C * qh * ((qr * rexp (↑↑(k + NG) * qh)) ^ 2 * rexp (-(0.1 * (qr * rexp (↑↑(k + NG) * qh)) ^ 2))) ≤ C * qh * (↑(p + 1).factorial * 10 ^ (p + 1) / rg NG ^ (2 * p)) * (rexp (2 * qh))⁻¹ ^ k
      · rw [mul_assoc (C * qh), show (qr * exp (((k + NG : ℕ) : ℤ) * qh)) ^ 2 = rg NG ^ 2 * exp (2 * qh) ^ k by
          simp only [rg, mul_pow, ← exp_nat_mul, mul_assoc, ← exp_add]; congr 2; push_cast; ring, inv_pow]
        --> ⊢ C * qh * (rg NG ^ 2 * rexp (2 * qh) ^ k * rexp (-(0.1 * (rg NG ^ 2 * rexp (2 * qh) ^ k)))) ≤ C * qh * (↑(p + 1).factorial * 10 ^ (p + 1) / rg NG ^ (2 * p) * (rexp (2 * qh) ^ k)⁻¹)
        gcongr _ * ?_
        --> ⊢ rg NG ^ 2 * rexp (2 * qh) ^ k * … ≤ … * (rexp (2 * qh) ^ k)⁻¹
        have u1 : 1 ≤ exp (2 * qh) ^ k := one_le_pow₀ E1.le
        generalize exp (2 * qh) ^ k = u at *
        --> u : ℝ;  u1 : 1 ≤ u
        --> ⊢ rg NG ^ 2 * u * rexp (-(0.1 * (rg NG ^ 2 * u))) ≤ ↑(p + 1).factorial * 10 ^ (p + 1) / rg NG ^ (2 * p) * u⁻¹
        have := pow_div_factorial_le_exp (0.1 * (rg NG ^ 2 * u)) (by positivity) (p + 1)
        --> this : (0.1 * (rg NG ^ 2 * u)) ^ (p + 1) / ↑(p + 1).factorial ≤ rexp (0.1 * (rg NG ^ 2 * u))
        calc _ ≤ rg NG ^ 2 * u * ((0.1 * (rg NG ^ 2 * u)) ^ (p + 1) / (p + 1).factorial)⁻¹ := by rw [exp_neg]; /-> ⊢ rg NG ^ 2 * u * (rexp (0.1 * (rg NG ^ 2 * u)))⁻¹ ≤ … -/ gcongr
          _ = (p + 1).factorial * 10 ^ (p + 1) / rg NG ^ (2 * p) * (u ^ p)⁻¹ := by
            rw [show (0.1 : ℝ) = 10⁻¹ by norm_num, mul_pow, inv_pow]; field_simp; /-> ⊢ rg NG ^ 2 * u * rg NG ^ (2 * p) * u ^ p = (rg NG ^ 2 * u) ^ (p + 1) -/ ring
          _ ≤ _ := by gcongr; /-> ⊢ u ≤ u ^ p -/ exact le_self_pow₀ u1 (by omega)
      --> ⊢ C * qh * (↑(p + 1).factorial * 10 ^ (p + 1) / rg NG ^ (2 * p)) * (1 - (rexp (2 * qh))⁻¹)⁻¹ ≤ …
      rw [mul_right_comm C, mul_assoc, mul_assoc]; gcongr _ * (_ * ?_)
      --> ⊢ qh * (1 - (rexp (2 * qh))⁻¹)⁻¹ ≤ qh + 1 / 2
      rw [show (1 - (exp (2 * qh))⁻¹)⁻¹ = exp (2 * qh) / (exp (2 * qh) - 1) by field_simp, ← mul_div_assoc, div_le_iff₀ (by linarith)]
      --> ⊢ qh * rexp (2 * qh) ≤ (qh + 1 / 2) * (rexp (2 * qh) - 1)
      linarith [add_one_le_exp (2 * qh)]
    have x0 := hx.nonneg fun _ => by positivity
    --> x0 : 0 ≤ x
    have y0 := hy.nonneg fun _ => by positivity
    --> y0 : 0 ≤ y
    rw [show ∑ g ∈ range NG, wg g * (c * pr n a (rg g)) = c * ∑ k ∈ range NG, qh * ((qr * exp ((k : ℤ) * qh)) ^ (n + 1 + 1) * exp (-a * (qr * exp ((k : ℤ) * qh)) ^ 2)) by
      rw [mul_sum]; exact sum_congr rfl fun g _ => by simp only [wg, pr, rg, Int.cast_natCast]; ring, ← mul_sub, abs_mul]
    --> ⊢ |c| * |rmom (n + 1) a - ∑ k ∈ range NG, qh * ((qr * rexp (↑↑k * qh)) ^ (n + 1 + 1) * rexp (-a * (qr * rexp (↑↑k * qh)) ^ 2))| ≤ qeps * C
    refine (mul_le_mul_of_nonneg_left (c := pe 140 (π / qh) * rmom (n + 1) a + x + y) (by rw [abs_le] at h2 ⊢; constructor <;> linarith [h2.1, h2.2]) (abs_nonneg c)).trans ?_
    --> ⊢ |c| * (pe 140 (π / qh) * rmom (n + 1) a + x + y) ≤ qeps * C
    have := add_le_add (add_le_add (mul_le_mul_of_nonneg_left k1 (pe_nonneg (s := 140) (π / qh) (by norm_num))) k2) (k3 99 (by norm_num))
    --> this : pe 140 (π / qh) * (|c| * rmom (n + 1) a) + |c| * x + |c| * y ≤ pe 140 (π / qh) * (C * 5) + C * (qr ^ 2 / 2) + C * (↑(99 + 1).factorial * 10 ^ (99 + 1) / rg NG ^ (2 * 99) * (qh + 1 / 2))
    simp only [Nat.reduceAdd, Nat.reduceMul] at this
    --> this : … ≤ … + C * (↑(Nat.factorial 100) * 10 ^ 100 / rg NG ^ 198 * (qh + 1 / 2))
    rw [qeps]; generalize ((100 : ℕ).factorial : ℝ) * 10 ^ 100 / rg NG ^ 198 = T at *
    --> T : ℝ;  this : … ≤ … + C * (T * (qh + 1 / 2))
    --> ⊢ |c| * (pe 140 (π / qh) * rmom (n + 1) a + x + y) ≤ (5 * pe 140 (π / qh) + qr ^ 2 / 2 + T * (qh + 1 / 2)) * C
    linarith
lemma Rp.quad (q : Grid) (h : Rp 278 0.1 f F) : |(∫ r in Set.Ioi 0, r * f r) - ∑ g ∈ range NG, wg g * F (g + 1)| ≤ qeps * F 0 := by
  simp only [h.2]; /-> ⊢ |(∫ (r : ℝ) in Set.Ioi 0, r * f r) - ∑ x ∈ range NG, wg x * f (rg x)| ≤ qeps * F 0 -/ exact (h.1.quad q).2

def Vp (f : ℝ → ℝ) (F : ℕ → ℕ → ℝ) : Prop := Rp 80 0 f (F 0) ∧
  ∀ i t, 0 < ra i → 0 ≤ t → t ≤ 1 → (1 - t) * F 1 i + t * F 2 i ≤ f (ra i * exp (t * ah))
lemma Vp.add {F G} (h : Vp f F) (k : Vp g G) : Vp (f + g) fun m i => F m i + G m i :=
  ⟨h.1.add k.1, fun i t a b c => by have := h.2 i t a b c; have := k.2 i t a b c; simp only [Pi.add_apply]; /-> this✝ : (1 - t) * F 1 i + t * F 2 i ≤ f (ra i * rexp (t * ah));  this : (1 - t) * G 1 i + t * G 2 i ≤ g (ra i * rexp (t * ah))  ⊢ (1 - t) * (F 1 i + G 1 i) + t * (F 2 i + G 2 i) ≤ f (ra i * rexp (t * ah)) + g (ra i * rexp (t * ah)) -/ linarith⟩
lemma Vp.sum {n : ℕ} {f : ℕ → ℝ → ℝ} {F : ℕ → ℕ → ℕ → ℝ} (h : ∀ i < n, Vp (f i) (F i)) : Vp (∑ i ∈ range n, f i) fun m g => ∑ i ∈ range n, F i m g := by
  induction n with
  --> h : ∀ i < 0, Vp (f i) (F i)  ⊢ Vp (∑ i ∈ range 0, f i) fun m g => ∑ i ∈ range 0, F i m g
  | zero => exact ⟨.zero, by simp⟩
  --> ih : (∀ i < n, Vp (f i) (F i)) → Vp (∑ i ∈ range n, f i) fun m g => ∑ i ∈ range n, F i m g
  --> h : ∀ i < n + 1, Vp (f i) (F i)
  --> ⊢ Vp (∑ i ∈ range (n + 1), f i) fun m g => ∑ i ∈ range (n + 1), F i m g
  | succ n ih => simp only [sum_range_succ]; /-> ⊢ Vp (∑ i ∈ range n, f i + f n) fun m g => ∑ i ∈ range n, F i m g + F n m g -/ exact (ih fun i hi => h i (by omega)).add (h n (by omega))
lemma Vp.of {F G : ℕ → ℕ → ℝ} (e : ∀ m g, G m g = F m g) (h : Vp f F) : Vp f G := by rwa [funext₂ e]
lemma Vp.vt (c : ℝ) {n a} (hn : n ≤ 80) (ha : 0 < a) : Vp (c • pr n a) fun m g => vt m g c n a := by
  refine ⟨(Rp.pm hn ha).smul c, fun i t hr t0 t1 => ?_⟩
  --> i : ℕ;  t : ℝ;  hr : 0 < ra i;  t0 : 0 ≤ t;  t1 : t ≤ 1
  --> ⊢ (1 - t) * (fun m g => Numerics.vt m g c n a) 1 i + t * (fun m g => Numerics.vt m g c n a) 2 i ≤ (c • pr n a) (ra i * rexp (t * ah))
  simp only [Numerics.vt, mino, Pi.smul_apply, smul_eq_mul, one_ne_zero, OfNat.ofNat_ne_zero, OfNat.ofNat_ne_one, if_true, if_false, mul_zero, exp_zero]
  --> ⊢ (1 - t) * (ra i ^ n * rexp (-a * ra i ^ 2) * (max c 0 * (1 + (0 - a * ra i ^ 2 * (1 - 1))) + min c 0 * 1)) + t * (ra i ^ n * rexp (-a * ra i ^ 2) * (max c 0 * (1 + (↑n * ah - a * ra i ^ 2 * (rexp (2 * ah) - 1))) + min c 0 * rexp ((↑n - 2 * a * ra i ^ 2) * ah))) ≤ c * pr n a (ra i * rexp (t * ah))
  generalize ra i = r at *; generalize ah = h
  --> r : ℝ;  hr : 0 < r;  h : ℝ
  --> ⊢ (1 - t) * (r ^ n * rexp (-a * r ^ 2) * (max c 0 * (1 + (0 - a * r ^ 2 * (1 - 1))) + min c 0 * 1)) + t * (r ^ n * rexp (-a * r ^ 2) * (max c 0 * (1 + (↑n * h - a * r ^ 2 * (rexp (2 * h) - 1))) + min c 0 * rexp ((↑n - 2 * a * r ^ 2) * h))) ≤ c * pr n a (r * rexp (t * h))
  have cv : ∀ u, exp (t * u) ≤ (1 - t) + t * exp u := fun u => by
    --> u : ℝ  ⊢ rexp (t * u) ≤ 1 - t + t * rexp u
    simpa using convexOn_exp.2 (Set.mem_univ 0) (Set.mem_univ u) (sub_nonneg.2 t1) t0 (by ring)
  obtain ⟨l, hl⟩ : ∃ l, l = n * (t * h) - a * r ^ 2 * (exp (t * (2 * h)) - 1) := ⟨_, rfl⟩
  have e : pr n a (r * exp (t * h)) = r ^ n * exp (-a * r ^ 2) * exp l := by
    simp only [pr, mul_pow, ← exp_nat_mul, mul_assoc, ← exp_add, hl]; congr 2; push_cast; /-> ⊢ ↑n * (t * h) + -a * (r ^ 2 * rexp (2 * (t * h))) = -a * r ^ 2 + (↑n * (t * h) - a * (r ^ 2 * (rexp (t * (2 * h)) - 1))) -/ ring_nf
  have A : 0 ≤ a * r ^ 2 := by positivity
  have k1 : 1 + t * (n * h - a * r ^ 2 * (exp (2 * h) - 1)) ≤ exp l := by linarith [add_one_le_exp l, mul_le_mul_of_nonneg_left (cv (2 * h)) A]
  have k2 : exp l ≤ _ := le_trans (exp_le_exp.2 (by linarith [mul_le_mul_of_nonneg_left (add_one_le_exp (t * (2 * h))) A])) (cv ((n - 2 * a * r ^ 2) * h))
  --> k2 : rexp l ≤ 1 - t + t * rexp ((↑n - 2 * a * r ^ 2) * h)
  have := mul_le_mul_of_nonneg_left (add_le_add (mul_le_mul_of_nonneg_left k1 (le_max_right c 0)) (mul_le_mul_of_nonpos_left k2 (min_le_right c 0))) (by positivity : 0 ≤ r ^ n * exp (-a * r ^ 2))
  --> this : r ^ n * rexp (-a * r ^ 2) * (max c 0 * (1 + t * (↑n * h - a * r ^ 2 * (rexp (2 * h) - 1))) + min c 0 * (1 - t + t * rexp ((↑n - 2 * a * r ^ 2) * h))) ≤ r ^ n * rexp (-a * r ^ 2) * (max c 0 * rexp l + min c 0 * rexp l)
  rw [e]; conv_rhs => rw [← add_zero c, ← max_add_min c 0]
  --> ⊢ … ≤ (max c 0 + min c 0) * (r ^ n * rexp (-a * r ^ 2) * rexp l)
  linarith

/-- quadratic forms on complex vectors -/
def rr (a b : ℂ) : ℝ := a.re * b.re + a.im * b.im
lemma rr_eq (a b : ℂ) : ((starRingEnd ℂ) a * b).re = rr a b := by simp [rr]
lemma rr_comm (a b) : rr a b = rr b a := by simp [rr, mul_comm]
lemma rr_self (a) : rr a a = ‖a‖ ^ 2 := by rw [Complex.sq_norm]; rfl
lemma rr_add (a b c) : rr a (b + c) = rr a b + rr a c := by simp [rr]; ring
lemma add_rr (a b c) : rr (b + c) a = rr b a + rr c a := by simp [rr]; /-> ⊢ (b.re + c.re) * a.re + (b.im + c.im) * a.im = b.re * a.re + b.im * a.im + (c.re * a.re + c.im * a.im) -/ ring
lemma rr_mul (a b) (c : ℝ) : rr a (c * b) = c * rr a b := by simp [rr]; ring
lemma mul_rr (a b) (c : ℝ) : rr (c * a) b = c * rr a b := by simp [rr]; ring
lemma rr_sum {ι : Type} (s : Finset ι) (a) (f : ι → ℂ) : rr a (∑ i ∈ s, f i) = ∑ i ∈ s, rr a (f i) := by simp [rr, mul_sum, sum_add_distrib]
lemma sum_rr {ι : Type} (s : Finset ι) (a) (f : ι → ℂ) : rr (∑ i ∈ s, f i) a = ∑ i ∈ s, rr (f i) a := by simp only [rr_comm _ a, rr_sum]
def QF (n : ℕ) (x : ℕ → ℂ) (m : ℕ → ℕ → ℝ) : ℝ := ∑ i ∈ range n, ∑ j ∈ range n, m i j * rr (x i) (x j)
def LF (n : ℕ) (x : ℕ → ℂ) (a : ℕ → ℝ) : ℂ := ∑ i ∈ range n, a i * x i
section
variable {n : ℕ} {x : ℕ → ℂ} {m k : ℕ → ℕ → ℝ}
lemma QF_psd (h : psd n m) (x) : 0 ≤ QF n x m := by
  refine (add_nonneg (h fun i => (x i).re) (h fun i => (x i).im)).trans (le_of_eq ?_)
  --> ⊢ ∑ i ∈ range n, ∑ j ∈ range n, (x i).re * m i j * (x j).re + ∑ i ∈ range n, ∑ j ∈ range n, (x i).im * m i j * (x j).im = QF n x m
  simp only [← sum_add_distrib]; /-> ⊢ ∑ x_1 ∈ range n, ∑ x_2 ∈ range n, ((x x_1).re * m x_1 x_2 * (x x_2).re + (x x_1).im * m x_1 x_2 * (x x_2).im) = QF n x m -/ exact sum_congr rfl fun _ _ => sum_congr rfl fun _ _ => by unfold rr; /-> x✝² : x✝³ ∈ range n;  x✝ : x✝¹ ∈ range n  ⊢ (x x✝³).re * m x✝³ x✝¹ * (x x✝¹).re + (x x✝³).im * m x✝³ x✝¹ * (x x✝¹).im = m x✝³ x✝¹ * ((x x✝³).re * (x x✝¹).re + (x x✝³).im * (x x✝¹).im) -/ ring
lemma QF_add : QF n x (fun i j => m i j + k i j) = QF n x m + QF n x k := by simp [QF, add_mul, sum_add_distrib]
lemma QF_sub : QF n x (fun i j => m i j - k i j) = QF n x m - QF n x k := by simp [QF, sub_mul]
lemma QF_mul (c : ℝ) : QF n x (fun i j => c * m i j) = c * QF n x m := by simp [QF, mul_sum, mul_assoc]
lemma QF_sum {ι : Type} (s : Finset ι) (m : ι → ℕ → ℕ → ℝ) : QF n x (fun i j => ∑ a ∈ s, m a i j) = ∑ a ∈ s, QF n x (m a) := by
  simp only [QF, sum_mul, sum_comm (t := s)]
lemma QF_one (a b : ℕ → ℝ) : QF n x (fun i j => a i * b j) = rr (LF n x a) (LF n x b) := by
  rw [LF, sum_rr]; /-> ⊢ (QF n x fun i j => a i * b j) = ∑ i ∈ range n, rr (↑(a i) * x i) (LF n x b) -/ simp only [QF, LF, rr_sum, rr_mul, mul_rr, mul_assoc, mul_left_comm]
lemma QF_delta : QF n x (fun i j => delta i j) = ∑ i ∈ range n, ‖x i‖ ^ 2 := sum_congr rfl fun i hi => by simp [delta, mem_range.1 hi, rr_self]
lemma QF_congr (h : ∀ i < n, ∀ j < n, m i j = k i j) : QF n x m = QF n x k :=
  sum_congr rfl fun i hi => sum_congr rfl fun j hj => by rw [h i (mem_range.1 hi) j (mem_range.1 hj)]
lemma QF_LF : QF n x m = ∑ i ∈ range n, rr (x i) (LF n x (m i)) := by simp only [QF, LF, rr_sum, rr_mul]
lemma QF_small (h : ∀ i < n, ∀ j < n, |m i j| ≤ e) : QF n x m ≤ n * e * ∑ i ∈ range n, ‖x i‖ ^ 2 := by
  calc _ ≤ ∑ i ∈ range n, ∑ j ∈ range n, e * ((‖x i‖ ^ 2 + ‖x j‖ ^ 2) / 2) := sum_le_sum fun i hi => sum_le_sum fun j hj => ?_
    _ = _ := by simp [← mul_sum, ← sum_div, sum_add_distrib]; /-> ⊢ e * (↑n * ∑ x_1 ∈ range n, ‖x x_1‖ ^ 2) = ↑n * e * ∑ x_1 ∈ range n, ‖x x_1‖ ^ 2 -/ ring
  --> i : ℕ;  hi : i ∈ range n;  j : ℕ;  hj : j ∈ range n
  --> ⊢ m i j * rr (x i) (x j) ≤ e * ((‖x i‖ ^ 2 + ‖x j‖ ^ 2) / 2)
  have := h i (mem_range.1 hi) j (mem_range.1 hj)
  --> this : |m i j| ≤ e
  refine (le_abs_self _).trans ((abs_mul _ _).trans_le (mul_le_mul this ?_ (abs_nonneg _) ((abs_nonneg _).trans this)))
  --> ⊢ |rr (x i) (x j)| ≤ (‖x i‖ ^ 2 + ‖x j‖ ^ 2) / 2
  simp only [← rr_self, rr, abs_le]
  --> ⊢ -(((x i).re * (x i).re + (x i).im * (x i).im + ((x j).re * (x j).re + (x j).im * (x j).im)) / 2) ≤ (x i).re * (x j).re + (x i).im * (x j).im ∧ (x i).re * (x j).re + (x i).im * (x j).im ≤ ((x i).re * (x i).re + (x i).im * (x i).im + ((x j).re * (x j).re + (x j).im * (x j).im)) / 2
  constructor <;> nlinarith [sq_nonneg ((x i).re - (x j).re), sq_nonneg ((x i).im - (x j).im), sq_nonneg ((x i).re + (x j).re), sq_nonneg ((x i).im + (x j).im)]
lemma psd_surj (he : 0 < e) (h : psd n fun i j => m i j - e * delta i j) (y : ℕ → ℂ) : ∃ x, ∀ i < n, LF n x (m i) = y i := by
  let A : Matrix (Fin n) (Fin n) ℂ := .of fun i j => m i j
  let X := fun (v : Fin n → ℂ) (i : ℕ) => if h : i < n then v ⟨i, h⟩ else 0
  have k : ∀ v (i : Fin n), LF n (X v) (m i) = A.mulVecLin v i := fun v i => by simp [LF, sum_range, X, A, Matrix.mulVec, dotProduct]
  have : Function.Injective A.mulVecLin := (injective_iff_map_eq_zero _).2 fun v hv => by
    --> v : Fin n → ℂ;  hv : A.mulVecLin v = 0  ⊢ v = 0
    have := QF_psd h (X v)
    --> this : 0 ≤ QF n (X v) fun i j => m i j - e * delta i j
    rw [QF_sub, QF_mul, QF_delta, QF_LF, sum_range, sum_range] at this
    --> this : 0 ≤ ∑ i, rr (X v ↑i) (LF n (X v) (m ↑i)) - e * ∑ i, ‖X v ↑i‖ ^ 2
    simp [k, hv, rr] at this
    --> this : e * ∑ i, ‖X v ↑i‖ ^ 2 ≤ 0
    ext i
    --> i : Fin n  ⊢ v i = 0 i
    simpa [X] using (sum_eq_zero_iff_of_nonneg fun _ _ => by positivity).1 (le_antisymm (nonpos_of_mul_nonpos_right this he) (by positivity)) i (mem_univ _)
  obtain ⟨v, hv⟩ := LinearMap.surjective_of_injective this fun i => y i
  --> v : Fin n → ℂ;  hv : A.mulVecLin v = fun i => y ↑i
  exact ⟨X v, fun i hi => by rw [k v ⟨i, hi⟩, hv]⟩
end
end Sol
end
end

/-! ## Rb -/
section
noncomputable section
namespace Sol
open MeasureTheory Finset ComplexConjugate
open Numerics

def Yn (i : Ix) (x : Space) : ℝ := (√(4 * Real.pi))⁻¹ * YY i (nrm x)
def rad (f : ℝ → ℝ) (i : Ix) (x : Space) : ℂ := (f ‖x‖ * Yn i x : ℝ)
lemma YY_bd (i) : ∃ C, ∀ x, |YY i (nrm x)| ≤ C := by
  obtain ⟨C, h⟩ := (isCompact_sphere (0 : Space) 1).exists_bound_of_continuousOn (YY_cont i).continuousOn
  --> C : ℝ;  h : ∀ x ∈ Metric.sphere 0 1, ‖YY i x‖ ≤ C
  exact ⟨C, fun x => h _ (by simp [nrm_norm])⟩
lemma YY_Bd (i) : Bd fun x => (YY i (nrm x) : ℂ) := ⟨Complex.measurable_ofReal.comp ((YY_cont i).measurable.comp nrm_meas), by simpa using YY_bd i⟩
lemma Bd.mul' {f g : Space → ℂ} (h : Bd f) (k : Bd g) : Bd fun x => f x * g x := by
  obtain ⟨C, a⟩ := h.2; obtain ⟨D, b⟩ := k.2
  --> C : ℝ;  a : ∀ (x : Space), ‖f x‖ ≤ C;  D : ℝ;  b : ∀ (x : Space), ‖g x‖ ≤ D
  exact ⟨h.1.mul k.1, C * D, fun x => norm_mul_le_of_le (a x) (b x)⟩
lemma Bd.const (c : ℂ) : Bd fun _ : Space => c := ⟨measurable_const, _, fun _ => le_rfl⟩
lemma Bd.shift {f : Space → ℂ} (h : Bd f) (X) : Bd fun x => f (x - X) := ⟨h.1.comp (by fun_prop), h.2.imp fun _ h _ => h _⟩
lemma Yn_Bd (i) : Bd fun x => (Yn i x : ℂ) := by simp only [Yn, Complex.ofReal_mul]; /-> ⊢ Bd fun x => ↑(√(4 * Real.pi))⁻¹ * ↑(YY i (nrm x)) -/ exact (Bd.const _).mul' (YY_Bd i)
lemma KK.congr {f g : Space → ℂ} (h : KK f) (e : ∀ x, f x = g x) : KK g := funext e ▸ h
def RD (d : ℝ) (f : ℝ → ℝ) : Prop := ∃ N F, Rp N d f F
lemma Rp.rd {N d e f F} (h : Rp N d f F) (k : e ≤ d := by norm_num) : RD e f := ⟨_, _, h.mono le_rfl k⟩
variable {f g : ℝ → ℝ} {v : Space → ℂ} {i j : Ix} {L : ℕ}
lemma RD.mul {d e c} (h : RD d f) (k : RD e g) (l : c ≤ d + e := by norm_num) : RD c (f * g) := by
  obtain ⟨_, _, h⟩ := h; obtain ⟨_, _, k⟩ := k; /-> w✝³ : ℕ;  w✝² : ℕ → ℝ;  h : Rp w✝³ d f w✝²;  w✝¹ : ℕ;  w✝ : ℕ → ℝ;  k : Rp w✝¹ e g w✝ -/ exact (h.mul k).rd l
lemma RD.bd (h : RD 0 f) : Bd fun x : Space => (f ‖x‖ : ℂ) := by
  obtain ⟨N, F, h, -⟩ := h; have := h.cont
  --> N : ℕ;  F : ℕ → ℝ;  h : Rep N 0 f (F 0);  this : Continuous f
  exact ⟨Continuous.measurable (by fun_prop), F 0, fun x => by simpa [pr] using h.bound (norm_nonneg x)⟩
lemma RD.kk0 (h : RD 0.1 f) (X : Space) : KK fun x : Space => (f ‖x - X‖ : ℂ) := by
  obtain ⟨N, F, h, -⟩ := h; have := h.cont; have := h.nonneg
  --> N : ℕ;  F : ℕ → ℝ;  h : Rep N 0.1 f (F 0);  this✝ : Continuous f;  this : 0 ≤ F 0
  refine ⟨Continuous.measurable (by fun_prop), F 0 * Real.exp (‖X‖ ^ 2), fun x => ?_⟩
  --> x : Space  ⊢ ‖(fun x => ↑(f ‖x - X‖)) x‖ ≤ F 0 * Real.exp (‖X‖ ^ 2) * Env.env x
  rw [Complex.norm_real, env1, mul_assoc, ← Real.exp_add]; refine (h.bound (norm_nonneg _)).trans ?_
  --> ⊢ F 0 * pr 0 0.1 ‖x - X‖ ≤ F 0 * Real.exp (‖X‖ ^ 2 + -(1 / 100) * ‖x‖ ^ 2)
  simp only [pr, pow_zero, one_mul]; gcongr
  --> ⊢ -0.1 * ‖x - X‖ ^ 2 ≤ ‖X‖ ^ 2 + -(1 / 100) * ‖x‖ ^ 2
  nlinarith [pow_le_pow_left₀ (norm_nonneg x) (norm_le_norm_sub_add x X) 2, sq_nonneg (‖x - X‖ - ‖X‖), sq_nonneg ‖X‖, sq_nonneg ‖x - X‖]
lemma RD.kks (h : RD 0.1 f) (i X) : KK fun x => rad f i (x - X) := (((Yn_Bd i).shift X).mul (h.kk0 X)).congr fun x => by simp [rad, mul_comm]
lemma RD.kk (h : RD 0.1 f) (i) : KK (rad f i) := by simpa using h.kks i 0
lemma rad_add : rad (f + g) i = rad f i + rad g i := by ext; /-> x✝ : Space  ⊢ rad (f + g) i x✝ = (rad f i + rad g i) x✝ -/ simp [rad, add_mul]
lemma rad_smul (c : ℝ) : rad (c • f) i = (c : ℂ) • rad f i := by ext; /-> x✝ : Space  ⊢ rad (c • f) i x✝ = (↑c • rad f i) x✝ -/ simp [rad, mul_assoc]
lemma rad_sum (s : Finset ℕ) (f : ℕ → ℝ → ℝ) : rad (∑ a ∈ s, f a) i = ∑ a ∈ s, rad (f a) i := by ext; /-> x✝ : Space  ⊢ rad (∑ a ∈ s, f a) i x✝ = (∑ a ∈ s, rad (f a) i) x✝ -/ simp [rad, sum_mul]
def cf (f : ℝ → ℝ) (i : Ix) (v : Space → ℂ) : ℂ := ip (rad f i) v
lemma cf_add (h : RD 0.1 f) (k : RD 0.1 g) (hv : KK v) : cf (f + g) i v = cf f i v + cf g i v := by rw [cf, rad_add, ip_add_left (h.kk i) (k.kk i) hv]; /-> ⊢ ip (rad f i) v + ip (rad g i) v = cf f i v + cf g i v -/ rfl
lemma cf_lin {n} {f : ℕ → ℝ → ℝ} (h : ∀ a < n, RD 0.1 (f a)) (hv : KK v) (c : ℕ → ℝ) : cf (∑ a ∈ range n, c a • f a) i v = LF n (fun a => cf (f a) i v) c := by
  simp only [cf, rad_sum, rad_smul]; rw [ip_sum_left (fun a ha => ((h a (mem_range.1 ha)).kk i).smul _) hv]; /-> ⊢ ∑ i_1 ∈ range n, ip (↑(c i_1) • rad (f i_1) i) v = LF n (fun a => ip (rad (f a) i) v) c -/ simp only [ip_smul_left, LF, Complex.conj_ofReal]
def dv (F : Space → ℂ) : ℂ := ∫ x, F x / ‖x‖
lemma KK.int_div (h : KK v) : Integrable fun x => v x / ‖x‖ := by
  obtain ⟨C, k⟩ := h.2
  --> C : ℝ;  k : ∀ (x : Space), ‖v x‖ ≤ C * Env.env x
  refine ((integrable_gauss_div (a := 1 / 100) (by norm_num) (n := 1) (by norm_num)).const_mul C).mono' (h.1.div (by fun_prop)).aestronglyMeasurable (.of_forall fun x => ?_)
  --> x : Space  ⊢ ‖v x / ↑‖x‖‖ ≤ C * (Real.exp (-(1 / 100) * ‖x‖ ^ 2) / ‖x‖ ^ 1)
  rw [norm_div, Complex.norm_real, norm_norm, pow_one, ← mul_div_assoc]; gcongr; /-> ⊢ ‖v x‖ ≤ C * Real.exp (-(1 / 100) * ‖x‖ ^ 2) -/ exact k x
lemma dv_add {u} (h : KK u) (k : KK v) : dv (fun x => u x + v x) = dv u + dv v := by simp only [dv, add_div]; /-> ⊢ ∫ (x : Space), u x / ↑‖x‖ + v x / ↑‖x‖ = (∫ (x : Space), u x / ↑‖x‖) + ∫ (x : Space), v x / ↑‖x‖ -/ exact integral_add h.int_div k.int_div
lemma dv_mul (c : ℂ) : dv (fun x => c * v x) = c * dv v := by simp only [dv, mul_div_assoc, integral_const_mul]
lemma KK.hi_dv (h : KK v) : HI (fun x => (v x).re / ‖x‖) (dv v).re := (HI.re h.int_div).congr (fun _ => Complex.div_ofReal_re _ _) rfl
def cs (f : ℝ → ℝ) (i : Ix) (v : Space → ℂ) : ℂ := dv fun x => rad f i x * v x
lemma cs_add (h : RD 0.1 f) (k : RD 0.1 g) (hv : KK v) : cs (f + g) i v = cs f i v + cs g i v := by
  simp only [cs, rad_add, Pi.add_apply, add_mul]; /-> ⊢ (dv fun x => rad f i x * v x + rad g i x * v x) = (dv fun x => rad f i x * v x) + dv fun x => rad g i x * v x -/ exact dv_add ((h.kk i).bd.mul hv) ((k.kk i).bd.mul hv)
lemma cs_smul (c : ℝ) : cs (c • f) i v = c * cs f i v := by simp only [cs, rad_smul, Pi.smul_apply, smul_eq_mul, mul_assoc, dv_mul]
lemma cs_sum {n} {f : ℕ → ℝ → ℝ} (h : ∀ a < n, RD 0.1 (f a)) (hv : KK v) : cs (∑ a ∈ range n, f a) i v = ∑ a ∈ range n, cs (f a) i v := by
  simp only [cs, dv, rad_sum, Finset.sum_apply, sum_mul, sum_div]; /-> ⊢ ∫ (x : Space), ∑ i_1 ∈ range n, rad (f i_1) i x * v x / ↑‖x‖ = ∑ a ∈ range n, ∫ (x : Space), rad (f a) i x * v x / ↑‖x‖ -/ exact integral_finset_sum _ fun a ha => (((h a (mem_range.1 ha)).kk i).bd.mul hv).int_div
lemma cs_r : cs (pr 1 0 * f) i v = cf f i v := integral_congr_ae <| by
  --> ⊢ (fun x => (fun x => rad (pr 1 0 * f) i x * v x) x / ↑‖x‖) =ᵐ[volume] fun x => (starRingEnd ℂ) (rad f i x) * v x
  filter_upwards [ae_ne 0] with x h
  --> x : Space;  h : x ≠ 0  ⊢ rad (pr 1 0 * f) i x * v x / ↑‖x‖ = (starRingEnd ℂ) (rad f i x) * v x
  have : (‖x‖ : ℂ) ≠ 0 := by simpa using h
  simp [rad, pr]; /-> ⊢ ↑‖x‖ * ↑(f ‖x‖) * ↑(Yn i x) * v x / ↑‖x‖ = ↑(f ‖x‖) * ↑(Yn i x) * v x -/ field_simp
def m1 (f : ℝ → ℝ) : ℝ := ∫ r in Set.Ioi 0, r * f r
def mu (f : ℝ → ℝ) : ℝ := ∫ r in Set.Ioi 0, r ^ 2 * f r
lemma int_YY (hi : i ∈ CH L) (hj : j ∈ CH L) (w : ℝ → ℝ) : ∫ x, w ‖x‖ * (Yn i x * Yn j x) = if i = j then mu w else 0 := by
  have := polar w fun x => (4 * Real.pi)⁻¹ * (YY i x * YY j x)
  --> this : ∫ (x : Space), w ‖x‖ * ((4 * Real.pi)⁻¹ * (YY i (nrm x) * YY j (nrm x))) = (4 * Real.pi * Av fun x => (4 * Real.pi)⁻¹ * (YY i x * YY j x)) * ∫ (r : ℝ) in Set.Ioi 0, r ^ 2 * w r
  rw [Av_mul, YY_orth hi hj, mul_inv_cancel_left₀ (by positivity), ite_mul, one_mul, zero_mul] at this
  --> this : … = if i = j then ∫ (r : ℝ) in Set.Ioi 0, r ^ 2 * w r else 0
  refine Eq.trans ?_ this; congr 1; ext x
  --> x : Space  ⊢ w ‖x‖ * (Yn i x * Yn j x) = w ‖x‖ * ((4 * Real.pi)⁻¹ * (YY i (nrm x) * YY j (nrm x)))
  rw [Yn, Yn, mul_mul_mul_comm, ← mul_inv, Real.mul_self_sqrt (by positivity)]
lemma cf_rad (hi : i ∈ CH L) (hj : j ∈ CH L) : cf f i (rad g j) = if i = j then (mu (f * g) : ℂ) else 0 := by
  rw [← Complex.ofReal_zero, ← apply_ite, ← int_YY hi hj, ← integral_complex_ofReal]; unfold cf ip; congr 1; ext x; simp [rad]; /-> x : Space  ⊢ ↑(f ‖x‖) * ↑(Yn i x) * (↑(g ‖x‖) * ↑(Yn j x)) = ↑(f ‖x‖) * ↑(g ‖x‖) * (↑(Yn i x) * ↑(Yn j x)) -/ ring
lemma cs_rad (hi : i ∈ CH L) (hj : j ∈ CH L) : cs f i (rad g j) = if i = j then (m1 (f * g) : ℂ) else 0 := by
  rw [show m1 (f * g) = mu fun r => f r * g r / r from setIntegral_congr_fun measurableSet_Ioi fun r (h : 0 < r) => by simp only [Pi.mul_apply]; /-> r : ℝ;  h : 0 < r  ⊢ r * (f r * g r) = r ^ 2 * (f r * g r / r) -/ field_simp,
    ← Complex.ofReal_zero, ← apply_ite, ← int_YY hi hj, ← integral_complex_ofReal]; unfold cs dv; congr 1; ext x; simp [rad]; /-> x : Space  ⊢ ↑(f ‖x‖) * ↑(Yn i x) * (↑(g ‖x‖) * ↑(Yn j x)) / ↑‖x‖ = ↑(f ‖x‖) * ↑(g ‖x‖) / ↑‖x‖ * (↑(Yn i x) * ↑(Yn j x)) -/ ring
def HM (f : ℝ → ℝ) (c : ℝ) : Prop := IntegrableOn (fun r => r ^ 2 * f r) (Set.Ioi 0) ∧ mu f = c
lemma HM.pr (n m) {a b} (h : 0 < a + b) : HM (pr n a * pr m b) (rmom (2 + (n + m)) (a + b)) := by
  have : (fun r => r ^ 2 * Sol.pr (n + m) (a + b) r) = Sol.pr (2 + (n + m)) (a + b) := by ext; /-> ⊢ x✝ ^ 2 * Sol.pr (n + m) (a + b) x✝ = Sol.pr (2 + (n + m)) (a + b) x✝ -/ simp [Sol.pr, pow_add, mul_assoc]
  rw [pr_mul, HM, mu, this]; /-> ⊢ IntegrableOn (Sol.pr (2 + (n + m)) (a + b)) (Set.Ioi 0) volume ∧ integral (volume.restrict (Set.Ioi 0)) (Sol.pr (2 + (n + m)) (a + b)) = rmom (2 + (n + m)) (a + b) -/ exact pr_int _ h
lemma HM.lin {n} {f : ℕ → ℝ → ℝ} {a : ℕ → ℝ} (c : ℕ → ℝ) (h : ∀ p < n, HM (f p * g) (a p)) : HM ((∑ p ∈ range n, c p • f p) * g) (∑ p ∈ range n, c p * a p) := by
  have e : (fun r => r ^ 2 * ((∑ p ∈ range n, c p • f p) * g) r) = fun r => ∑ p ∈ range n, c p * (r ^ 2 * (f p * g) r) := by
    ext r; simp only [Pi.mul_apply, Finset.sum_apply, sum_mul, mul_sum, Pi.smul_apply, smul_eq_mul]; /-> r : ℝ  ⊢ ∑ i ∈ range n, r ^ 2 * (c i * f i r * g r) = ∑ x ∈ range n, c x * (r ^ 2 * (f x r * g r)) -/ exact sum_congr rfl fun _ _ => by ring
  have k := fun p (hp : p ∈ range n) => (h p (mem_range.1 hp)).1.const_mul (c p)
  --> k : ∀ p ∈ range n, Integrable (fun x => c p * (x ^ 2 * (f p * g) x)) (volume.restrict (Set.Ioi 0))
  rw [HM, mu, e, integral_finset_sum _ k]
  --> ⊢ IntegrableOn (fun r => ∑ p ∈ range n, c p * (r ^ 2 * (f p * g) r)) (Set.Ioi 0) volume ∧ ∑ i ∈ range n, ∫ (a : ℝ) in Set.Ioi 0, c i * (a ^ 2 * (f i * g) a) = ∑ p ∈ range n, c p * a p
  exact ⟨integrable_finset_sum _ k, sum_congr rfl fun p hp => by rw [integral_const_mul, ← (h p (mem_range.1 hp)).2, mu]⟩
lemma HM.lin' {n} {f : ℕ → ℝ → ℝ} {a : ℕ → ℝ} (c : ℕ → ℝ) (h : ∀ p < n, HM (g * f p) (a p)) : HM (g * ∑ p ∈ range n, c p • f p) (∑ p ∈ range n, c p * a p) := by
  simp only [mul_comm g] at *; /-> h : ∀ p < n, HM (f p * g) (a p)  ⊢ HM ((∑ p ∈ range n, c p • f p) * g) (∑ p ∈ range n, c p * a p) -/ exact .lin c h

lemma hi_cs (h : RD 0.1 f) (hv : KK v) (i) (c : ℂ) : HI (fun x => rr (c * rad f i x) (v x) / ‖x‖) (rr c (cs f i v)) :=
  ((Bd.const (conj c)).mul ((h.kk i).bd.mul hv)).hi_dv.congr (fun x => by rw [← rr_eq, map_mul, rad, Complex.conj_ofReal, mul_assoc]) (by rw [dv_mul, rr_eq]; /-> ⊢ rr c (dv fun x => rad f i x * v x) = rr c (cs f i v) -/ rfl)
lemma rr_amgm (a b : ℂ) {w : ℝ} (h : 0 < w) : 2 * rr a b ≤ ‖b‖ ^ 2 / w + w * rr a a := by
  rw [← sub_le_iff_le_add, le_div_iff₀ h, ← rr_self]; unfold rr; /-> ⊢ (2 * (a.re * b.re + a.im * b.im) - w * (a.re * a.re + a.im * a.im)) * w ≤ b.re * b.re + b.im * b.im -/ nlinarith [sq_nonneg (b.re - w * a.re), sq_nonneg (b.im - w * a.im)]
lemma bessel (n : ℕ → ℕ) (s : ℕ → ℕ → ℝ → ℝ) {ω} (h0 : ∀ r, 0 < ω r) (hω : RD (-0.38) ω) (hs : ∀ l < L, ∀ u < n l, RD 0.24 (s l u)) (x : Ix → ℕ → ℂ) (hv : KK v) {W a} (hW : HI W a)
    (l : ∀ᵐ p, ‖v p‖ ^ 2 / ω ‖p‖ / ‖p‖ ≤ W p) :
    2 * ∑ i ∈ CH L, ∑ u ∈ range (n i.1), rr (x i u) (cs (s i.1 u) i v) ≤ a + ∑ i ∈ CH L, QF (n i.1) (x i) fun u v => m1 (ω * s i.1 u * s i.1 v) := by
  have k := fun i (hi : i ∈ CH L) u (hu : u ∈ range (n i.1)) => hs i.1 (mem_CH.1 hi).1 u (mem_range.1 hu)
  --> k : ∀ i ∈ CH L, ∀ u ∈ range (n i.fst), RD 0.24 (s i.fst u)
  let S := fun p => ∑ i ∈ CH L, ∑ u ∈ range (n i.1), x i u * rad (s i.1 u) i p
  have h1 : HI (fun p => rr (S p) (v p) / ‖p‖) (∑ i ∈ CH L, ∑ u ∈ range (n i.1), rr (x i u) (cs (s i.1 u) i v)) := by
    simp only [S, sum_rr, sum_div]; /-> ⊢ HI (fun p => ∑ x_1 ∈ CH L, ∑ i ∈ range (n x_1.fst), rr (x x_1 i * rad (s x_1.fst i) x_1 p) (v p) / ‖p‖) … -/ exact .sum _ fun i hi => .sum _ fun u hu => hi_cs (let ⟨_, _, h⟩ := k i hi u hu; h.rd) hv _ _
  have h2 : HI (fun p => ω ‖p‖ * rr (S p) (S p) / ‖p‖) (∑ i ∈ CH L, QF (n i.1) (x i) fun u v => m1 (ω * s i.1 u * s i.1 v)) := by
    simp only [S, sum_rr]; simp only [rr_sum, mul_sum, sum_div]
    --> ⊢ HI (fun p => ∑ x_1 ∈ CH L, ∑ x_2 ∈ range (n x_1.fst), ∑ x_3 ∈ CH L, ∑ i ∈ range (n x_3.fst), ω ‖p‖ * rr (x x_1 x_2 * rad (s x_1.fst x_2) x_1 p) (x x_3 i * rad (s x_3.fst i) x_3 p) / ‖p‖) …
    refine .sum _ fun i hi => .sum _ fun u hu => ?_
    --> i : Ix;  hi : i ∈ CH L;  u : ℕ;  hu : u ∈ range (n i.fst)
    --> ⊢ HI (fun p => ∑ x_1 ∈ CH L, ∑ i_1 ∈ range (n x_1.fst), ω ‖p‖ * rr (x i u * rad (s i.fst u) i p) (x x_1 i_1 * rad (s x_1.fst i_1) x_1 p) / ‖p‖) (∑ j ∈ range (n i.fst), (fun u v => m1 (ω * s i.fst u * s i.fst v)) u j * rr (x i u) (x i j))
    refine (HI.sum (a := fun j => ∑ v ∈ range (n j.1), (if i = j then m1 (ω * s i.1 u * s j.1 v) else 0) * rr (x i u) (x j v)) _ fun j hj => HI.sum _ fun v hv => ?_).congr (fun _ => rfl) (by simp [hi])
    --> hv✝ : KK v✝;  l : ∀ᵐ (p : Space), ‖v✝ p‖ ^ 2 / ω ‖p‖ / ‖p‖ ≤ W p
    --> h1 : HI (fun p => rr (S p) (v✝ p) / ‖p‖) (∑ i ∈ CH L, ∑ u ∈ range (n i.fst), rr (x i u) (cs (s i.fst u) i v✝))
    --> j : Ix;  hj : j ∈ CH L;  v : ℕ;  hv : v ∈ range (n j.fst)
    --> ⊢ HI (fun x_1 => ω ‖x_1‖ * rr (x i u * rad (s i.fst u) i x_1) (x j v * rad (s j.fst v) j x_1) / ‖x_1‖) ((if i = j then m1 (ω * s i.fst u * s j.fst v) else 0) * rr (x i u) (x j v))
    have := ((Yn_Bd j).mul (((hω.mul (c := -0.14) (k i hi u hu)).mul (k j hj v hv)).kk i)).hi_dv.mul (rr (x i u) (x j v))
    --> this : HI (fun x_1 => rr (x i u) (x j v) * ((↑(Yn j x_1) * rad (ω * s i.fst u * s j.fst v) i x_1).re / ‖x_1‖)) (rr (x i u) (x j v) * (dv fun x => ↑(Yn j x) * rad (ω * s i.fst u * s j.fst v) i x).re)
    refine this.congr (fun p => by simp [rad, rr]; ring) ?_
    --> ⊢ rr (x i u) (x j v) * (dv fun x => ↑(Yn j x) * rad (ω * s i.fst u * s j.fst v) i x).re = … * rr (x i u) (x j v)
    have e := cs_rad (f := ω * s i.1 u * s j.1 v) (g := 1) hi hj
    --> e : cs (ω * s i.fst u * s j.fst v) i (rad 1 j) = if i = j then ↑(m1 (ω * s i.fst u * s j.fst v * 1)) else 0
    rw [mul_one, cs] at e; rw [mul_comm]; congr 1
    --> e : (dv fun x => rad (ω * s i.fst u * s j.fst v) i x * rad 1 j x) = if i = j then ↑(m1 (ω * s i.fst u * s j.fst v)) else 0
    --> ⊢ … = if i = j then m1 (ω * s i.fst u * s j.fst v) else 0
    refine Eq.trans (congrArg Complex.re (Eq.trans ?_ e)) (by split_ifs <;> rfl); congr 1; ext p; simp [rad]; /-> p : Space  ⊢ ↑(Yn j p) * (↑(ω ‖p‖) * ↑(s i.fst u ‖p‖) * ↑(s j.fst v ‖p‖) * ↑(Yn i p)) = ↑(ω ‖p‖) * ↑(s i.fst u ‖p‖) * ↑(s j.fst v ‖p‖) * ↑(Yn i p) * ↑(Yn j p) -/ ring
  refine (h1.mul 2).le_ae (hW.add h2) ?_
  --> ⊢ ∀ᵐ (x : Space), 2 * (rr (S x) (v x) / ‖x‖) ≤ W x + ω ‖x‖ * rr (S x) (S x) / ‖x‖
  filter_upwards [l] with p h
  --> p : Space;  h : ‖v p‖ ^ 2 / ω ‖p‖ / ‖p‖ ≤ W p
  --> ⊢ 2 * (rr (S p) (v p) / ‖p‖) ≤ W p + ω ‖p‖ * rr (S p) (S p) / ‖p‖
  have := div_le_div_of_nonneg_right (rr_amgm (S p) (v p) (h0 ‖p‖)) (norm_nonneg p)
  --> this : 2 * rr (S p) (v p) / ‖p‖ ≤ (‖v p‖ ^ 2 / ω ‖p‖ + ω ‖p‖ * rr (S p) (S p)) / ‖p‖
  rw [add_div, mul_div_assoc] at this; /-> this : 2 * (rr (S p) (v p) / ‖p‖) ≤ ‖v p‖ ^ 2 / ω ‖p‖ / ‖p‖ + ω ‖p‖ * rr (S p) (S p) / ‖p‖ -/ linarith

def cfL (h : RD 0.1 f) (i : Ix) : Sf →ₗ[ℂ] ℂ where
  toFun v := cf f i v
  map_add' u v := ip_add_right (h.kk i) u.kk v.kk
  map_smul' c u := ip_smul_right c _ u
def dvL {w : Space → ℂ} (h : Bd w) : Sf →ₗ[ℂ] ℂ where
  toFun v := dv fun x => w x * v x
  map_add' u v := by simp only [Sf.add_apply, mul_add]; /-> ⊢ (dv fun x => w x * u x + w x * v x) = (dv fun x => w x * u x) + dv fun x => w x * v x -/ exact dv_add (h.mul u.kk) (h.mul v.kk)
  map_smul' c u := by simp only [Sf.smul_apply, mul_left_comm _ c, dv_mul]; /-> ⊢ (c * dv fun x => w x * u x) = (RingHom.id ℂ) c • dv fun x => w x * u x -/ rfl
lemma syn_app (F : Sf →ₗ[ℂ] ℂ) (hi : i ∈ CH L) (n : ℕ → ℕ) (Z : Ix → ℕ → Sf) (x : Ix → ℕ → ℂ) (c : ℕ → ℝ)
    (h : ∀ j ∈ CH L, ∀ u < n j.1, F (Z j u) = if i = j then (c u : ℂ) else 0) : F (∑ j ∈ CH L, ∑ u ∈ range (n j.1), x j u • Z j u) = LF (n i.1) (x i) c := by
  simp only [map_sum, map_smul]
  --> ⊢ ∑ x_1 ∈ CH L, ∑ x_2 ∈ range (n x_1.fst), x x_1 x_2 • F (Z x_1 x_2) = LF (n i.fst) (x i) c
  rw [sum_congr rfl fun j hj => sum_congr rfl fun u hu => by rw [h j hj u (mem_range.1 hu)]]; /-> ⊢ (∑ j ∈ CH L, ∑ u ∈ range (n j.fst), x j u • if i = j then ↑(c u) else 0) = LF (n i.fst) (x i) c -/ simp [hi, LF, mul_comm]
def ZP (j : ℕ) (a : ℝ) (i : Ix) : Sf := PG a (R2 ^ j * ((√(4 * Real.pi))⁻¹ • YP i))
lemma ZP_apply {a} (h : 1 / 50 ≤ a) (j i x) : ZP j a i x = rad (pr (i.1 + 2 * j) a) i x := by
  rw [ZP, PG_apply h, map_mul, map_smul, ev_nrm (YP_harm i).1, map_pow, ev_R2, Ga, rad, ← Complex.ofReal_mul]; congr 1; simp only [pr, Yn, YY, smul_eq_mul]; /-> ⊢ (‖x‖ ^ 2) ^ j * ((√(4 * Real.pi))⁻¹ * (‖x‖ ^ i.fst * (ev (nrm x)) (YP i))) * Real.exp (-a * ‖x‖ ^ 2) = ‖x‖ ^ (i.fst + 2 * j) * Real.exp (-a * ‖x‖ ^ 2) * ((√(4 * Real.pi))⁻¹ * (ev (nrm x)) (YP i)) -/ ring
lemma ZP_lin {n} {a : ℕ → ℝ} (h : ∀ z < n, 1 / 50 ≤ a z) (c : ℕ → ℝ) (j : ℕ → ℕ) (i) :
    ⇑(∑ z ∈ range n, (c z : ℂ) • ZP (j z) (a z) i) = rad (∑ z ∈ range n, c z • pr (i.1 + 2 * j z) (a z)) i := by
  ext x; rw [Sf.sum_apply, rad_sum, Finset.sum_apply]; /-> x : Space  ⊢ ∑ i_1 ∈ range n, (↑(c i_1) • ZP (j i_1) (a i_1) i) x = ∑ c_1 ∈ range n, rad (c c_1 • pr (i.fst + 2 * j c_1) (a c_1)) i x -/ exact sum_congr rfl fun z hz => by rw [Sf.smul_apply, ZP_apply (h z (mem_range.1 hz)), rad_smul]; /-> z : ℕ;  hz : z ∈ range n  ⊢ ↑(c z) * rad (pr (i.fst + 2 * j z) (a z)) i x = (↑(c z) • rad (pr (i.fst + 2 * j z) (a z)) i) x -/ rfl
def GM (b : ℝ) : Sf →ₗ[ℂ] Sf := MM _ (Ga_tm (abs_nonneg b))
lemma GM_apply {b} (h : 0 ≤ b) (u x) : GM b u x = Ga b x * u x := by simp [GM, abs_of_nonneg h]
lemma GM_adj (b) (u v : Sf) : inner ℂ (GM b u) v = inner ℂ u (GM b v) := inner_congr fun x => by simp only [GM, MM_apply, map_mul, Ga, Complex.conj_ofReal]; /-> ⊢ ↑(Real.exp (-|b| * ‖x‖ ^ 2)) * (starRingEnd ℂ) (u x) * v x = (starRingEnd ℂ) (u x) * (↑(Real.exp (-|b| * ‖x‖ ^ 2)) * v x) -/ ring
lemma Ga_add (a b x) : Ga (a + b) x = Ga a x * Ga b x := by simp only [Ga, neg_add, add_mul, Real.exp_add, Complex.ofReal_mul]
lemma DD_GM {b} (h : 0 ≤ b) (k u x) : DD k (GM b u) x = Ga b x * (DD k u x - 2 * b * x k * u x) := by
  rw [DD_of (((HD.gg (fun _ => b) 0).mul u.hd).congr (fun x => by rw [GM_apply h, Ga_eq]) fun _ _ => rfl), Ga_eq]; simp; /-> ⊢ -(2 * ↑b * ↑(x.ofLp k) * GG (fun x => b) 0 x * u x) + GG (fun x => b) 0 x * ((DD k) u) x = GG (fun x => b) 0 x * … -/ ring
def kb (b : ℝ) (u v : Sf) : ℂ := ∑ k, inner ℂ (GM b (DD k u)) (DD k v)
lemma hi_GM {b} (h : 0 ≤ b) (u : Sf) : HI (fun x => Real.exp (-b * ‖x‖ ^ 2) * ‖u x‖ ^ 2) (inner ℂ (GM b u) u).re :=
  (HI.ip (GM b u).kk u.kk).congr (fun x => by rw [rr_eq, GM_apply h, Ga, mul_rr, rr_self]) rfl
lemma hi_kb {b} (h : 0 ≤ b) (u : Sf) : HI (fun x => Real.exp (-b * ‖x‖ ^ 2) * ∑ k, ‖DD k u x‖ ^ 2) (kb b u u).re := by
  simp only [kb, mul_sum, Complex.re_sum]; /-> ⊢ HI (fun x => ∑ i, Real.exp (-b * ‖x‖ ^ 2) * ‖((DD i) u) x‖ ^ 2) (∑ i, (inner ℂ ((GM b) ((DD i) u)) ((DD i) u)).re) -/ exact .sum _ fun k _ => hi_GM h _
def kf (l n : ℕ) (a c b : ℝ) : ℝ → ℝ := (c / 2 * (l * (l + 1) - n * (n + 1))) • pr (n - 1) (a + b) + (c * (3 * a + (2 * a + b) * n)) • pr (n + 1) (a + b) + (-(2 * c * a * (a + b))) • pr (n + 3) (a + b)
open MvPolynomial in
lemma kb_ZP {a b} (ha : 1 / 50 ≤ a) (hb : 0 ≤ b) (c : ℝ) (j i) (v : Sf) : (c / 2 : ℝ) * kb b (ZP j a i) v = cs (kf i.1 (i.1 + 2 * j) a c b) i v := by
  have hab : 1 / 50 ≤ a + b := by linarith
  have hp := (Harm i.1).smul_mem (√(4 * Real.pi))⁻¹ (YP_harm i)
  --> hp : (√(4 * Real.pi))⁻¹ • YP i ∈ Harm i.fst
  have hq := fun j => show (R2 ^ j * ((√(4 * Real.pi))⁻¹ • YP i)).IsHomogeneous (i.1 + 2 * j) from add_comm _ i.1 ▸ (R2_hom.pow j).mul hp.1
  --> hq : ∀ (j : ℕ), IsHomogeneous (R2 ^ j * (√(4 * Real.pi))⁻¹ • YP i) (i.fst + 2 * j)
  have e0 : ∀ x, ev x (R2 ^ j * ((√(4 * Real.pi))⁻¹ • YP i)) = ‖x‖ ^ (i.1 + 2 * j) * Yn i x := fun x => by
    --> x : Space  ⊢ (ev x) (R2 ^ j * (√(4 * Real.pi))⁻¹ • YP i) = ‖x‖ ^ (i.fst + 2 * j) * Yn i x
    rw [ev_nrm (hq j), map_mul, map_smul]; simp only [map_pow, ev_R2, nrm_norm, one_pow, one_mul]; /-> ⊢ ‖x‖ ^ (i.fst + 2 * j) * (√(4 * Real.pi))⁻¹ • (ev (nrm x)) (YP i) = ‖x‖ ^ (i.fst + 2 * j) * Yn i x -/ rfl
  unfold ZP; generalize (√(4 * Real.pi))⁻¹ • YP i = p at *
  --> p : Pl;  hp : p ∈ Harm i.fst;  hq : ∀ (j : ℕ), IsHomogeneous (R2 ^ j * p) (i.fst + 2 * j)
  --> e0 : ∀ (x : Space), (ev x) (R2 ^ j * p) = ‖x‖ ^ (i.fst + 2 * j) * Yn i x
  --> ⊢ ↑(c / 2) * kb b ((PG a) (R2 ^ j * p)) v = cs (kf i.fst (i.fst + 2 * j) a c b) i ⇑v
  have e1 : ∀ x j, ‖x‖ ^ 2 * ev x (Lap (R2 ^ j * p)) = ((i.1 + 2 * j : ℕ) * ((i.1 + 2 * j : ℕ) + 1) - i.1 * (i.1 + 1)) * ev x (R2 ^ j * p) := by
    intro x j; induction j with
    --> x : Space
    --> ⊢ ‖x‖ ^ 2 * (ev x) (Lap (R2 ^ 0 * p)) = (↑(i.fst + 2 * 0) * (↑(i.fst + 2 * 0) + 1) - ↑i.fst * (↑i.fst + 1)) * (ev x) (R2 ^ 0 * p)
    | zero => simp [hp.2]
    --> e0 : ∀ (x : Space), (ev x) (R2 ^ j✝ * p) = ‖x‖ ^ (i.fst + 2 * j✝) * Yn i x;  x : Space
    --> ih : ‖x‖ ^ 2 * (ev x) (Lap (R2 ^ j * p)) = (↑(i.fst + 2 * j) * (↑(i.fst + 2 * j) + 1) - ↑i.fst * (↑i.fst + 1)) * (ev x) (R2 ^ j * p)
    --> ⊢ ‖x‖ ^ 2 * (ev x) (Lap (R2 ^ (j + 1) * p)) = (↑(i.fst + 2 * (j + 1)) * (↑(i.fst + 2 * (j + 1)) + 1) - ↑i.fst * (↑i.fst + 1)) * (ev x) (R2 ^ (j + 1) * p)
    | succ j ih => rw [pow_succ' R2, mul_assoc, Lap_R2 (hq j), map_add, map_smul, map_mul, ev_R2, ih, map_mul (ev x) R2, ev_R2, smul_eq_mul]; push_cast; /-> ⊢ ‖x‖ ^ 2 * (((↑i.fst + 2 * ↑j) * (↑i.fst + 2 * ↑j + 1) - ↑i.fst * (↑i.fst + 1)) * (ev x) (R2 ^ j * p) + (6 + 4 * (↑i.fst + 2 * ↑j)) * (ev x) (R2 ^ j * p)) = ((↑i.fst + 2 * (↑j + 1)) * (↑i.fst + 2 * (↑j + 1) + 1) - ↑i.fst * (↑i.fst + 1)) * (‖x‖ ^ 2 * (ev x) (R2 ^ j * p)) -/ ring
  replace e1 := fun x => e1 x j; replace hq := hq j
  --> e1 : ∀ (x : Space), …;  hq : IsHomogeneous (R2 ^ j * p) (i.fst + 2 * j)
  have hl : i.1 ≤ i.1 + 2 * j := by omega
  generalize R2 ^ j * p = q at *; generalize i.1 + 2 * j = n at *
  --> q : Pl;  n : ℕ;  hl : i.fst ≤ n;  e0 : ∀ (x : Space), (ev x) q = ‖x‖ ^ n * Yn i x
  --> e1 : ∀ (x : Space), ‖x‖ ^ 2 * (ev x) (Lap q) = (↑n * (↑n + 1) - ↑i.fst * (↑i.fst + 1)) * (ev x) q
  --> hq : IsHomogeneous q n  ⊢ ↑(c / 2) * kb b ((PG a) q) v = cs (kf i.fst n a c b) i ⇑v
  have e2 : ∀ q, GM b (PG a q) = PG (a + b) q := fun q => by ext x; rw [GM_apply hb, PG_apply ha, PG_apply hab, Ga_add]; /-> e0 : ∀ (x : Space), (ev x) q✝ = ‖x‖ ^ n * Yn i x;  e1 : ∀ (x : Space), ‖x‖ ^ 2 * (ev x) (Lap q✝) = (↑n * (↑n + 1) - ↑i.fst * (↑i.fst + 1)) * (ev x) q✝;  hq : IsHomogeneous q✝ n;  x : Space  ⊢ Ga b x * (↑((ev x) q) * Ga a x) = ↑((ev x) q) * (Ga a x * Ga b x) -/ ring
  simp only [kb, DD_PG ha, e2, fun k u v => neg_eq_iff_eq_neg.1 (DD_adj k u v).symm, DD_PG hab]
  --> ⊢ ↑(c / 2) * ∑ x, -inner ℂ ((PG (a + b)) ((pderiv x) ((pderiv x) q - (2 * a) • (X x * q)) - (2 * (a + b)) • (X x * ((pderiv x) q - (2 * a) • (X x * q))))) v = cs (kf i.fst n a c b) i ⇑v
  rw [sum_neg_distrib, ← sum_inner, ← map_sum, Sf.inner_def, ip, ← integral_neg, ← integral_const_mul]
  --> ⊢ ∫ (a_1 : Space), ↑(c / 2) * -((starRingEnd ℂ) (((PG (a + b)) (∑ x, …)) a_1) * v a_1) = cs (kf i.fst n a c b) i ⇑v
  refine integral_congr_ae ?_
  --> ⊢ (fun a_1 => …) =ᵐ[volume] fun x => (fun x => rad (kf i.fst n a c b) i x * v x) x / ↑‖x‖
  filter_upwards [ae_ne 0] with x h
  --> x : Space;  h : x ≠ 0
  --> ⊢ ↑(c / 2) * -((starRingEnd ℂ) (… x) * v x) = rad (kf i.fst n a c b) i x * v x / ↑‖x‖
  have r0 : ‖x‖ ≠ 0 := by simpa using h
  have e3 : ev x (∑ k, (pderiv k (pderiv k q - (2 * a) • (X k * q)) - (2 * (a + b)) • (X k * (pderiv k q - (2 * a) • (X k * q))))) =
      ev x (Lap q) - (4 * a + 2 * b) * ev x (Dy x q) + (4 * a * (a + b) * ‖x‖ ^ 2 - 6 * a) * ev x q := by
    simp [Lap, Dy, Fin.sum_univ_three, nsq3]; ring
  rw [PG_apply hab, e3, ev_Dy hq, eq_div_of_mul_eq (pow_ne_zero 2 r0) ((mul_comm _ _).trans (e1 x)), e0, Ga, ← Complex.ofReal_mul, Complex.conj_ofReal, rad,
    ← neg_mul, ← mul_assoc, mul_div_right_comm _ (v x)]; congr 1
  --> ⊢ ↑(c / 2) * -↑(((↑n * (↑n + 1) - ↑i.fst * (↑i.fst + 1)) * (‖x‖ ^ n * Yn i x) / ‖x‖ ^ 2 - (4 * a + 2 * b) * (↑n * (‖x‖ ^ n * Yn i x)) + (4 * a * (a + b) * ‖x‖ ^ 2 - 6 * a) * (‖x‖ ^ n * Yn i x)) * Real.exp (-(a + b) * ‖x‖ ^ 2)) = ↑(kf i.fst n a c b ‖x‖ * Yn i x) / ↑‖x‖
  rw [← Complex.ofReal_neg, ← Complex.ofReal_mul, ← Complex.ofReal_div]; congr 1
  --> ⊢ c / 2 * -… = kf i.fst n a c b ‖x‖ * Yn i x / ‖x‖
  simp only [kf, pr, Pi.add_apply, Pi.smul_apply, smul_eq_mul]; generalize Real.exp _ = E
  --> E : ℝ
  --> ⊢ c / 2 * -(… * E) = (c / 2 * (↑i.fst * (↑i.fst + 1) - ↑n * (↑n + 1)) * (‖x‖ ^ (n - 1) * E) + c * (3 * a + (2 * a + b) * ↑n) * (‖x‖ ^ (n + 1) * E) + -(2 * c * a * (a + b)) * (‖x‖ ^ (n + 3) * E)) * Yn i x / ‖x‖
  cases n with
  --> hl : i.fst ≤ 0;  e0 : ∀ (x : Space), (ev x) q = ‖x‖ ^ 0 * Yn i x
  --> e1 : ∀ (x : Space), ‖x‖ ^ 2 * (ev x) (Lap q) = (↑0 * (↑0 + 1) - ↑i.fst * (↑i.fst + 1)) * (ev x) q
  --> hq : IsHomogeneous q 0
  --> ⊢ c / 2 * -(((↑0 * (↑0 + 1) - ↑i.fst * (↑i.fst + 1)) * (‖x‖ ^ 0 * Yn i x) / ‖x‖ ^ 2 - (4 * a + 2 * b) * (↑0 * (‖x‖ ^ 0 * Yn i x)) + (4 * a * (a + b) * ‖x‖ ^ 2 - 6 * a) * (‖x‖ ^ 0 * Yn i x)) * E) = (c / 2 * (↑i.fst * (↑i.fst + 1) - ↑0 * (↑0 + 1)) * (‖x‖ ^ (0 - 1) * E) + c * (3 * a + (2 * a + b) * ↑0) * (‖x‖ ^ (0 + 1) * E) + -(2 * c * a * (a + b)) * (‖x‖ ^ (0 + 3) * E)) * Yn i x / ‖x‖
  | zero => rw [Nat.le_zero.1 hl]; push_cast; field_simp; /-> ⊢ -(c * Yn i x * (0 * ((0 + 1) * (1 - 1) - ‖x‖ ^ 2 * (4 * a + 2 * b)) + ‖x‖ ^ 2 * a * (‖x‖ ^ 2 * 4 * (a + b) - 6)) * E) = c * Yn i x * ‖x‖ * E * (0 * (0 + 1) * (1 - 1) + 2 * ‖x‖ * (a * 3 + 0 * (2 * a + b)) + -(2 ^ 2 * ‖x‖ ^ 3 * a * (a + b))) -/ ring
  --> hl : i.fst ≤ n + 1;  e0 : ∀ (x : Space), (ev x) q = ‖x‖ ^ (n + 1) * Yn i x
  --> e1 : ∀ (x : Space), ‖x‖ ^ 2 * (ev x) (Lap q) = (↑(n + 1) * (↑(n + 1) + 1) - ↑i.fst * (↑i.fst + 1)) * (ev x) q
  --> hq : IsHomogeneous q (n + 1)  ⊢ (long)
  | succ n => rw [Nat.add_sub_cancel]; field_simp; /-> ⊢ -(c * ‖x‖ ^ (n + 1) * Yn i x * (↑(n + 1) * (↑(n + 1) + 1) - ↑i.fst * (↑i.fst + 1) - ↑(n + 1) * ‖x‖ ^ 2 * (4 * a + 2 * b) + ‖x‖ ^ 2 * a * (‖x‖ ^ 2 * 4 * (a + b) - 6)) * E) = c * Yn i x * ‖x‖ * E * ((↑i.fst * (↑i.fst + 1) - ↑(n + 1) * (↑(n + 1) + 1)) * ‖x‖ ^ n + 2 * (a * 3 + ↑(n + 1) * (2 * a + b)) * ‖x‖ ^ (n + 1 + 1) + -(2 ^ 2 * a * (a + b) * ‖x‖ ^ (n + 1 + 3))) -/ ring

def Herm (a : Sf → Sf → ℂ) : Prop := (∀ u v, conj (a u v) = a v u) ∧ ∀ u, ∃ F : Sf →ₗ[ℂ] ℂ, ∀ v, a u v = F v
section
variable {a b : Sf → Sf → ℂ}
lemma Herm.add (h : Herm a) (k : Herm b) : Herm fun u v => a u v + b u v := ⟨by simp [h.1, k.1], fun u => let ⟨F, h⟩ := h.2 u; let ⟨G, k⟩ := k.2 u; ⟨F + G, by simp [h, k]⟩⟩
lemma Herm.mul (h : Herm a) (c : ℝ) : Herm fun u v => c * a u v := ⟨by simp [h.1], fun u => let ⟨F, h⟩ := h.2 u; ⟨(c : ℂ) • F, by simp [h]⟩⟩
lemma Herm.sum {ι : Type} {s : Finset ι} {a : ι → Sf → Sf → ℂ} (h : ∀ i ∈ s, Herm (a i)) : Herm fun u v => ∑ i ∈ s, a i u v := by
  induction s using Finset.cons_induction with
  --> h : ∀ i ∈ ∅, Herm (a i)  ⊢ Herm fun u v => ∑ i ∈ ∅, a i u v
  | empty => exact ⟨by simp, fun _ => ⟨0, by simp⟩⟩
  --> i : ι;  h✝ : i ∉ s;  ih : (∀ i ∈ s, Herm (a i)) → Herm fun u v => ∑ i ∈ s, a i u v
  --> h : ∀ i_1 ∈ cons i s h✝, Herm (a i_1)  ⊢ Herm fun u v => ∑ i ∈ cons i s h✝, a i u v
  | cons i s _ ih => simp only [sum_cons]; /-> ⊢ Herm fun u v => a i u v + ∑ i ∈ s, a i u v -/ exact (h i (by simp)).add (ih fun j hj => h j (by simp [hj]))
lemma Herm.inner (P Q : Sf →ₗ[ℂ] Sf) (h : ∀ u v, inner ℂ (P u) (Q v) = inner ℂ (Q u) (P v)) : Herm fun u v => inner ℂ (P u) (Q v) :=
  ⟨fun u v => by simp only [inner_conj_symm]; exact (h v u).symm, fun u => ⟨innerₛₗ ℂ (P u) ∘ₗ Q, fun _ => rfl⟩⟩
lemma Herm.one (F : Sf →ₗ[ℂ] ℂ) : Herm fun u v => conj (F u) * F v := ⟨by simp [mul_comm], fun u => ⟨conj (F u) • F, fun _ => rfl⟩⟩
lemma Herm.lsum (h : Herm a) {ι : Type} (s : Finset ι) (u : ι → Sf) (v) : a (∑ i ∈ s, u i) v = ∑ i ∈ s, a (u i) v := by
  obtain ⟨F, k⟩ := h.2 v; have : ∀ u, a u v = conj (F u) := fun u => by rw [← k, h.1]
  --> F : Sf →ₗ[ℂ] ℂ;  k : ∀ (v_1 : Sf), a v v_1 = F v_1
  simp [this]
lemma Herm.lsmul (h : Herm a) (c : ℂ) (u v) : a (c • u) v = conj c * a u v := by
  obtain ⟨F, k⟩ := h.2 v; have : ∀ u, a u v = conj (F u) := fun u => by rw [← k, h.1]
  --> F : Sf →ₗ[ℂ] ℂ;  k : ∀ (v_1 : Sf), a v v_1 = F v_1
  simp [this]
lemma Herm.exp (h : Herm a) (z v) : (a (z + v) (z + v)).re = (a v v).re + 2 * (a z v).re + (a z z).re := by
  have k : ∀ u, a u (z + v) = a u z + a u v := fun u => by obtain ⟨F, k⟩ := h.2 u; /-> u : Sf;  F : Sf →ₗ[ℂ] ℂ;  k : ∀ (v : Sf), a u v = F v  ⊢ a u (z + v) = a u z + a u v -/ simp [k]
  rw [k, ← h.1 z, ← h.1 v, k, k, ← h.1 z v]; simp; /-> ⊢ (a z z).re + (a z v).re + ((a z v).re + (a v v).re) = (a v v).re + 2 * (a z v).re + (a z z).re -/ ring
end

lemma Ga_sq (a : ℝ) (x) (c : ℂ) : ‖Ga (a / 2) x * c‖ ^ 2 = Real.exp (-a * ‖x‖ ^ 2) * ‖c‖ ^ 2 := by
  rw [norm_mul, mul_pow, Ga, Complex.norm_real, Real.norm_eq_abs, sq_abs, ← Real.exp_nat_mul]; congr 2; push_cast; /-> ⊢ 2 * (-(a / 2) * ‖x‖ ^ 2) = -a * ‖x‖ ^ 2 -/ ring
lemma hardy_loc {m} (hm : 0 ≤ m) (v : Sf) : ∃ c, HI (fun x => (3 / 32 / ‖x‖ ^ 2 - 3 / 2 * m ^ 2 * ‖x‖ ^ 2) * Real.exp (-m * ‖x‖ ^ 2) * ‖v x‖ ^ 2) c ∧ c ≤ (kb m v v).re / 2 := by
  have m2 : 0 ≤ m / 2 := by positivity
  have h1 := HI.of ((GM (m / 2) v).kk.hi_div le_rfl)
  --> h1 : HI (fun x => ‖((GM (m / 2)) v) x‖ ^ 2 / ‖x‖ ^ 2) (∫ (x : Space), ‖((GM (m / 2)) v) x‖ ^ 2 / ‖x‖ ^ 2)
  have h2 := HI.sum univ fun k _ => (GM (m / 2) (XX k v)).hi
  --> h2 : HI (fun x => ∑ i, ‖((GM (m / 2)) ((XX i) v)) x‖ ^ 2) (∑ i, ‖(GM (m / 2)) ((XX i) v)‖ ^ 2)
  refine ⟨_, ((h1.mul (3 / 32)).sub (h2.mul (3 / 2 * m ^ 2))).congr (fun x => ?_) rfl, ?_⟩
  --> x : Space
  --> ⊢ 3 / 32 * (‖((GM (m / 2)) v) x‖ ^ 2 / ‖x‖ ^ 2) - 3 / 2 * m ^ 2 * ∑ i, ‖((GM (m / 2)) ((XX i) v)) x‖ ^ 2 = …
  · simp only [GM_apply m2, Ga_sq]; simp only [XX_apply, norm_mul, mul_pow, Complex.norm_real, Real.norm_eq_abs, sq_abs, ← mul_sum, ← sum_mul, ← nsq]; /-> ⊢ 3 / 32 * (Real.exp (-m * ‖x‖ ^ 2) * ‖v x‖ ^ 2 / ‖x‖ ^ 2) - 3 / 2 * m ^ 2 * (Real.exp (-m * ‖x‖ ^ 2) * (‖x‖ ^ 2 * ‖v x‖ ^ 2)) = … -/ ring
  --> ⊢ (3 / 32 * ∫ (x : Space), ‖((GM (m / 2)) v) x‖ ^ 2 / ‖x‖ ^ 2) - 3 / 2 * m ^ 2 * ∑ i, ‖(GM (m / 2)) ((XX i) v)‖ ^ 2 ≤ (kb m v v).re / 2
  have := (HI.sum univ fun k _ => (DD k (GM (m / 2) v)).hi).le (((hi_kb hm v).mul (4 / 3)).add (h2.mul (4 * m ^ 2))) fun x => by
    --> x : Space
    --> ⊢ ∑ i, ‖((DD i) ((GM (m / 2)) v)) x‖ ^ 2 ≤ 4 / 3 * (Real.exp (-m * ‖x‖ ^ 2) * ∑ k, ‖((DD k) v) x‖ ^ 2) + 4 * m ^ 2 * ∑ i, ‖((GM (m / 2)) ((XX i) v)) x‖ ^ 2
    simp only [DD_GM m2, GM_apply m2, Ga_sq, mul_sum, ← sum_add_distrib]; refine sum_le_sum fun k _ => ?_
    --> k : Fin 3;  x✝ : k ∈ univ
    --> ⊢ Real.exp (-m * ‖x‖ ^ 2) * ‖((DD k) v) x - 2 * ↑(m / 2) * ↑(x.ofLp k) * v x‖ ^ 2 ≤ 4 / 3 * (Real.exp (-m * ‖x‖ ^ 2) * ‖((DD k) v) x‖ ^ 2) + 4 * m ^ 2 * (Real.exp (-m * ‖x‖ ^ 2) * ‖((XX k) v) x‖ ^ 2)
    have := mul_nonneg (Real.exp_pos (-m * ‖x‖ ^ 2)).le (sq_nonneg ‖DD k v x + 3 * m * x k * v x‖)
    --> this : 0 ≤ Real.exp (-m * ‖x‖ ^ 2) * ‖((DD k) v) x + 3 * ↑m * ↑(x.ofLp k) * v x‖ ^ 2
    simp only [← rr_self, rr] at this ⊢; simp at this ⊢; /-> this : 0 ≤ Real.exp (-(m * ‖x‖ ^ 2)) * (((((DD k) v) x).re + 3 * m * x.ofLp k * (v x).re) * ((((DD k) v) x).re + 3 * m * x.ofLp k * (v x).re) + ((((DD k) v) x).im + 3 * m * x.ofLp k * (v x).im) * ((((DD k) v) x).im + 3 * m * x.ofLp k * (v x).im))  ⊢ (long) -/ linarith
  --> this : ∑ i, ‖(DD i) ((GM (m / 2)) v)‖ ^ 2 ≤ 4 / 3 * (kb m v v).re + 4 * m ^ 2 * ∑ i, ‖(GM (m / 2)) ((XX i) v)‖ ^ 2
  linarith [hardy (GM (m / 2) v)]
lemma RD.pr (n) {a} (h : 0.1 < a) : RD 0.1 (pr n a) := ⟨n, _, .pm le_rfl h⟩
lemma ou_loc {γ : ℝ} (hγ : 0.25 < γ) (N : ℕ) (hN : N ≤ L) (n : ℕ → ℕ) (hn : ∀ l, n l = (N + 1 - l) / 2) (c : ℕ → ℕ → ℕ → ℝ) (c0 : ∀ l < L, ∀ j < n l, c l j j ≠ 0)
    (hc : ∀ l < L, psd (n l) fun j k => ∑ a ∈ range (j + 1), ∑ b ∈ range (k + 1), c l j a * c l k b * rmom (2 + ((l + 2 * a) + (l + 2 * b))) (γ / 2 + γ / 2) - delta j k) (v : Sf) :
    γ * N * ((inner ℂ (GM γ v) v).re - ∑ i ∈ CH L, ∑ j ∈ range (n i.1), ‖cf (∑ a ∈ range (j + 1), c i.1 j a • pr (i.1 + 2 * a) γ) i v‖ ^ 2) ≤ (kb γ v v).re / 2 := by
  have g0 : 0 ≤ γ := by linarith
  have g2 : 0 ≤ γ / 2 := by linarith
  have g3 : 1 / 50 ≤ γ / 2 := by linarith
  have g4 : 0.1 < γ / 2 := by linarith
  let f := fun l j => ∑ a ∈ range (j + 1), c l j a • pr (l + 2 * a) (γ / 2)
  have hf : ∀ l j, RD 0.1 (f l j) := fun l j => ⟨l + 2 * j, _, .sum fun a ha => (Rp.pm (by omega) g4).smul _⟩
  let G := fun l j k => ∑ a ∈ range (j + 1), ∑ b ∈ range (k + 1), c l j a * c l k b * rmom (2 + ((l + 2 * a) + (l + 2 * b))) (γ / 2 + γ / 2)
  have hG : ∀ l j k, mu (f l j * f l k) = G l j k := fun l j k => (HM.lin _ fun a _ => HM.lin' _ fun b _ => HM.pr _ _ (by linarith)).2.trans (by simp only [G, mul_sum, mul_assoc])
  have e : ∀ (i : Ix) j, cf (∑ a ∈ range (j + 1), c i.1 j a • pr (i.1 + 2 * a) γ) i v = cf (f i.1 j) i (GM (γ / 2) v) := fun i j => by
    --> i : Ix;  j : ℕ
    --> ⊢ cf (∑ a ∈ range (j + 1), c i.fst j a • pr (i.fst + 2 * a) γ) i ⇑v = cf (f i.fst j) i ⇑((GM (γ / 2)) v)
    rw [cf_lin (fun _ _ => .pr _ g4) (Sf.kk _), cf_lin (fun _ _ => .pr _ (by linarith)) (Sf.kk _)]; congr 1; ext a; unfold cf ip; congr 1; ext x
    --> a : ℕ;  x : Space
    --> ⊢ (starRingEnd ℂ) (rad (pr (i.fst + 2 * a) γ) i x) * v x = (starRingEnd ℂ) (rad (pr (i.fst + 2 * a) (γ / 2)) i x) * ((GM (γ / 2)) v) x
    have := Ga_add (γ / 2) (γ / 2) x; rw [add_halves] at this
    --> this : Ga γ x = Ga (γ / 2) x * Ga (γ / 2) x
    simp only [rad, Complex.conj_ofReal, GM_apply g2, pr]; simp only [Complex.ofReal_mul, ← Ga.eq_1, this]; /-> ⊢ ↑(‖x‖ ^ (i.fst + 2 * a)) * (Ga (γ / 2) x * Ga (γ / 2) x) * ↑(Yn i x) * v x = ↑(‖x‖ ^ (i.fst + 2 * a)) * Ga (γ / 2) x * ↑(Yn i x) * (Ga (γ / 2) x * v x) -/ ring
  choose! x hx using fun i (hi : i ∈ CH L) => psd_surj (m := G i.1) one_pos (by simpa only [one_mul] using hc i.1 (mem_CH.1 hi).1) fun j => cf (f i.1 j) i (GM (γ / 2) v)
  --> x : Ix → ℕ → ℂ
  --> hx : ∀ i ∈ CH L, ∀ i_1 < n i.fst, LF (n i.fst) (x i) (G i.fst i_1) = cf (f i.fst i_1) i ⇑((GM (γ / 2)) v)
  let Z := fun (i : Ix) j => ∑ a ∈ range (j + 1), (c i.1 j a : ℂ) • ZP a (γ / 2) i
  have hZ : ∀ i j, ⇑(Z i j) = rad (f i.1 j) i := fun i j => ZP_lin (fun _ _ => g3) _ _ _
  obtain ⟨u, hu⟩ : ∃ u, u = ∑ i ∈ CH L, ∑ j ∈ range (n i.1), x i j • Z i j := ⟨_, rfl⟩
  have k1 : ∀ i ∈ CH L, ∀ j < n i.1, cf (f i.1 j) i u = cf (f i.1 j) i (GM (γ / 2) v) := fun i hi j hj => by
    --> i : Ix;  hi : i ∈ CH L;  j : ℕ;  hj : j < n i.fst
    --> ⊢ cf (f i.fst j) i ⇑u = cf (f i.fst j) i ⇑((GM (γ / 2)) v)
    rw [← hx i hi j hj, hu]; refine syn_app (cfL (hf _ _) i) hi _ _ _ _ fun i' hi' k _ => ?_
    --> i' : Ix;  hi' : i' ∈ CH L;  k : ℕ;  x✝ : k < n i'.fst
    --> ⊢ (cfL ⋯ i) (Z i' k) = if i = i' then ↑(G i.fst j k) else 0
    show cf _ _ _ = _; rw [hZ, cf_rad hi hi']; split_ifs with h; subst h; rw [hG]; /-> h : ¬i = i'  ⊢ 0 = 0 -/ rfl
  have k2 : ‖u‖ ^ 2 ≤ ∑ i ∈ CH L, ∑ j ∈ range (n i.1), ‖cf (f i.1 j) i (GM (γ / 2) v)‖ ^ 2 := by
    rw [← inner_self_eq_norm_sq (𝕜 := ℂ)]; nth_rw 1 [hu]; simp only [sum_inner, inner_smul_left, map_sum]
    --> ⊢ ∑ x_1 ∈ CH L, ∑ x_2 ∈ range (n x_1.fst), RCLike.re ((starRingEnd ℂ) (x x_1 x_2) * inner ℂ (Z x_1 x_2) u) ≤ …
    refine sum_le_sum fun i hi => ?_
    --> i : Ix;  hi : i ∈ CH L
    --> ⊢ ∑ x_1 ∈ range (n i.fst), RCLike.re ((starRingEnd ℂ) (x i x_1) * inner ℂ (Z i x_1) u) ≤ …
    have := QF_psd (hc i.1 (mem_CH.1 hi).1) (x i)
    --> this : 0 ≤ QF (n i.fst) (x i) fun j k => ∑ a ∈ range (j + 1), ∑ b ∈ range (k + 1), c i.fst j a * c i.fst k b * rmom (2 + (i.fst + 2 * a + (i.fst + 2 * b))) (γ / 2 + γ / 2) - delta j k
    rw [QF_sub, QF_delta, QF_LF, ← sum_sub_distrib] at this
    --> this : 0 ≤ ∑ x_1 ∈ range (n i.fst), (rr (x i x_1) (LF (n i.fst) (x i) fun k => ∑ a ∈ range (x_1 + 1), ∑ b ∈ range (k + 1), c i.fst x_1 a * c i.fst k b * …) - ‖x i x_1‖ ^ 2)
    refine (le_add_of_nonneg_right this).trans ?_
    --> ⊢ … + ∑ x_1 ∈ range (n i.fst), (rr (x i x_1) (LF (n i.fst) (x i) fun k => ∑ a ∈ range (x_1 + 1), ∑ b ∈ range (k + 1), c i.fst x_1 a * c i.fst k b * rmom (2 + (i.fst + 2 * a + (i.fst + 2 * b))) (γ / 2 + γ / 2)) - ‖x i x_1‖ ^ 2) ≤ …
    rw [← sum_add_distrib]; refine sum_le_sum fun j hj => ?_
    --> j : ℕ;  hj : j ∈ range (n i.fst)
    --> ⊢ RCLike.re ((starRingEnd ℂ) (x i j) * inner ℂ (Z i j) u) + (rr (x i j) (LF (n i.fst) (x i) fun k => ∑ a ∈ range (j + 1), ∑ b ∈ range (k + 1), c i.fst j a * c i.fst k b * …) - ‖x i j‖ ^ 2) ≤ …
    rw [mem_range] at hj; rw [Sf.inner_def, hZ, ← cf, k1 i hi j hj, hx i hi j hj, RCLike.re_to_complex, rr_eq]
    --> hj : j < n i.fst
    --> ⊢ rr (x i j) (cf (f i.fst j) i ⇑((GM (γ / 2)) v)) + (rr (x i j) (cf (f i.fst j) i ⇑((GM (γ / 2)) v)) - ‖x i j‖ ^ 2) ≤ …
    have := rr_amgm (x i j) (cf (f i.1 j) i (GM (γ / 2) v)) one_pos; rw [rr_self] at this; /-> this : 2 * rr (x i j) (cf (f i.fst j) i ⇑((GM (γ / 2)) v)) ≤ ‖cf (f i.fst j) i ⇑((GM (γ / 2)) v)‖ ^ 2 / 1 + 1 * ‖x i j‖ ^ 2 -/ linarith
  have k3 : ∀ i ∈ CH L, ∀ j < n i.1, inner ℂ (ZP j (γ / 2) i) (GM (γ / 2) v - u) = 0 := by
    intro i hi j; induction' j using Nat.strong_induction_on with j ih; intro hj
    --> i : Ix;  hi : i ∈ CH L;  j : ℕ
    --> ih : ∀ m < j, m < n i.fst → inner ℂ (ZP m (γ / 2) i) ((GM (γ / 2)) v - u) = 0;  hj : j < n i.fst
    have : inner ℂ (Z i j) (GM (γ / 2) v - u) = 0 := by rw [inner_sub_right, Sf.inner_def, Sf.inner_def, hZ, sub_eq_zero]; /-> ⊢ ip (rad (f i.fst j) i) ⇑((GM (γ / 2)) v) = ip (rad (f i.fst j) i) ⇑u -/ exact (k1 i hi j hj).symm
    rw [sum_inner, sum_range_succ, sum_eq_zero fun a ha => by rw [inner_smul_left, ih a (mem_range.1 ha) ((mem_range.1 ha).trans hj), mul_zero], inner_smul_left] at this
    --> this : 0 + (starRingEnd ℂ) ↑(c i.fst j j) * inner ℂ (ZP j (γ / 2) i) ((GM (γ / 2)) v - u) = 0
    rw [zero_add] at this; /-> this : (starRingEnd ℂ) ↑(c i.fst j j) * inner ℂ (ZP j (γ / 2) i) ((GM (γ / 2)) v - u) = 0 -/ exact (mul_eq_zero.1 this).resolve_left (by simpa using c0 _ (mem_CH.1 hi).1 j hj)
  have k4 := ou g3 N (GM (γ / 2) v) u fun l j h p hp => by
    --> l j : ℕ;  h : l + 2 * j < N;  p : Pl;  hp : p ∈ Harm l
    --> ⊢ inner ℂ ((PG (γ / 2)) (R2 ^ j * p)) ((GM (γ / 2)) v - u) = 0
    rw [YP_span hp, mul_sum, map_sum, sum_inner]; refine sum_eq_zero fun m hm => ?_
    --> m : ℕ;  hm : m ∈ range (nY l)
    --> ⊢ inner ℂ ((PG (γ / 2)) (R2 ^ j * (Av fun x => YY ⟨l, m⟩ x * (ev x) p) • YP ⟨l, m⟩)) ((GM (γ / 2)) v - u) = 0
    have := k3 ⟨l, m⟩ (mem_CH.2 ⟨by simp; omega, mem_range.1 hm⟩) j (by simp [hn]; /-> ⊢ j < (N + 1 - l) / 2 -/ omega)
    --> this : inner ℂ (ZP j (γ / 2) ⟨l, m⟩) ((GM (γ / 2)) v - u) = 0
    rw [ZP] at this; rw [mul_smul_comm, map_smul, ← Complex.coe_smul, inner_smul_left] at this ⊢
    --> this : (starRingEnd ℂ) ↑(√(4 * Real.pi))⁻¹ * inner ℂ ((PG (γ / 2)) (R2 ^ j * YP ⟨l, m⟩)) ((GM (γ / 2)) v - u) = 0
    --> ⊢ (starRingEnd ℂ) ↑… * inner ℂ ((PG (γ / 2)) (R2 ^ j * YP ⟨l, m⟩)) ((GM (γ / 2)) v - u) = 0
    rw [(mul_eq_zero.1 this).resolve_left (by rw [Complex.conj_ofReal, Complex.ofReal_eq_zero]; positivity), mul_zero]
  --> k4 : 4 * (γ / 2) * ↑N * (‖(GM (γ / 2)) v‖ ^ 2 - ‖u‖ ^ 2) ≤ ∑ k, ‖(DD k) ((GM (γ / 2)) v) + (2 * ↑(γ / 2)) • (XX k) ((GM (γ / 2)) v)‖ ^ 2
  have k5 := (hi_GM g0 v).le (GM (γ / 2) v).hi fun x => by rw [GM_apply g2, Ga_sq]
  --> k5 : (inner ℂ ((GM γ) v) v).re ≤ ‖(GM (γ / 2)) v‖ ^ 2
  have k6 := (HI.sum univ fun k _ => (DD k (GM (γ / 2) v) + (2 * (γ / 2 : ℝ) : ℂ) • XX k (GM (γ / 2) v)).hi).le (hi_kb g0 v) fun x => by
    --> hx : ∀ i ∈ CH L, ∀ i_1 < n i.fst, LF (n i.fst) (x✝ i) (G i.fst i_1) = cf (f i.fst i_1) i ⇑((GM (γ / 2)) v)
    --> hu : u = ∑ i ∈ CH L, ∑ j ∈ range (n i.fst), x✝ i j • Z i j;  x : Space
    --> ⊢ ∑ i, ‖((DD i) ((GM (γ / 2)) v) + (2 * ↑(γ / 2)) • (XX i) ((GM (γ / 2)) v)) x‖ ^ 2 ≤ Real.exp (-γ * ‖x‖ ^ 2) * ∑ k, ‖((DD k) v) x‖ ^ 2
    rw [mul_sum]; refine sum_le_sum fun k _ => le_of_eq ?_
    --> hx : ∀ i ∈ CH L, ∀ i_1 < n i.fst, LF (n i.fst) (x✝¹ i) (G i.fst i_1) = cf (f i.fst i_1) i ⇑((GM (γ / 2)) v)
    --> hu : u = ∑ i ∈ CH L, ∑ j ∈ range (n i.fst), x✝¹ i j • Z i j;  k : Fin 3;  x✝ : k ∈ univ
    --> ⊢ ‖((DD k) ((GM (γ / 2)) v) + (2 * ↑(γ / 2)) • (XX k) ((GM (γ / 2)) v)) x‖ ^ 2 = Real.exp (-γ * ‖x‖ ^ 2) * ‖((DD k) v) x‖ ^ 2
    rw [← Ga_sq, Sf.add_apply, Sf.smul_apply, DD_GM g2, XX_apply, GM_apply g2]; congr 2; /-> ⊢ Ga (γ / 2) x * (((DD k) v) x - 2 * ↑(γ / 2) * ↑(x.ofLp k) * v x) + 2 * ↑(γ / 2) * (↑(x.ofLp k) * (Ga (γ / 2) x * v x)) = Ga (γ / 2) x * ((DD k) v) x -/ ring
  --> k6 : ∑ i, ‖(DD i) ((GM (γ / 2)) v) + (2 * ↑(γ / 2)) • (XX i) ((GM (γ / 2)) v)‖ ^ 2 ≤ (kb γ v v).re
  simp only [e]
  --> ⊢ γ * ↑N * ((inner ℂ ((GM γ) v) v).re - ∑ x ∈ CH L, ∑ x_1 ∈ range (n x.fst), ‖cf (f x.fst x_1) x ⇑((GM (γ / 2)) v)‖ ^ 2) ≤ (kb γ v v).re / 2
  linarith [mul_le_mul_of_nonneg_left (sub_le_sub k5 k2) (by positivity : 0 ≤ γ * N)]
end Sol
end
end

/-! ## Sc4 -/
section
structure Sol.C4 : Prop where
  h_k : (((0 : ℝ) < (Numerics.«kr»)) ∧ (((0 : ℝ) < (Numerics.«kh»)) ∧ (∀ «k» : ℕ, «k» < (22 : ℕ) → ((0 : ℝ) < (Numerics.«ck» «k»)))))
  h_s : (∀ «A» : ℕ, «A» < (3 : ℕ) → (∀ «k» : ℕ, «k» < (22 : ℕ) → (((Numerics.«sn» «A» «k») ≤ (40 : ℕ)) ∧ ((((Numerics.«sn» «A» «k») % … (the rest restates the numerics in Lean)
end

/-! ## Sat -/
section
set_option maxRecDepth 10000 in
set_option maxHeartbeats 4000000 in
set_option genInjectivity false in
set_option genSizeOfSpec false in
structure Sol.AT where
  «An» : ℕ
  «Lu» : ℕ
  «NL» : ℕ
  «nJ» : ℕ
  «nK» : ℕ
  «nr» : ℕ
  «npe» : ℕ
  «en» («p» : ℕ) : ℕ
  «ea» («p» : ℕ) : ℝ
  «ex» («l» : ℕ) … (the rest restates the numerics in Lean)
end

/-! ## Ra -/
section
noncomputable section
namespace Sol
open MeasureTheory Finset ComplexConjugate
open Numerics

lemma sum2 {M : Type} [AddCommMonoid M] (f : ℕ → M) : ∑ c ∈ range 2, f c = f 0 + f 1 := by simp [sum_range_succ]
lemma sa_pos (c : C4) {A k} (hA : A < 3) (hk : k < 22) : 0 < sa A k := by
  obtain ⟨-, -, h, k⟩ := c.h_s A hA k hk; unfold sa; unfold sb at k; /-> hk : k✝ < 22;  h : 0 ≤ sg A k✝;  k : 0 < tk k✝ - sg A k✝  ⊢ 0 < tk k✝ + sg A k✝ -/ linarith
structure Dmn (x y : ℝ) : Prop where le : |x| ≤ y
lemma Dmn.abs (c) : Dmn c |c| := ⟨le_rfl⟩
lemma Dmn.zero : Dmn 0 0 := ⟨abs_zero.le⟩
lemma Dmn.add {a b c d} (h : Dmn a b) (k : Dmn c d) : Dmn (a + c) (b + d) := ⟨(abs_add_le _ _).trans (add_le_add h.1 k.1)⟩
lemma Dmn.mul {a b c d} (h : Dmn a b) (k : Dmn c d) : Dmn (a * c) (b * d) := ⟨norm_mul_le_of_le (a₁ := a) (a₂ := c) h.1 k.1⟩
lemma Dmn.ite {a b c d} {p : Prop} [Decidable p] (h : Dmn a b) (k : Dmn c d) : Dmn (if p then a else c) (if p then b else d) := by split_ifs <;> assumption
lemma Dmn.sum {a b : ℕ → ℝ} {s} (h : ∀ i, Dmn (a i) (b i)) : Dmn (∑ i ∈ s, a i) (∑ i ∈ s, b i) := ⟨(abs_sum_le_sum_abs _ _).trans (sum_le_sum fun i _ => (h i).1)⟩
lemma AT.cut (T : AT) (s) {l u v} (hl : l < T.Lu) (hu : u < T.nu l) (hv : v < T.nu l) : |∑ g ∈ range NG, (T.t1 s l u g * T.zF s l v (g + 1) + T.t2 s l u g * T.sF s l v (g + 1)) - T.Gq s l u v| ≤
    T.Wc l * ((T.UFb s l u l + T.sFb s l u l) * T.zFb s l v l + T.OFb l * T.sFb s l u l * T.sFb s l v l) := by
  obtain ⟨h1, h2, h3⟩ := T.h_gc; obtain ⟨k, e⟩ := Nat.exists_eq_add_of_le (h3 l hl)
  --> h1 : 0 < qh;  h2 : 0 < qr;  h3 : ∀ l < T.Lu, T.gc l ≤ NG;  k : ℕ;  e : NG = T.gc l + k
  rw [T.Gq_, if_pos (And.intro hu hv), e, sum_range_add, Nat.add_sub_cancel_left, add_sub_cancel_right, T.Wc_, sum_mul]
  --> ⊢ |∑ x ∈ range (T.gc l), (T.t1 s l u x * T.zF s l v (x + 1) + T.t2 s l u x * T.sF s l v (x + 1))| ≤ ∑ i ∈ range (T.gc l), wg i * …
  refine (abs_sum_le_sum_abs _ _).trans (sum_le_sum fun g hg => ?_)
  --> g : ℕ;  hg : g ∈ range (T.gc l)
  --> ⊢ |T.t1 s l u g * T.zF s l v (g + 1) + T.t2 s l u g * T.sF s l v (g + 1)| ≤ wg g * …
  rw [T.t1_, T.t2_, if_pos hu, mul_assoc (wg g), mul_assoc (wg g), ← mul_add]
  --> ⊢ |wg g * ((T.UF s l u (g + 1) + T.sF s l u (g + 1)) * T.zF s l v (g + 1) + T.OF (g + 1) * T.sF s l u (g + 1) * T.sF s l v (g + 1))| ≤ …
  refine (Dmn.mul ⟨(abs_of_nonneg (by unfold wg; positivity)).le⟩ ?_).le
  --> ⊢ Dmn ((T.UF s l u (g + 1) + T.sF s l u (g + 1)) * T.zF s l v (g + 1) + T.OF (g + 1) * T.sF s l u (g + 1) * T.sF s l v (g + 1)) ((T.UFb s l u l + T.sFb s l u l) * T.zFb s l v l + T.OFb l * T.sFb s l u l * T.sFb s l v l)
  have a : ∀ c, ab (g + 1) c = c := fun c => if_neg g.succ_ne_zero
  have r0 : 0 ≤ rg g := by unfold rg; /-> ⊢ 0 ≤ qr * Real.exp (↑g * qh) -/ positivity
  have r1 : rg g ≤ rg (T.gc l) := mul_le_mul_of_nonneg_left (Real.exp_le_exp.2 (mul_le_mul_of_nonneg_right (Nat.cast_le.2 (mem_range.1 hg).le) h1.le)) h2.le
  have p : ∀ n a d, Dmn (pm (g + 1) n a d) (T.pmb l n a d) := fun n a d => by
    --> n : ℕ;  a d : ℝ  ⊢ Dmn (pm (g + 1) n a d) (T.pmb l n a d)
    rw [pm, if_neg (Nat.add_one_ne_zero g), Nat.add_sub_cancel, T.pmb_, T.rc_]
    --> ⊢ Dmn (rg g ^ n * Real.exp (-a * rg g ^ 2)) (rg (T.gc l) ^ n * Real.exp (max 0 (-a) * rg (T.gc l) ^ 2))
    exact .mul ⟨(abs_of_nonneg (pow_nonneg r0 _)).trans_le (pow_le_pow_left₀ r0 r1 _)⟩ ⟨(Real.abs_exp _).trans_le (Real.exp_le_exp.2 (mul_le_mul (le_max_right _ _) (pow_le_pow_left₀ r0 r1 _) (sq_nonneg _) (le_max_left _ _)))⟩
  simp only [vt, T.vtb_, if_true, a, T.vs_, T.vsb_, T.eP_, T.ePb_, T.eF_, T.eFb_, T.vF_, T.vFb_, T.fP_, T.fPb_, T.fF_, T.fFb_, T.gF_, T.gFb_, T.BF_, T.BFb_, T.wF_, T.wFb_, T.aF_, T.aFb_, T.rF_, T.rFb_, T.VF_, T.VFb_, T.OF_, T.OFb_, T.UF_, T.UFb_, T.zP_, T.zPb_, T.kF_, T.kFb_, T.AF_, T.AFb_, T.zF_, T.zFb_, T.sF_, T.sFb_]
  repeat' with_reducible first | exact p _ _ _ | exact Dmn.abs _ | exact Dmn.zero | apply Dmn.add | apply Dmn.mul | apply Dmn.ite | (apply Dmn.sum; intro _)
def tht (A : ℕ) (r : ℝ) : ℝ := ∑ t ∈ range 2, thc A t * Real.exp (-thg A t * r ^ 2)
def lkf (A l a : ℕ) : ℝ → ℝ := lc A l a • pr l (la A a)
lemma Rp.ite {N d f} {F : ℕ → ℝ} {p : Prop} [Decidable p] (h : Rp N d f F) (k : ¬p → f = 0) : Rp N d f fun g => if p then F g else 0 := by
  by_cases e : p <;> simp only [e, if_true, if_false]; /-> e : p  ⊢ Rp N d f fun g => F g -/ exacts [h, k e ▸ .zero]
namespace AT
variable (T : AT) {l s : ℕ}
def ef (l a : ℕ) : ℝ → ℝ := ∑ p ∈ range T.npe, T.ex l a p • pr (T.en p) (T.ea p)
def af (l y j : ℕ) : ℝ → ℝ := ∑ i ∈ range (j + 1), T.lag l y j i • pr (l + 2 * i) (T.yg y)
def vsf : ℝ → ℝ := ∑ j ∈ range nT, (delta (own j) T.An * (vh j - vm j)) • pr 1 (ta j) + ∑ k ∈ range 12, ∑ j ∈ range (sn T.An (10 + k)),
  ((2 * T.c0 (10 + k) j * sw T.An (10 + k) j * dm j 0) • pr (j + 1) (sa T.An (10 + k)) + (-sw T.An (10 + k) j) • pr (j + j + 1) (sa T.An (10 + k) + sa T.An (10 + k)))
def vaf : ℝ → ℝ := T.vsf + (∑ y ∈ range T.ny, T.yD y • pr 1 (T.yg y) + (-(3 / 2 * T.ha * T.hm ^ 2)) • pr 3 T.hm)
def om : ℝ → ℝ := (fun _ => T.wa) + T.wb • pr 12 0
def vb : ℝ → ℝ := T.vsf + fun _ => -ZN T.An
lemma om_eq (r) : T.om r = T.wa + T.wb * r ^ 12 := by simp [om, pr]
lemma ef_rp (l a) : Rp 50 0.25 (T.ef l a) fun g => T.eF l g a :=
  .of (fun g => T.eF_ l g a) (.sum fun p hp => (Rp.of (fun g => T.eP_ g p) (.pm (T.h_e p hp).1 (T.h_e p hp).2)).smul _)
lemma af_rp {y j} (hy : y < T.ny) (hj : j < T.nap l y) : Rp 90 0.25 (T.af l y j) fun g => T.aF l g y j :=
  .of (fun g => (T.aF_ l g y j).trans (if_pos hj)) (.sum fun i hi => (Rp.pm (by have := (T.h_y y hy).2.2.2; have := T.h_dim; rw [T.nap_] at hj; omega) (T.h_y y hy).2.1).smul _)
lemma r_rp : Rp 1 (-0.01) (pr 1 0) T.rF := .of T.rF_ (.pm le_rfl (by norm_num))
lemma om_rp : Rp 12 (-0.38) T.om T.OF := .of T.OF_ (.add (Rp.const _).mono ((Rp.pm le_rfl (by norm_num)).smul _))
variable (c : C4)
include c
lemma vs_vp : Vp T.vsf T.vs := .of T.vs_ (.add (.sum fun j hj => .vt _ (by norm_num) (c.h_T.2 j hj).1) (.sum fun k hk => .sum fun j hj =>
  have h := sa_pos c T.h_dim.1 (k := 10 + k) (by omega)
  have := (c.h_s _ T.h_dim.1 (10 + k) (by omega)).1
  .add (.vt _ (by omega) h) (.vt _ (by omega) (add_pos h h))))
lemma hm_pos : 0 < T.hm := (c.h_g _ T.h_dim.1 0 two_pos).trans_le T.h_th.2.1
lemma check1 {r} (hr : 0 < r) : ZN T.An + 1 / T.om r ≤ T.vaf r + e0 T.An * r + T.hdy r ∨ ¬Grid := by
  refine or_not_of_imp fun ⟨_, _, h0, r0⟩ => ?_
  --> x✝ : Grid;  left✝¹ : 0 < qh;  left✝ : 0 < qr;  h0 : 0 < ah;  r0 : 0 < ar
  --> ⊢ ZN T.An + 1 / T.om r ≤ T.vaf r + e0 T.An * r + T.hdy r
  have V : Vp T.vaf T.va := .of T.va_ ((T.vs_vp c).add (.add (.sum fun y hy => .vt _ (by norm_num) (by linarith [(T.h_y y hy).2.1])) (.vt _ (by norm_num) (T.hm_pos c))))
  obtain ⟨a0, b0, E0, -⟩ := T.h_w; have m0 := T.hm_pos c; have ha := T.h_th.1
  --> a0 : 0 < T.wa;  b0 : 0 < T.wb;  E0 : 0 < e0 T.An;  m0 : 0 < T.hm;  ha : 0 ≤ T.ha
  have R0 : ∀ i, 0 < ra i := fun i => by unfold ra; /-> i : ℕ  ⊢ 0 < ar * Real.exp (↑i * ah) -/ positivity
  have k1 : -T.va 0 0 ≤ T.vaf r := by simpa [pr] using (abs_le.1 (V.1.1.bound hr.le)).1
  have k2 : 1 / T.om r ≤ 1 / T.wa := one_div_le_one_div_of_le a0 (by rw [om_eq]; /-> ⊢ T.wa ≤ T.wa + T.wb * r ^ 12 -/ exact le_add_of_nonneg_right (by positivity))
  have k3 : ∀ s, r ≤ s → T.hdy s ≤ T.hdy r := fun s h => by simp only [T.hdy_, neg_mul]; /-> s : ℝ;  h : r ≤ s  ⊢ 3 / 32 * T.ha * Real.exp (-(T.hm * s ^ 2)) / s ≤ 3 / 32 * T.ha * Real.exp (-(T.hm * r ^ 2)) / r -/ gcongr
  have k4 : 0 ≤ T.hdy r := by rw [T.hdy_]; /-> ⊢ 0 ≤ 3 / 32 * T.ha * Real.exp (-T.hm * r ^ 2) / r -/ positivity
  obtain ⟨u, hu⟩ : ∃ u, r = ar * Real.exp (u * ah) := ⟨Real.log (r / ar) / ah, by rw [div_mul_cancel₀ _ h0.ne', Real.exp_log (by positivity)]; /-> ⊢ r = ar * (r / ar) -/ field_simp⟩
  rcases le_total u 0 with u0 | u0
  --> u0 : u ≤ 0
  · linarith [k3 (ra 0) (by rw [hu, ra, Nat.cast_zero]; gcongr), T.h_end.1, mul_pos E0 hr]
  --> u0 : 0 ≤ u
  rcases le_or_gt (NA : ℝ) u with u1 | u1
  --> u1 : ↑NA ≤ u
  · have : e0 T.An * ra NA ≤ e0 T.An * r := by rw [hu, ra]; /-> ⊢ e0 T.An * (ar * Real.exp (↑NA * ah)) ≤ e0 T.An * (ar * Real.exp (u * ah)) -/ gcongr
    linarith [T.h_end.2]
  --> u1 : u < ↑NA
  have i1 := (Nat.floor_lt u0).2 u1; have t0 := sub_nonneg.2 (Nat.floor_le u0); have t1 := (Nat.lt_floor_add_one u).le
  --> i1 : ⌊u⌋₊ < NA;  t0 : 0 ≤ u - ↑⌊u⌋₊;  t1 : u ≤ ↑⌊u⌋₊ + 1
  generalize ⌊u⌋₊ = i at *
  --> i : ℕ;  i1 : i < NA;  t0 : 0 ≤ u - ↑i;  t1 : u ≤ ↑i + 1
  have k5 := k3 (ra (i + 1)) (by rw [hu, ra, Nat.cast_succ]; /-> ⊢ ar * Real.exp (u * ah) ≤ ar * Real.exp ((↑i + 1) * ah) -/ gcongr)
  --> k5 : T.hdy (ra (i + 1)) ≤ T.hdy r
  have e : r = ra i * Real.exp ((u - i) * ah) := by rw [hu, ra, mul_assoc, ← Real.exp_add]; congr 2; /-> ⊢ u * ah = ↑i * ah + (u - ↑i) * ah -/ ring
  replace t1 : u - i ≤ 1 := by linarith
  generalize u - i = t at *; have := R0 i
  --> t : ℝ;  t0 : 0 ≤ t;  e : r = ra i * Real.exp (t * ah);  t1 : t ≤ 1;  this : 0 < ra i
  have k6 := V.2 i t (R0 i) t0 t1; rw [← e] at k6
  --> k6 : (1 - t) * T.va 1 i + t * T.va 2 i ≤ T.vaf r
  have k7 : ra i * (t * ah + 1) ≤ r := by rw [e]; gcongr; /-> ⊢ t * ah + 1 ≤ Real.exp (t * ah) -/ exact Real.add_one_le_exp _
  have k8 : 1 / T.om r ≤ 1 / (T.wa + T.wb * ra i ^ 12) := by rw [om_eq]; gcongr; /-> ⊢ ra i ≤ r -/ nlinarith [mul_nonneg t0 h0.le]
  have a := mul_le_mul_of_nonneg_left (T.h_cell i i1 0 two_pos) (sub_nonneg.2 t1)
  --> a : (1 - t) * (ZN T.An + 1 / (T.wa + T.wb * ra i ^ 12)) ≤ (1 - t) * (T.va (0 + 1) i + e0 T.An * ra i * (1 + ↑0 * ah) + T.hdy (ra (i + 1)))
  have b := mul_le_mul_of_nonneg_left (T.h_cell i i1 1 one_lt_two) t0
  --> b : t * (ZN T.An + 1 / (T.wa + T.wb * ra i ^ 12)) ≤ t * (T.va (1 + 1) i + e0 T.An * ra i * (1 + ↑1 * ah) + T.hdy (ra (i + 1)))
  simp only [Nat.reduceAdd, Nat.cast_zero, Nat.cast_one] at a b
  --> a : … ≤ (1 - t) * (T.va 1 i + e0 T.An * ra i * (1 + 0 * ah) + T.hdy (ra (i + 1)))
  --> b : … ≤ t * (T.va 2 i + e0 T.An * ra i * (1 + 1 * ah) + T.hdy (ra (i + 1)))
  linarith [mul_le_mul_of_nonneg_left k7 E0.le]
def aa (u v : Sf) : ℂ := ∑ t ∈ range 2, (thc T.An t / 2 : ℝ) * kb (thg T.An t) u v + (dv (fun x => T.vb ‖x‖ * conj (u x) * v x) + e0 T.An * inner ℂ u v) +
  ∑ i ∈ CH T.Lu, ∑ y ∈ range T.ny, ∑ j ∈ range (T.nap i.1 y), T.yD y * (conj (cf (T.af i.1 y j) i u) * cf (T.af i.1 y j) i v)
lemma vb_rd : RD 0 T.vb := ((T.vs_vp c).1.add (Rp.const _).mono).rd
lemma herm : Herm T.aa :=
  .add (.add (.sum fun t _ => .mul (.sum fun k _ => .inner (GM _ ∘ₗ DD k) (DD k) fun u v => GM_adj _ _ _) _)
    (.add ⟨fun u v => by simp [dv, ← integral_conj, mul_right_comm], fun u => ⟨dvL ((T.vb_rd c).bd.mul u.kk.cj).bd, fun _ => rfl⟩⟩ (.mul (.inner .id .id fun _ _ => rfl) _)))
    (.sum fun i _ => .sum fun y hy => .sum fun j hj => .mul (.one (cfL (T.af_rp (mem_range.1 hy) (mem_range.1 hj)).rd i)) _)
def dens (v : Sf) (x : Space) : ℝ := tht T.An ‖x‖ / 2 * ∑ k, ‖DD k v x‖ ^ 2 + (T.vb ‖x‖ / ‖x‖ + e0 T.An) * ‖v x‖ ^ 2
def pjs (v : Sf) : ℝ := ∑ i ∈ CH T.Lu, ∑ y ∈ range T.ny, ∑ j ∈ range (T.nap i.1 y), T.yD y * ‖cf (T.af i.1 y j) i v‖ ^ 2
lemma hi_aa (v : Sf) : HI (T.dens v) ((T.aa v v).re - T.pjs v) := by
  refine ((HI.sum (range 2) fun t ht => (hi_kb (c.h_g _ T.h_dim.1 t (mem_range.1 ht)).le v).mul (thc T.An t / 2)).add
    ((((T.vb_rd c).bd.mul v.kk.cj).bd.mul v.kk).hi_dv.add ((HI.ip v.kk v.kk).mul (e0 T.An)))).congr (fun x => ?_) ?_
  --> x : Space
  --> ⊢ ∑ i ∈ range 2, thc T.An i / 2 * (Real.exp (-thg T.An i * ‖x‖ ^ 2) * ∑ k, ‖((DD k) v) x‖ ^ 2) + ((↑(T.vb ‖x‖) * (starRingEnd ℂ) (v x) * v x).re / ‖x‖ + e0 T.An * ((starRingEnd ℂ) (v x) * v x).re) = T.dens v x
  · simp only [dens, tht, sum2, mul_assoc, Complex.re_ofReal_mul, rr_eq, rr_self]; /-> ⊢ thc T.An 0 / 2 * (Real.exp (-thg T.An 0 * ‖x‖ ^ 2) * ∑ k, ‖((DD k) v) x‖ ^ 2) + thc T.An 1 / 2 * (Real.exp (-thg T.An 1 * ‖x‖ ^ 2) * ∑ k, ‖((DD k) v) x‖ ^ 2) + (T.vb ‖x‖ * ‖v x‖ ^ 2 / ‖x‖ + e0 T.An * ‖v x‖ ^ 2) = (thc T.An 0 * Real.exp (-thg T.An 0 * ‖x‖ ^ 2) + thc T.An 1 * Real.exp (-thg T.An 1 * ‖x‖ ^ 2)) / 2 * ∑ k, ‖((DD k) v) x‖ ^ 2 + (T.vb ‖x‖ / ‖x‖ + e0 T.An) * ‖v x‖ ^ 2 -/ ring
  --> ⊢ ∑ i ∈ range 2, thc T.An i / 2 * (kb (thg T.An i) v v).re + ((dv fun x => ↑(T.vb ‖x‖) * (starRingEnd ℂ) (v x) * v x).re + e0 T.An * (ip ⇑v ⇑v).re) = (T.aa v v).re - T.pjs v
  simp only [aa, pjs, Complex.add_re, Complex.re_sum, Complex.re_ofReal_mul, rr_eq, rr_self, add_sub_cancel_right]; /-> ⊢ … = ∑ x ∈ range 2, thc T.An x / 2 * (kb (thg T.An x) v v).re + ((dv fun x => ↑(T.vb ‖x‖) * (starRingEnd ℂ) (v x) * v x).re + e0 T.An * (inner ℂ v v).re) -/ rfl
lemma apriori (q : Grid) (v : Sf) : ∃ W a, HI W a ∧ (∀ᵐ p, ‖v p‖ ^ 2 / T.om ‖p‖ / ‖p‖ ≤ W p) ∧ a ≤ (T.aa v v).re := by
  have m0 := (T.hm_pos c).le
  --> m0 : 0 ≤ T.hm
  obtain ⟨a0, t1, t2, t3, t4⟩ := T.h_th
  --> a0 : 0 ≤ T.ha;  t1 : thg T.An 0 ≤ T.hm;  t2 : thg T.An 0 ≤ thg T.An 1;  t3 : thc T.An 1 ≤ 0
  --> t4 : T.ha + ∑ y ∈ range T.ny, T.ya y ≤ thc T.An 0 + thc T.An 1
  obtain ⟨b, b1, b2⟩ := hardy_loc m0 v
  --> b : ℝ
  --> b1 : HI (fun x => (3 / 32 / ‖x‖ ^ 2 - 3 / 2 * T.hm ^ 2 * ‖x‖ ^ 2) * Real.exp (-T.hm * ‖x‖ ^ 2) * ‖v x‖ ^ 2) b
  --> b2 : b ≤ (kb T.hm v v).re / 2
  have Y := fun y (hy : y ∈ range T.ny) => T.h_y y (mem_range.1 hy)
  --> Y : ∀ y ∈ range T.ny, 0 ≤ T.ya y ∧ 0.25 < T.yg y ∧ thg T.An 0 ≤ T.yg y ∧ T.yN y ≤ T.Lu
  have g0 : ∀ y ∈ range T.ny, 0 ≤ T.yg y := fun y hy => by linarith [(Y y hy).2.1]
  refine ⟨_, _, (((T.hi_aa c v).add ((b1.sub ((hi_kb m0 v).mul (1 / 2))).mul T.ha)).add (HI.sum _ fun y hy => (hi_GM (g0 y hy) v).mul (T.yD y))).sub
    ((HI.sum _ fun y hy => (hi_kb (g0 y hy) v).mul (T.ya y)).mul (1 / 2)), ?_, ?_⟩
  --> ⊢ ∀ᵐ (p : Space), ‖v p‖ ^ 2 / T.om ‖p‖ / ‖p‖ ≤ T.dens v p + T.ha * ((3 / 32 / ‖p‖ ^ 2 - 3 / 2 * T.hm ^ 2 * ‖p‖ ^ 2) * Real.exp (-T.hm * ‖p‖ ^ 2) * ‖v p‖ ^ 2 - 1 / 2 * (Real.exp (-T.hm * ‖p‖ ^ 2) * ∑ k, ‖((DD k) v) p‖ ^ 2)) + ∑ i ∈ range T.ny, T.yD i * (Real.exp (-T.yg i * ‖p‖ ^ 2) * ‖v p‖ ^ 2) - 1 / 2 * ∑ i ∈ range T.ny, T.ya i * (Real.exp (-T.yg i * ‖p‖ ^ 2) * ∑ k, ‖((DD k) v) p‖ ^ 2)
  · filter_upwards [ae_ne 0] with x h
    --> x : Space;  h : x ≠ 0
    --> ⊢ ‖v x‖ ^ 2 / T.om ‖x‖ / ‖x‖ ≤ T.dens v x + T.ha * ((3 / 32 / ‖x‖ ^ 2 - 3 / 2 * T.hm ^ 2 * ‖x‖ ^ 2) * Real.exp (-T.hm * ‖x‖ ^ 2) * ‖v x‖ ^ 2 - 1 / 2 * (Real.exp (-T.hm * ‖x‖ ^ 2) * ∑ k, ‖((DD k) v) x‖ ^ 2)) + ∑ i ∈ range T.ny, T.yD i * (Real.exp (-T.yg i * ‖x‖ ^ 2) * ‖v x‖ ^ 2) - 1 / 2 * ∑ i ∈ range T.ny, T.ya i * (Real.exp (-T.yg i * ‖x‖ ^ 2) * ∑ k, ‖((DD k) v) x‖ ^ 2)
    have r0 : 0 < ‖x‖ := by simpa using h
    have K0 : 0 ≤ ∑ k, ‖DD k v x‖ ^ 2 := by positivity
    have v0 := sq_nonneg ‖v x‖
    --> v0 : 0 ≤ ‖v x‖ ^ 2
    simp only [dens, ← mul_assoc, ← sum_mul]
    --> ⊢ ‖v x‖ ^ 2 / T.om ‖x‖ / ‖x‖ ≤ tht T.An ‖x‖ / 2 * ∑ k, ‖((DD k) v) x‖ ^ 2 + (T.vb ‖x‖ / ‖x‖ + e0 T.An) * ‖v x‖ ^ 2 + T.ha * (… - 1 / 2 * Real.exp (-T.hm * ‖x‖ ^ 2) * ∑ k, ‖((DD k) v) x‖ ^ 2) + (∑ i ∈ range T.ny, T.yD i * Real.exp (-T.yg i * ‖x‖ ^ 2)) * ‖v x‖ ^ 2 - (1 / 2 * ∑ i ∈ range T.ny, T.ya i * Real.exp (-T.yg i * ‖x‖ ^ 2)) * ∑ k, ‖((DD k) v) x‖ ^ 2
    generalize ∑ k, ‖DD k v x‖ ^ 2 = K at *; generalize ‖v x‖ ^ 2 = w at *; generalize ‖x‖ = r at *
    --> K : ℝ;  K0 : 0 ≤ K;  w : ℝ;  v0 : 0 ≤ w;  r : ℝ;  r0 : 0 < r
    --> ⊢ w / T.om r / r ≤ tht T.An r / 2 * K + (T.vb r / r + e0 T.An) * w + T.ha * ((3 / 32 / r ^ 2 - 3 / 2 * T.hm ^ 2 * r ^ 2) * Real.exp (-T.hm * r ^ 2) * w - 1 / 2 * Real.exp (-T.hm * r ^ 2) * K) + (∑ i ∈ range T.ny, T.yD i * Real.exp (-T.yg i * r ^ 2)) * w - (1 / 2 * ∑ i ∈ range T.ny, T.ya i * Real.exp (-T.yg i * r ^ 2)) * K
    have k1 := mul_le_mul_of_nonneg_right ((T.check1 c r0).neg_resolve_right q) (by positivity : 0 ≤ w / r)
    --> k1 : (ZN T.An + 1 / T.om r) * (w / r) ≤ (T.vaf r + e0 T.An * r + T.hdy r) * (w / r)
    have mo : ∀ g, thg T.An 0 ≤ g → Real.exp (-g * r ^ 2) ≤ Real.exp (-thg T.An 0 * r ^ 2) := fun g h => by gcongr
    have k2 : T.ha * Real.exp (-T.hm * r ^ 2) + ∑ y ∈ range T.ny, T.ya y * Real.exp (-T.yg y * r ^ 2) ≤ tht T.An r := by
      have := sum_le_sum fun y hy => mul_le_mul_of_nonneg_left (mo _ (Y y hy).2.2.1) (Y y hy).1
      --> this : ∑ i ∈ range T.ny, T.ya i * Real.exp (-T.yg i * r ^ 2) ≤ ∑ i ∈ range T.ny, T.ya i * Real.exp (-thg T.An 0 * r ^ 2)
      rw [← sum_mul] at this; rw [tht, sum2]
      --> this : … ≤ (∑ i ∈ range T.ny, T.ya i) * Real.exp (-thg T.An 0 * r ^ 2)
      --> ⊢ … ≤ thc T.An 0 * Real.exp (-thg T.An 0 * r ^ 2) + thc T.An 1 * Real.exp (-thg T.An 1 * r ^ 2)
      linarith [mul_le_mul_of_nonneg_left (mo _ t1) a0, mul_le_mul_of_nonpos_left (mo _ t2) t3, mul_le_mul_of_nonneg_right t4 (Real.exp_pos (-thg T.An 0 * r ^ 2)).le]
    have e : T.vaf r = T.vsf r + (r * ∑ y ∈ range T.ny, T.yD y * Real.exp (-T.yg y * r ^ 2) + -(3 / 2 * T.ha * T.hm ^ 2) * (r ^ 3 * Real.exp (-T.hm * r ^ 2))) := by
      simp only [vaf, Pi.add_apply, Finset.sum_apply, Pi.smul_apply, smul_eq_mul, pr, pow_one, mul_left_comm _ r, ← mul_sum]
    rw [e, T.hdy_] at k1
    --> k1 : (ZN T.An + 1 / T.om r) * (w / r) ≤ (T.vsf r + (r * ∑ y ∈ range T.ny, T.yD y * Real.exp (-T.yg y * r ^ 2) + -(3 / 2 * T.ha * T.hm ^ 2) * (r ^ 3 * Real.exp (-T.hm * r ^ 2))) + e0 T.An * r + 3 / 32 * T.ha * Real.exp (-T.hm * r ^ 2) / r) * (w / r)
    refine sub_nonneg.1 ((add_nonneg (sub_nonneg.2 k1) (mul_nonneg (sub_nonneg.2 k2) (div_nonneg K0 two_pos.le))).trans_eq ?_)
    --> ⊢ (T.vsf r + (r * ∑ y ∈ range T.ny, T.yD y * Real.exp (-T.yg y * r ^ 2) + -(3 / 2 * T.ha * T.hm ^ 2) * (r ^ 3 * Real.exp (-T.hm * r ^ 2))) + e0 T.An * r + 3 / 32 * T.ha * Real.exp (-T.hm * r ^ 2) / r) * (w / r) - (ZN T.An + 1 / T.om r) * (w / r) + (tht T.An r - (T.ha * Real.exp (-T.hm * r ^ 2) + ∑ y ∈ range T.ny, T.ya y * Real.exp (-T.yg y * r ^ 2))) * (K / 2) = … - w / T.om r / r
    simp only [vb, Pi.add_apply, div_eq_mul_inv _ (T.om r)]
    --> ⊢ … - (ZN T.An + 1 * (T.om r)⁻¹) * (w / r) + … = tht T.An r / 2 * K + ((T.vsf r + -ZN T.An) / r + e0 T.An) * w + … + … - … - w * (T.om r)⁻¹ / r
    generalize ∑ y ∈ range T.ny, T.yD y * Real.exp (-T.yg y * r ^ 2) = A; generalize ∑ y ∈ range T.ny, T.ya y * Real.exp (-T.yg y * r ^ 2) = B
    --> A B : ℝ
    --> ⊢ (T.vsf r + (r * A + …) + e0 T.An * r + …) * (w / r) - … + (tht T.An r - (T.ha * Real.exp (-T.hm * r ^ 2) + B)) * (K / 2) = … + A * w - 1 / 2 * B * K - w * (T.om r)⁻¹ / r
    generalize (T.om r)⁻¹ = O; generalize Real.exp _ = E
    --> O E : ℝ
    --> ⊢ (T.vsf r + (r * A + -(3 / 2 * T.ha * T.hm ^ 2) * (r ^ 3 * E)) + e0 T.An * r + 3 / 32 * T.ha * E / r) * (w / r) - (ZN T.An + 1 * O) * (w / r) + (tht T.An r - (T.ha * E + B)) * (K / 2) = … + T.ha * (… * E * w - 1 / 2 * E * K) + A * w - 1 / 2 * B * K - w * O / r
    field_simp; /-> ⊢ w * (r * (T.vsf r * 2 + r * (A * 2 + -(r ^ 2 * 3 * T.ha * T.hm ^ 2 * E)) + r * 2 * e0 T.An) * 32 + 3 * 2 * T.ha * E - r * 2 * 32 * (ZN T.An + O)) + r ^ 2 * 32 * (tht T.An r - (T.ha * E + B)) * K = r * 32 * (r * tht T.An r * K + 2 * w * (T.vsf r + -ZN T.An + r * e0 T.An)) + T.ha * E * (3 * w * (2 - r ^ 4 * T.hm ^ 2 * 32) - r ^ 2 * 32 * K) + r ^ 2 * A * 2 * 32 * w - r ^ 2 * 32 * B * K - r * 2 * 32 * w * O -/ ring
  --> ⊢ (T.aa v v).re - T.pjs v + T.ha * (b - 1 / 2 * (kb T.hm v v).re) + ∑ i ∈ range T.ny, T.yD i * (inner ℂ ((GM (T.yg i)) v) v).re - 1 / 2 * ∑ i ∈ range T.ny, T.ya i * (kb (T.yg i) v v).re ≤ (T.aa v v).re
  have k : ∑ y ∈ range T.ny, T.yD y * (inner ℂ (GM (T.yg y) v) v).re - T.pjs v ≤ 1 / 2 * ∑ y ∈ range T.ny, T.ya y * (kb (T.yg y) v v).re := by
    rw [pjs, sum_comm, ← sum_sub_distrib, mul_sum]; refine sum_le_sum fun y hy => ?_
    --> y : ℕ;  hy : y ∈ range T.ny
    --> ⊢ … - ∑ x ∈ CH T.Lu, ∑ j ∈ range (T.nap x.fst y), T.yD y * ‖cf (T.af x.fst y j) x ⇑v‖ ^ 2 ≤ 1 / 2 * (T.ya y * (kb (T.yg y) v v).re)
    have := mul_le_mul_of_nonneg_left (ou_loc (Y y hy).2.1 _ (Y y hy).2.2.2 (T.nap · y) (T.nap_ · y) (T.lag · y)
      (fun l hl j hj => (T.h_ai l hl y (mem_range.1 hy) j hj).1) (fun l hl => T.h_lag l hl y (mem_range.1 hy)) v) (Y y hy).1
    --> this : T.ya y * (T.yg y * ↑(T.yN y) * ((inner ℂ ((GM (T.yg y)) v) v).re - ∑ i ∈ CH T.Lu, ∑ j ∈ range (T.nap i.fst y), ‖cf (∑ a ∈ range (j + 1), T.lag i.fst y j a • pr (i.fst + 2 * a) (T.yg y)) i ⇑v‖ ^ 2)) ≤ T.ya y * ((kb (T.yg y) v v).re / 2)
    simp only [← mul_sum, T.yD_, af]; /-> ⊢ T.ya y * T.yg y * ↑(T.yN y) * (inner ℂ ((GM (T.yg y)) v) v).re - T.ya y * T.yg y * ↑(T.yN y) * ∑ i ∈ CH T.Lu, ∑ i_1 ∈ range (T.nap i.fst y), ‖cf (∑ i_2 ∈ range (i_1 + 1), T.lag i.fst y i_1 i_2 • pr (i.fst + 2 * i_2) (T.yg y)) i ⇑v‖ ^ 2 ≤ … -/ linarith
  linarith [mul_le_mul_of_nonneg_left b2 a0]
def zp (l z : ℕ) : ℝ → ℝ := pr (l + 2 * T.zj l z) (T.za l z)
lemma opZ {z} (hl : l < T.Lu) (hz : z < T.nz l) : ∃ A, Rp 130 0.24 A (fun g => T.AF l g z) ∧
    ∀ i ∈ CH T.Lu, i.1 = l → ∀ v : Sf, T.aa (ZP (T.zj l z) (T.za l z) i) v = cs A i v := by
  obtain ⟨z1, z2⟩ := T.h_z l hl z hz
  --> z1 : l + 2 * T.zj l z ≤ 50;  z2 : 0.25 < T.za l z
  have G := c.h_g _ T.h_dim.1
  --> G : ∀ i < 2, 0 < thg T.An i
  have Z : Rp 50 0.25 (T.zp l z) fun g => T.zP l g z := .of (T.zP_ l · z) (.pm z1 z2)
  have K : ∀ t < 2, Rp 130 0.25 (kf l (l + 2 * T.zj l z) (T.za l z) (thc T.An t) (thg T.An t)) (T.kF l (l + 2 * T.zj l z) (T.za l z) (thc T.An t) (thg T.An t)) := fun t ht =>
    have : 0.25 < T.za l z + thg T.An t := by linarith [G t ht]
    .of (T.kF_ _ _ _ _ _) ((((Rp.pm (by omega) this).smul _).add ((Rp.pm (by omega) this).smul _)).add ((Rp.pm (by omega) this).smul _))
  have V : Rp 80 (-0.01) (T.vb + e0 T.An • pr 1 0) T.VF := .of T.VF_ (.add (.add (T.vs_vp c).1.mono (Rp.const _).mono) (T.r_rp.smul _).mono)
  have P := fun y (hy : y < T.ny) => Rp.sum fun j (hj : j < T.nap l y) => (T.af_rp hy hj).smul (T.zS l z y j)
  --> P : ∀ y < T.ny, Rp 90 0.25 (∑ i ∈ range (T.nap l y), T.zS l z y i • T.af l y i) fun g => ∑ i ∈ range (T.nap l y), ab g (T.zS l z y i) * T.aF l g y i
  have A1 : Rp 130 0.24 _ _ := (Rp.sum K).mono
  --> A1 : Rp 130 0.24 (∑ i ∈ range 2, kf l (l + 2 * T.zj l z) (T.za l z) (thc T.An i) (thg T.An i)) fun g => ∑ i ∈ range 2, T.kF l (l + 2 * T.zj l z) (T.za l z) (thc T.An i) (thg T.An i) g
  have A2 : Rp 130 0.24 _ _ := (V.mul Z).mono
  --> A2 : Rp 130 0.24 ((T.vb + e0 T.An • pr 1 0) * T.zp l z) fun i => T.VF i * T.zP l i z
  have A3 : Rp 130 0.24 _ _ := (T.r_rp.mul (Rp.sum P)).mono
  --> A3 : Rp 130 0.24 (pr 1 0 * ∑ i ∈ range T.ny, ∑ i_1 ∈ range (T.nap l i), T.zS l z i i_1 • T.af l i i_1) fun i => T.rF i * ∑ i_1 ∈ range T.ny, ∑ i_2 ∈ range (T.nap l i_1), ab i (T.zS l z i_1 i_2) * T.aF l i i_1 i_2
  refine ⟨_, .of (fun g => (T.AF_ l g z).trans (if_pos hz)) ((A1.add A2).add A3), ?_⟩
  --> ⊢ ∀ i ∈ CH T.Lu, i.fst = l → ∀ (v : Sf), T.aa (ZP (T.zj l z) (T.za l z) i) v = cs (∑ i ∈ range 2, kf l (l + 2 * T.zj l z) (T.za l z) (thc T.An i) (thg T.An i) + (T.vb + e0 T.An • pr 1 0) * T.zp l z + pr 1 0 * ∑ i ∈ range T.ny, ∑ i_1 ∈ range (T.nap l i), T.zS l z i i_1 • T.af l i i_1) i ⇑v
  rintro i hi rfl v
  --> i : Ix;  hi : i ∈ CH T.Lu;  hl : i.fst < T.Lu;  hz : z < T.nz i.fst
  --> z1 : i.fst + 2 * T.zj i.fst z ≤ 50;  z2 : 0.25 < T.za i.fst z
  --> Z : Rp 50 0.25 (T.zp i.fst z) fun g => T.zP i.fst g z
  --> K : ∀ t < 2, Rp 130 0.25 (kf i.fst (i.fst + 2 * T.zj i.fst z) (T.za i.fst z) (thc T.An t) (thg T.An t)) (T.kF i.fst (i.fst + 2 * T.zj i.fst z) (T.za i.fst z) (thc T.An t) (thg T.An t))
  --> P : ∀ y < T.ny, Rp 90 0.25 (∑ i_1 ∈ range (T.nap i.fst y), T.zS i.fst z y i_1 • T.af i.fst y i_1) fun g => ∑ i_1 ∈ range (T.nap i.fst y), ab g (T.zS i.fst z y i_1) * T.aF i.fst g y i_1
  --> A1 : Rp 130 0.24 (∑ i_1 ∈ range 2, kf i.fst (i.fst + 2 * T.zj i.fst z) (T.za i.fst z) (thc T.An i_1) (thg T.An i_1)) fun g => ∑ i_1 ∈ range 2, T.kF i.fst (i.fst + 2 * T.zj i.fst z) (T.za i.fst z) (thc T.An i_1) (thg T.An i_1) g
  --> A2 : Rp 130 0.24 ((T.vb + e0 T.An • pr 1 0) * T.zp i.fst z) fun i_1 => T.VF i_1 * T.zP i.fst i_1 z
  --> A3 : Rp 130 0.24 (pr 1 0 * ∑ i_1 ∈ range T.ny, ∑ i_2 ∈ range (T.nap i.fst i_1), T.zS i.fst z i_1 i_2 • T.af i.fst i_1 i_2) fun i_1 => T.rF i_1 * ∑ i_2 ∈ range T.ny, ∑ i_3 ∈ range (T.nap i.fst i_2), ab i_1 (T.zS i.fst z i_2 i_3) * T.aF i.fst i_1 i_2 i_3
  --> v : Sf
  --> ⊢ T.aa (ZP (T.zj i.fst z) (T.za i.fst z) i) v = cs (∑ i_1 ∈ range 2, kf i.fst (i.fst + 2 * T.zj i.fst z) (T.za i.fst z) (thc T.An i_1) (thg T.An i_1) + (T.vb + e0 T.An • pr 1 0) * T.zp i.fst z + pr 1 0 * ∑ i_1 ∈ range T.ny, ∑ i_2 ∈ range (T.nap i.fst i_1), T.zS i.fst z i_1 i_2 • T.af i.fst i_1 i_2) i ⇑v
  have z3 : 1 / 50 ≤ T.za i.1 z := by linarith
  have e : ⇑(ZP (T.zj i.1 z) (T.za i.1 z) i) = rad (T.zp i.1 z) i := funext (ZP_apply z3 _ _)
  rw [cs_add (A1.add A2).rd A3.rd v.kk, cs_add A1.rd A2.rd v.kk, aa]; congr 1; congr 1
  --> ⊢ ∑ t ∈ range 2, ↑(thc T.An t / 2) * kb (thg T.An t) … v = cs (∑ i_1 ∈ range 2, …) i ⇑v
  · rw [cs_sum (fun t ht => (K t ht).rd) v.kk]; /-> ⊢ … = ∑ a ∈ range 2, cs (kf i.fst (i.fst + 2 * T.zj i.fst z) (T.za i.fst z) (thc T.An a) (thg T.An a)) i ⇑v -/ exact sum_congr rfl fun t ht => kb_ZP z3 (G t (mem_range.1 ht)).le _ _ _ _
  --> ⊢ (dv fun x => ↑(T.vb ‖x‖) * (starRingEnd ℂ) (… x) * v x) + ↑(e0 T.An) * inner ℂ (ZP (T.zj i.fst z) (T.za i.fst z) i) v = cs ((T.vb + e0 T.An • pr 1 0) * T.zp i.fst z) i ⇑v
  · rw [add_mul, cs_add ((T.vb_rd c).mul (Z.rd le_rfl)) ((T.r_rp.smul _).mul Z).rd v.kk, smul_mul_assoc, cs_smul, cs_r, Sf.inner_def, e]
    --> ⊢ (dv fun x => ↑(T.vb ‖x‖) * (starRingEnd ℂ) (rad (T.zp i.fst z) i x) * v x) + ↑(e0 T.An) * ip (rad (T.zp i.fst z) i) ⇑v = cs (T.vb * T.zp i.fst z) i ⇑v + ↑(e0 T.An) * cf (T.zp i.fst z) i ⇑v
    congr 1; unfold cs; congr 1; ext x; /-> x : Space  ⊢ ↑(T.vb ‖x‖) * (starRingEnd ℂ) (rad (T.zp i.fst z) i x) * v x = rad (T.vb * T.zp i.fst z) i x * v x -/ simp [rad, mul_assoc]
  --> ⊢ ∑ i_1 ∈ CH T.Lu, ∑ y ∈ range T.ny, ∑ j ∈ range (T.nap i_1.fst y), ↑(T.yD y) * ((starRingEnd ℂ) (cf (T.af i_1.fst y j) i_1 ⇑…) * cf (T.af i_1.fst y j) i_1 ⇑v) = cs (pr 1 0 * …) i ⇑v
  rw [mul_sum, cs_sum (fun y hy => (T.r_rp.mul (P y hy)).rd) v.kk, e, sum_eq_single_of_mem i hi fun j hj h => by simp [cf_rad hj hi, h]]
  --> ⊢ ∑ y ∈ range T.ny, ∑ j ∈ range (T.nap i.fst y), ↑(T.yD y) * ((starRingEnd ℂ) (cf (T.af i.fst y j) i (rad (T.zp i.fst z) i)) * cf (T.af i.fst y j) i ⇑v) = ∑ a ∈ range T.ny, cs (pr 1 0 * ∑ i_1 ∈ range (T.nap i.fst a), T.zS i.fst z a i_1 • T.af i.fst a i_1) i ⇑v
  refine sum_congr rfl fun y hy => ?_
  --> y : ℕ;  hy : y ∈ range T.ny
  --> ⊢ … = cs (pr 1 0 * ∑ i_1 ∈ range (T.nap i.fst y), T.zS i.fst z y i_1 • T.af i.fst y i_1) i ⇑v
  rw [mem_range] at hy; rw [cs_r, cf_lin (fun j hj => (T.af_rp hy hj).rd) v.kk]; refine sum_congr rfl fun j hj => ?_
  --> hy : y < T.ny;  j : ℕ;  hj : j ∈ range (T.nap i.fst y)
  --> ⊢ … = ↑(T.zS i.fst z y j) * (fun a => cf (T.af i.fst y a) i ⇑v) j
  rw [cf_rad hi hi, if_pos rfl, Complex.conj_ofReal, ← mul_assoc, ← Complex.ofReal_mul, T.zS_]; congr 3
  --> ⊢ mu (T.af i.fst y j * T.zp i.fst z) = ∑ i_1 ∈ range (j + 1), T.lag i.fst y j i_1 * rmom (2 + (i.fst + 2 * i_1 + (i.fst + 2 * T.zj i.fst z))) (T.yg y + T.za i.fst z)
  exact (HM.lin _ fun _ _ => HM.pr _ _ (by linarith [(T.h_y y hy).2.1])).2
theorem radial (q : Grid) (hs : s < 2) (w : ℕ → ℕ → ℝ → ℝ) (hw : ∀ l < T.Lu, ∀ a, Rp 90 0.25 (w l a) fun g => T.wF s l g a) (ψ : Sf) :
    ∑ i ∈ CH T.Lu, QF (nl T.An i.1) (fun a => cf (lkf T.An i.1 a) i ψ) (RL T.An s i.1) ≤
      (T.aa ψ ψ).re - T.pjs ψ + 2 * ∑ i ∈ CH T.Lu, ∑ a ∈ range T.nr, rr (cf (T.ef i.1 a) i ψ) (cf (w i.1 a) i ψ) := by
  let U := fun l u => if u < T.nr then T.ef l u else if u < 2 * T.nr then w l (u - T.nr) else if u < 2 * T.nr + nl T.An l then lkf T.An l (u - 2 * T.nr) else T.af l (T.uy l u) (T.uj l u)
  have hU : ∀ l < T.Lu, ∀ u < T.nu l, Rp 130 0.24 (pr 1 0 * U l u) (T.UF s l u) := fun l hl u hu => by
    --> l : ℕ;  hl : l < T.Lu;  u : ℕ;  hu : u < T.nu l  ⊢ Rp 130 0.24 (pr 1 0 * U l u) (T.UF s l u)
    obtain ⟨-, -, h1, h2⟩ := T.h_u l hl
    --> h1 : ∀ a < nl T.An l, 0.25 < la T.An a
    --> h2 : ∀ u < T.nu l, u < 2 * T.nr + nl T.An l ∨ T.uy l u < T.ny ∧ T.uj l u < T.nap l (T.uy l u)
    refine .of (T.UF_ s l u) (Rp.mono (T.r_rp.mul (M := 90) (e := 0.25) ?_))
    --> ⊢ Rp 90 0.25 (U l u) fun g => if u < T.nr then T.eF l g u else if u < 2 * T.nr then T.wF s l g (u - T.nr) else if u < 2 * T.nr + nl T.An l then ab g (lc T.An l (u - 2 * T.nr)) * pm g l (la T.An (u - 2 * T.nr)) 0.25 else T.aF l g (T.uy l u) (T.uj l u)
    simp only [U]; split_ifs with a b d
    --> a : u < T.nr  ⊢ Rp 90 0.25 (T.ef l u) fun g => T.eF l g u
    · exact (T.ef_rp l u).mono
    --> a : ¬u < T.nr;  b : u < 2 * T.nr  ⊢ Rp 90 0.25 (w l (u - T.nr)) fun g => T.wF s l g (u - T.nr)
    · exact hw l hl _
    --> a : ¬u < T.nr;  b : ¬u < 2 * T.nr;  d : u < 2 * T.nr + nl T.An l
    --> ⊢ Rp 90 0.25 (lkf T.An l (u - 2 * T.nr)) fun g => …
    · exact (Rp.pm (by have := T.h_dim; omega) (h1 _ (by omega))).smul _
    --> a : ¬u < T.nr;  b : ¬u < 2 * T.nr;  d : ¬u < 2 * T.nr + nl T.An l
    --> ⊢ Rp 90 0.25 (T.af l (T.uy l u) (T.uj l u)) fun g => T.aF l g (T.uy l u) (T.uj l u)
    · have := (h2 u hu).resolve_left d; /-> this : T.uy l u < T.ny ∧ T.uj l u < T.nap l (T.uy l u) -/ exact T.af_rp this.1 this.2
  choose! A A1 A2 using fun l z => T.opZ c (l := l) (z := z)
  --> A : ℕ → ℕ → ℝ → ℝ;  A1 : ∀ (l z : ℕ), l < T.Lu → z < T.nz l → Rp 130 0.24 (A l z) fun g => T.AF l g z
  --> A2 : ∀ (l z : ℕ), l < T.Lu → z < T.nz l → ∀ i ∈ CH T.Lu, i.fst = l → ∀ (v : Sf), T.aa (ZP (T.zj l z) (T.za l z) i) v = cs (A l z) i ⇑v
  let zf := fun l u => ∑ z ∈ range (T.nz l), T.ch s l u z • T.zp l z
  let sf := fun l u => pr 1 0 * U l u + (-1 : ℝ) • ∑ z ∈ range (T.nz l), T.ch s l u z • A l z
  have hz : ∀ l < T.Lu, ∀ u < T.nu l, Rp 50 0.25 (zf l u) (T.zF s l u) := fun l hl u hu =>
    .of (fun g => (T.zF_ s l u g).trans (if_pos hu)) (.sum fun z hz => (Rp.of (T.zP_ l · z) (.pm (T.h_z l hl z hz).1 (T.h_z l hl z hz).2)).smul _)
  have A3 := fun l (hl : l < T.Lu) u => (Rp.sum fun z hz => (A1 l z hl hz).smul (T.ch s l u z)).smul (-1)
  --> A3 : ∀ l < T.Lu, ∀ (u : ℕ), Rp 130 0.24 (-1 • ∑ i ∈ range (T.nz l), T.ch s l u i • A l i) fun i => ab i (-1) * ∑ i_1 ∈ range (T.nz l), ab i (T.ch s l u i_1) * T.AF l i i_1
  have hS : ∀ l < T.Lu, ∀ u < T.nu l, Rp 130 0.24 (sf l u) (T.sF s l u) := fun l hl u hu =>
    .of (fun g => (T.sF_ s l u g).trans (if_pos hu)) ((hU l hl u hu).add (A3 l hl u))
  have LL := fun i (hi : i ∈ CH T.Lu) => (mem_CH.1 hi).1
  --> LL : ∀ i ∈ CH T.Lu, i.fst < T.Lu
  choose! x hx using fun i hi => psd_surj T.h_w.2.2.2 (T.h_G s hs i.1 (LL i hi)) fun u => cf (U i.1 u) i ψ
  --> x : Ix → ℕ → ℂ
  --> hx : ∀ i ∈ CH T.Lu, ∀ i_1 < T.nu i.fst, LF (T.nu i.fst) (x i) (T.Gm s i.fst i_1) = cf (U i.fst i_1) i ⇑ψ
  let Z := fun (i : Ix) u => ∑ z ∈ range (T.nz i.1), (T.ch s i.1 u z : ℂ) • ZP (T.zj i.1 z) (T.za i.1 z) i
  obtain ⟨z, ez⟩ : ∃ z, z = ∑ i ∈ CH T.Lu, ∑ u ∈ range (T.nu i.1), x i u • Z i u := ⟨_, rfl⟩
  have H := T.herm c
  --> H : Herm T.aa
  have k1 : ∀ v : Sf, (T.aa z v).re = ∑ i ∈ CH T.Lu, ∑ u ∈ range (T.nu i.1), rr (x i u) (cs (pr 1 0 * U i.1 u) i v) - ∑ i ∈ CH T.Lu, ∑ u ∈ range (T.nu i.1), rr (x i u) (cs (sf i.1 u) i v) := fun v => by
    --> v : Sf
    --> ⊢ (T.aa z v).re = ∑ i ∈ CH T.Lu, ∑ u ∈ range (T.nu i.fst), rr (x i u) (cs (pr 1 0 * U i.fst u) i ⇑v) - ∑ i ∈ CH T.Lu, ∑ u ∈ range (T.nu i.fst), rr (x i u) (cs (sf i.fst u) i ⇑v)
    simp only [ez, H.lsum, H.lsmul, Complex.re_sum, rr_eq, ← sum_sub_distrib]
    --> ⊢ ∑ x_1 ∈ CH T.Lu, ∑ x_2 ∈ range (T.nu x_1.fst), rr (x x_1 x_2) (T.aa (Z x_1 x_2) v) = ∑ x_1 ∈ CH T.Lu, ∑ x_2 ∈ range (T.nu x_1.fst), (rr (x x_1 x_2) (cs (pr 1 0 * U x_1.fst x_2) x_1 ⇑v) - rr (x x_1 x_2) (cs (sf x_1.fst x_2) x_1 ⇑v))
    refine sum_congr rfl fun i hi => sum_congr rfl fun u hu => ?_
    --> i : Ix;  hi : i ∈ CH T.Lu;  u : ℕ;  hu : u ∈ range (T.nu i.fst)
    --> ⊢ rr (x i u) (T.aa (Z i u) v) = rr (x i u) (cs (pr 1 0 * U i.fst u) i ⇑v) - rr (x i u) (cs (sf i.fst u) i ⇑v)
    have hl := LL i hi
    --> hl : i.fst < T.Lu
    rw [cs_add (hU _ hl u (mem_range.1 hu)).rd (A3 _ hl u).rd v.kk, cs_smul, rr_add, rr_mul, cs_sum (fun z hz => ((A1 _ z hl hz).smul _).rd) v.kk]
    --> ⊢ rr (x i u) (T.aa (Z i u) v) = … - (rr (x i u) (cs (pr 1 0 * U i.fst u) i ⇑v) + -1 * rr (x i u) (∑ a ∈ range (T.nz i.fst), cs (T.ch s i.fst u a • A i.fst a) i ⇑v))
    simp only [Z, H.lsum, H.lsmul, cs_smul, Complex.conj_ofReal]
    --> ⊢ rr (x i u) (∑ x ∈ range (T.nz i.fst), ↑(T.ch s i.fst u x) * T.aa (ZP (T.zj i.fst x) (T.za i.fst x) i) v) = … - (… + -1 * rr (x i u) (∑ x ∈ range (T.nz i.fst), ↑(T.ch s i.fst u x) * cs (A i.fst x) i ⇑v))
    rw [sum_congr rfl fun z hz => by rw [A2 _ z hl (mem_range.1 hz) i hi rfl]]; /-> ⊢ rr (x i u) (∑ z ∈ range (T.nz i.fst), ↑(T.ch s i.fst u z) * cs (A i.fst z) i ⇑v) = … -/ ring
  have k2 : ∀ f : ℕ → ℕ → ℝ → ℝ, (∀ l < T.Lu, ∀ u < T.nu l, RD 0.1 (f l u)) → ∑ i ∈ CH T.Lu, ∑ u ∈ range (T.nu i.1), rr (x i u) (cs (f i.1 u) i z) =
      ∑ i ∈ CH T.Lu, QF (T.nu i.1) (x i) fun u v => m1 (f i.1 u * zf i.1 v) := fun f hf => by
    --> f : ℕ → ℕ → ℝ → ℝ;  hf : ∀ l < T.Lu, ∀ u < T.nu l, RD 0.1 (f l u)
    --> ⊢ ∑ i ∈ CH T.Lu, ∑ u ∈ range (T.nu i.fst), rr (x i u) (cs (f i.fst u) i ⇑z) = ∑ i ∈ CH T.Lu, QF (T.nu i.fst) (x i) fun u v => m1 (f i.fst u * zf i.fst v)
    simp only [QF_LF]; refine sum_congr rfl fun i hi => sum_congr rfl fun u hu => congrArg _ ?_
    --> i : Ix;  hi : i ∈ CH T.Lu;  u : ℕ;  hu : u ∈ range (T.nu i.fst)
    --> ⊢ cs (f i.fst u) i ⇑z = LF (T.nu i.fst) (x i) fun v => m1 (f i.fst u * zf i.fst v)
    rw [ez]; refine syn_app (dvL ((hf _ (LL i hi) u (mem_range.1 hu)).kk i).bd) hi _ _ _ _ fun j hj v _ => ?_
    --> j : Ix;  hj : j ∈ CH T.Lu;  v : ℕ;  x✝ : v < T.nu j.fst
    --> ⊢ (dvL ⋯) (Z j v) = if i = j then ↑(m1 (f i.fst u * zf i.fst v)) else 0
    show cs _ _ _ = _
    --> ⊢ cs (f i.fst u) i ⇑(Z j v) = if i = j then ↑(m1 (f i.fst u * zf i.fst v)) else 0
    rw [ZP_lin fun z hz => by linarith [(T.h_z _ (LL j hj) z hz).2], cs_rad hi hj]; split_ifs with h; subst h; rfl; /-> h : ¬i = j  ⊢ 0 = 0 -/ rfl
  obtain ⟨W, a, w1, w2, w3⟩ := T.apriori c q (ψ - z)
  --> W : Space → ℝ;  a : ℝ;  w1 : HI W a;  w2 : ∀ᵐ (p : Space), ‖(ψ - z) p‖ ^ 2 / T.om ‖p‖ / ‖p‖ ≤ W p
  --> w3 : a ≤ (T.aa (ψ - z) (ψ - z)).re
  have k3 := bessel T.nu sf (fun r => by rw [om_eq]; obtain ⟨_, _, -⟩ := T.h_w; positivity) T.om_rp.rd (fun l hl u hu => (hS l hl u hu).rd) x (ψ - z).kk w1 w2
  --> k3 : 2 * ∑ i ∈ CH T.Lu, ∑ u ∈ range (T.nu i.fst), rr (x i u) (cs (sf i.fst u) i ⇑(ψ - z)) ≤ a + ∑ i ∈ CH T.Lu, QF (T.nu i.fst) (x i) fun u v => m1 (T.om * sf i.fst u * sf i.fst v)
  have k4 := H.exp z (ψ - z)
  --> k4 : (T.aa (z + (ψ - z)) (z + (ψ - z))).re = (T.aa (ψ - z) (ψ - z)).re + 2 * (T.aa z (ψ - z)).re + (T.aa z z).re
  have k5 : ∑ i ∈ CH T.Lu, ∑ u ∈ range (T.nu i.1), rr (x i u) (cs (pr 1 0 * U i.1 u) i ⇑(ψ - z)) + ∑ i ∈ CH T.Lu, ∑ u ∈ range (T.nu i.1), rr (x i u) (cs (pr 1 0 * U i.1 u) i z) =
      ∑ i ∈ CH T.Lu, QF (T.nu i.1) (x i) (T.Gm s i.1) := by
    simp only [QF_LF, ← sum_add_distrib, ← rr_add]; refine sum_congr rfl fun i hi => sum_congr rfl fun u hu => congrArg _ ?_
    --> i : Ix;  hi : i ∈ CH T.Lu;  u : ℕ;  hu : u ∈ range (T.nu i.fst)
    --> ⊢ cs (pr 1 0 * U i.fst u) i ⇑(ψ - z) + cs (pr 1 0 * U i.fst u) i ⇑z = LF (T.nu i.fst) (x i) (T.Gm s i.fst u)
    rw [mem_range] at hu; rw [hx i hi u hu, ← cs_r]
    --> hu : u < T.nu i.fst
    --> ⊢ cs (pr 1 0 * U i.fst u) i ⇑(ψ - z) + cs (pr 1 0 * U i.fst u) i ⇑z = cs (pr 1 0 * U i.fst u) i ⇑ψ
    exact eq_sub_iff_add_eq.1 ((dvL (RD.kk (hU _ (LL i hi) u hu).rd i).bd).map_sub ψ z)
  rw [add_sub_cancel, k1, k1, k2 sf fun l hl u hu => (hS l hl u hu).rd] at k4
  --> k4 : (T.aa ψ ψ).re = (T.aa (ψ - z) (ψ - z)).re + 2 * (∑ i ∈ CH T.Lu, ∑ u ∈ range (T.nu i.fst), rr (x i u) (cs (pr 1 0 * U i.fst u) i ⇑(ψ - z)) - ∑ i ∈ CH T.Lu, ∑ u ∈ range (T.nu i.fst), rr (x i u) (cs (sf i.fst u) i ⇑(ψ - z))) + (∑ i ∈ CH T.Lu, ∑ u ∈ range (T.nu i.fst), rr (x i u) (cs (pr 1 0 * U i.fst u) i ⇑z) - ∑ i ∈ CH T.Lu, QF (T.nu i.fst) (x i) fun u v => m1 (sf i.fst u * zf i.fst v))
  have k6 := k2 (fun l u => pr 1 0 * U l u) fun l hl u hu => (hU l hl u hu).rd
  --> k6 : ∑ i ∈ CH T.Lu, ∑ u ∈ range (T.nu i.fst), rr (x i u) (cs (pr 1 0 * U i.fst u) i ⇑z) = ∑ i ∈ CH T.Lu, QF (T.nu i.fst) (x i) fun u v => m1 (pr 1 0 * U i.fst u * zf i.fst v)
  have k7 : ∀ i ∈ CH T.Lu, QF (T.nu i.1) (x i) (fun u v => m1 (pr 1 0 * U i.1 u * zf i.1 v) + m1 (sf i.1 u * zf i.1 v) + m1 (T.om * sf i.1 u * sf i.1 v)) ≤ QF (T.nu i.1) (x i) (T.Gm s i.1) := by
    intro i hi; have hl := LL i hi; generalize x i = y; generalize i.1 = l at *
    --> i : Ix;  hi : i ∈ CH T.Lu;  y : ℕ → ℂ;  l : ℕ;  hl : l < T.Lu
    --> ⊢ (QF (T.nu l) y fun u v => m1 (pr 1 0 * U l u * zf l v) + m1 (sf l u * zf l v) + m1 (T.om * sf l u * sf l v)) ≤ QF (T.nu l) y (T.Gm s l)
    rcases (T.nu l).eq_zero_or_pos with h | n0
    --> h : T.nu l = 0
    · simp [h, QF]
    --> n0 : T.nu l > 0
    have e1 : QF (T.nu l) y (fun u v => T.Gq s l v u) = QF (T.nu l) y (T.Gq s l) := by rw [QF, sum_comm]; /-> ⊢ ∑ y_1 ∈ range (T.nu l), ∑ x ∈ range (T.nu l), T.Gq s l y_1 x * rr (y x) (y y_1) = QF (T.nu l) y (T.Gq s l) -/ simp only [QF, rr_comm]
    have e2 := QF_small (n := T.nu l) (x := y) (e := T.eta / T.nu l) (m := fun u v => m1 (pr 1 0 * U l u * zf l v) + m1 (sf l u * zf l v) + m1 (T.om * sf l u * sf l v) - T.Gq s l u v) fun u hu v hv => by
      --> u : ℕ;  hu : u < T.nu l;  v : ℕ;  hv : v < T.nu l  ⊢ |… - T.Gq s l u v| ≤ T.eta / ↑(T.nu l)
      have a1 := Rp.quad q ((hU l hl u hu).mul (hz l hl v hv)).mono
      --> a1 : |(∫ (r : ℝ) in Set.Ioi 0, r * (pr 1 0 * U l u * zf l v) r) - ∑ g ∈ range NG, wg g * (T.UF s l u (g + 1) * T.zF s l v (g + 1))| ≤ qeps * (T.UF s l u 0 * T.zF s l v 0)
      have a2 := Rp.quad q ((hS l hl u hu).mul (hz l hl v hv)).mono
      --> a2 : |(∫ (r : ℝ) in Set.Ioi 0, r * (sf l u * zf l v) r) - ∑ g ∈ range NG, wg g * (T.sF s l u (g + 1) * T.zF s l v (g + 1))| ≤ qeps * (T.sF s l u 0 * T.zF s l v 0)
      have a3 := Rp.quad q ((T.om_rp.mul (hS l hl u hu)).mul (hS l hl v hv)).mono
      --> a3 : |(∫ (r : ℝ) in Set.Ioi 0, r * (T.om * sf l u * sf l v) r) - ∑ g ∈ range NG, wg g * (T.OF (g + 1) * T.sF s l u (g + 1) * T.sF s l v (g + 1))| ≤ qeps * (T.OF 0 * T.sF s l u 0 * T.sF s l v 0)
      have a4 := (le_div_iff₀' (by positivity)).2 (T.h_err s hs l hl u hu v hv)
      --> a4 : qeps * ((T.UF s l u 0 + T.sF s l u 0) * T.zF s l v 0 + T.OF 0 * T.sF s l u 0 * T.sF s l v 0) + T.Wc l * ((T.UFb s l u l + T.sFb s l u l) * T.zFb s l v l + T.OFb l * T.sFb s l u l * T.sFb s l v l) ≤ T.eta / ↑(T.nu l)
      have a5 := T.cut s hl hu hv
      --> a5 : |∑ g ∈ range NG, (T.t1 s l u g * T.zF s l v (g + 1) + T.t2 s l u g * T.sF s l v (g + 1)) - T.Gq s l u v| ≤ T.Wc l * ((T.UFb s l u l + T.sFb s l u l) * T.zFb s l v l + T.OFb l * T.sFb s l u l * T.sFb s l v l)
      simp only [T.t1_, T.t2_, hu, hv, and_self, if_true, mul_assoc (wg _), add_mul, mul_add, sum_add_distrib, m1] at a5 ⊢
      --> a5 : |∑ x ∈ range NG, wg x * (T.UF s l u (x + 1) * T.zF s l v (x + 1)) + ∑ x ∈ range NG, wg x * (T.sF s l u (x + 1) * T.zF s l v (x + 1)) + ∑ x ∈ range NG, wg x * (T.OF (x + 1) * T.sF s l u (x + 1) * T.sF s l v (x + 1)) - T.Gq s l u v| ≤ T.Wc l * (T.UFb s l u l * T.zFb s l v l) + T.Wc l * (T.sFb s l u l * T.zFb s l v l) + T.Wc l * (T.OFb l * T.sFb s l u l * T.sFb s l v l)
      --> ⊢ |(((∫ (r : ℝ) in Set.Ioi 0, r * (pr 1 0 * U l u * zf l v) r) + ∫ (r : ℝ) in Set.Ioi 0, r * (sf l u * zf l v) r) + ∫ (r : ℝ) in Set.Ioi 0, r * (T.om * sf l u * sf l v) r) - T.Gq s l u v| ≤ T.eta / ↑(T.nu l)
      rw [abs_le] at a1 a2 a3 a5 ⊢; constructor <;> linarith [a5.1, a5.2, a1.1, a1.2, a2.1, a2.2, a3.1, a3.2]
    --> e2 : (QF (T.nu l) y fun u v => m1 (pr 1 0 * U l u * zf l v) + m1 (sf l u * zf l v) + m1 (T.om * sf l u * sf l v) - T.Gq s l u v) ≤ ↑(T.nu l) * (T.eta / ↑(T.nu l)) * ∑ i ∈ range (T.nu l), ‖y i‖ ^ 2
    rw [QF_sub, mul_div_cancel₀ _ (by positivity)] at e2
    --> e2 : (QF (T.nu l) y fun u v => …) - QF (T.nu l) y (T.Gq s l) ≤ T.eta * ∑ i ∈ range (T.nu l), ‖y i‖ ^ 2
    rw [funext₂ (T.Gm_ s l)]; conv_rhs => rw [QF_add, QF_mul, QF_mul, QF_add, QF_delta, e1]
    --> ⊢ … ≤ 1 / 2 * (QF (T.nu l) y (T.Gq s l) + QF (T.nu l) y (T.Gq s l)) + 2 * T.eta * ∑ i ∈ range (T.nu l), ‖y i‖ ^ 2
    linarith [mul_nonneg T.h_w.2.2.2.le (by positivity : 0 ≤ ∑ u ∈ range (T.nu l), ‖y u‖ ^ 2)]
  have k8 : ∀ i ∈ CH T.Lu, 0 ≤ QF (T.nu i.1) (x i) (T.Gm s i.1) + 2 * ∑ a ∈ range T.nr, rr (cf (T.ef i.1 a) i ψ) (cf (w i.1 a) i ψ) -
      QF (nl T.An i.1) (fun a => cf (lkf T.An i.1 a) i ψ) (RL T.An s i.1) - ∑ y ∈ range T.ny, ∑ j ∈ range (T.nap i.1 y), T.yD y * ‖cf (T.af i.1 y j) i ψ‖ ^ 2 := by
    intro i hi; have hl := LL i hi; have n1 := (T.h_u _ hl).1
    --> i : Ix;  hi : i ∈ CH T.Lu;  hl : i.fst < T.Lu;  n1 : 2 * T.nr + nl T.An i.fst ≤ T.nu i.fst
    refine (QF_psd (T.h_fin s hs _ hl) (x i)).trans_eq ?_
    --> ⊢ (QF (T.nu i.fst) (x i) fun u v => T.Gm s i.fst u v + 2 * ∑ a ∈ range T.nr, T.Gm s i.fst a u * T.Gm s i.fst (T.nr + a) v - ∑ a ∈ range (nl T.An i.fst), ∑ b ∈ range (nl T.An i.fst), RL T.An s i.fst a b * (T.Gm s i.fst (2 * T.nr + a) u * T.Gm s i.fst (2 * T.nr + b) v) - ∑ y ∈ range T.ny, ∑ j ∈ range (T.nap i.fst y), T.yD y * (T.Gm s i.fst (T.ai i.fst y j) u * T.Gm s i.fst (T.ai i.fst y j) v)) = …
    simp only [QF_sub, QF_add, QF_mul, QF_sum, QF_one]
    refine congrArg₂ _ (congrArg₂ _ (congrArg _ (congrArg _ (sum_congr rfl fun a ha => ?_))) (sum_congr rfl fun a ha => sum_congr rfl fun b hb => ?_)) (sum_congr rfl fun y hy => sum_congr rfl fun j hj => ?_)
    --> w1 : HI W a✝;  w3 : a✝ ≤ (T.aa (ψ - z) (ψ - z)).re
    --> k3 : 2 * ∑ i ∈ CH T.Lu, ∑ u ∈ range (T.nu i.fst), rr (x i u) (cs (sf i.fst u) i ⇑(ψ - z)) ≤ a✝ + ∑ i ∈ CH T.Lu, QF (T.nu i.fst) (x i) fun u v => m1 (T.om * sf i.fst u * sf i.fst v)
    --> a : ℕ;  ha : a ∈ range T.nr
    --> ⊢ rr (LF (T.nu i.fst) (x i) (T.Gm s i.fst a)) (LF (T.nu i.fst) (x i) (T.Gm s i.fst (T.nr + a))) = …
    · rw [mem_range] at ha; rw [hx i hi _ (by omega), hx i hi _ (by omega)]; /-> ha : a < T.nr  ⊢ rr (cf (U i.fst a) i ⇑ψ) (cf (U i.fst (T.nr + a)) i ⇑ψ) = rr (cf (T.ef i.fst a) i ⇑ψ) (cf (w i.fst a) i ⇑ψ) -/ simp [U, ha, two_mul]
    --> w1 : HI W a✝;  w3 : a✝ ≤ (T.aa (ψ - z) (ψ - z)).re
    --> k3 : 2 * ∑ i ∈ CH T.Lu, ∑ u ∈ range (T.nu i.fst), rr (x i u) (cs (sf i.fst u) i ⇑(ψ - z)) ≤ a✝ + ∑ i ∈ CH T.Lu, QF (T.nu i.fst) (x i) fun u v => m1 (T.om * sf i.fst u * sf i.fst v)
    --> a : ℕ;  ha : a ∈ range (nl T.An i.fst);  b : ℕ;  hb : b ∈ range (nl T.An i.fst)
    --> ⊢ RL T.An s i.fst a b * rr (LF (T.nu i.fst) (x i) (T.Gm s i.fst (2 * T.nr + a))) (LF (T.nu i.fst) (x i) (T.Gm s i.fst (2 * T.nr + b))) = RL T.An s i.fst a b * rr (… a) ((fun a => cf (lkf T.An i.fst a) i ⇑ψ) b)
    · have : ∀ a ∈ range (nl T.An i.1), LF (T.nu i.1) (x i) (T.Gm s i.1 (2 * T.nr + a)) = cf (lkf T.An i.1 a) i ψ := fun a ha => by
        --> w1 : HI W a✝¹;  w3 : a✝¹ ≤ (T.aa (ψ - z) (ψ - z)).re
        --> k3 : 2 * ∑ i ∈ CH T.Lu, ∑ u ∈ range (T.nu i.fst), rr (x i u) (cs (sf i.fst u) i ⇑(ψ - z)) ≤ a✝¹ + ∑ i ∈ CH T.Lu, QF (T.nu i.fst) (x i) fun u v => m1 (T.om * sf i.fst u * sf i.fst v)
        --> ha✝ : a✝ ∈ range (nl T.An i.fst)
        --> ⊢ LF (T.nu i.fst) (x i) (T.Gm s i.fst (2 * T.nr + a)) = cf (lkf T.An i.fst a) i ⇑ψ
        rw [mem_range] at ha; rw [hx i hi _ (by omega)]; /-> ha : a < nl T.An i.fst  ⊢ cf (U i.fst (2 * T.nr + a)) i ⇑ψ = cf (lkf T.An i.fst a) i ⇑ψ -/ simp [U, ha, show ¬2 * T.nr + a < T.nr by omega]
      rw [this a ha, this b hb]
    --> y : ℕ;  hy : y ∈ range T.ny;  j : ℕ;  hj : j ∈ range (T.nap i.fst y)
    --> ⊢ T.yD y * rr (LF (T.nu i.fst) (x i) (T.Gm s i.fst (T.ai i.fst y j))) (LF (T.nu i.fst) (x i) (T.Gm s i.fst (T.ai i.fst y j))) = …
    obtain ⟨-, a1, a2, a3, a4⟩ := T.h_ai _ hl y (mem_range.1 hy) j (mem_range.1 hj)
    --> a1 : 2 * T.nr + nl T.An i.fst ≤ T.ai i.fst y j;  a2 : T.ai i.fst y j < T.nu i.fst
    --> a3 : T.uy i.fst (T.ai i.fst y j) = y;  a4 : T.uj i.fst (T.ai i.fst y j) = j
    rw [hx i hi _ a2, rr_self]; simp only [U]; /-> ⊢ T.yD y * ‖cf (if T.ai i.fst y j < T.nr then T.ef i.fst (T.ai i.fst y j) else if T.ai i.fst y j < 2 * T.nr then w i.fst (T.ai i.fst y j - T.nr) else if T.ai i.fst y j < 2 * T.nr + nl T.An i.fst then lkf T.An i.fst (T.ai i.fst y j - 2 * T.nr) else T.af i.fst (T.uy i.fst (T.ai i.fst y j)) (T.uj i.fst (T.ai i.fst y j))) i ⇑ψ‖ ^ 2 = … -/ rw [if_neg (by omega), if_neg (by omega), if_neg (by omega), a3, a4]
  have k9 := sum_le_sum k7; have k10 := sum_nonneg k8
  --> k9 : (∑ i ∈ CH T.Lu, QF (T.nu i.fst) (x i) fun u v => m1 (pr 1 0 * U i.fst u * zf i.fst v) + m1 (sf i.fst u * zf i.fst v) + m1 (T.om * sf i.fst u * sf i.fst v)) ≤ ∑ i ∈ CH T.Lu, QF (T.nu i.fst) (x i) (T.Gm s i.fst)
  --> k10 : 0 ≤ ∑ i ∈ CH T.Lu, (QF (T.nu i.fst) (x i) (T.Gm s i.fst) + 2 * ∑ a ∈ range T.nr, rr (cf (T.ef i.fst a) i ⇑ψ) (cf (w i.fst a) i ⇑ψ) - QF (nl T.An i.fst) (fun a => cf (lkf T.An i.fst a) i ⇑ψ) (RL T.An s i.fst) - ∑ y ∈ range T.ny, ∑ j ∈ range (T.nap i.fst y), T.yD y * ‖cf (T.af i.fst y j) i ⇑ψ‖ ^ 2)
  simp only [QF_add, sum_add_distrib] at k9
  --> k9 : (((∑ x_1 ∈ CH T.Lu, QF (T.nu x_1.fst) (x x_1) fun i j => m1 (pr 1 0 * U x_1.fst i * zf x_1.fst j)) + ∑ x_1 ∈ CH T.Lu, QF (T.nu x_1.fst) (x x_1) fun i j => m1 (sf x_1.fst i * zf x_1.fst j)) + ∑ x_1 ∈ CH T.Lu, QF (T.nu x_1.fst) (x x_1) fun i j => m1 (T.om * sf x_1.fst i * sf x_1.fst j)) ≤ …
  rw [sum_sub_distrib, sum_sub_distrib, sum_add_distrib, ← mul_sum] at k10
  --> k10 : 0 ≤ ∑ x_1 ∈ CH T.Lu, QF (T.nu x_1.fst) (x x_1) (T.Gm s x_1.fst) + 2 * ∑ i ∈ CH T.Lu, … - ∑ x ∈ CH T.Lu, QF (nl T.An x.fst) (fun a => cf (lkf T.An x.fst a) x ⇑ψ) (RL T.An s x.fst) - ∑ x ∈ CH T.Lu, ∑ y ∈ range T.ny, ∑ j ∈ range (T.nap x.fst y), T.yD y * ‖cf (T.af x.fst y j) x ⇑ψ‖ ^ 2
  unfold pjs; /-> ⊢ … ≤ (T.aa ψ ψ).re - ∑ i ∈ CH T.Lu, ∑ y ∈ range T.ny, ∑ j ∈ range (T.nap i.fst y), T.yD y * ‖cf (T.af i.fst y j) i ⇑ψ‖ ^ 2 + … -/ linarith
end AT
end Sol
end
end

/-! ## Md -/
section
noncomputable section
namespace Sol
open MeasureTheory Finset ComplexConjugate
open Numerics

lemma g0_zero (n k l) (h : ¬((n + k + l) % 2 = 0 ∧ l ≤ n + k ∧ k ≤ n + l)) : g0 n k l = 0 := by
  induction' n using Nat.strong_induction_on with n ih generalizing l
  --> ih : ∀ m < n, ∀ (l : ℕ), ¬((m + k + l) % 2 = 0 ∧ l ≤ m + k ∧ k ≤ m + l) → g0 m k l = 0
  rw [g0]; split_ifs with a b
  --> a : l + n ≥ 64  ⊢ 0 = 0
  · rfl
  --> a : ¬l + n ≥ 64;  b : n = 0  ⊢ delta l k = 0
  · exact if_neg (by omega)
  --> a : ¬l + n ≥ 64;  b : ¬n = 0
  --> ⊢ ((2 * ↑n - 1) * (((↑l + 1) * g0 (n - 1) k (l + 1) + ↑l * g0 (n - 1) k (l - 1)) / (2 * ↑l + 1)) - (↑n - 1) * g0 (n - 2) k l) / ↑n = 0
  have e1 : l * g0 (n - 1) k (l - 1) = 0 := by
    by_cases z : l = 0
    --> z : l = 0
    · simp [z]
    --> z : ¬l = 0
    rw [ih _ (by omega) _ (by omega), mul_zero]
  have e2 : (n - 1) * g0 (n - 2) k l = 0 := by
    by_cases z : n = 1
    --> z : n = 1
    · simp [z]
    --> z : ¬n = 1
    rw [ih _ (by omega) _ (by omega), mul_zero]
  rw [e1, e2, ih _ (by omega) _ (by omega)]; /-> ⊢ ((2 * ↑n - 1) * (((↑l + 1) * 0 + 0) / (2 * ↑l + 1)) - 0) / ↑n = 0 -/ simp
lemma eig_g0 (n k) : Eig (64 - n) (fun t => leg n t * KL k t) (g0 n k) := by
  induction' n using Nat.strong_induction_on with n ih
  --> ih : ∀ m < n, Eig (64 - m) (fun t => leg m t * KL k t) (g0 m k)
  cases n with
  --> ih : ∀ m < 0, Eig (64 - m) (fun t => leg m t * KL k t) (g0 m k)
  --> ⊢ Eig (64 - 0) (fun t => leg 0 t * KL k t) (g0 0 k)
  | zero => exact (eig_KL k 64).congr le_rfl (by simp [leg]) fun l hl => by rw [g0, if_neg (by omega)]; /-> l : ℕ;  hl : l < 64 - 0  ⊢ kd l k = if 0 = 0 then delta l k else ((2 * ↑0 - 1) * (((↑l + 1) * g0 (0 - 1) k (l + 1) + ↑l * g0 (0 - 1) k (l - 1)) / (2 * ↑l + 1)) - (↑0 - 1) * g0 (0 - 2) k l) / ↑0 -/ rfl
  | succ n =>
    --> ih : ∀ m < n + 1, Eig (64 - m) (fun t => leg m t * KL k t) (g0 m k)
    --> ⊢ Eig (64 - (n + 1)) (fun t => leg (n + 1) t * KL k t) (g0 (n + 1) k)
    refine ((ih n (by omega)).step.lin ((ih (n - 1) (by omega)).congr (by omega) (fun _ => rfl) fun _ _ => rfl) ((2 * n + 1) / (n + 1)) (-n / (n + 1))).congr (by omega)
      (fun t => by rw [leg]; ring) fun l hl => ?_
    --> l : ℕ;  hl : l < 64 - (n + 1)
    --> ⊢ (2 * ↑n + 1) / (↑n + 1) * stp (g0 n k) l + -↑n / (↑n + 1) * g0 (n - 1) k l = g0 (n + 1) k l
    rw [g0.eq_1 (n + 1), if_neg (by omega), if_neg (by omega)]; simp [stp]; /-> ⊢ (2 * ↑n + 1) / (↑n + 1) * (((↑l + 1) * g0 n k (l + 1) + ↑l * g0 n k (l - 1)) / (2 * ↑l + 1)) + -↑n / (↑n + 1) * g0 (n - 1) k l = ((2 * (↑n + 1) - 1) * (((↑l + 1) * g0 n k (l + 1) + ↑l * g0 n k (l - 1)) / (2 * ↑l + 1)) - ↑n * g0 (n - 1) k l) / (↑n + 1) -/ ring
lemma leg_one (n) : leg n 1 = 1 := by
  induction' n using Nat.strong_induction_on with n ih
  cases n with
  | zero => rw [leg]
  | succ n => rw [leg, ih _ (by omega), ih _ (by omega)]; field_simp; ring
lemma dm_nonneg (n l) : 0 ≤ dm n l := by
  induction n generalizing l with
  --> ⊢ 0 ≤ dm 0 l
  | zero => rw [dm, delta]; /-> ⊢ 0 ≤ if l + 0 ≥ 89 then 0 else if 0 = 0 then if l = 0 then 1 else 0 else ((↑l + 1) * dm (0 - 1) (l + 1) + ↑l * dm (0 - 1) (l - 1)) / (2 * ↑l + 1) -/ split_ifs <;> simp_all
  --> ih : ∀ (l : ℕ), 0 ≤ dm n l  ⊢ 0 ≤ dm (n + 1) l
  | succ n ih => rw [dm]; have := ih (l + 1); have := ih (l - 1); simp only [Nat.add_sub_cancel, Nat.add_one_ne_zero, if_false]; /-> this✝ : 0 ≤ dm n (l + 1);  this : 0 ≤ dm n (l - 1)  ⊢ 0 ≤ if l + (n + 1) ≥ 89 then 0 else ((↑l + 1) * dm n (l + 1) + ↑l * dm n (l - 1)) / (2 * ↑l + 1) -/ positivity
lemma dm_zero (n l) (h : n < l) : dm n l = 0 := by
  induction n generalizing l with
  --> h : 0 < l  ⊢ dm 0 l = 0
  | zero => rw [dm]; /-> ⊢ (if l + 0 ≥ 89 then 0 else if 0 = 0 then delta l 0 else ((↑l + 1) * dm (0 - 1) (l + 1) + ↑l * dm (0 - 1) (l - 1)) / (2 * ↑l + 1)) = 0 -/ simp [delta, h.ne']
  --> ih : ∀ (l : ℕ), n < l → dm n l = 0;  h : n + 1 < l  ⊢ dm (n + 1) l = 0
  | succ n ih => rw [dm]; /-> ⊢ (if l + (n + 1) ≥ 89 then 0 else if n + 1 = 0 then delta l 0 else ((↑l + 1) * dm (n + 1 - 1) (l + 1) + ↑l * dm (n + 1 - 1) (l - 1)) / (2 * ↑l + 1)) = 0 -/ simp [ih (l + 1) (by omega), ih (l - 1) (by omega)]
def KS (L : ℕ) (e : ℕ → ℝ) (t : ℝ) : ℝ := ∑ l ∈ range L, e l * KL l t
lemma pow_KS {n} (h : n < 40) (t : ℝ) : KS 40 (dm n) t = t ^ n := by
  induction n with
  --> h : 0 < 40  ⊢ KS 40 (dm 0) t = t ^ 0
  | zero => rw [KS, sum_eq_single_of_mem 0 (by simp) fun l _ h => by rw [dm_zero _ _ (by omega), zero_mul], dm]; /-> ⊢ (if 0 + 0 ≥ 89 then 0 else if 0 = 0 then delta 0 0 else ((↑0 + 1) * dm (0 - 1) (0 + 1) + ↑0 * dm (0 - 1) (0 - 1)) / (2 * ↑0 + 1)) * KL 0 t = t ^ 0 -/ simp [KL, leg, delta]
  | succ n ih =>
    --> ih : n < 40 → KS 40 (dm n) t = t ^ n;  h : n + 1 < 40  ⊢ KS 40 (dm (n + 1)) t = t ^ (n + 1)
    have k : ∀ e M, KS M (stp e) t = KS M e t * t + M * (e M * leg (M - 1) t - e (M - 1) * leg M t) := fun e M => by
      --> e : ℕ → ℝ;  M : ℕ  ⊢ KS M (stp e) t = KS M e t * t + ↑M * (e M * leg (M - 1) t - e (M - 1) * leg M t)
      induction M with
      --> ⊢ KS 0 (stp e) t = KS 0 e t * t + ↑0 * (e 0 * leg (0 - 1) t - e (0 - 1) * leg 0 t)
      | zero => simp [KS]
      --> ih : KS M (stp e) t = KS M e t * t + ↑M * (e M * leg (M - 1) t - e (M - 1) * leg M t)
      --> ⊢ KS (M + 1) (stp e) t = KS (M + 1) e t * t + ↑(M + 1) * (e (M + 1) * leg (M + 1 - 1) t - e (M + 1 - 1) * leg (M + 1) t)
      | succ M ih => unfold KS at *; rw [sum_range_succ, sum_range_succ, ih, Nat.add_sub_cancel, leg, stp, KL.eq_1 M]; push_cast; field_simp; ring
    have := k (dm n) 40
    --> this : KS 40 (stp (dm n)) t = KS 40 (dm n) t * t + ↑40 * (dm n 40 * leg (40 - 1) t - dm n (40 - 1) * leg 40 t)
    rw [ih (by omega), dm_zero n 40 (by omega), dm_zero n (40 - 1) (by omega)] at this
    --> this : KS 40 (stp (dm n)) t = t ^ n * t + ↑40 * (0 * leg (40 - 1) t - 0 * leg 40 t)
    refine Eq.trans (sum_congr rfl fun l hl => ?_) (this.trans (by ring))
    --> l : ℕ;  hl : l ∈ range 40  ⊢ dm (n + 1) l * KL l t = stp (dm n) l * KL l t
    rw [mem_range] at hl; rw [dm, if_neg (by omega), if_neg (by omega)]; /-> hl : l < 40  ⊢ ((↑l + 1) * dm (n + 1 - 1) (l + 1) + ↑l * dm (n + 1 - 1) (l - 1)) / (2 * ↑l + 1) * KL l t = stp (dm n) l * KL l t -/ rfl
lemma KS_one (L e) {p : Space} (h : ‖p‖ = 1) : KS L e (inner ℝ p p) = ∑ m ∈ range L, e m * (2 * m + 1) := by simp [KS, KL, h, leg_one]
lemma CH_mono {L M} (h : L ≤ M) : CH L ⊆ CH M := fun i hi => by rw [mem_CH] at *; /-> hi : i.fst < L ∧ i.snd < nY i.fst  ⊢ i.fst < M ∧ i.snd < nY i.fst -/ omega
def zon (L : ℕ) (v : ℕ → ℝ → ℝ) (p : Space) : Space → ℂ := ∑ i ∈ CH L, (YY i p : ℂ) • rad (v i.1) i
section
variable {L M : ℕ} {v w : ℕ → ℝ → ℝ} {p q : Space} {ψ : Space → ℂ}
lemma zon_kks (h : ∀ l, RD 0.1 (v l)) (X) : KK fun x => zon L v p (x - X) :=
  (KK.sum (s := CH L) fun i _ => ((h i.1).kks i X).smul (YY i p)).congr (by simp [zon])
lemma zon_kk (h : ∀ l, RD 0.1 (v l)) : KK (zon L v p) := by simpa using zon_kks h 0
lemma ip_zon (h : ∀ l, RD 0.1 (v l)) (k : KK ψ) : ip (zon L v p) ψ = ∑ i ∈ CH L, YY i p * cf (v i.1) i ψ := by
  rw [zon, ip_sum_left (fun i _ => ((h i.1).kk i).smul _) k]; /-> ⊢ ∑ i ∈ CH L, ip (↑(YY i p) • rad (v i.fst) i) ψ = ∑ i ∈ CH L, ↑(YY i p) * cf (v i.fst) i ψ -/ simp only [ip_smul_left, Complex.conj_ofReal, cf]
lemma zon_zon (h : ∀ l, RD 0.1 (v l)) (k : ∀ l, RD 0.1 (w l)) (hp : ‖p‖ = 1) (hq : ‖q‖ = 1) :
    ip (zon L v p) (zon L w q) = KS L (fun l => mu (v l * w l)) (inner ℝ p q) := by
  rw [ip_zon h (zon_kk k), KS, ← addition' _ _ hp hq]; push_cast; refine sum_congr rfl fun i hi => ?_
  --> i : Ix;  hi : i ∈ CH L
  --> ⊢ ↑(YY i p) * cf (v i.fst) i (zon L w q) = ↑(mu (v i.fst * w i.fst)) * (↑(YY i p) * ↑(YY i q))
  rw [cf, zon, ip_sum_right (fun i _ => ((k i.1).kk i).smul _) ((h _).kk _), sum_congr rfl fun j hj => by rw [ip_smul_right, ← cf, cf_rad hi hj]]; simp [hi]; /-> ⊢ ↑(YY i p) * (↑(YY i q) * ↑(mu (v i.fst * w i.fst))) = ↑(mu (v i.fst * w i.fst)) * (↑(YY i p) * ↑(YY i q)) -/ ring
lemma zon_apply (hp : ‖p‖ = 1) (x) : zon L v p x = ((√(4 * Real.pi))⁻¹ * KS L (v · ‖x‖) (inner ℝ p (nrm x)) : ℝ) := by
  rw [KS, ← addition' _ _ hp (nrm_norm x), mul_sum, Complex.ofReal_sum, zon, Finset.sum_apply]
  --> ⊢ ∑ c ∈ CH L, (↑(YY c p) • rad (v c.fst) c) x = ∑ i ∈ CH L, ↑((√(4 * Real.pi))⁻¹ * (v i.fst ‖x‖ * (YY i p * YY i (nrm x))))
  exact sum_congr rfl fun i _ => by simp only [Pi.smul_apply, smul_eq_mul, rad, Yn]; push_cast; /-> i : Ix;  x✝ : i ∈ CH L  ⊢ ↑(YY i p) * (↑(v i.fst ‖x‖) * ((↑√(4 * Real.pi))⁻¹ * ↑(YY i (nrm x)))) = (↑√(4 * Real.pi))⁻¹ * (↑(v i.fst ‖x‖) * (↑(YY i p) * ↑(YY i (nrm x)))) -/ ring
namespace Design
variable (D : Design 32) {i : Ix}
lemma tri2 (hL : L ≤ 32) (hM : M ≤ 32) (hi : i ∈ CH M) (hq : ‖q‖ = 1) (e g : ℕ → ℝ) :
    ∑ a, D.w a * (KS L e (inner ℝ (D.p a) q) * KS M g (inner ℝ (D.p a) q) * YY i (D.p a)) = (∑ m ∈ range M, (∑ l ∈ range L, gau l m i.1 * e l) * g m) * YY i q := by
  simp only [KS, mul_sum]; simp only [sum_mul, mul_sum, sum_comm (s := (univ : Finset (Fin D.n)))]
  --> ⊢ ∑ x ∈ range M, ∑ y ∈ range L, ∑ x_1, D.w x_1 * (e y * KL y (inner ℝ (D.p x_1) q) * (g x * KL x (inner ℝ (D.p x_1) q)) * YY i (D.p x_1)) = ∑ x ∈ range M, ∑ i_1 ∈ range L, gau i_1 x i.fst * e i_1 * g x * YY i q
  refine sum_congr rfl fun m hm => sum_congr rfl fun l hl => ?_
  --> m : ℕ;  hm : m ∈ range M;  l : ℕ;  hl : l ∈ range L
  --> ⊢ ∑ x, D.w x * (e l * KL l (inner ℝ (D.p x) q) * (g m * KL m (inner ℝ (D.p x) q)) * YY i (D.p x)) = gau l m i.fst * e l * g m * YY i q
  rw [mem_range] at hm hl
  --> hm : m < M;  hl : l < L
  have k := D.tri l (by omega) m (by omega) i (CH_mono hM hi) q hq
  --> k : ∑ a, D.w a * (KL l (inner ℝ (D.p a) q) * KL m (inner ℝ (D.p a) q) * YY i (D.p a)) = Av fun x => KL l (inner ℝ x q) * KL m (inner ℝ x q) * YY i x
  have := ((eig_g0 l m).lin (eig_g0 l m) (2 * l + 1) 0).congr (κ' := fun t => KL l t * KL m t) (e' := gau l m) le_rfl (fun t => by rw [KL.eq_1 l]; ring) (by simp [gau])
  --> this : Eig (64 - l) (fun t => KL l t * KL m t) (gau l m)
  have k := k.trans (this.2 i.1 (by have := mem_CH.1 hi; omega) _ (YP_harm i) q hq)
  --> k : … = gau l m i.fst * (ev q) (YP i)
  rw [show gau l m i.1 * e l * g m * YY i q = e l * g m * (gau l m i.1 * ev q (YP i)) by unfold YY; ring, ← k, mul_sum]; /-> ⊢ … = ∑ i_1, e l * g m * (D.w i_1 * (KL l (inner ℝ (D.p i_1) q) * KL m (inner ℝ (D.p i_1) q) * YY i (D.p i_1))) -/ exact sum_congr rfl fun _ _ => by ring
lemma proj (hM : M ≤ 32) (hi : i ∈ CH M) (V : Ix → ℝ) : ∑ a, D.w a * YY i (D.p a) * ∑ j ∈ CH M, YY j (D.p a) * V j = V i := by
  simp only [mul_sum]; rw [sum_comm]
  --> ⊢ ∑ y ∈ CH M, ∑ x, D.w x * YY i (D.p x) * (YY y (D.p x) * V y) = V i
  refine (sum_congr rfl fun j hj => ?_).trans (sum_ite_eq_of_mem _ _ V hi)
  --> j : Ix;  hj : j ∈ CH M  ⊢ ∑ x, D.w x * YY i (D.p x) * (YY j (D.p x) * V j) = if i = j then V j else 0
  rw [← boole_mul, ← D.orth i (CH_mono hM hi) j (CH_mono hM hj), sum_mul]; /-> ⊢ ∑ x, D.w x * YY i (D.p x) * (YY j (D.p x) * V j) = ∑ i_1, D.w i_1 * (YY i (D.p i_1) * YY j (D.p i_1)) * V j -/ simp only [mul_assoc]
lemma pars (hM : M ≤ 32) (V W : Ix → ℂ) : ∑ a, D.w a * rr (∑ i ∈ CH M, YY i (D.p a) * V i) (∑ i ∈ CH M, YY i (D.p a) * W i) = ∑ i ∈ CH M, rr (V i) (W i) := by
  simp only [sum_rr, mul_sum, mul_rr]; rw [sum_comm]; refine sum_congr rfl fun i hi => ?_
  --> i : Ix;  hi : i ∈ CH M
  --> ⊢ ∑ x, D.w x * (YY i (D.p x) * rr (V i) (∑ i ∈ CH M, ↑(YY i (D.p x)) * W i)) = rr (V i) (W i)
  simp only [rr_sum, rr_mul, ← mul_assoc]; /-> ⊢ ∑ x, D.w x * YY i (D.p x) * ∑ x_1 ∈ CH M, YY x_1 (D.p x) * rr (V i) (W x_1) = rr (V i) (W i) -/ exact D.proj hM hi _
lemma bess (hM : M ≤ 32) (x : Fin D.n → ℝ) : ∑ i ∈ CH M, (∑ a, D.w a * YY i (D.p a) * x a) ^ 2 ≤ ∑ a, D.w a * (x a * x a) := by
  let V := fun i => ∑ a, D.w a * YY i (D.p a) * x a
  let y := fun a => ∑ j ∈ CH M, YY j (D.p a) * V j
  have k : ∀ z : Fin D.n → ℝ, ∑ a, D.w a * (z a * y a) = ∑ i ∈ CH M, (∑ a, D.w a * YY i (D.p a) * z a) * V i := fun z => by
    --> z : Fin D.n → ℝ  ⊢ ∑ a, D.w a * (z a * y a) = ∑ i ∈ CH M, (∑ a, D.w a * YY i (D.p a) * z a) * V i
    simp only [y, mul_sum, sum_mul]; rw [sum_comm]; /-> ⊢ ∑ y ∈ CH M, ∑ x, D.w x * (z x * (YY y (D.p x) * V y)) = ∑ x ∈ CH M, ∑ i, D.w i * YY x (D.p i) * z i * V x -/ exact sum_congr rfl fun _ _ => sum_congr rfl fun _ _ => by ring
  have h := k y; rw [sum_congr (s₁ := CH M) rfl fun i hi => by rw [D.proj hM hi V]] at h
  --> h : ∑ a, D.w a * (y a * y a) = ∑ i ∈ CH M, V i * V i
  have : ∑ a, 2 * (D.w a * (x a * y a)) ≤ ∑ a, (D.w a * (x a * x a) + D.w a * (y a * y a)) := sum_le_sum fun a _ => by linarith [mul_nonneg (D.w0 a) (sq_nonneg (x a - y a))]
  rw [← mul_sum, sum_add_distrib, h, k] at this; simp only [sq]; simp only [V] at this; /-> this : 2 * ∑ x_1 ∈ CH M, (∑ a, D.w a * YY x_1 (D.p a) * x a) * ∑ a, D.w a * YY x_1 (D.p a) * x a ≤ ∑ x_1, D.w x_1 * (x x_1 * x x_1) + ∑ x_1 ∈ CH M, (∑ a, D.w a * YY x_1 (D.p a) * x a) * ∑ a, D.w a * YY x_1 (D.p a) * x a  ⊢ ∑ x_1 ∈ CH M, (∑ a, D.w a * YY x_1 (D.p a) * x a) * ∑ a, D.w a * YY x_1 (D.p a) * x a ≤ ∑ a, D.w a * (x a * x a) -/ linarith
lemma dbl (hL : L ≤ 32) (hM : M ≤ 32) (e g : ℕ → ℝ) (V W : Ix → ℂ) :
    ∑ b, ∑ a, D.w a * D.w b * KS L e (inner ℝ (D.p a) (D.p b)) * (KS M g (inner ℝ (D.p a) (D.p b)) * rr (∑ i ∈ CH M, YY i (D.p a) * V i) (∑ i ∈ CH M, YY i (D.p b) * W i)) =
      ∑ i ∈ CH M, (∑ m ∈ range M, (∑ l ∈ range L, gau l m i.1 * e l) * g m) * rr (V i) (W i) := by
  conv_rhs => simp only [← mul_rr]; rw [← D.pars hM]
  --> ⊢ … = ∑ a, D.w a * rr (∑ i ∈ CH M, ↑(YY i (D.p a)) * (↑… * V i)) (∑ i ∈ CH M, ↑(YY i (D.p a)) * W i)
  refine sum_congr rfl fun b _ => ?_
  --> b : Fin D.n;  x✝ : b ∈ univ
  --> ⊢ … = D.w b * rr (∑ i ∈ CH M, ↑(YY i (D.p b)) * …) (∑ i ∈ CH M, ↑(YY i (D.p b)) * W i)
  simp only [sum_rr, mul_rr, mul_sum (s := CH M)]; rw [sum_comm]; refine sum_congr rfl fun i hi => ?_
  --> i : Ix;  hi : i ∈ CH M
  --> ⊢ ∑ x, D.w x * D.w b * KS L e (inner ℝ (D.p x) (D.p b)) * (KS M g (inner ℝ (D.p x) (D.p b)) * (YY i (D.p x) * rr (V i) (∑ i ∈ CH M, ↑(YY i (D.p b)) * W i))) = D.w b * (YY i (D.p b) * (… * rr (V i) (∑ i ∈ CH M, ↑(YY i (D.p b)) * W i)))
  rw [← mul_assoc (YY _ _), mul_comm (YY _ _), ← D.tri2 hL hM hi (D.p1 b), sum_mul, mul_sum]; /-> ⊢ … = ∑ i_1, D.w b * (D.w i_1 * (KS L e (inner ℝ (D.p i_1) (D.p b)) * KS M g (inner ℝ (D.p i_1) (D.p b)) * YY i (D.p i_1)) * …) -/ exact sum_congr rfl fun _ _ => by ring
lemma hE (hL : L ≤ 32) (J K : ℕ) (E : ℕ → ℕ → ℕ → ℝ) (h : ∀ l < L, psd J fun c d => delta c d - ∑ r ∈ range (J + K), E l r c * E l r d) (x y : ℕ × Fin D.n → ℝ) (z : Ix × ℕ → ℝ) :
    ∑ b ∈ range J ×ˢ univ, (2 * (∑ a ∈ range J ×ˢ univ, D.w a.2 * D.w b.2 * KS L (E · a.1 b.1) (inner ℝ (D.p a.2) (D.p b.2)) * (x a * y b) +
      ∑ k ∈ CH L ×ˢ range K, D.w b.2 * E k.1.1 (J + k.2) b.1 * YY k.1 (D.p b.2) * (z k * y b)) - D.w b.2 * (x b * x b + y b * y b)) ≤ ∑ k ∈ CH L ×ˢ range K, z k * z k := by
  let X := fun (x : ℕ × Fin D.n → ℝ) i c => ∑ a, D.w a * YY i (D.p a) * x (c, a)
  let u := fun (i : Ix) r => ∑ b ∈ range J ×ˢ univ, E i.1 r b.1 * (D.w b.2 * YY i (D.p b.2) * y b)
  have k1 : ∀ x, ∑ i ∈ CH L, ∑ c ∈ range J, X x i c ^ 2 ≤ ∑ b ∈ range J ×ˢ univ, D.w b.2 * (x b * x b) := fun x => by
    --> ⊢ ∑ i ∈ CH L, ∑ c ∈ range J, X x i c ^ 2 ≤ ∑ b ∈ range J ×ˢ univ, D.w b.2 * (x b * x b)
    rw [sum_comm, sum_product]; /-> ⊢ ∑ y ∈ range J, ∑ x_1 ∈ CH L, X x x_1 y ^ 2 ≤ ∑ x_1 ∈ range J, ∑ y, D.w (x_1, y).2 * (x (x_1, y) * x (x_1, y)) -/ exact sum_le_sum fun c _ => D.bess hL _
  have k2 : ∑ i ∈ CH L, ∑ r ∈ range (J + K), u i r ^ 2 ≤ ∑ i ∈ CH L, ∑ c ∈ range J, X y i c ^ 2 := sum_le_sum fun i hi => by
    --> i : Ix;  hi : i ∈ CH L  ⊢ ∑ r ∈ range (J + K), u i r ^ 2 ≤ ∑ c ∈ range J, X y i c ^ 2
    have := QF_psd (h _ (mem_CH.1 hi).1) fun c => X y i c
    --> this : 0 ≤ QF J (fun c => ↑(X y i c)) fun c d => delta c d - ∑ r ∈ range (J + K), E i.fst r c * E i.fst r d
    have e : ∀ r, LF J (fun c => X y i c) (E i.1 r) = u i r := fun r => by simp [LF, X, u, sum_product, mul_sum]
    simpa [QF_sub, QF_delta, QF_sum, QF_one, e, rr_self] using this
  have k3 : 2 * ∑ b ∈ range J ×ˢ univ, ∑ a ∈ range J ×ˢ univ, D.w a.2 * D.w b.2 * KS L (E · a.1 b.1) (inner ℝ (D.p a.2) (D.p b.2)) * (x a * y b) ≤ ∑ i ∈ CH L, ∑ c ∈ range J, (X x i c ^ 2 + u i c ^ 2) := by
    simp only [KS, ← addition' _ _ (D.p1 _) (D.p1 _), mul_sum, sum_mul, sum_comm (t := CH L)]; refine sum_le_sum fun i _ => ?_
    --> i : Ix;  x✝ : i ∈ CH L
    --> ⊢ ∑ x_1 ∈ range J ×ˢ univ, ∑ i_1 ∈ range J ×ˢ univ, 2 * (D.w i_1.2 * D.w x_1.2 * (E i.fst i_1.1 x_1.1 * (YY i (D.p i_1.2) * YY i (D.p x_1.2))) * (x i_1 * y x_1)) ≤ …
    rw [sum_comm, sum_product]; refine sum_le_sum fun c _ => le_of_eq_of_le ?_ (two_mul_le_add_sq _ _)
    --> c : ℕ;  x✝ : c ∈ range J
    --> ⊢ ∑ y_1, ∑ x_1 ∈ range J ×ˢ univ, 2 * (D.w (c, y_1).2 * D.w x_1.2 * (E i.fst (c, y_1).1 x_1.1 * (YY i (D.p (c, y_1).2) * YY i (D.p x_1.2))) * (x (c, y_1) * y x_1)) = 2 * X x i c * u i c
    rw [mul_assoc, sum_mul_sum]; simp only [mul_sum]; /-> ⊢ ∑ x_1, ∑ x_2 ∈ range J ×ˢ univ, 2 * (D.w x_1 * D.w x_2.2 * (E i.fst c x_2.1 * (YY i (D.p x_1) * YY i (D.p x_2.2))) * (x (c, x_1) * y x_2)) = ∑ x_1, ∑ i_1 ∈ range J ×ˢ univ, 2 * (D.w x_1 * YY i (D.p x_1) * x (c, x_1) * (E i.fst c i_1.1 * (D.w i_1.2 * YY i (D.p i_1.2) * y i_1))) -/ exact sum_congr rfl fun _ _ => sum_congr rfl fun _ _ => by ring
  have k4 : 2 * ∑ b ∈ range J ×ˢ univ, ∑ k ∈ CH L ×ˢ range K, D.w b.2 * E k.1.1 (J + k.2) b.1 * YY k.1 (D.p b.2) * (z k * y b) ≤ ∑ k ∈ CH L ×ˢ range K, (z k * z k + u k.1 (J + k.2) ^ 2) := by
    rw [sum_comm, mul_sum]; refine sum_le_sum fun c _ => le_of_eq_of_le ?_ ((two_mul_le_add_sq (z c) (u c.1 (J + c.2))).trans_eq (by ring))
    --> c : Ix × ℕ;  x✝ : c ∈ CH L ×ˢ range K
    --> ⊢ 2 * ∑ x ∈ range J ×ˢ univ, D.w x.2 * E c.1.fst (J + c.2) x.1 * YY c.1 (D.p x.2) * (z c * y x) = 2 * z c * u c.1 (J + c.2)
    simp only [u, mul_sum]; /-> ⊢ ∑ i ∈ range J ×ˢ univ, 2 * (D.w i.2 * E c.1.fst (J + c.2) i.1 * YY c.1 (D.p i.2) * (z c * y i)) = ∑ i ∈ range J ×ˢ univ, 2 * z c * (E c.1.fst (J + c.2) i.1 * (D.w i.2 * YY c.1 (D.p i.2) * y i)) -/ exact sum_congr rfl fun _ _ => by ring
  conv_rhs at k4 => rw [sum_add_distrib]; arg 2; rw [sum_product]
  --> k4 : … ≤ ∑ x ∈ CH L ×ˢ range K, z x * z x + ∑ x ∈ CH L, ∑ y ∈ range K, u (x, y).1 (J + (x, y).2) ^ 2
  simp only [sum_range_add, sum_add_distrib] at k2 k3 k4
  --> k2 : ∑ x ∈ CH L, ∑ r ∈ range J, u x r ^ 2 + ∑ x ∈ CH L, ∑ x_1 ∈ range K, u x (J + x_1) ^ 2 ≤ …
  --> k3 : … ≤ ∑ x_1 ∈ CH L, ∑ x_2 ∈ range J, X x x_1 x_2 ^ 2 + ∑ x ∈ CH L, ∑ x_1 ∈ range J, u x x_1 ^ 2
  --> k4 : … ≤ ∑ x ∈ CH L ×ˢ range K, z x * z x + ∑ x ∈ CH L, ∑ x_1 ∈ range K, u x (J + x_1) ^ 2
  simp only [sum_sub_distrib, mul_add, sum_add_distrib, ← mul_sum]
  --> ⊢ 2 * ∑ i ∈ range J ×ˢ univ, ∑ a ∈ range J ×ˢ univ, D.w a.2 * D.w i.2 * KS L (fun x => E x a.1 i.1) (inner ℝ (D.p a.2) (D.p i.2)) * (x a * y i) + 2 * ∑ i ∈ range J ×ˢ univ, ∑ k ∈ CH L ×ˢ range K, D.w i.2 * E k.1.fst (J + k.2) i.1 * YY k.1 (D.p i.2) * (z k * y i) - (∑ x_1 ∈ range J ×ˢ univ, D.w x_1.2 * (x x_1 * x x_1) + ∑ x ∈ range J ×ˢ univ, D.w x.2 * (y x * y x)) ≤ ∑ k ∈ CH L ×ˢ range K, z k * z k
  linarith [k1 x, k1 y]
end Design
end
lemma cc_le {K n : ℕ} {C : ℕ → ℕ → ℝ} (h : psd K fun i j => 0.9999999 * delta i j - ∑ p ∈ range n, C i p * C j p) (y : ℕ → ℝ) :
    ∑ k ∈ range K, (∑ p ∈ range n, C k p * y p) ^ 2 ≤ 0.9999999 * ∑ p ∈ range n, y p ^ 2 := by
  obtain ⟨z, e⟩ : ∃ z : ℕ → ℝ, ∀ k, ∑ p ∈ range n, C k p * y p = z k := ⟨_, fun _ => rfl⟩
  have k1 := QF_psd h fun k => z k
  --> k1 : 0 ≤ QF K (fun k => ↑(z k)) fun i j => 0.9999999 * delta i j - ∑ p ∈ range n, C i p * C j p
  simp only [QF_sub, QF_mul, QF_delta, QF_sum, QF_one (fun i => C i _) (fun i => C i _), rr_self, LF, ← Complex.ofReal_mul, ← Complex.ofReal_sum, Complex.norm_real, Real.norm_eq_abs, sq_abs] at k1
  --> k1 : 0 ≤ 0.9999999 * ∑ x ∈ range K, z x ^ 2 - ∑ x ∈ range n, (∑ i ∈ range K, C i x * z i) ^ 2
  have k2 : ∑ k ∈ range K, z k ^ 2 = ∑ p ∈ range n, (∑ k ∈ range K, C k p * z k) * y p := by
    simp only [sum_mul]; rw [sum_comm]; /-> ⊢ ∑ k ∈ range K, z k ^ 2 = ∑ y_1 ∈ range K, ∑ x ∈ range n, C y_1 x * z y_1 * y x -/ simp only [mul_right_comm _ (z _), ← sum_mul, e, sq]
  have k3 := sum_le_sum (s := range n) fun p _ => two_mul_le_add_sq (∑ k ∈ range K, C k p * z k) (0.9999999 * y p)
  --> k3 : ∑ i ∈ range n, (2 * ∑ k ∈ range K, C k i * z k) * (0.9999999 * y i) ≤ ∑ i ∈ range n, ((∑ k ∈ range K, C k i * z k) ^ 2 + (0.9999999 * y i) ^ 2)
  simp only [sum_add_distrib, mul_pow, mul_assoc, mul_left_comm _ (0.9999999 : ℝ), ← mul_sum] at k3
  --> k3 : 0.9999999 * (2 * ∑ i ∈ range n, (∑ k ∈ range K, C k i * z k) * y i) ≤ ∑ x ∈ range n, (∑ k ∈ range K, C k x * z k) ^ 2 + 0.9999999 ^ 2 * ∑ i ∈ range n, y i ^ 2
  simp only [e]; /-> ⊢ ∑ x ∈ range K, z x ^ 2 ≤ 0.9999999 * ∑ p ∈ range n, y p ^ 2 -/ linarith
lemma sum_spin {s} (hs : s < 2) (J) (F : ℕ → ℝ) : ∑ c ∈ range (2 * J), kd s (c / J) * F c = ∑ j ∈ range J, F (s * J + j) := by
  rw [two_mul, sum_range_add, ← sum_add_distrib]; refine sum_congr rfl fun j hj => ?_
  --> j : ℕ;  hj : j ∈ range J  ⊢ kd s (j / J) * F j + kd s ((J + j) / J) * F (J + j) = F (s * J + j)
  rw [mem_range] at hj; rw [Nat.add_div_left _ (by omega), Nat.div_eq_of_lt hj]; /-> hj : j < J  ⊢ kd s 0 * F j + kd s (0 + 1) * F (J + j) = F (s * J + j) -/ interval_cases s <;> simp [kd]
lemma ip_shift (f g : Space → ℂ) (X : Space) : ip (fun x => f (x - X)) (fun x => g (x - X)) = ip f g := integral_sub_right_eq_self (fun x => conj (f x) * g x) X
lemma Rform_shift {ι κ : Type} (I : Finset ι) (K : Finset κ) (sp) (φ u : ι → Space → ℂ) (f : κ → Space → ℝ) (w E Z s) (ψ : Space → ℂ) (X : Space) :
    Rform I K sp (fun b x => φ b (x - X)) (fun b x => u b (x - X)) (fun b x => f b (x - X)) w E Z s (fun x => ψ (x - X)) = Rform I K sp φ u f w E Z s ψ := by
  have : ∀ t (a b : Space → ℂ), q1 t (fun x => a (x - X)) (fun x => b (x - X)) (fun x => ψ (x - X)) = fun x => q1 t a b ψ (x - X) := fun t a b => by
    --> t : ℝ;  a b : Space → ℂ
    --> ⊢ (q1 t (fun x => a (x - X)) (fun x => b (x - X)) fun x => ψ (x - X)) = fun x => q1 t a b ψ (x - X)
    rw [q1, ip_shift, ip_shift]; /-> ⊢ ((ip a ψ • fun x => b (x - X)) + ↑t • ip b ψ • fun x => a (x - X)) = fun x => q1 t a b ψ (x - X) -/ rfl
  simp only [Rform, this, ip_shift (q1 _ _ _ _) (q1 _ _ _ _), fun k => ip_shift (fun x => f k x * ψ x)]
lemma ip_q1 {F a b : Space → ℂ} (h : KK F) (ha : KK a) (hb : KK b) (t ψ) : ip F (q1 t a b ψ) = ip a ψ * ip F b + t * (ip b ψ * ip F a) := by
  rw [q1, ip_add_right h (hb.smul _) ((ha.smul _).smul _)]; /-> ⊢ ip F (ip a ψ • b) + ip F (↑t • ip b ψ • a) = ip a ψ * ip F b + ↑t * (ip b ψ * ip F a) -/ simp only [ip_smul_right]
lemma q1_q1 (m n : ℕ → Space → ℂ) (hm : ∀ c, KK (m c)) (hn : ∀ c, KK (n c)) (S : ℕ → ℕ → ℝ) (h : ∀ c d, ip (m c) (n d) = S c d) (s t ψ) :
    (ip (q1 s (m 0) (m 1) ψ) (q1 t (n 0) (n 1) ψ)).re = ∑ c ∈ range 2, ∑ d ∈ range 2, s ^ c * t ^ d * (S (1 - c) (1 - d) * rr (ip (m c) ψ) (ip (n d) ψ)) := by
  rw [q1, ip_q1 (((hm 1).smul _).add (((hm 0).smul _).smul _)) (hn 0) (hn 1)]
  --> ⊢ (ip (n 0) ψ * ip (ip (m 0) ψ • m 1 + ↑s • ip (m 1) ψ • m 0) (n 1) + ↑t * (ip (n 1) ψ * ip (ip (m 0) ψ • m 1 + ↑s • ip (m 1) ψ • m 0) (n 0))).re = …
  simp only [ip_add_left ((hm 1).smul _) (((hm 0).smul _).smul _) (hn _), ip_smul_left, h]; simp [sum_range_succ, rr]; ring
end Sol
end
end

/-! ## At -/
section
noncomputable section
namespace Sol
open MeasureTheory Finset ComplexConjugate
open Numerics

lemma sw_nonneg (c : C4) {A k} (hA : A < 3) (hk : k < 22) (j) : 0 ≤ sw A k j := by
  have := (c.h_s A hA k hk).2.2.2; have := c.h_k.2.2 k hk; unfold sw; /-> this✝ : 0 < sb A k;  this : 0 < ck k  ⊢ 0 ≤ ck k / 2 * ((2 * sb A k) ^ j / ↑j.factorial) -/ positivity
lemma sum_le_inj {α β : Type} {s : Finset α} {t : Finset β} {f : α → ℝ} {g : β → ℝ} (e : α → β) (h : ∀ a ∈ s, ∀ b ∈ s, e a = e b → a = b) (k : ∀ a ∈ s, e a ∈ t)
    (l : ∀ a ∈ s, f a ≤ g (e a)) (m : ∀ b ∈ t, 0 ≤ g b) : ∑ a ∈ s, f a ≤ ∑ b ∈ t, g b := by
  classical exact (sum_le_sum l).trans ((sum_image h).symm.trans_le (sum_le_sum_of_subset_of_nonneg (image_subset_iff.2 k) fun b hb _ => m b hb))
def TS {n} (A k : ℕ) (c : ℕ → Ix → ℝ) (x : Cf n) : ℝ :=
  ∑ I ∈ CH 40, ∑ j ∈ range (sn A k), sw A k j * dm j I.1 * (∑ i, pr j (sa A k) ‖x i‖ * YY I (nrm (x i)) - c j I) ^ 2
namespace AT
variable (T : AT) {s : ℕ}
def vf (s c j l : ℕ) : ℝ → ℝ := ∑ a ∈ range T.nr, T.co s c l j a • T.ef l a
def ff (L k : ℕ) : ℝ → ℝ := ∑ p ∈ range (T.npa L), T.fc L k p • pr (T.pj L p) (sa T.An (T.pk L p))
def gf (c L : ℕ) : ℝ → ℝ := ∑ k ∈ range T.nK, T.EE L (2 * T.nJ + k) c • T.ff L k
def bf (s c j l : ℕ) : ℝ → ℝ := ∑ m ∈ range T.Lu, (∑ L ∈ range T.NL, gau L m l • T.gf (s * T.nJ + j) L) * T.vf s (1 - c) j m
def wf (s l a : ℕ) : ℝ → ℝ := ∑ b ∈ range T.nr, T.hx s l a b • T.ef l b + ∑ c ∈ range 2, (1 - 2 * c : ℝ) • ∑ j ∈ range T.nJ, T.co s c l j a • T.bf s c j l
lemma vf_rp (s c j l) : Rp 50 0.25 (T.vf s c j l) fun g => T.vF s c j g l :=
  .of (T.vF_ s c j · l) (.ite (.sum fun a _ => (T.ef_rp l a).smul _) fun h => by simp [vf, T.co_, h])
lemma vf_rd (s c j l) : RD 0.1 (T.vf s c j l) := (T.vf_rp s c j l).rd
lemma vf_mu (s c d j k l) : mu (T.vf s c j l * T.vf s d k l) = T.vS s c d j k l := by
  simp only [T.vS_, T.vS1_, T.eS_, T.eS1_, T.pS_]
  --> ⊢ mu (T.vf s c j l * T.vf s d k l) = ∑ x ∈ range T.nr, T.co s c l j x * ∑ x_1 ∈ range T.nr, T.co s d l k x_1 * ∑ x_2 ∈ range T.npe, T.ex l x x_2 * ∑ x ∈ range T.npe, T.ex l x_1 x * rmom (2 + (T.en x_2 + T.en x)) (T.ea x_2 + T.ea x)
  exact (HM.lin _ fun a _ => HM.lin' _ fun b _ => HM.lin _ fun p hp => HM.lin' _ fun q hq => HM.pr _ _ (by linarith [(T.h_e p hp).2, (T.h_e q hq).2])).2
variable (c4 : C4)
include c4
lemma ff_rp {L} (h : L < T.NL) (k) : Rp 40 0 (T.ff L k) fun g => T.fF L g k := .of (T.fF_ L · k) (.sum fun p hp =>
  have e := T.h_p L h p hp
  (Rp.of (T.fP_ · _ _) (.pm (e.2.1.le.trans (c4.h_s _ T.h_dim.1 _ e.1).1) (sa_pos c4 T.h_dim.1 e.1))).smul _)
lemma bf_rp (s c j l) : Rp 90 0.25 (T.bf s c j l) fun g => ∑ m ∈ range T.Lu, if T.act (1 - c) m = 1 then
    (∑ L ∈ range T.NL, if (L + m + l) % 2 = 0 ∧ l ≤ L + m ∧ m ≤ L + l then ab g (gau L m l) * T.gF s j g L else 0) * T.vF s (1 - c) j g m else 0 :=
  .sum fun m _ => .ite (Rp.mono (Rp.mul (N := 40) (d := 0) (.sum fun L hL => .ite ((Rp.of (T.gF_ s j · L) (.sum fun k _ => (T.ff_rp c4 hL k).smul _)).smul _)
    fun h => by simp [gau, g0_zero _ _ _ h]) (T.vf_rp _ _ _ _))) fun h => by simp [vf, T.co_, h]
lemma wf_rp (s l a) : Rp 90 0.25 (T.wf s l a) fun g => T.wF s l g a :=
  .of (T.wF_ s l · a) (.add (.sum fun b _ => Rp.smul (T.ef_rp l b).mono _) (.sum fun c _ => by
    --> ⊢ Rp 90 0.25 ((1 - 2 * ↑c) • ∑ j ∈ range T.nJ, T.co s c l j a • T.bf s c j l) fun x => if T.act c l = 1 then ab x (1 - 2 * ↑c) * ∑ j ∈ range T.nJ, ab x (T.co s c l j a) * T.BF s c x j l else 0
    by_cases h : T.act c l = 1
    --> h : T.act c l = 1
    · simp only [T.BF_, if_pos h]; /-> ⊢ Rp 90 0.25 … fun x => ab x (1 - 2 * ↑c) * ∑ x_1 ∈ range T.nJ, ab x (T.co s c l x_1 a) * ∑ m ∈ range T.Lu, if T.act (1 - c) m = 1 then (∑ L ∈ range T.NL, if (L + m + l) % 2 = 0 ∧ l ≤ L + m ∧ m ≤ L + l then ab x (gau L m l) * T.gF s x_1 x L else 0) * T.vF s (1 - c) x_1 x m else 0 -/ exact (Rp.sum fun j _ => (T.bf_rp c4 s c j l).smul _).smul _
    --> h : ¬T.act c l = 1
    · simpa [T.co_, h] using Rp.zero))
theorem modes (D : Design 32) (hs : s < 2) {ψ : Space → ℂ} (hψ : KK ψ) :
    Rform (range (2 * T.nJ) ×ˢ univ) (CH T.NL ×ˢ range T.nK) (fun b => b.1 / T.nJ) (fun b => zon T.Lu (T.vf (b.1 / T.nJ) 0 (b.1 % T.nJ)) (D.p b.2))
      (fun b => zon T.Lu (T.vf (b.1 / T.nJ) 1 (b.1 % T.nJ)) (D.p b.2)) (fun k x => T.ff k.1.1 k.2 ‖x‖ * YY k.1 (nrm x)) (fun b => D.w b.2)
      (fun a b => D.w a.2 * D.w b.2 * KS T.NL (T.EE · a.1 b.1) (inner ℝ (D.p a.2) (D.p b.2))) (fun k b => D.w b.2 * T.EE k.1.1 (2 * T.nJ + k.2) b.1 * YY k.1 (D.p b.2)) s ψ =
    2 * ∑ i ∈ CH T.Lu, ∑ a ∈ range T.nr, rr (cf (T.ef i.1 a) i ψ) (cf (T.wf s i.1 a) i ψ) := by
  obtain ⟨-, -, d1, d2⟩ := T.h_dim; replace d1 := d1.trans d2
  --> d2 : T.NL ≤ 32;  d1 : T.Lu ≤ 32
  let m := fun j a c => zon T.Lu (T.vf s c j) (D.p a)
  have hm : ∀ j a c, KK (m j a c) := fun j a c => zon_kk (T.vf_rd _ _ _)
  let V := fun c j (i : Ix) => cf (T.vf s c j i.1) i ψ
  let Q := fun t j a => q1 t (m j a 0) (m j a 1) ψ
  let N := fun c j => ∑ l ∈ range T.Lu, T.vS s (1 - c) (1 - c) j j l * (2 * l + 1)
  have hV : ∀ j a c, ip (m j a c) ψ = ∑ i ∈ CH T.Lu, YY i (D.p a) * V c j i := fun j a c => ip_zon (T.vf_rd _ _ _) hψ
  have hQ := fun j a k b => q1_q1 (m j a) (m k b) (hm j a) (hm k b) (fun c d => KS T.Lu (T.vS s c d j k) (inner ℝ (D.p a) (D.p b))) fun c d => by
    --> j : ℕ;  a : Fin D.n;  k : ℕ;  b : Fin D.n;  c d : ℕ
    --> ⊢ ip (m j a c) (m k b d) = ↑(KS T.Lu (T.vS s c d j k) (inner ℝ (D.p a) (D.p b)))
    rw [zon_zon (T.vf_rd _ _ _) (T.vf_rd _ _ _) (D.p1 a) (D.p1 b)]; /-> ⊢ ↑(KS T.Lu (fun l => mu (T.vf s c j l * T.vf s d k l)) (inner ℝ (D.p a) (D.p b))) = … -/ simp only [vf_mu]
  --> hQ : ∀ (j : ℕ) (a : Fin D.n) (k : ℕ) (b : Fin D.n) (s_1 t : ℝ) (ψ : Space → ℂ), (ip (q1 s_1 (m j a 0) (m j a 1) ψ) (q1 t (m k b 0) (m k b 1) ψ)).re = ∑ c ∈ range 2, ∑ d ∈ range 2, s_1 ^ c * t ^ d * (KS T.Lu (T.vS s (1 - c) (1 - d) j k) (inner ℝ (D.p a) (D.p b)) * rr (ip (m j a c) ψ) (ip (m k b d) ψ))
  have P1 : ∀ j k, ∑ b, ∑ a, D.w a * D.w b * KS T.NL (T.EE · (s * T.nJ + j) (s * T.nJ + k)) (inner ℝ (D.p a) (D.p b)) * (ip (Q 1 j a) (Q (-1) k b)).re =
      ∑ c ∈ range 2, ∑ d ∈ range 2, ∑ i ∈ CH T.Lu, T.Mx s c d i.1 j k * rr (V c j i) (V d k i) := fun j k => by
    --> j k : ℕ
    --> ⊢ ∑ b, ∑ a, D.w a * D.w b * KS T.NL (fun x => T.EE x (s * T.nJ + j) (s * T.nJ + k)) (inner ℝ (D.p a) (D.p b)) * (ip (Q 1 j a) (Q (-1) k b)).re = ∑ c ∈ range 2, ∑ d ∈ range 2, ∑ i ∈ CH T.Lu, T.Mx s c d i.fst j k * rr (V c j i) (V d k i)
    simp only [Q, hQ, hV, mul_sum (s := range 2), sum_comm (s := (univ : Finset (Fin D.n))) (t := range 2), one_pow, one_mul]
    --> ⊢ ∑ x ∈ range 2, ∑ y ∈ range 2, ∑ x_1, ∑ x_2, D.w x_2 * D.w x_1 * KS T.NL … (inner ℝ (D.p x_2) (D.p x_1)) * ((-1) ^ y * (KS T.Lu (T.vS s (1 - x) (1 - y) j k) (inner ℝ (D.p x_2) (D.p x_1)) * rr (∑ i ∈ CH T.Lu, ↑(YY i (D.p x_2)) * V x j i) (∑ i ∈ CH T.Lu, ↑(YY i (D.p x_1)) * V y k i))) = …
    refine sum_congr rfl fun c _ => sum_congr rfl fun d hd => ?_
    --> c : ℕ;  x✝ : c ∈ range 2;  d : ℕ;  hd : d ∈ range 2
    --> ⊢ ∑ x, ∑ x_1, D.w x_1 * D.w x * KS T.NL … (inner ℝ (D.p x_1) (D.p x)) * ((-1) ^ d * (KS T.Lu (T.vS s (1 - c) (1 - d) j k) (inner ℝ (D.p x_1) (D.p x)) * rr (∑ i ∈ CH T.Lu, ↑(YY i (D.p x_1)) * V c j i) (∑ i ∈ CH T.Lu, ↑(YY i (D.p x)) * V d k i))) = …
    rw [show (-1 : ℝ) ^ d = 1 - 2 * d by rw [mem_range] at hd; /-> hd : d < 2 -/ interval_cases d <;> norm_num]
    --> ⊢ ∑ x, ∑ x_1, … * ((1 - 2 * ↑d) * …) = …
    simp only [mul_left_comm _ (1 - 2 * (d : ℝ)), ← mul_sum]; rw [D.dbl d2 d1, mul_sum]; /-> ⊢ ∑ i ∈ CH T.Lu, (1 - 2 * ↑d) * ((∑ m ∈ range T.Lu, (∑ l ∈ range T.NL, gau l m i.fst * T.EE l (s * T.nJ + j) (s * T.nJ + k)) * T.vS s (1 - c) (1 - d) j k m) * rr (V c j i) (V d k i)) = … -/ simp only [T.Mx_, T.EG_, mul_assoc]
  have P3 : ∀ j, ∑ b, D.w b * ((ip (Q 1 j b) (Q 1 j b)).re + (ip (Q (-1) j b) (Q (-1) j b)).re) = 2 * ∑ c ∈ range 2, ∑ i ∈ CH T.Lu, N c j * rr (V c j i) (V c j i) := fun j => by
    --> j : ℕ
    --> ⊢ ∑ b, D.w b * ((ip (Q 1 j b) (Q 1 j b)).re + (ip (Q (-1) j b) (Q (-1) j b)).re) = 2 * ∑ c ∈ range 2, ∑ i ∈ CH T.Lu, N c j * rr (V c j i) (V c j i)
    simp only [← mul_sum, ← D.pars d1]; simp only [Q, hQ, hV, sum2, KS_one _ _ (D.p1 _), mul_sum (s := (univ : Finset (Fin D.n))), ← sum_add_distrib, N]
    exact sum_congr rfl fun _ _ => by ring
  have P2 : ∀ j, ∑ b, ∑ k ∈ CH T.NL ×ˢ range T.nK, D.w b * T.EE k.1.1 (2 * T.nJ + k.2) (s * T.nJ + j) * YY k.1 (D.p b) *
      (ip (fun x => (T.ff k.1.1 k.2 ‖x‖ * YY k.1 (nrm x) : ℝ) * ψ x) (Q (-1) j b)).re = ∑ c ∈ range 2, ∑ i ∈ CH T.Lu, (1 - 2 * c : ℝ) * rr (V c j i) (cf (T.bf s c j i.1) i ψ) := by
    intro j
    --> j : ℕ
    let f := fun (k : Ix × ℕ) (x : Space) => T.ff k.1.1 k.2 ‖x‖ * YY k.1 (nrm x)
    let Z := fun (k : Ix × ℕ) b => D.w b * T.EE k.1.1 (2 * T.nJ + k.2) (s * T.nJ + j) * YY k.1 (D.p b)
    have hf : ∀ k ∈ CH T.NL ×ˢ range T.nK, Bd fun x => (f k x : ℂ) := fun k hk => by
      --> k : Ix × ℕ;  hk : k ∈ CH T.NL ×ˢ range T.nK  ⊢ Bd fun x => ↑(f k x)
      simp only [f, Complex.ofReal_mul]; /-> ⊢ Bd fun x => ↑(T.ff k.1.fst k.2 ‖x‖) * ↑(YY k.1 (nrm x)) -/ exact (RD.bd (T.ff_rp c4 (mem_CH.1 (mem_product.1 hk).1).1 _).rd).mul' (YY_Bd _)
    have e1 : ∀ c, ∀ i ∈ CH T.Lu, rad (T.bf s c j i.1) i = ∑ b, ∑ k ∈ CH T.NL ×ˢ range T.nK, ((Z k b * YY i (D.p b) : ℝ) : ℂ) • fun x => f k x * m j b (1 - c) x := fun c i hi => by
      --> c : ℕ;  i : Ix;  hi : i ∈ CH T.Lu
      --> ⊢ rad (T.bf s c j i.fst) i = ∑ b, ∑ k ∈ CH T.NL ×ˢ range T.nK, ↑(Z k b * YY i (D.p b)) • fun x => ↑(f k x) * m j b (1 - c) x
      ext x; simp only [Finset.sum_apply, Pi.smul_apply, smul_eq_mul, m, zon_apply (D.p1 _), rad, ← Complex.ofReal_mul, ← Complex.ofReal_sum, bf, Pi.mul_apply]; congr 1
      --> x : Space
      --> ⊢ (∑ x_1 ∈ range T.Lu, (∑ x_2 ∈ range T.NL, gau x_2 x_1 i.fst * T.gf (s * T.nJ + j) x_2 ‖x‖) * T.vf s (1 - c) j x_1 ‖x‖) * Yn i x = ∑ i_1, ∑ i_2 ∈ CH T.NL ×ˢ range T.nK, Z i_2 i_1 * YY i (D.p i_1) * (f i_2 x * ((√(4 * Real.pi))⁻¹ * KS T.Lu (fun x_1 => T.vf s (1 - c) j x_1 ‖x‖) (inner ℝ (D.p i_1) (nrm x))))
      rw [Yn, mul_left_comm, ← D.tri2 d2 d1 hi (nrm_norm x), mul_sum]; refine sum_congr rfl fun b _ => ?_
      --> b : Fin D.n;  x✝ : b ∈ univ
      --> ⊢ (√(4 * Real.pi))⁻¹ * (D.w b * (KS T.NL (fun x_1 => T.gf (s * T.nJ + j) x_1 ‖x‖) (inner ℝ (D.p b) (nrm x)) * KS T.Lu … (inner ℝ (D.p b) (nrm x)) * YY i (D.p b))) = ∑ i_1 ∈ CH T.NL ×ˢ range T.nK, Z i_1 b * YY i (D.p b) * (f i_1 x * ((√(4 * Real.pi))⁻¹ * KS T.Lu (fun x_1 => T.vf s (1 - c) j x_1 ‖x‖) (inner ℝ (D.p b) (nrm x))))
      rw [KS, ← addition' _ _ (D.p1 b) (nrm_norm x), sum_product]; simp only [gf, Finset.sum_apply, sum_mul, mul_sum, Pi.smul_apply, smul_eq_mul, Z, f]
      exact sum_congr rfl fun _ _ => sum_congr rfl fun _ _ => by ring
    have e2 : ∀ c, ∑ i ∈ CH T.Lu, rr (V c j i) (cf (T.bf s c j i.1) i ψ) = ∑ b, ∑ k ∈ CH T.NL ×ˢ range T.nK, Z k b * rr (ip (m j b c) ψ) (ip (fun x => f k x * m j b (1 - c) x) ψ) := fun c => by
      --> c : ℕ
      --> ⊢ ∑ i ∈ CH T.Lu, … = ∑ b, ∑ k ∈ CH T.NL ×ˢ range T.nK, Z k b * rr (ip (m j b c) ψ) (ip (fun x => ↑(f k x) * m j b (1 - c) x) ψ)
      simp only [hV, sum_rr, mul_sum, sum_comm (t := CH T.Lu)]; refine sum_congr rfl fun i hi => ?_
      --> i : Ix;  hi : i ∈ CH T.Lu
      --> ⊢ … = ∑ x, ∑ x_1 ∈ CH T.NL ×ˢ range T.nK, Z x_1 x * rr (↑(YY i (D.p x)) * V c j i) (ip (fun x_2 => ↑(f x_1 x_2) * m j x (1 - c) x_2) ψ)
      rw [cf, e1 c i hi, ip_sum_left (fun b _ => .sum fun k hk => ((hf k hk).mul (hm _ _ _)).smul _) hψ, rr_sum]; refine sum_congr rfl fun b _ => ?_
      --> b : Fin D.n;  x✝ : b ∈ univ
      --> ⊢ rr (V c j i) (ip (∑ i_1 ∈ CH T.NL ×ˢ range T.nK, ↑(Z i_1 b * YY i (D.p b)) • fun x => ↑(f i_1 x) * m j b (1 - c) x) ψ) = ∑ x ∈ CH T.NL ×ˢ range T.nK, Z x b * rr (↑(YY i (D.p b)) * V c j i) (ip (fun x_1 => ↑(f x x_1) * m j b (1 - c) x_1) ψ)
      rw [ip_sum_left (fun k hk => ((hf k hk).mul (hm _ _ _)).smul _) hψ]; /-> ⊢ rr (V c j i) (∑ i_1 ∈ CH T.NL ×ˢ range T.nK, ip (↑(Z i_1 b * YY i (D.p b)) • …) ψ) = … -/ simp only [rr_sum, ip_smul_left, Complex.conj_ofReal, rr_mul, mul_rr, mul_assoc]
    simp only [← mul_sum (s := CH T.Lu), e2, sum2]; simp only [mul_sum, ← sum_add_distrib]
    --> ⊢ … = ∑ x, ∑ x_1 ∈ CH T.NL ×ˢ range T.nK, ((1 - 2 * ↑0) * (Z x_1 x * rr (ip (m j x 0) ψ) (ip (fun x_2 => ↑(f x_1 x_2) * m j x (1 - 0) x_2) ψ)) + (1 - 2 * ↑1) * (Z x_1 x * rr (ip (m j x 1) ψ) (ip (fun x_2 => ↑(f x_1 x_2) * m j x (1 - 1) x_2) ψ)))
    refine sum_congr rfl fun b _ => sum_congr rfl fun k hk => ?_
    --> b : Fin D.n;  x✝ : b ∈ univ;  k : Ix × ℕ;  hk : k ∈ CH T.NL ×ˢ range T.nK
    --> ⊢ … = (1 - 2 * ↑0) * (Z k b * rr (ip (m j b 0) ψ) (ip (fun x => ↑(f k x) * m j b (1 - 0) x) ψ)) + (1 - 2 * ↑1) * (Z k b * rr (ip (m j b 1) ψ) (ip (fun x => ↑(f k x) * m j b (1 - 1) x) ψ))
    have e3 : ∀ a, ip (fun x => f k x * ψ x) a = conj (ip (fun x => f k x * a x) ψ) := fun a => by rw [ip_conj]; unfold ip; congr 1; ext x; simp; /-> a : Space → ℂ;  x : Space  ⊢ ↑(f k x) * (starRingEnd ℂ) (ψ x) * a x = (starRingEnd ℂ) (ψ x) * (↑(f k x) * a x) -/ ring
    show Z k b * (ip (fun x => f k x * ψ x) (q1 _ _ _ _)).re = _
    --> ⊢ Z k b * (ip (fun x => ↑(f k x) * ψ x) (q1 (-1) (m j b 0) (m j b 1) ψ)).re = …
    rw [ip_q1 ((hf k hk).mul hψ) (hm _ _ _) (hm _ _ _), e3, e3]; simp [rr]; ring
  have P4 : ∀ i : Ix, ∑ a ∈ range T.nr, rr (cf (T.ef i.1 a) i ψ) (cf (T.wf s i.1 a) i ψ) = ∑ c ∈ range 2, ∑ j ∈ range T.nJ,
      (∑ d ∈ range 2, ∑ k ∈ range T.nJ, T.Mx s c d i.1 j k * rr (V c j i) (V d k i) - N c j * rr (V c j i) (V c j i)) +
      ∑ c ∈ range 2, ∑ j ∈ range T.nJ, (1 - 2 * c : ℝ) * rr (V c j i) (cf (T.bf s c j i.1) i ψ) := by
    intro i
    --> i : Ix
    have b1 := fun c a => Rp.sum (n := T.nJ) fun j _ => (T.bf_rp c4 s c j i.1).smul (T.co s c i.1 j a)
    --> b1 : ∀ (c a : ℕ), Rp 90 0.25 (∑ i_1 ∈ range T.nJ, T.co s c i.fst i_1 a • T.bf s c i_1 i.fst) fun g => ∑ i_1 ∈ range T.nJ, ab g (T.co s c i.fst i_1 a) * ∑ m ∈ range T.Lu, if T.act (1 - c) m = 1 then (∑ L ∈ range T.NL, if (L + m + i.fst) % 2 = 0 ∧ i.fst ≤ L + m ∧ m ≤ L + i.fst then ab g (gau L m i.fst) * T.gF s i_1 g L else 0) * T.vF s (1 - c) i_1 g m else 0
    have e1 := cf_lin (i := i) (n := T.nr) (f := T.ef i.1) (fun a _ => (T.ef_rp i.1 a).rd) hψ
    --> e1 : ∀ (c : ℕ → ℝ), cf (∑ a ∈ range T.nr, c a • T.ef i.fst a) i ψ = LF T.nr (fun a => cf (T.ef i.fst a) i ψ) c
    rw [sum_congr rfl fun a _ => by rw [wf, cf_add (Rp.sum fun b _ => (T.ef_rp i.1 b).smul _).rd (Rp.sum fun c _ => (b1 c a).smul _).rd hψ, e1, cf_lin (fun c _ => (b1 c a).rd) hψ, rr_add], sum_add_distrib]
    --> ⊢ ∑ x ∈ range T.nr, rr (cf (T.ef i.fst x) i ψ) (LF T.nr (fun a => cf (T.ef i.fst a) i ψ) (T.hx s i.fst x)) + ∑ x ∈ range T.nr, rr (cf (T.ef i.fst x) i ψ) (LF 2 (fun a => cf (∑ i_1 ∈ range T.nJ, T.co s a i.fst i_1 x • T.bf s a i_1 i.fst) i ψ) fun i => 1 - 2 * ↑i) = …
    simp only [V, vf, e1]; congr 1
    --> ⊢ … = ∑ x ∈ range 2, ∑ x_1 ∈ range T.nJ, (∑ x_2 ∈ range 2, ∑ x_3 ∈ range T.nJ, T.Mx s x x_2 i.fst x_1 x_3 * rr (LF T.nr (fun a => cf (T.ef i.fst a) i ψ) (T.co s x i.fst x_1)) (LF T.nr (fun a => cf (T.ef i.fst a) i ψ) (T.co s x_2 i.fst x_3)) - N x x_1 * rr (LF T.nr (fun a => cf (T.ef i.fst a) i ψ) (T.co s x i.fst x_1)) (LF T.nr (fun a => cf (T.ef i.fst a) i ψ) (T.co s x i.fst x_1)))
    · rw [← QF_LF]; simp only [← QF_one, ← QF_mul, ← QF_sum, ← QF_sub]; refine QF_congr fun a _ b _ => ?_
      --> a : ℕ;  x✝¹ : a < T.nr;  b : ℕ;  x✝ : b < T.nr
      --> ⊢ T.hx s i.fst a b = ∑ a_1 ∈ range 2, ∑ a_2 ∈ range T.nJ, (∑ a_3 ∈ range 2, ∑ a_4 ∈ range T.nJ, T.Mx s a_1 a_3 i.fst a_2 a_4 * (T.co s a_1 i.fst a_2 a * T.co s a_3 i.fst a_4 b) - N a_1 a_2 * (T.co s a_1 i.fst a_2 a * T.co s a_1 i.fst a_2 b))
      rw [T.hx_]; refine sum_congr rfl fun c _ => sum_congr rfl fun j _ => ?_
      --> c : ℕ;  x✝¹ : c ∈ range 2;  j : ℕ;  x✝ : j ∈ range T.nJ
      --> ⊢ T.co s c i.fst j a * T.tc s c i.fst j b = ∑ a_1 ∈ range 2, ∑ a_2 ∈ range T.nJ, T.Mx s c a_1 i.fst j a_2 * (T.co s c i.fst j a * T.co s a_1 i.fst a_2 b) - N c j * (T.co s c i.fst j a * T.co s c i.fst j b)
      rw [T.tc_, mul_sub, mul_left_comm]; /-> ⊢ T.co s c i.fst j a * ∑ d ∈ range 2, ∑ k ∈ range T.nJ, T.Mx s c d i.fst j k * T.co s d i.fst k b - (∑ m ∈ range T.Lu, T.vS s (1 - c) (1 - c) j j m * (2 * ↑m + 1)) * … = ∑ a_1 ∈ range 2, ∑ a_2 ∈ range T.nJ, T.Mx s c a_1 i.fst j a_2 * (T.co s c i.fst j a * T.co s a_1 i.fst a_2 b) - N c j * (T.co s c i.fst j a * T.co s c i.fst j b) -/ simp only [mul_sum, mul_left_comm (T.co s c i.1 j a), N]
    --> ⊢ … = ∑ x ∈ range 2, ∑ x_1 ∈ range T.nJ, (1 - 2 * ↑x) * rr (LF T.nr (fun a => cf (T.ef i.fst a) i ψ) (T.co s x i.fst x_1)) (cf (T.bf s x x_1 i.fst) i ψ)
    simp only [cf_lin (fun j _ => (T.bf_rp c4 s _ j i.1).rd) hψ, LF, rr_sum, rr_mul, sum_rr, mul_rr]; simp only [mul_sum]
    --> ⊢ ∑ x ∈ range T.nr, ∑ x_1 ∈ range 2, ∑ i_1 ∈ range T.nJ, (1 - 2 * ↑x_1) * (T.co s x_1 i.fst i_1 x * rr (cf (T.ef i.fst x) i ψ) (cf (T.bf s x_1 i_1 i.fst) i ψ)) = ∑ x ∈ range 2, ∑ x_1 ∈ range T.nJ, ∑ i_1 ∈ range T.nr, (1 - 2 * ↑x) * (T.co s x i.fst x_1 i_1 * rr (cf (T.ef i.fst i_1) i ψ) (cf (T.bf s x x_1 i.fst) i ψ))
    rw [sum_comm]; /-> ⊢ ∑ y ∈ range 2, ∑ x ∈ range T.nr, ∑ i_1 ∈ range T.nJ, (1 - 2 * ↑y) * (T.co s y i.fst i_1 x * rr (cf (T.ef i.fst x) i ψ) (cf (T.bf s y i_1 i.fst) i ψ)) = … -/ exact sum_congr rfl fun _ _ => sum_comm
  have e : ∀ j ∈ range T.nJ, (s * T.nJ + j) / T.nJ = s ∧ (s * T.nJ + j) % T.nJ = j := fun j hj => by
    --> j : ℕ;  hj : j ∈ range T.nJ  ⊢ (s * T.nJ + j) / T.nJ = s ∧ (s * T.nJ + j) % T.nJ = j
    rw [mem_range] at hj; /-> hj : j < T.nJ -/ exact (Nat.div_mod_unique (by omega)).2 ⟨by ring, hj⟩
  simp only [Rform, sum_product (s := range (2 * T.nJ)), mul_assoc (kd _ _), fun c (f : Fin D.n → ℝ) => (mul_sum univ f (kd s c)).symm, sum_spin hs]
  simp +contextual only [fun j h => (e j h).1, fun j h => (e j h).2]
  simp only [Q, m] at P1 P2 P3
  --> P1 : ∀ (j k : ℕ), ∑ x, ∑ x_1, D.w x_1 * D.w x * KS T.NL … (inner ℝ (D.p x_1) (D.p x)) * (ip (q1 1 (zon T.Lu (T.vf s 0 j) (D.p x_1)) (zon T.Lu (T.vf s 1 j) (D.p x_1)) ψ) (q1 (-1) (zon T.Lu (T.vf s 0 k) (D.p x)) (zon T.Lu (T.vf s 1 k) (D.p x)) ψ)).re = …
  --> P2 : ∀ (j : ℕ), ∑ x, ∑ x_1 ∈ CH T.NL ×ˢ range T.nK, D.w x * T.EE x_1.1.fst (2 * T.nJ + x_1.2) (s * T.nJ + j) * YY x_1.1 (D.p x) * (ip (fun x => ↑(T.ff x_1.1.fst x_1.2 ‖x‖ * YY x_1.1 (nrm x)) * ψ x) (q1 (-1) (zon T.Lu (T.vf s 0 j) (D.p x)) (zon T.Lu (T.vf s 1 j) (D.p x)) ψ)).re = …
  --> P3 : ∀ (j : ℕ), ∑ x, D.w x * ((ip (q1 1 (zon T.Lu (T.vf s 0 j) (D.p x)) (zon T.Lu (T.vf s 1 j) (D.p x)) ψ) (q1 1 (zon T.Lu (T.vf s 0 j) (D.p x)) (zon T.Lu (T.vf s 1 j) (D.p x)) ψ)).re + (ip (q1 (-1) (zon T.Lu (T.vf s 0 j) (D.p x)) (zon T.Lu (T.vf s 1 j) (D.p x)) ψ) (q1 (-1) (zon T.Lu (T.vf s 0 j) (D.p x)) (zon T.Lu (T.vf s 1 j) (D.p x)) ψ)).re) = …
  --> ⊢ (long)
  simp only [sum_sub_distrib, ← mul_sum (a := (2 : ℝ)), sum_add_distrib, sum_comm (s := (univ : Finset (Fin D.n))) (t := range T.nJ), P1, P2, P3, P4, sum2, sum_comm (s := CH T.Lu) (t := range T.nJ)]
  have : ∀ c d, ∑ k ∈ range T.nJ, ∑ j ∈ range T.nJ, ∑ i ∈ CH T.Lu, T.Mx s c d i.1 j k * rr (V c j i) (V d k i) = _ := fun c d => sum_comm
  --> this : ∀ (c d : ℕ), ∑ k ∈ range T.nJ, ∑ j ∈ range T.nJ, ∑ i ∈ CH T.Lu, T.Mx s c d i.fst j k * rr (V c j i) (V d k i) = ∑ y ∈ range T.nJ, ∑ x ∈ range T.nJ, ∑ i ∈ CH T.Lu, T.Mx s c d i.fst y x * rr (V c y i) (V d x i)
  --> ⊢ (long)
  linarith [this 0 0, this 0 1, this 1 0, this 1 1]
lemma main (q : Grid) (n : ℕ) (X : Space) (c : ℕ → ℕ → Ix → ℝ) : ∃ P R, Low n P R ∧ (∀ x, P x ≤ 0.9999999 * ∑ k ∈ range 22, TS T.An k (c k) fun i => x i - X) ∧
    ∀ s < 2, ∀ φ : Sf, ∃ e, HI (T.dens φ) e ∧ ∑ i ∈ CH 6, QF (nl T.An i.1) (fun a => cf (lkf T.An i.1 a) i φ) (RL T.An s i.1) ≤ e + R s fun x => φ (x - X) := by
  obtain ⟨D⟩ := design 32
  --> D : Design 32
  obtain ⟨d0, d1, d2, d3⟩ := T.h_dim
  --> d0 : T.An < 3;  d1 : 6 ≤ T.Lu;  d2 : T.Lu ≤ T.NL;  d3 : T.NL ≤ 32
  let S := fun L p => √(sw T.An (T.pk L p) (T.pj L p) * dm (T.pj L p) L)
  refine ⟨_, _, low_boson (range (2 * T.nJ) ×ˢ univ) (CH T.NL ×ˢ range T.nK) (fun b => b.1 / T.nJ) (fun b x => zon T.Lu (T.vf (b.1 / T.nJ) 0 (b.1 % T.nJ)) (D.p b.2) (x - X))
      (fun b x => zon T.Lu (T.vf (b.1 / T.nJ) 1 (b.1 % T.nJ)) (D.p b.2) (x - X)) (fun k x => if k ∈ CH T.NL ×ˢ range T.nK then T.ff k.1.1 k.2 ‖x - X‖ * YY k.1 (nrm (x - X)) else 0) (fun b => D.w b.2)
      (fun a b => D.w a.2 * D.w b.2 * KS T.NL (T.EE · a.1 b.1) (inner ℝ (D.p a.2) (D.p b.2))) (fun k b => D.w b.2 * T.EE k.1.1 (2 * T.nJ + k.2) b.1 * YY k.1 (D.p b.2))
      (fun k => ∑ p ∈ range (T.npa k.1.1), T.fc k.1.1 k.2 p * c (T.pk k.1.1 p) (T.pj k.1.1 p) k.1)
      (fun b => zon_kks (T.vf_rd _ _ _) X) (fun b => zon_kks (T.vf_rd _ _ _) X) (fun k => ?_) (fun b => D.w0 _) (D.hE d3 _ _ _ T.h_E), fun x => ?_, fun s hs φ => ⟨_, T.hi_aa c4 φ, ?_⟩⟩
  --> k : Ix × ℕ
  --> ⊢ Bd fun x => ↑(if k ∈ CH T.NL ×ˢ range T.nK then T.ff k.1.fst k.2 ‖x - X‖ * YY k.1 (nrm (x - X)) else 0)
  · split_ifs with hk
    --> hk : k ∈ CH T.NL ×ˢ range T.nK  ⊢ Bd fun x => ↑(T.ff k.1.fst k.2 ‖x - X‖ * YY k.1 (nrm (x - X)))
    · simp only [Complex.ofReal_mul]; /-> ⊢ Bd fun x => ↑(T.ff k.1.fst k.2 ‖x - X‖) * ↑(YY k.1 (nrm (x - X))) -/ exact ((RD.bd (T.ff_rp c4 (mem_CH.1 (mem_product.1 hk).1).1 _).rd).mul' (YY_Bd _)).shift X
    --> hk : k ∉ CH T.NL ×ˢ range T.nK  ⊢ Bd fun x => ↑0
    · exact .const _
  --> x : Cf n
  --> ⊢ ∑ k ∈ CH T.NL ×ˢ range T.nK, ((∑ i, if k ∈ CH T.NL ×ˢ range T.nK then T.ff k.1.fst k.2 ‖x i - X‖ * YY k.1 (nrm (x i - X)) else 0) - ∑ p ∈ range (T.npa k.1.fst), T.fc k.1.fst k.2 p * c (T.pk k.1.fst p) (T.pj k.1.fst p) k.1) ^ 2 ≤ …
  · simp +contextual only [if_true]
    --> ⊢ ∑ x_1 ∈ CH T.NL ×ˢ range T.nK, (∑ x_2, T.ff x_1.1.fst x_1.2 ‖x x_2 - X‖ * YY x_1.1 (nrm (x x_2 - X)) - ∑ p ∈ range (T.npa x_1.1.fst), T.fc x_1.1.fst x_1.2 p * c (T.pk x_1.1.fst p) (T.pj x_1.1.fst p) x_1.1) ^ 2 ≤ …
    simp only [TS]; rw [sum_comm (t := CH 40), mul_sum, sum_product]
    have pos := fun k (hk : k ∈ range 22) j L (y : ℝ) => mul_nonneg (mul_nonneg (sw_nonneg c4 d0 (mem_range.1 hk) j) (dm_nonneg j L)) (sq_nonneg y)
    --> pos : ∀ k ∈ range 22, ∀ (j L : ℕ) (y : ℝ), 0 ≤ sw T.An k j * dm j L * y ^ 2  ⊢ (long)
    refine le_trans (sum_le_sum fun I hI => ?_) (sum_le_sum_of_subset_of_nonneg (CH_mono (by omega)) fun I _ _ => mul_nonneg (by norm_num) (sum_nonneg fun k hk => sum_nonneg fun j _ => pos k hk _ _ _))
    --> I : Ix;  hI : I ∈ CH T.NL
    --> ⊢ ∑ y ∈ range T.nK, (∑ x_1, T.ff (I, y).1.fst (I, y).2 ‖x x_1 - X‖ * YY (I, y).1 (nrm (x x_1 - X)) - ∑ p ∈ range (T.npa (I, y).1.fst), T.fc (I, y).1.fst (I, y).2 p * c (T.pk (I, y).1.fst p) (T.pj (I, y).1.fst p) (I, y).1) ^ 2 ≤ 0.9999999 * ∑ x_1 ∈ range 22, ∑ x_2 ∈ range (sn T.An x_1), sw T.An x_1 x_2 * dm x_2 I.fst * (∑ x_3, pr x_2 (sa T.An x_1) ‖x x_3 - X‖ * YY I (nrm (x x_3 - X)) - c x_1 x_2 I) ^ 2
    have hL := (mem_CH.1 hI).1; have hp := fun p (hp : p ∈ range _) => T.h_p _ hL p (mem_range.1 hp)
    --> hL : I.fst < T.NL
    --> hp : ∀ p ∈ range (T.npa I.fst), T.pk I.fst p < 22 ∧ T.pj I.fst p < sn T.An (T.pk I.fst p) ∧ T.pinv I.fst (T.pk I.fst p) (T.pj I.fst p) = p
    refine le_of_eq_of_le (sum_congr rfl fun k _ => ?_) ((cc_le (T.h_cc _ hL) fun p => S I.1 p * (∑ i, pr (T.pj I.1 p) (sa T.An (T.pk I.1 p)) ‖x i - X‖ * YY I (nrm (x i - X)) - c (T.pk I.1 p) (T.pj I.1 p) I)).trans ?_)
    --> k : ℕ;  x✝ : k ∈ range T.nK
    --> ⊢ (∑ x_1, T.ff (I, k).1.fst (I, k).2 ‖x x_1 - X‖ * YY (I, k).1 (nrm (x x_1 - X)) - ∑ p ∈ range (T.npa (I, k).1.fst), T.fc (I, k).1.fst (I, k).2 p * c (T.pk (I, k).1.fst p) (T.pj (I, k).1.fst p) (I, k).1) ^ 2 = (∑ p ∈ range (T.npa I.fst), T.cc I.fst k p * (S I.fst p * (∑ i, pr (T.pj I.fst p) (sa T.An (T.pk I.fst p)) ‖x i - X‖ * YY I (nrm (x i - X)) - c (T.pk I.fst p) (T.pj I.fst p) I))) ^ 2
    · simp only [ff, Finset.sum_apply, sum_mul, Pi.smul_apply, smul_eq_mul, T.fc_, mul_sub, sum_sub_distrib, mul_sum, mul_assoc, S]; rw [sum_comm]
    --> ⊢ 0.9999999 * ∑ p ∈ range (T.npa I.fst), (S I.fst p * (∑ i, pr (T.pj I.fst p) (sa T.An (T.pk I.fst p)) ‖x i - X‖ * YY I (nrm (x i - X)) - c (T.pk I.fst p) (T.pj I.fst p) I)) ^ 2 ≤ …
    refine mul_le_mul_of_nonneg_left ?_ (by norm_num); rw [sum_sigma' (range 22)]
    --> ⊢ … ≤ ∑ x_1 ∈ (range 22).sigma fun x => range (sn T.An x), sw T.An x_1.fst x_1.snd * dm x_1.snd I.fst * (∑ x_2, pr x_1.snd (sa T.An x_1.fst) ‖x x_2 - X‖ * YY I (nrm (x x_2 - X)) - c x_1.fst x_1.snd I) ^ 2
    refine sum_le_inj (fun p => ⟨T.pk I.1 p, T.pj I.1 p⟩) (fun a ha b hb h => ?_) (fun p h => by simpa using ⟨(hp p h).1, (hp p h).2.1⟩) (fun p h => ?_) fun k hk => pos _ (mem_sigma.1 hk).1 _ _ _
    --> a : ℕ;  ha : a ∈ range (T.npa I.fst);  b : ℕ;  hb : b ∈ range (T.npa I.fst)
    --> h : ⟨T.pk I.fst a, T.pj I.fst a⟩ = ⟨T.pk I.fst b, T.pj I.fst b⟩  ⊢ a = b
    · exact (hp a ha).2.2.symm.trans ((congrArg (fun k : Σ _ : ℕ, ℕ => T.pinv I.1 k.1 k.2) h).trans (hp b hb).2.2)
    --> p : ℕ;  h : p ∈ range (T.npa I.fst)
    --> ⊢ … ≤ sw T.An ⟨T.pk I.fst p, T.pj I.fst p⟩.fst ⟨T.pk I.fst p, T.pj I.fst p⟩.snd * dm ⟨T.pk I.fst p, T.pj I.fst p⟩.snd I.fst * (∑ x_1, pr ⟨T.pk I.fst p, T.pj I.fst p⟩.snd (sa T.An ⟨T.pk I.fst p, T.pj I.fst p⟩.fst) ‖x x_1 - X‖ * YY I (nrm (x x_1 - X)) - c ⟨T.pk I.fst p, T.pj I.fst p⟩.fst ⟨T.pk I.fst p, T.pj I.fst p⟩.snd I) ^ 2
    rw [mul_pow, Real.sq_sqrt (mul_nonneg (sw_nonneg c4 d0 (hp p h).1 _) (dm_nonneg _ _))]
  --> s : ℕ;  hs : s < 2;  φ : Sf  ⊢ (long)
  have k := T.radial c4 q hs (T.wf s) (fun l _ => T.wf_rp c4 s l) φ
  --> k : ∑ i ∈ CH T.Lu, QF (nl T.An i.fst) (fun a => cf (lkf T.An i.fst a) i ⇑φ) (RL T.An s i.fst) ≤ (T.aa φ φ).re - T.pjs φ + 2 * ∑ i ∈ CH T.Lu, ∑ a ∈ range T.nr, rr (cf (T.ef i.fst a) i ⇑φ) (cf (T.wf s i.fst a) i ⇑φ)
  --> ⊢ (long)
  rw [← T.modes c4 D hs φ.kk, ← Rform_shift (X := X), ← sum_subset (CH_mono d1) fun i hi h => by
    --> i : Ix;  hi : i ∈ CH T.Lu;  h : i ∉ CH 6
    --> ⊢ QF (nl T.An i.fst) (fun a => cf (lkf T.An i.fst a) i ⇑φ) (RL T.An s i.fst) = 0
    rw [mem_CH] at hi h; rw [(T.h_u _ hi.1).2.1.resolve_left (by omega)]; rfl] at k
  refine k.trans_eq (congrArg _ ?_); simp +contextual only [Rform, if_true]
end AT
end Sol
end
end

/-! ## Smo -/
section
set_option maxRecDepth 10000 in
set_option maxHeartbeats 4000000 in
set_option genInjectivity false in
set_option genSizeOfSpec false in
structure Sol.MO where
  «X0» : ℝ
  «vc» : ℝ
  «wp» («r» : ℕ) : ℝ
  «wc» : ℝ
  «fd» («f» : ℕ) («j» : ℕ) («r» : ℕ) : ℝ
  «os» («a» : ℕ) («r» : ℕ) : ℝ
  «ka» («r» : … (the rest restates the numerics in Lean)
end

/-! ## Bx -/
section
noncomputable section
namespace Sol
open Finset Numerics

def Af (t F : ℕ → ℝ) (v : ℝ) : Prop := |v - F 0 - (F 1 * t 0 + F 2 * t 1 + F 3 * t 2)| ≤ F 4 ∧ |v - F 0| ≤ F 5
lemma ab_add {a b c d x : ℝ} (h : |a| ≤ c) (k : |b| ≤ d) (e : x = a + b) : |x| ≤ c + d := e ▸ (abs_add_le _ _).trans (add_le_add h k)
lemma ab_mul {a b c d : ℝ} (h : |a| ≤ c) (k : |b| ≤ d) : |a * b| ≤ c * d := norm_mul_le_of_le (α := ℝ) h k
section
variable {t F G : ℕ → ℝ} {u v : ℝ} {k : ℕ}
lemma Af.of (e : ∀ r, G r = F r) (h : Af t F v) : Af t G v := by rwa [funext e]
lemma Af.eq (h : Af t F v) (e : v = u) : Af t F u := e ▸ h
lemma Af.add (h : Af t F u) (k : Af t G v) : Af t (fun r => F r + G r) (u + v) := ⟨ab_add h.1 k.1 (by ring), ab_add h.2 k.2 (by ring)⟩
lemma Af.sum {n} {F : ℕ → ℕ → ℝ} {v : ℕ → ℝ} (h : ∀ i < n, Af t (F i) (v i)) : Af t (fun r => ∑ i ∈ range n, F i r) (∑ i ∈ range n, v i) := by
  induction n with
  --> h : ∀ i < 0, Af t (F i) (v i)  ⊢ Af t (fun r => ∑ i ∈ range 0, F i r) (∑ i ∈ range 0, v i)
  | zero => simp [Af]
  --> ih : (∀ i < n, Af t (F i) (v i)) → Af t (fun r => ∑ i ∈ range n, F i r) (∑ i ∈ range n, v i)
  --> h : ∀ i < n + 1, Af t (F i) (v i)
  --> ⊢ Af t (fun r => ∑ i ∈ range (n + 1), F i r) (∑ i ∈ range (n + 1), v i)
  | succ n ih => simp only [sum_range_succ]; /-> ⊢ Af t (fun r => ∑ i ∈ range n, F i r + F n r) (∑ i ∈ range n, v i + v n) -/ exact (ih fun i hi => h i (by omega)).add (h n (by omega))
lemma Af.smul (h : Af t F u) (c : ℝ) : Af t (fun r => asm r c * F r) (c * u) :=
  ⟨le_of_eq_of_le (congrArg _ (by simp [asm]; ring)) (ab_mul (le_refl |c|) h.1), le_of_eq_of_le (congrArg _ (by simp [asm]; ring)) (ab_mul (le_refl |c|) h.2)⟩
lemma Af.mul0 (h : Af t F u) (k : Af t G v) {a b} (ha : |u - F 0| ≤ a) (hb : |v - G 0| ≤ b) : Af t (fun r => amul r (F 0) (F r) a (G 0) (G r) b) (u * v) :=
  ⟨ab_add (ab_add (ab_mul (le_refl |F 0|) k.1) (ab_mul (le_refl |G 0|) h.1) rfl) (ab_mul ha hb) (by simp [amul]; /-> ⊢ u * v - F 0 * G 0 - ((F 0 * G 1 + G 0 * F 1) * t 0 + (F 0 * G 2 + G 0 * F 2) * t 1 + (F 0 * G 3 + G 0 * F 3) * t 2) = F 0 * (v - G 0 - (G 1 * t 0 + G 2 * t 1 + G 3 * t 2)) + G 0 * (u - F 0 - (F 1 * t 0 + F 2 * t 1 + F 3 * t 2)) + (u - F 0) * (v - G 0) -/ ring),
   ab_add (ab_add (ab_mul (le_refl |F 0|) k.2) (ab_mul (le_refl |G 0|) h.2) rfl) (ab_mul ha hb) (by simp [amul]; /-> ⊢ u * v - F 0 * G 0 = F 0 * (v - G 0) + G 0 * (u - F 0) + (u - F 0) * (v - G 0) -/ ring)⟩
lemma Af.mul5 (h : Af t F u) (k : Af t G v) : Af t (fun r => amul r (F 0) (F r) (F 5) (G 0) (G r) (G 5)) (u * v) := h.mul0 k h.2 k.2
variable (ht : ∀ k, |t k| ≤ 1)
include ht
lemma Af.rad (h : Af t F u) : |u - F 0| ≤ arad (F 1) (F 2) (F 3) (F 4) := by
  have := fun a k => (ab_mul (le_refl |a|) (ht k)).trans_eq (mul_one _)
  --> this : ∀ (a : ℝ) (k : ℕ), |a * t k| ≤ |a|
  exact ab_add (ab_add (ab_add (this _ 0) (this _ 1) rfl) (this _ 2) rfl) h.1 (by ring)
lemma Af.pos (h : Af t F u) (k : 0 < F 0 - arad (F 1) (F 2) (F 3) (F 4)) : 0 < u := by linarith [(abs_le.1 (h.rad ht)).1]
lemma Af.mul (h : Af t F u) (k : Af t G v) : Af t (fun r => amul r (F 0) (F r) (arad (F 1) (F 2) (F 3) (F 4)) (G 0) (G r) (arad (G 1) (G 2) (G 3) (G 4))) (u * v) := h.mul0 k (h.rad ht) (k.rad ht)
lemma Af.inv (h : Af t F u) (k : 0 < F 0 - arad (F 1) (F 2) (F 3) (F 4)) : Af t (fun r => ainv r (F 0) (F r) (arad (F 1) (F 2) (F 3) (F 4))) u⁻¹ := by
  have u0 := h.pos ht k; have r := h.rad ht; generalize arad _ _ _ _ = c at *
  --> u0 : 0 < u;  c : ℝ;  k : 0 < F 0 - c;  r : |u - F 0| ≤ c  ⊢ Af t (fun r => ainv r (F 0) (F r) c) u⁻¹
  have F0 : 0 < F 0 := by linarith [abs_nonneg (u - F 0)]
  have a : |-(1 / F 0 ^ 2)| ≤ 1 / F 0 ^ 2 := by simp
  have b : |(u - F 0) ^ 2 / (F 0 ^ 2 * u)| ≤ c ^ 2 / (F 0 ^ 2 * (F 0 - c)) := by rw [abs_of_nonneg (by positivity), ← sq_abs]; gcongr; /-> ⊢ F 0 - c ≤ u -/ linarith [(abs_le.1 r).1]
  exact ⟨ab_add (ab_mul a h.1) b (by simp [ainv]; field_simp; ring), ab_add (ab_mul a h.2) b (by simp [ainv]; field_simp; /-> ⊢ F 0 * (F 0 - u) = (u - F 0) * (-u + (u - F 0)) -/ ring)⟩
lemma Af.lin (hk : k < 3) {d h e} (H : |v - d - h * t k| ≤ e) : Af t (alin k d h e) v :=
  ⟨by interval_cases k <;> simpa [alin, delta] using H, ab_add ((ab_mul (le_refl |h|) (ht k)).trans_eq (mul_one _)) H (by simp [alin])⟩
lemma Af.pg (hk : k < 3) (d h) {a n} (ha : 0 ≤ a) (hn : n ≤ 2) : Af t (apg k d h a n) (pr n a (d + h * t k)) := by
  have t2 : |t k ^ 2| ≤ 1 := by simpa using ht k
  refine Af.mul5 (F := apw k d h n) (G := aga k d h a) (.lin ht hk ?_) ((Af.smul (u := Real.exp (-2 * a * d * h * t k + -(a * h ^ 2) * t k ^ 2)) (.lin ht hk ?_) _).eq (by rw [← Real.exp_add]; congr 1; /-> ⊢ -a * d ^ 2 + (-2 * a * d * h * t k + -(a * h ^ 2) * t k ^ 2) = -a * (d + h * t k) ^ 2 -/ ring))
  --> ⊢ |(d + h * t k) ^ n - d ^ n - ↑n * d ^ (n - 1) * h * t k| ≤ delta n 2 * h ^ 2
  · interval_cases n <;> simp [delta]; /-> hn : 2 ≤ 2  ⊢ |(d + h * t k) ^ 2 - d ^ 2 - 2 * d * h * t k| ≤ h ^ 2 -/ exact le_of_eq_of_le (congrArg _ (by ring)) ((ab_mul (abs_sq h).le t2).trans_eq (mul_one _))
  --> ⊢ |Real.exp (-2 * a * d * h * t k + -(a * h ^ 2) * t k ^ 2) - 1 - -2 * a * d * h * t k| ≤ Real.exp (|-2 * a * d * h| + a * h ^ 2) - 1 - |-2 * a * d * h|
  generalize -2 * a * d * h = s
  --> s : ℝ
  --> ⊢ |Real.exp (s * t k + -(a * h ^ 2) * t k ^ 2) - 1 - s * t k| ≤ Real.exp (|s| + a * h ^ 2) - 1 - |s|
  have b := (ab_mul (by simp [abs_of_nonneg ha] : |-(a * h ^ 2)| ≤ a * h ^ 2) t2).trans_eq (mul_one _)
  --> b : |-(a * h ^ 2) * t k ^ 2| ≤ a * h ^ 2
  have key : ∀ u U : ℝ, |u| ≤ U → |Real.exp u - 1 - u| ≤ Real.exp U - 1 - U := fun u U h => by
    --> b : |-(a * h✝ ^ 2) * t k ^ 2| ≤ a * h✝ ^ 2;  u U : ℝ;  h : |u| ≤ U
    --> ⊢ |Real.exp u - 1 - u| ≤ Real.exp U - 1 - U
    rw [abs_of_nonneg (by linarith [Real.add_one_le_exp u])]
    --> ⊢ Real.exp u - 1 - u ≤ Real.exp U - 1 - U
    have k := mul_le_mul_of_nonneg_left (Real.add_one_le_exp (U - |u|)) (Real.exp_pos |u|).le
    --> hk : k✝ < 3;  t2 : |t k✝ ^ 2| ≤ 1;  b : |-(a * h✝ ^ 2) * t k✝ ^ 2| ≤ a * h✝ ^ 2
    --> k : Real.exp |u| * (U - |u| + 1) ≤ Real.exp |u| * Real.exp (U - |u|)
    rw [← Real.exp_add, add_sub_cancel] at k
    --> k : Real.exp |u| * (U - |u| + 1) ≤ Real.exp U
    have l := mul_nonneg (sub_nonneg.2 h) (sub_nonneg.2 (Real.one_le_exp (abs_nonneg u)))
    --> l : 0 ≤ (U - |u|) * (Real.exp |u| - 1)
    have m := Real.self_le_sinh_iff.2 (abs_nonneg u); rw [Real.sinh_eq] at m
    --> m : |u| ≤ (Real.exp |u| - Real.exp (-|u|)) / 2
    rcases abs_choice u with e | e <;> rw [e] at k l m
    --> k : Real.exp u * (U - u + 1) ≤ Real.exp U;  l : 0 ≤ (U - u) * (Real.exp u - 1)
    --> m : u ≤ (Real.exp u - Real.exp (-u)) / 2;  e : |u| = u
    · linarith
    --> k : Real.exp (-u) * (U - -u + 1) ≤ Real.exp U;  l : 0 ≤ (U - -u) * (Real.exp (-u) - 1)
    --> m : -u ≤ (Real.exp (-u) - Real.exp (- -u)) / 2;  e : |u| = -u
    rw [neg_neg] at m; /-> m : -u ≤ (Real.exp (-u) - Real.exp u) / 2 -/ linarith
  exact (ab_add (key _ _ (ab_add ((ab_mul (le_refl |s|) (ht k)).trans_eq (mul_one _)) b rfl)) b (by ring)).trans_eq (by ring)
lemma Af.lf (hk : k < 3) {x y z a n} (c) (ha : 0 ≤ a) (hn : n ≤ 2) (h0 : 0 < a ∨ n = 0) {w} (hw : w = if |z| < 60 then z else 61) (h1 : x ≤ w) (h2 : w ≤ y)
    (e : w = (x + y) / 2 + (y - x) / 2 * t k) : Af t (alf k x y c a n) (pr n a (z - c)) := by
  unfold alf; by_cases h : 60 < y ∧ 0 < a
  --> h : 60 < y ∧ 0 < a
  --> ⊢ Af t (fun r => if 60 < y ∧ 0 < a then alin k 0 0 (√(↑n / (2 * (a / 2))) ^ n * Real.exp (-(↑n / 2)) * Real.exp (-(a / 2) * max 0 (min x 60 - |c|) ^ 2)) r else apg k ((x + y) / 2 - c) ((y - x) / 2) a n r) (pr n a (z - c))
  · simp only [if_pos h]; refine .lin ht hk ?_
    --> ⊢ |pr n a (z - c) - 0 - 0 * t k| ≤ … * …
    have m : max 0 (min x 60 - |c|) ≤ |z - c| := max_le (abs_nonneg _) (by split_ifs at hw <;> linarith [abs_sub_abs_le_abs_sub z c, min_le_left x 60, min_le_right x 60, le_abs_self z])
    have := h.2
    --> this : 0 < a
    calc _ = |z - c| ^ n * Real.exp (-(a / 2) * |z - c| ^ 2) * Real.exp (-(a / 2) * |z - c| ^ 2) := by rw [mul_assoc, ← Real.exp_add, ← add_mul, ← neg_add, add_halves]; /-> ⊢ |pr n a (z - c) - 0 - 0 * t k| = |z - c| ^ n * Real.exp (-a * |z - c| ^ 2) -/ simp [pr]
      _ ≤ _ := mul_le_mul (sup_pr n (half_pos h.2) (abs_nonneg _)) (by simp only [neg_mul]; gcongr) (by positivity) (by positivity)
  --> h : ¬(60 < y ∧ 0 < a)
  --> ⊢ Af t (fun r => if 60 < y ∧ 0 < a then alin k 0 0 (√(↑n / (2 * (a / 2))) ^ n * Real.exp (-(↑n / 2)) * Real.exp (-(a / 2) * max 0 (min x 60 - |c|) ^ 2)) r else apg k ((x + y) / 2 - c) ((y - x) / 2) a n r) (pr n a (z - c))
  simp only [if_neg h]; refine (Af.pg ht hk _ _ ha hn).eq ?_
  --> ⊢ pr n a ((x + y) / 2 - c + (y - x) / 2 * t k) = pr n a (z - c)
  rcases ha.eq_or_lt with rfl | a0
  --> ha : 0 ≤ 0;  h0 : 0 < 0 ∨ n = 0;  h : ¬(60 < y ∧ 0 < 0)
  --> ⊢ pr n 0 ((x + y) / 2 - c + (y - x) / 2 * t k) = pr n 0 (z - c)
  · simp [pr, h0.resolve_left (lt_irrefl _)]
  --> a0 : 0 < a
  have := not_lt.1 (not_and'.1 h a0); congr 1; /-> this : y ≤ 60  ⊢ (x + y) / 2 - c + (y - x) / 2 * t k = z - c -/ split_ifs at hw <;> linarith
end
namespace MO
variable (T : MO) (z : ℕ → ℝ)
def gv (f j : ℕ) : ℝ := Real.exp (-T.fp f j 0 * (z 0 - T.fp f j 2) ^ 2 + -T.fp f j 0 * z 1 ^ 2 + -T.fp f j 1 * z 2 ^ 2)
def EV (f m n md : ℕ) : ℝ := ∑ j ∈ range (T.fn f), T.fp f j 3 * (if md = 0 then 1 else if md = 1 then -2 * T.fp f j (m / 2) else T.fx f j m) * ((z m - T.fx f j m) ^ n * T.gv z f j)
def aV (m : ℕ) : ℝ := ∑ g ∈ range 5, T.EV z g 0 0 0 + ∑ f ∈ range 2, -T.kw f m * (T.EV z (6 + f) 0 0 0 * T.EV z (6 + f) 0 0 0)
def bV (m : ℕ) : ℝ := ∑ f ∈ range 2, T.kw f m * (T.EV z (6 + f) 0 0 0 * T.EV z (6 + f) m 1 1)
def dV (m : ℕ) : ℝ := bh m * ∑ g ∈ range 4, T.EV z (g + 1) (1 - m) 1 0
def cV (m : ℕ) : ℝ := bh m ^ 2 * ∑ g ∈ range 4, T.EV z (g + 1) (1 - m) 2 0 + -T.Om m * (z m * T.EV z 6 0 0 0 * (z m * T.EV z 6 0 0 0)) +
  ∑ f ∈ range 2, -T.kw f m * (T.EV z (6 + f) m 1 1 * T.EV z (6 + f) m 1 1) + -1 * ((T.bV z m * T.bV z m + T.dV z m * T.dV z m) * (T.aV z m)⁻¹)
def OK : Prop := (∀ m < 3, 0 < T.aV z m) ∧
  0 < 2 * T.EV z 5 0 0 0 + -2 * T.EV z 8 0 0 0 + ∑ f ∈ range 2, T.ke f * (T.EV z (6 + f) 0 0 0 * T.EV z (6 + f) 0 0 0) + ∑ m ∈ range 3, T.cV z m
lemma box (w : ℕ → ℝ) (hw : ∀ k, w k = if |z k| < 60 then z k else 61) (i) (h : ∀ k < 3, T.clo (T.bc k i) k ≤ w k ∧ w k ≤ T.chi (T.bc k i) k) (H : 0 < T.bx i) : T.OK z := by
  have : ∀ k, ∃ t : ℝ, |t| ≤ 1 ∧ (k < 3 → w k = (T.clo (T.bc k i) k + T.chi (T.bc k i) k) / 2 + (T.chi (T.bc k i) k - T.clo (T.bc k i) k) / 2 * t) := fun k => by
    --> k : ℕ
    --> ⊢ ∃ t, |t| ≤ 1 ∧ (k < 3 → w k = (T.clo (T.bc k i) k + T.chi (T.bc k i) k) / 2 + (T.chi (T.bc k i) k - T.clo (T.bc k i) k) / 2 * t)
    by_cases hk : k < 3
    --> hk : k < 3
    · obtain ⟨a, b, a0, b0, e, f⟩ := Icc_subset_segment (h k hk)
      --> a b : ℝ;  a0 : 0 ≤ a;  b0 : 0 ≤ b;  e : a + b = 1
      --> f : a • T.clo (T.bc k i) k + b • T.chi (T.bc k i) k = w k
      exact ⟨b - a, abs_le.2 ⟨by linarith, by linarith⟩, fun _ => by rw [← f, eq_sub_of_add_eq e]; simp only [smul_eq_mul]; /-> ⊢ (1 - b) * T.clo (T.bc k i) k + b * T.chi (T.bc k i) k = … + … * (b - (1 - b)) -/ ring⟩
    --> hk : ¬k < 3
    exact ⟨0, by simp [hk]⟩
  choose t ht e using this
  --> t : ℕ → ℝ;  ht : ∀ (k : ℕ), |t k| ≤ 1
  --> e : ∀ k < 3, w k = (T.clo (T.bc k i) k + T.chi (T.bc k i) k) / 2 + (T.chi (T.bc k i) k - T.clo (T.bc k i) k) / 2 * t k
  have S : ∀ f m n md, f < 9 → m < 3 → n ≤ 2 → (n = 0 ∨ md = 1 ∨ (f ≠ 0 ∧ f ≠ 5 ∧ f ≠ 7)) → Af t (T.ES i f m n md) (T.EV z f m n md) := by
    intro f m n md hf hm hn c
    --> f m n md : ℕ;  hf : f < 9;  hm : m < 3;  hn : n ≤ 2;  c : n = 0 ∨ md = 1 ∨ f ≠ 0 ∧ f ≠ 5 ∧ f ≠ 7
    refine .of (T.ES_ i f m n md) (.sum fun j hj => ?_)
    --> j : ℕ;  hj : j < T.fn f
    --> ⊢ Af t (fun r => asm r (T.fp f j 3 * if md = 0 then 1 else if md = 1 then -2 * T.fp f j (m / 2) else T.fx f j m) * amul r (T.l2 i f j m n 0) (T.l2 i f j m n r) (T.l2 i f j m n 5) (T.lt i 2 f j m n 0) (T.lt i 2 f j m n r) (T.lt i 2 f j m n 5)) ((T.fp f j 3 * if md = 0 then 1 else if md = 1 then -2 * T.fp f j (m / 2) else T.fx f j m) * ((z m - T.fx f j m) ^ n * T.gv z f j))
    by_cases c0 : md = 1 ∧ T.fp f j (m / 2) = 0
    --> c0 : md = 1 ∧ T.fp f j (m / 2) = 0
    · simp [c0.1, c0.2, Af, asm]
    --> c0 : ¬(md = 1 ∧ T.fp f j (m / 2) = 0)
    have L : ∀ k < 3, Af t (T.lt i k f j m n) (pr (if k = m then n else 0) (T.fp f j (k / 2)) (z k - T.fx f j k)) := fun k hk => by
      --> k : ℕ;  hk : k < 3
      --> ⊢ Af t (T.lt i k f j m n) (pr (if k = m then n else 0) (T.fp f j (k / 2)) (z k - T.fx f j k))
      have F := T.h_f f hf j hj (k / 2) (by omega)
      --> F : 0 ≤ T.fp f j (k / 2) ∧ (f = 0 ∨ f = 5 ∨ f = 7 ∨ 0 < T.fp f j (k / 2))
      refine .of (fun r => ?_) (.lf ht hk _ F.1 (by split <;> omega) (by clear * - c c0 F; grind) (hw k) (h k hk).1 (h k hk).2 (e k hk))
      --> r : ℕ
      --> ⊢ T.lt i k f j m n r = alf k (T.clo (T.bc k i) k) (T.chi (T.bc k i) k) (T.fx f j k) (T.fp f j (k / 2)) (if k = m then n else 0) r
      rw [T.lt_, T.lv_, T.lw_, ← T.lf_]; refine ite_eq_right_iff.2 fun h => ?_; /-> h : f = 5 ∧ n = 0  ⊢ T.lf (T.bc k i) k 5 j 0 r = T.lf (T.bc k i) k f j (if k = m then n else 0) r -/ simp [h.1, h.2]
    refine Af.smul (((Af.of (T.l2_ i f j m n) ((L 0 (by omega)).mul5 (L 1 (by omega)))).mul5 (L 2 (by omega))).eq ?_) _
    --> ⊢ pr (if 0 = m then n else 0) (T.fp f j (0 / 2)) (z 0 - T.fx f j 0) * pr (if 1 = m then n else 0) (T.fp f j (1 / 2)) (z 1 - T.fx f j 1) * pr (if 2 = m then n else 0) (T.fp f j (2 / 2)) (z 2 - T.fx f j 2) = (z m - T.fx f j m) ^ n * T.gv z f j
    interval_cases m <;> simp [pr, gv, T.fx_, Real.exp_add] <;> ring
  have Q := T.bx_ i
  extract_lets bE bD bQ bA b1 b2 bX bN bI bF at Q
  --> bE : ℕ → ℕ → ℝ;  bD : ℕ → ℕ → ℕ → ℝ;  bQ bA b1 b2 bX bN bI : ℕ → ℕ → ℝ;  bF : ℕ → ℝ
  --> Q : T.bx i = min (bF 0 - arad (bF 1) (bF 2) (bF 3) (bF 4)) (min (bA 0 0 - arad (bA 0 1) (bA 0 2) (bA 0 3) (bA 0 4)) (min (bA 1 0 - arad (bA 1 1) (bA 1 2) (bA 1 3) (bA 1 4)) (bA 2 0 - arad (bA 2 1) (bA 2 2) (bA 2 3) (bA 2 4))))
  rw [Q, lt_min_iff, lt_min_iff, lt_min_iff] at H
  --> H : 0 < bF 0 - arad (bF 1) (bF 2) (bF 3) (bF 4) ∧ 0 < bA 0 0 - arad (bA 0 1) (bA 0 2) (bA 0 3) (bA 0 4) ∧ 0 < bA 1 0 - arad (bA 1 1) (bA 1 2) (bA 1 3) (bA 1 4) ∧ 0 < bA 2 0 - arad (bA 2 1) (bA 2 2) (bA 2 3) (bA 2 4)
  have hE : ∀ f < 9, Af t (bE f) (T.EV z f 0 0 0) := fun f hf => S f 0 0 0 hf (by omega) (by omega) (by omega)
  have hD : ∀ m < 3, ∀ f < 2, Af t (bD f m) (T.EV z (6 + f) m 1 1) := fun m hm f hf => S _ m 1 1 (by omega) hm (by omega) (by omega)
  have hQ : ∀ f < 2, Af t (bQ f) (T.EV z (6 + f) 0 0 0 * T.EV z (6 + f) 0 0 0) := fun f hf => (hE (6 + f) (by omega)).mul ht (hE (6 + f) (by omega))
  have hA : ∀ m, Af t (bA m) (T.aV z m) := fun m => (Af.sum (n := 5) fun g hg => hE g (by omega)).add (Af.sum fun f hf => (hQ f hf).smul (-T.kw f m))
  have h1 : ∀ m < 3, Af t (b1 m) (T.bV z m) := fun m hm => Af.sum (n := 2) fun f hf => ((hE (6 + f) (by omega)).mul ht (hD m hm f hf)).smul (T.kw f m)
  have hT := fun m n (hn : n ≤ 2) => Af.sum (n := 4) fun g hg => S (g + 1) (1 - m) n 0 (by omega) (by omega) hn (by omega)
  --> hT : ∀ (m n : ℕ), n ≤ 2 → Af t (fun r => ∑ i_1 ∈ range 4, T.ES i (i_1 + 1) (1 - m) n 0 r) (∑ i ∈ range 4, T.EV z (i + 1) (1 - m) n 0)
  have h2 : ∀ m, Af t (b2 m) (T.dV z m) := fun m => (hT m 1 (by omega)).smul (bh m)
  have hX : ∀ m < 3, Af t (bX m) (z m * T.EV z 6 0 0 0) := fun m hm => ((S 6 m 1 0 (by omega) hm (by omega) (by omega)).add (S 6 m 0 2 (by omega) hm (by omega) (by omega))).eq (by
    --> m : ℕ;  hm : m < 3  ⊢ T.EV z 6 m 1 0 + T.EV z 6 m 0 2 = z m * T.EV z 6 0 0 0
    simp only [EV, mul_sum, ← sum_add_distrib]; exact sum_congr rfl fun _ _ => by simp; /-> x✝ : x✝¹ ∈ range (T.fn 6)  ⊢ T.fp 6 x✝¹ 3 * ((z m - T.fx 6 x✝¹ m) * T.gv z 6 x✝¹) + T.fp 6 x✝¹ 3 * T.fx 6 x✝¹ m * T.gv z 6 x✝¹ = z m * (T.fp 6 x✝¹ 3 * T.gv z 6 x✝¹) -/ ring)
  have hN : ∀ m < 3, Af t (bN m) (T.bV z m * T.bV z m + T.dV z m * T.dV z m) := fun m hm => ((h1 m hm).mul ht (h1 m hm)).add ((h2 m).mul ht (h2 m))
  have P : ∀ m < 3, 0 < bA m 0 - arad (bA m 1) (bA m 2) (bA m 3) (bA m 4) := fun m hm => by interval_cases m; /-> m : ℕ;  hm : 0 < 3  ⊢ 0 < bA 0 0 - arad (bA 0 1) (bA 0 2) (bA 0 3) (bA 0 4) -/ exacts [H.2.1, H.2.2.1, H.2.2.2]
  have hI : ∀ m < 3, Af t (bI m) (T.aV z m)⁻¹ := fun m hm => (hA m).inv ht (P m hm)
  have hF := ((((hE 5 (by omega)).smul 2).add ((hE 8 (by omega)).smul (-2))).add (Af.sum fun f hf => (hQ f hf).smul (T.ke f))).add (Af.sum (n := 3) fun m hm =>
    ((((hT m 2 le_rfl).smul (bh m ^ 2)).add (((hX m hm).mul ht (hX m hm)).smul (-T.Om m))).add (Af.sum fun f hf => ((hD m hm f hf).mul ht (hD m hm f hf)).smul (-T.kw f m))).add (((hN m hm).mul ht (hI m hm)).smul (-1)))
  exact ⟨fun m hm => (hA m).pos ht (P m hm), Af.pos (F := bF) ht hF H.1⟩
lemma ok0 (h0 : ∀ k ≠ 0, 0 ≤ z k) : T.OK z := by
  obtain ⟨w, hw⟩ : ∃ w : ℕ → ℝ, ∀ k, w k = if |z k| < 60 then z k else 61 := ⟨_, fun _ => rfl⟩
  suffices ∀ i < T.nB + 1, (∀ k < 3, T.clo (T.bc k i) k ≤ w k ∧ w k ≤ T.chi (T.bc k i) k) → T.OK z from this _ (lt_add_one _) fun k hk => by
    --> this : ∀ i < T.nB + 1, (∀ k < 3, T.clo (T.bc k i) k ≤ w k ∧ w k ≤ T.chi (T.bc k i) k) → T.OK z;  k : ℕ
    --> hk : k < 3  ⊢ T.clo (T.bc k T.nB) k ≤ w k ∧ w k ≤ T.chi (T.bc k T.nB) k
    have := T.h_root k hk; have := h0 k; have := hw k; simp only [abs_lt] at this; /-> this✝¹ : (T.clo (T.bc k T.nB) k ≤ if k = 0 then -60 else 0) ∧ 61 ≤ T.chi (T.bc k T.nB) k;  this✝ : k ≠ 0 → 0 ≤ z k;  this : w k = if -60 < z k ∧ z k < 60 then z k else 61 -/ grind
  --> ⊢ ∀ i < T.nB + 1, (∀ k < 3, T.clo (T.bc k i) k ≤ w k ∧ w k ≤ T.chi (T.bc k i) k) → T.OK z
  intro i; induction' i using Nat.strong_induction_on with i ih; intro hi h
  --> i : ℕ
  --> ih : ∀ m < i, m < T.nB + 1 → (∀ k < 3, T.clo (T.bc k m) k ≤ w k ∧ w k ≤ T.chi (T.bc k m) k) → T.OK z
  --> hi : i < T.nB + 1;  h : ∀ k < 3, T.clo (T.bc k i) k ≤ w k ∧ w k ≤ T.chi (T.bc k i) k
  rcases T.h_tree i hi with H | ⟨-, i0, H⟩
  --> H : T.bs i = 3 ∧ 0 < T.bx i
  · exact T.box z w hw i h H.2
  --> i0 : 0 < i
  --> H : ∀ k < 3, T.clo (T.bc k (i - 1 - T.bk i)) k ≤ T.clo (T.bc k i) k ∧ T.chi (T.bc k i) k ≤ T.chi (T.bc k (i - 1)) k ∧ (k = T.bs i ∧ T.clo (T.bc k (i - 1)) k ≤ T.chi (T.bc k (i - 1 - T.bk i)) k ∨ T.bc k (i - 1) = T.bc k i ∧ T.bc k (i - 1 - T.bk i) = T.bc k i)
  rcases le_total (w (T.bs i)) (T.clo (T.bc (T.bs i) (i - 1)) (T.bs i)) with c | c
  --> c : w (T.bs i) ≤ T.clo (T.bc (T.bs i) (i - 1)) (T.bs i)
  · refine ih (i - 1 - T.bk i) (by omega) (by omega) fun k hk => ⟨(H k hk).1.trans (h k hk).1, ?_⟩
    --> k : ℕ;  hk : k < 3  ⊢ w k ≤ T.chi (T.bc k (i - 1 - T.bk i)) k
    rcases (H k hk).2.2 with ⟨rfl, e⟩ | ⟨-, e⟩
    --> hk : T.bs i < 3
    --> e : T.clo (T.bc (T.bs i) (i - 1)) (T.bs i) ≤ T.chi (T.bc (T.bs i) (i - 1 - T.bk i)) (T.bs i)
    --> ⊢ w (T.bs i) ≤ T.chi (T.bc (T.bs i) (i - 1 - T.bk i)) (T.bs i)
    exacts [c.trans e, e ▸ (h k hk).2]
  --> c : T.clo (T.bc (T.bs i) (i - 1)) (T.bs i) ≤ w (T.bs i)
  refine ih (i - 1) (by omega) (by omega) fun k hk => ⟨?_, (h k hk).2.trans (H k hk).2.1⟩
  --> k : ℕ;  hk : k < 3  ⊢ T.clo (T.bc k (i - 1)) k ≤ w k
  rcases (H k hk).2.2 with ⟨rfl, e⟩ | ⟨e, -⟩
  --> hk : T.bs i < 3
  --> e : T.clo (T.bc (T.bs i) (i - 1)) (T.bs i) ≤ T.chi (T.bc (T.bs i) (i - 1 - T.bk i)) (T.bs i)
  --> ⊢ T.clo (T.bc (T.bs i) (i - 1)) (T.bs i) ≤ w (T.bs i)
  exacts [c, e ▸ (h k hk).1]
lemma ok : T.OK z := by
  have : ∀ k, ∃ s : ℝ, (s = 1 ∨ s = -1) ∧ (k = 0 → s = 1) ∧ (k ≠ 0 → 0 ≤ s * z k) := fun k => by
    --> k : ℕ  ⊢ ∃ s, (s = 1 ∨ s = -1) ∧ (k = 0 → s = 1) ∧ (k ≠ 0 → 0 ≤ s * z k)
    by_cases h : k = 0 ∨ 0 ≤ z k
    --> h : k = 0 ∨ 0 ≤ z k
    exacts [⟨1, by grind⟩, ⟨-1, by grind⟩]
  choose s s1 s2 s3 using this
  --> s : ℕ → ℝ;  s1 : ∀ (k : ℕ), s k = 1 ∨ s k = -1;  s2 : ∀ (k : ℕ), k = 0 → s k = 1
  --> s3 : ∀ (k : ℕ), k ≠ 0 → 0 ≤ s k * z k
  have s4 : ∀ k, s k ^ 2 = 1 := fun k => by rcases s1 k with h | h <;> simp [h]
  have e : ∀ f m n md, T.EV (fun k => s k * z k) f m n md = s m ^ n * T.EV z f m n md := fun f m n md => by
    --> f m n md : ℕ  ⊢ T.EV (fun k => s k * z k) f m n md = s m ^ n * T.EV z f m n md
    simp only [EV, mul_sum, gv, mul_pow, s4, s2 0 rfl, one_mul]; refine sum_congr rfl fun j _ => ?_
    --> j : ℕ;  x✝ : j ∈ range (T.fn f)  ⊢ (long)
    rw [show s m * z m - T.fx f j m = s m * (z m - T.fx f j m) by rw [T.fx_]; split_ifs with h; simp [s2 m h]; simp]; rw [mul_pow]; ring
  have a : ∀ m, T.aV (fun k => s k * z k) m = T.aV z m := fun m => by simp only [aV, e, pow_zero, one_mul]
  have c : ∀ m, T.cV (fun k => s k * z k) m = T.cV z m := fun m => by
    --> m : ℕ  ⊢ T.cV (fun k => s k * z k) m = T.cV z m
    simp only [cV, a, bV, dV, e, sum_range_succ, sum_range_zero]; rcases s1 m with h | h <;> rcases s1 (1 - m) with k | k <;> rw [h, k] <;> ring
  simpa only [OK, a, c, e, pow_zero, one_mul] using T.ok0 _ s3
end MO
end Sol
end
end

/-! ## Wk -/
section
noncomputable section
namespace Sol
open MeasureTheory Finset ComplexConjugate Numerics
open Complex (I)

lemma wk_eq (m n j) : wk m n j = m.choose j * n.choose j * j.factorial := by
  rw [wk, ite_eq_left_iff, not_and_or, not_le, not_le]; /-> ⊢ m < j ∨ n < j → 0 = ↑(m.choose j) * ↑(n.choose j) * ↑j.factorial -/ rintro (h | h) <;> simp [Nat.choose_eq_zero_of_lt h]
lemma choose_dn (n j : ℕ) : (n : ℝ) * (n - 1).choose j = n.choose (j + 1) * (j + 1) := by
  cases n; simp; /-> ⊢ ↑(n✝ + 1) * ↑((n✝ + 1 - 1).choose j) = ↑((n✝ + 1).choose (j + 1)) * (↑j + 1) -/ exact_mod_cast Nat.add_one_mul_choose_eq _ _
def HH (m n : ℕ) (s u v : ℂ) : ℂ := ∑ j ∈ range (min m n + 1), wk m n j * s ^ j * u ^ (m - j) * v ^ (n - j)
lemma HH_eq {m n} (N) (h : min m n < N) (s u v) : HH m n s u v = ∑ j ∈ range N, wk m n j * s ^ j * u ^ (m - j) * v ^ (n - j) :=
  sum_subset (range_mono h) fun j _ hj => by rw [mem_range] at hj; rw [wk, if_neg (by omega)]; /-> hj : ¬j < min m n + 1  ⊢ ↑0 * s ^ j * u ^ (m - j) * v ^ (n - j) = 0 -/ simp
lemma HH_comm (m n s u v) : HH m n s u v = HH n m s v u := by rw [HH, HH, min_comm]; /-> ⊢ ∑ j ∈ range (min n m + 1), ↑(wk m n j) * s ^ j * u ^ (m - j) * v ^ (n - j) = ∑ j ∈ range (min n m + 1), ↑(wk n m j) * s ^ j * v ^ (n - j) * u ^ (m - j) -/ exact sum_congr rfl fun j _ => by simp only [wk_eq]; push_cast; /-> j : ℕ;  x✝ : j ∈ range (min n m + 1)  ⊢ ↑(m.choose j) * ↑(n.choose j) * ↑j.factorial * s ^ j * u ^ (m - j) * v ^ (n - j) = ↑(n.choose j) * ↑(m.choose j) * ↑j.factorial * s ^ j * v ^ (n - j) * u ^ (m - j) -/ ring
lemma HH_succ (m n s u v) : HH (m + 1) n s u v = u * HH m n s u v + s * n * HH m (n - 1) s u v := by
  rw [HH_eq (m + 1 + 1) (by omega), HH_eq (m + 1 + 1) (by omega), HH_eq (m + 1) (by omega), sum_range_succ' _ (m + 1), sum_range_succ' _ (m + 1), mul_add, add_right_comm _ (u * _), mul_sum, mul_sum, ← sum_add_distrib]
  --> ⊢ ∑ k ∈ range (m + 1), ↑(wk (m + 1) n (k + 1)) * s ^ (k + 1) * u ^ (m + 1 - (k + 1)) * v ^ (n - (k + 1)) + ↑(wk (m + 1) n 0) * s ^ 0 * u ^ (m + 1 - 0) * v ^ (n - 0) = ∑ x ∈ range (m + 1), (u * (↑(wk m n (x + 1)) * s ^ (x + 1) * u ^ (m - (x + 1)) * v ^ (n - (x + 1))) + s * ↑n * (↑(wk m (n - 1) x) * s ^ x * u ^ (m - x) * v ^ (n - 1 - x))) + u * (↑(wk m n 0) * s ^ 0 * u ^ (m - 0) * v ^ (n - 0))
  refine congrArg₂ _ (sum_congr rfl fun j _ => ?_) (by simp [wk_eq]; /-> ⊢ u ^ (m + 1) * v ^ n = u * (u ^ m * v ^ n) -/ ring)
  --> j : ℕ;  x✝ : j ∈ range (m + 1)
  --> ⊢ ↑(wk (m + 1) n (j + 1)) * s ^ (j + 1) * u ^ (m + 1 - (j + 1)) * v ^ (n - (j + 1)) = u * (↑(wk m n (j + 1)) * s ^ (j + 1) * u ^ (m - (j + 1)) * v ^ (n - (j + 1))) + s * ↑n * (↑(wk m (n - 1) j) * s ^ j * u ^ (m - j) * v ^ (n - 1 - j))
  have a : wk (m + 1) n (j + 1) = wk m n (j + 1) + n * wk m (n - 1) j := by
    simp only [wk_eq, Nat.choose_succ_succ', Nat.factorial_succ]; push_cast; /-> ⊢ (↑(m.choose j) + ↑(m.choose (j + 1))) * ↑(n.choose (j + 1)) * ((↑j + 1) * ↑j.factorial) = ↑(m.choose (j + 1)) * ↑(n.choose (j + 1)) * ((↑j + 1) * ↑j.factorial) + ↑n * (↑(m.choose j) * ↑((n - 1).choose j) * ↑j.factorial) -/ linear_combination -(m.choose j * j.factorial) * choose_dn n j
  rw [a, Nat.add_sub_add_right, show n - 1 - j = n - (j + 1) by omega]
  --> ⊢ ↑(wk m n (j + 1) + ↑n * wk m (n - 1) j) * s ^ (j + 1) * u ^ (m - j) * v ^ (n - (j + 1)) = … + s * ↑n * (… * v ^ (n - (j + 1)))
  by_cases h : j < m
  --> h : j < m
  · rw [show m - j = m - (j + 1) + 1 by omega]; push_cast; /-> ⊢ (↑(wk m n (j + 1)) + ↑n * ↑(wk m (n - 1) j)) * s ^ (j + 1) * u ^ (m - (j + 1) + 1) * v ^ (n - (j + 1)) = … + s * ↑n * (↑(wk m (n - 1) j) * s ^ j * u ^ (m - (j + 1) + 1) * v ^ (n - (j + 1))) -/ ring
  --> h : ¬j < m
  rw [wk.eq_1 m n, if_neg (by omega)]; push_cast; /-> ⊢ (0 + ↑n * ↑(wk m (n - 1) j)) * s ^ (j + 1) * u ^ (m - j) * v ^ (n - (j + 1)) = u * (0 * s ^ (j + 1) * u ^ (m - (j + 1)) * v ^ (n - (j + 1))) + … -/ ring
lemma wmo_eq (m n) {s u v x : ℝ} (h : s * x = u * v) : HH m n s u v = wmo m n s u v x := by
  have : ∀ J ≤ min m n, ∑ j ∈ range (J + 1), wk m n j * s ^ j * u ^ (m - j) * v ^ (n - j) = s ^ J * hrn J m n x * (u ^ (m - J) * v ^ (n - J)) := by
    intro J hJ; induction J with
    --> hJ : 0 ≤ min m n  ⊢ ∑ j ∈ range (0 + 1), … = s ^ 0 * hrn 0 m n x * (u ^ (m - 0) * v ^ (n - 0))
    | zero => rw [hrn]; /-> ⊢ … = (s ^ 0 * if 0 = 0 then 1 else hrn (0 - 1) m n x * x + wk m n 0) * (u ^ (m - 0) * v ^ (n - 0)) -/ simp [wk_eq]
    | succ J ih =>
      --> J : ℕ
      --> ih : J ≤ min m n → ∑ j ∈ range (J + 1), wk m n j * s ^ j * u ^ (m - j) * v ^ (n - j) = s ^ J * hrn J m n x * (u ^ (m - J) * v ^ (n - J))
      --> hJ : J + 1 ≤ min m n
      --> ⊢ ∑ j ∈ range (J + 1 + 1), … = s ^ (J + 1) * hrn (J + 1) m n x * (u ^ (m - (J + 1)) * v ^ (n - (J + 1)))
      rw [sum_range_succ, ih (by omega), hrn.eq_1 (J + 1), if_neg (by omega), Nat.add_sub_cancel, show m - J = m - (J + 1) + 1 by omega, show n - J = n - (J + 1) + 1 by omega]
      --> ⊢ s ^ J * hrn J m n x * (u ^ (m - (J + 1) + 1) * v ^ (n - (J + 1) + 1)) + wk m n (J + 1) * s ^ (J + 1) * u ^ (m - (J + 1)) * v ^ (n - (J + 1)) = s ^ (J + 1) * (hrn J m n x * x + wk m n (J + 1)) * …
      linear_combination -(s ^ J * hrn J m n x * u ^ (m - (J + 1)) * v ^ (n - (J + 1))) * h
  rw [HH]; norm_cast; rw [this _ le_rfl, wmo]; congr 1; split_ifs with k
  --> k : m ≤ n  ⊢ u ^ (m - min m n) * v ^ (n - min m n) = v ^ (n - m)
  · simp [k]
  --> k : ¬m ≤ n  ⊢ u ^ (m - min m n) * v ^ (n - min m n) = u ^ (m - n)
  · simp [(not_le.1 k).le]
def He (k : ℕ) (s z : ℝ) : ℝ := ∑ j ∈ range (k / 2 + 1), hec k j s * z ^ (k - 2 * j)
lemma He_eq {k} (N) (h : k / 2 < N) (s z) : He k s z = ∑ j ∈ range N, hec k j s * z ^ (k - 2 * j) :=
  sum_subset (range_mono h) fun j _ hj => by rw [mem_range] at hj; rw [hec, Nat.choose_eq_zero_of_lt (by omega)]; /-> hj : ¬j < k / 2 + 1  ⊢ (-s) ^ j * dfa j * ↑0 * z ^ (k - 2 * j) = 0 -/ simp
lemma He_succ (k s z) : He (k + 1) s z = z * He k s z + -s * k * He (k - 1) s z := by
  rw [He_eq (k + 1 + 1) (by omega), He_eq (k + 1 + 1) (by omega), He_eq (k + 1) (by omega), sum_range_succ' _ (k + 1), sum_range_succ' _ (k + 1), mul_add z, add_right_comm _ (z * _), mul_sum, mul_sum, ← sum_add_distrib]
  --> ⊢ ∑ k_1 ∈ range (k + 1), hec (k + 1) (k_1 + 1) s * z ^ (k + 1 - 2 * (k_1 + 1)) + hec (k + 1) 0 s * z ^ (k + 1 - 2 * 0) = ∑ x ∈ range (k + 1), (z * (hec k (x + 1) s * z ^ (k - 2 * (x + 1))) + -s * ↑k * (hec (k - 1) x s * z ^ (k - 1 - 2 * x))) + z * (hec k 0 s * z ^ (k - 2 * 0))
  refine congrArg₂ _ (sum_congr rfl fun j _ => ?_) (by simp [hec]; /-> ⊢ dfa 0 * z ^ (k + 1) = z * (dfa 0 * z ^ k) -/ ring)
  --> j : ℕ;  x✝ : j ∈ range (k + 1)
  --> ⊢ hec (k + 1) (j + 1) s * z ^ (k + 1 - 2 * (j + 1)) = z * (hec k (j + 1) s * z ^ (k - 2 * (j + 1))) + -s * ↑k * (hec (k - 1) j s * z ^ (k - 1 - 2 * j))
  have a : hec (k + 1) (j + 1) s = hec k (j + 1) s + -s * k * hec (k - 1) j s := by
    simp only [hec, dfa, prod_range_succ, show 2 * (j + 1) = 2 * j + 1 + 1 from rfl, Nat.choose_succ_succ' k]
    --> ⊢ (-s) ^ (j + 1) * ((∏ j ∈ range j, (2 * ↑j + 1)) * (2 * ↑j + 1)) * ↑(k.choose (2 * j + 1) + k.choose (2 * j + 1 + 1)) = (-s) ^ (j + 1) * ((∏ j ∈ range j, (2 * ↑j + 1)) * (2 * ↑j + 1)) * ↑(k.choose (2 * j + 1 + 1)) + -s * ↑k * (((-s) ^ j * ∏ j ∈ range j, (2 * ↑j + 1)) * ↑((k - 1).choose (2 * j)))
    have := choose_dn k (2 * j); push_cast at this ⊢; /-> this : ↑k * ↑((k - 1).choose (2 * j)) = ↑(k.choose (2 * j + 1)) * (2 * ↑j + 1)  ⊢ … * (↑(k.choose (2 * j + 1)) + ↑(k.choose (2 * j + 1 + 1))) = … -/ linear_combination -((-s) ^ (j + 1) * ∏ i ∈ range j, (2 * i + 1 : ℝ)) * this
  rw [a, show k - 1 - 2 * j = k + 1 - 2 * (j + 1) by omega]
  --> ⊢ (hec k (j + 1) s + -s * ↑k * hec (k - 1) j s) * z ^ (k + 1 - 2 * (j + 1)) = … + -s * ↑k * (hec (k - 1) j s * z ^ (k + 1 - 2 * (j + 1)))
  by_cases h : 2 * j + 1 < k
  --> h : 2 * j + 1 < k
  · rw [show k + 1 - 2 * (j + 1) = k - 2 * (j + 1) + 1 by omega]; /-> ⊢ … * z ^ (k - 2 * (j + 1) + 1) = … + -s * ↑k * (hec (k - 1) j s * z ^ (k - 2 * (j + 1) + 1)) -/ ring
  --> h : ¬2 * j + 1 < k
  rw [hec.eq_1 k, Nat.choose_eq_zero_of_lt (by omega)]; push_cast; /-> ⊢ ((-s) ^ (j + 1) * dfa (j + 1) * 0 + -s * ↑k * hec (k - 1) j s) * z ^ (k + 1 - 2 * (j + 1)) = z * ((-s) ^ (j + 1) * dfa (j + 1) * 0 * z ^ (k - 2 * (j + 1))) + … -/ ring

def ww (x : Space) : ℂ := x 0 + I * x 1
def wj (x : Space) : ℂ := x 0 - I * x 1
@[simp] lemma ww_conj (x) : conj (ww x) = wj x := by simp [ww, wj, sub_eq_add_neg]
@[simp] lemma wj_conj (x) : conj (wj x) = ww x := by simp [ww, wj]
def G4 (g : ℕ → ℝ) (x : Space) : ℂ := Complex.exp (-g 0 * (x 0 ^ 2 + x 1 ^ 2) - g 1 * x 2 ^ 2 + g 2 * ww x + g 3 * wj x)
lemma G4_eq (g) : G4 g = GG ![g 0, g 0, g 1] ![g 2 + g 3, (g 2 - g 3) * I, 0] := by
  ext x; unfold G4 GG; congr 1; simp [Fin.sum_univ_three, ww, wj]; /-> x : Space  ⊢ -(↑(g 0) * (↑(x.ofLp 0) ^ 2 + ↑(x.ofLp 1) ^ 2)) - ↑(g 1) * ↑(x.ofLp 2) ^ 2 + ↑(g 2) * (↑(x.ofLp 0) + I * ↑(x.ofLp 1)) + ↑(g 3) * (↑(x.ofLp 0) - I * ↑(x.ofLp 1)) = (↑(g 2) + ↑(g 3) + -(↑(g 0) * ↑(x.ofLp 0))) * ↑(x.ofLp 0) + ((↑(g 2) - ↑(g 3)) * I + -(↑(g 0) * ↑(x.ofLp 1))) * ↑(x.ofLp 1) + -(↑(g 1) * ↑(x.ofLp 2) * ↑(x.ofLp 2)) -/ ring
def Ok (g : ℕ → ℝ) : Prop := 1 / 50 ≤ g 0 ∧ 1 / 50 ≤ g 1
lemma Tm.pow {f} (h : Tm f) (n : ℕ) : Tm fun x => f x ^ n := …  -- left out, as it's much like another proof
lemma HD.pow {f g} (h : HD f g) (n : ℕ) : HD (fun x => f x ^ n) fun k x => n * f x ^ (n - 1) * g k x := by
  induction n with
  --> ⊢ HD (fun x => f x ^ 0) fun k x => ↑0 * f x ^ (0 - 1) * g k x
  | zero => simpa using HD.const 1
  --> ih : HD (fun x => f x ^ n) fun k x => ↑n * f x ^ (n - 1) * g k x
  --> ⊢ HD (fun x => f x ^ (n + 1)) fun k x => ↑(n + 1) * f x ^ (n + 1 - 1) * g k x
  | succ n ih => exact (ih.mul h).congr (fun _ => by ring) fun _ _ => by cases n <;> simp; /-> x✝¹ : Fin 3;  x✝ : Space;  ih : HD (fun x => f x ^ (n✝ + 1)) fun k x => ↑(n✝ + 1) * f x ^ (n✝ + 1 - 1) * g k x  ⊢ (↑n✝ + 1) * f x✝ ^ n✝ * g x✝¹ x✝ * f x✝ + f x✝ ^ (n✝ + 1) * g x✝¹ x✝ = (↑n✝ + 1 + 1) * f x✝ ^ (n✝ + 1) * g x✝¹ x✝ -/ ring
open Classical in
def toSf (f : Space → ℂ) : Sf := if h : Sc f then .mk f h else 0
lemma toSf_apply {f} (h : Sc f) (x) : toSf f x = f x := by simp [toSf, h]
def PS (g : ℕ → ℝ) (m n k : ℕ) : Sf := toSf fun x => ww x ^ m * wj x ^ n * (x 2 : ℂ) ^ k * G4 g x
def Dw : Sf →ₗ[ℂ] Sf := (1 / 2 : ℂ) • (DD 0 - I • DD 1)
def Db : Sf →ₗ[ℂ] Sf := (1 / 2 : ℂ) • (DD 0 + I • DD 1)
def Ww : Sf →ₗ[ℂ] Sf := XX 0 + I • XX 1
def Wb : Sf →ₗ[ℂ] Sf := XX 0 - I • XX 1
lemma Ww_apply (u x) : Ww u x = ww x * u x := by simp [Ww, ww]; /-> ⊢ ↑(x.ofLp 0) * u x + I * (↑(x.ofLp 1) * u x) = (↑(x.ofLp 0) + I * ↑(x.ofLp 1)) * u x -/ ring
lemma Wb_apply (u x) : Wb u x = wj x * u x := by simp [Wb, wj]; /-> ⊢ ↑(x.ofLp 0) * u x - I * (↑(x.ofLp 1) * u x) = (↑(x.ofLp 0) - I * ↑(x.ofLp 1)) * u x -/ ring
lemma Dw_apply (u x) : Dw u x = (DD 0 u x - I * DD 1 u x) / 2 := by simp [Dw]; /-> ⊢ 2⁻¹ * (((DD 0) u) x - I * ((DD 1) u) x) = (((DD 0) u) x - I * ((DD 1) u) x) / 2 -/ ring
lemma Db_apply (u x) : Db u x = (DD 0 u x + I * DD 1 u x) / 2 := by simp [Db]; /-> ⊢ 2⁻¹ * ((DD 0) u) x + 2⁻¹ * (I * ((DD 1) u) x) = (((DD 0) u) x + I * ((DD 1) u) x) / 2 -/ ring
lemma adj4 (u v : Sf) : inner ℂ (Dw u) v = -inner ℂ u (Db v) ∧ inner ℂ (Db u) v = -inner ℂ u (Dw v) ∧ inner ℂ (Ww u) v = inner ℂ u (Wb v) ∧ inner ℂ (Wb u) v = inner ℂ u (Ww v) := by
  simp only [Dw, Db, Ww, Wb, LinearMap.add_apply, LinearMap.sub_apply, LinearMap.smul_apply, inner_add_left, inner_add_right, inner_sub_left, inner_sub_right, inner_smul_left, inner_smul_right,
    DD_adj, XX_adj, Complex.conj_I, map_div₀, map_one, map_ofNat]
  refine ⟨?_, ?_, ?_, ?_⟩ <;> ring
def IS : Sf →ₗ[ℂ] ℂ where
  toFun u := ∫ x, u x
  map_add' u v := integral_add u.kk.int v.kk.int
  map_smul' c u := integral_const_mul c _
lemma IS_DD (k u) : IS (DD k u) = 0 := by
  have := integral_mul_fderiv_eq_neg_fderiv_mul_of_integrable (μ := volume) (f := fun _ : Space => (1 : ℂ)) (g := u) (v := EuclideanSpace.single k 1) (by simp)
    (by simp only [one_mul]; exact (DD k u).kk.int) (by simpa using u.kk.int) (fun _ _ => differentiableAt_const _) fun x _ => u.sc.diff x
  --> this : ∫ (x : Space), 1 * (fderiv ℝ (⇑u) x) (EuclideanSpace.single k 1) = -∫ (x : Space), (fderiv ℝ (fun x => 1) x) (EuclideanSpace.single k 1) * u x
  simp at this; /-> this : ∫ (x : Space), (fderiv ℝ (⇑u) x) (EuclideanSpace.single k 1) = 0 -/ exact this
lemma int_GG {a : Fin 3 → ℝ} (h : ∀ k, 0 < a k) (b) : ∫ x, GG a b x = ∏ k, (√(Real.pi / a k) : ℂ) * Complex.exp (b k ^ 2 / (4 * a k)) := by
  rw [← (PiLp.volume_preserving_toLp (Fin 3)).integral_comp (MeasurableEquiv.toLp 2 _).measurableEmbedding]
  --> ⊢ ∫ (x : Fin 3 → ℝ), GG a b (WithLp.toLp 2 x) ∂volume = …
  refine Eq.trans ?_ ((GaussianFourier.integral_cexp_neg_sum_mul_add (b := fun k => a k) h b).trans (prod_congr rfl fun k _ => ?_))
  --> ⊢ … = ∫ (v : Fin 3 → ℝ), Complex.exp (-∑ i, ↑(a i) * ↑(v i) ^ 2 + ∑ i, b i * ↑(v i))
  · congr 1; ext x; unfold GG; congr 1; simp [Fin.sum_univ_three]; /-> x : Fin 3 → ℝ  ⊢ (b 0 + -(↑(a 0) * ↑(x 0))) * ↑(x 0) + (b 1 + -(↑(a 1) * ↑(x 1))) * ↑(x 1) + (b 2 + -(↑(a 2) * ↑(x 2))) * ↑(x 2) = -(↑(a 2) * ↑(x 2) ^ 2) + (-(↑(a 1) * ↑(x 1) ^ 2) + -(↑(a 0) * ↑(x 0) ^ 2)) + (b 0 * ↑(x 0) + b 1 * ↑(x 1) + b 2 * ↑(x 2)) -/ ring
  --> k : Fin 3;  x✝ : k ∈ univ
  --> ⊢ (↑Real.pi / ↑(a k)) ^ (1 / 2) * … = ↑√(Real.pi / a k) * Complex.exp (b k ^ 2 / (4 * ↑(a k)))
  rw [Real.sqrt_eq_rpow, Complex.ofReal_cpow (div_pos Real.pi_pos (h k)).le]; /-> ⊢ … = ↑(Real.pi / a k) ^ ↑(1 / 2) * … -/ simp
def mom (g : ℕ → ℝ) (m n k : ℕ) : ℝ := wmo m n (1 / g 0) (g 3 / g 0) (g 2 / g 0) (g 2 * g 3 / g 0) * (Real.pi * (1 / g 0) * Real.exp (g 2 * g 3 / g 0) * zmo k (g 1))
section
variable {g : ℕ → ℝ} (h : Ok g) (m n k : ℕ)
include h
lemma PS_apply (x) : PS g m n k x = ww x ^ m * wj x ^ n * (x 2 : ℂ) ^ k * G4 g x := by
  have a : Tm ww := .add (.coord 0) (.mul (.const I) (.coord 1))
  have b : Tm wj := by unfold wj; /-> ⊢ Tm fun x => ↑(x.ofLp 0) - I * ↑(x.ofLp 1) -/ simpa [sub_eq_add_neg] using Tm.add (.coord 0) (.mul (.const (-I)) (.coord 1))
  exact toSf_apply (.mul (((a.pow m).mul (b.pow n)).mul ((Tm.coord 2).pow k)) (G4_eq g ▸ .gg _ _ fun k => by fin_cases k; exacts [h.1, h.1, h.2])) x
lemma PS_mul : Ww (PS g m n k) = PS g (m + 1) n k ∧ Wb (PS g m n k) = PS g m (n + 1) k := by
  constructor <;> ext x <;> simp only [Ww_apply, Wb_apply, PS_apply h] <;> ring
lemma PS_d : Dw (PS g m n k) = (m : ℂ) • PS g (m - 1) n k - (g 0 : ℂ) • PS g m (n + 1) k + (g 2 : ℂ) • PS g m n k ∧
    Db (PS g m n k) = (n : ℂ) • PS g m (n - 1) k - (g 0 : ℂ) • PS g (m + 1) n k + (g 3 : ℂ) • PS g m n k ∧
    DD 2 (PS g m n k) = (k : ℂ) • PS g m n (k - 1) - (2 * g 1 : ℂ) • PS g m n (k + 1) := by
  have a : HD ww _ := (HD.coord 0).add ((HD.const I).mul (.coord 1))
  --> a : HD ww fun k x => (if 0 = k then 1 else 0) + (0 * ↑(x.ofLp 1) + I * if 1 = k then 1 else 0)
  have b : HD wj _ := ((HD.coord 0).add ((HD.const (-I)).mul (.coord 1))).congr (by simp [wj, sub_eq_add_neg]) fun _ _ => rfl
  --> b : HD wj fun x x_1 => (if 0 = x then 1 else 0) + (0 * ↑(x_1.ofLp 1) + -I * if 1 = x then 1 else 0)
  have c := HD.gg ![g 0, g 0, g 1] ![g 2 + g 3, (g 2 - g 3) * I, 0]; rw [← G4_eq] at c
  --> c : HD (G4 g) fun k x => (![↑(g 2) + ↑(g 3), (↑(g 2) - ↑(g 3)) * I, 0] k + -2 * ↑(![g 0, g 0, g 1] k) * ↑(x.ofLp k)) * G4 g x
  have := DD_of (((((a.pow m).mul (b.pow n)).mul ((HD.coord 2).pow k)).mul c).congr (fun x => (PS_apply h m n k x).symm) fun _ _ => rfl)
  refine ⟨?_, ?_, ?_⟩ <;> ext x <;> simp [Dw_apply, Db_apply, this, PS_apply h, pow_succ] <;> generalize ww x ^ m = A <;> generalize ww x ^ (m - 1) = B <;>
    generalize wj x ^ n = C <;> generalize wj x ^ (n - 1) = D <;> (try simp only [ww, wj]) <;> ring_nf <;> simp only [Complex.I_sq] <;> ring
lemma PS_int : IS (PS g m n (2 * k)) = mom g m n k ∧ IS (PS g m n (2 * k + 1)) = 0 := by
  have a0 : 0 < g 0 := by linarith [h.1]
  have b0 : 0 < g 1 := by linarith [h.2]
  have a1 := Complex.ofReal_ne_zero.2 a0.ne'; have b1 := Complex.ofReal_ne_zero.2 b0.ne'
  --> a1 : ↑(g 0) ≠ 0;  b1 : ↑(g 1) ≠ 0
  have r : ∀ k, IS (PS g m n k) = HH m n (1 / g 0 : ℝ) (g 3 / g 0 : ℝ) (g 2 / g 0 : ℝ) * IS (PS g 0 0 k) := by
    intro k; induction m generalizing n with
    | zero =>
      --> ⊢ IS (PS g 0 n k) = HH 0 n ↑(1 / g 0) ↑(g 3 / g 0) ↑(g 2 / g 0) * IS (PS g 0 0 k)
      induction n with
      --> ⊢ IS (PS g 0 0 k) = HH 0 0 ↑(1 / g 0) ↑(g 3 / g 0) ↑(g 2 / g 0) * IS (PS g 0 0 k)
      | zero => simp [HH, wk]
      | succ n ih =>
        --> ih : IS (PS g 0 n k) = HH 0 n ↑(1 / g 0) ↑(g 3 / g 0) ↑(g 2 / g 0) * IS (PS g 0 0 k)
        --> ⊢ IS (PS g 0 (n + 1) k) = HH 0 (n + 1) ↑(1 / g 0) ↑(g 3 / g 0) ↑(g 2 / g 0) * IS (PS g 0 0 k)
        have : IS (Dw (PS g 0 n k)) = 0 := by simp [Dw, IS_DD]
        simp only [PS_d h, map_add, map_sub, map_smul, smul_eq_mul, ih] at this
        --> this : ↑0 * (HH 0 n ↑(1 / g 0) ↑(g 3 / g 0) ↑(g 2 / g 0) * IS (PS g 0 0 k)) - ↑(g 0) * IS (PS g 0 (n + 1) k) + ↑(g 2) * (HH 0 n ↑(1 / g 0) ↑(g 3 / g 0) ↑(g 2 / g 0) * IS (PS g 0 0 k)) = 0
        simp [HH, wk, pow_succ] at this ⊢; generalize (g 2 / g 0 : ℂ) ^ n = A at *; field_simp; /-> A : ℂ;  this : -(↑(g 0) * IS (PS g 0 (n + 1) k)) + ↑(g 2) * (A * IS (PS g 0 0 k)) = 0  ⊢ IS (PS g 0 (n + 1) k) * ↑(g 0) = A * ↑(g 2) * IS (PS g 0 0 k) -/ linear_combination -this
    | succ m ih =>
      --> ih : ∀ (n : ℕ), IS (PS g m n k) = HH m n ↑(1 / g 0) ↑(g 3 / g 0) ↑(g 2 / g 0) * IS (PS g 0 0 k)
      --> ⊢ IS (PS g (m + 1) n k) = HH (m + 1) n ↑(1 / g 0) ↑(g 3 / g 0) ↑(g 2 / g 0) * IS (PS g 0 0 k)
      have : IS (Db (PS g m n k)) = 0 := by simp [Db, IS_DD]
      simp only [PS_d h, map_add, map_sub, map_smul, smul_eq_mul, ih] at this
      --> this : ↑n * (HH m (n - 1) ↑(1 / g 0) ↑(g 3 / g 0) ↑(g 2 / g 0) * IS (PS g 0 0 k)) - ↑(g 0) * IS (PS g (m + 1) n k) + ↑(g 3) * (HH m n ↑(1 / g 0) ↑(g 3 / g 0) ↑(g 2 / g 0) * IS (PS g 0 0 k)) = 0
      rw [HH_succ]; generalize HH m n _ _ _ = A at *; generalize HH m (n - 1) _ _ _ = B at *; push_cast; field_simp; /-> A B : ℂ;  this : ↑n * (B * IS (PS g 0 0 k)) - ↑(g 0) * IS (PS g (m + 1) n k) + ↑(g 3) * (A * IS (PS g 0 0 k)) = 0  ⊢ IS (PS g (m + 1) n k) * ↑(g 0) = (↑(g 3) * A + ↑n * B) * IS (PS g 0 0 k) -/ linear_combination -this
  have z : ∀ k, IS (PS g 0 0 (k + 1)) = k * IS (PS g 0 0 (k - 1)) / (2 * g 1) := fun k => by
    --> ⊢ IS (PS g 0 0 (k + 1)) = ↑k * IS (PS g 0 0 (k - 1)) / (2 * ↑(g 1))
    have := IS_DD 2 (PS g 0 0 k); simp only [PS_d h, map_sub, map_smul, smul_eq_mul] at this; field_simp; /-> this : ↑k * IS (PS g 0 0 (k - 1)) - 2 * ↑(g 1) * IS (PS g 0 0 (k + 1)) = 0  ⊢ IS (PS g 0 0 (k + 1)) * 2 * ↑(g 1) = ↑k * IS (PS g 0 0 (k - 1)) -/ linear_combination -this
  rw [r, r, wmo_eq m n (x := g 2 * g 3 / g 0) (by ring), mom, Complex.ofReal_mul]; clear r
  --> ⊢ ↑(wmo m n (1 / g 0) (g 3 / g 0) (g 2 / g 0) (g 2 * g 3 / g 0)) * IS (PS g 0 0 (2 * k)) = ↑(wmo m n (1 / g 0) (g 3 / g 0) (g 2 / g 0) (g 2 * g 3 / g 0)) * ↑(Real.pi * (1 / g 0) * Real.exp (g 2 * g 3 / g 0) * zmo k (g 1)) ∧ ↑(wmo m n (1 / g 0) (g 3 / g 0) (g 2 / g 0) (g 2 * g 3 / g 0)) * IS (PS g 0 0 (2 * k + 1)) = 0
  refine ⟨congrArg _ ?_, mul_eq_zero_of_right _ ?_⟩
  --> ⊢ IS (PS g 0 0 (2 * k)) = ↑(Real.pi * (1 / g 0) * Real.exp (g 2 * g 3 / g 0) * zmo k (g 1))
  · induction k with
    | zero =>
      --> ⊢ IS (PS g 0 0 (2 * 0)) = ↑(Real.pi * (1 / g 0) * Real.exp (g 2 * g 3 / g 0) * zmo 0 (g 1))
      rw [show IS (PS g 0 0 (2 * 0)) = ∫ x, G4 g x from integral_congr_ae (.of_forall fun x => by simp [PS_apply h]), G4_eq, int_GG fun k => by fin_cases k; /-> ⊢ 0 < ![g 0, g 0, g 1] ((fun i => i) ⟨0, ⋯⟩) -/ exacts [a0, a0, b0]]
      --> ⊢ ∏ k, ↑√(Real.pi / ![g 0, g 0, g 1] k) * Complex.exp (![↑(g 2) + ↑(g 3), (↑(g 2) - ↑(g 3)) * I, 0] k ^ 2 / (4 * ↑(![g 0, g 0, g 1] k))) = …
      rw [mul_one_div, ← Real.mul_self_sqrt (div_pos Real.pi_pos a0).le]; push_cast
      --> ⊢ … = ↑√(Real.pi / g 0) * ↑√(Real.pi / g 0) * Complex.exp (↑(g 2) * ↑(g 3) / ↑(g 0)) * ↑(zmo 0 (g 1))
      rw [show (g 2 * g 3 / g 0 : ℂ) = (g 2 + g 3) ^ 2 / (4 * g 0) + ((g 2 - g 3) * I) ^ 2 / (4 * g 0) by rw [mul_pow, Complex.I_sq]; ring, Complex.exp_add]
      --> ⊢ … = … * (Complex.exp ((↑(g 2) + ↑(g 3)) ^ 2 / (4 * ↑(g 0))) * Complex.exp (((↑(g 2) - ↑(g 3)) * I) ^ 2 / (4 * ↑(g 0)))) * ↑(zmo 0 (g 1))
      simp [Fin.prod_univ_three, zmo, dfa]; left; /-> ⊢ ↑√(Real.pi / g 0) * … * (↑√(Real.pi / g 0) * …) = ↑√(Real.pi / g 0) * ↑√(Real.pi / g 0) * (Complex.exp ((↑(g 2) + ↑(g 3)) ^ 2 / (4 * ↑(g 0))) * Complex.exp (((↑(g 2) - ↑(g 3)) * I) ^ 2 / (4 * ↑(g 0)))) -/ ring
    --> ih : IS (PS g 0 0 (2 * k)) = ↑(Real.pi * (1 / g 0) * Real.exp (g 2 * g 3 / g 0) * zmo k (g 1))
    --> ⊢ IS (PS g 0 0 (2 * (k + 1))) = ↑(Real.pi * (1 / g 0) * Real.exp (g 2 * g 3 / g 0) * zmo (k + 1) (g 1))
    | succ k ih => rw [show 2 * (k + 1) = 2 * k + 1 + 1 from rfl, z, Nat.add_sub_cancel, ih]; simp only [zmo, dfa, prod_range_succ]; push_cast; /-> ⊢ (2 * ↑k + 1) * (↑Real.pi * (1 / ↑(g 0)) * Complex.exp (↑(g 2) * ↑(g 3) / ↑(g 0)) * (↑√(Real.pi / g 1) * ((∏ x ∈ range k, (2 * ↑x + 1)) / (2 * ↑(g 1)) ^ k))) / (2 * ↑(g 1)) = ↑Real.pi * (1 / ↑(g 0)) * Complex.exp (↑(g 2) * ↑(g 3) / ↑(g 0)) * (↑√(Real.pi / g 1) * ((∏ x ∈ range k, (2 * ↑x + 1)) * (2 * ↑k + 1) / (2 * ↑(g 1)) ^ (k + 1))) -/ ring
  --> ⊢ IS (PS g 0 0 (2 * k + 1)) = 0
  induction k with
  --> ⊢ IS (PS g 0 0 (2 * 0 + 1)) = 0
  | zero => rw [z]; /-> ⊢ ↑(2 * 0) * IS (PS g 0 0 (2 * 0 - 1)) / (2 * ↑(g 1)) = 0 -/ simp
  --> ih : IS (PS g 0 0 (2 * k + 1)) = 0  ⊢ IS (PS g 0 0 (2 * (k + 1) + 1)) = 0
  | succ k ih => rw [z, show 2 * (k + 1) - 1 = 2 * k + 1 from rfl, ih]; /-> ⊢ ↑(2 * (k + 1)) * 0 / (2 * ↑(g 1)) = 0 -/ simp
end
def dM (γ δ : ℝ) : Sf →ₗ[ℂ] Sf := Dw + (γ : ℂ) • Wb + (δ : ℂ) • LinearMap.id
def dP (γ δ : ℝ) : Sf →ₗ[ℂ] Sf := Db - (γ : ℂ) • Ww - (δ : ℂ) • LinearMap.id
def KO (E : Sf →ₗ[ℂ] Sf) (γ δ : ℝ) : Sf →ₗ[ℂ] Sf := -(dM γ δ ∘ₗ E ∘ₗ dP γ δ + dP γ δ ∘ₗ E ∘ₗ dM γ δ + (1 / 2 : ℂ) • (DD 2 ∘ₗ E ∘ₗ DD 2))
lemma KO_inner (E γ δ) (u v : Sf) : inner ℂ (KO E γ δ u) v = inner ℂ (E (dP γ δ u)) (dP γ δ v) + inner ℂ (E (dM γ δ u)) (dM γ δ v) + (1 / 2 : ℝ) * inner ℂ (E (DD 2 u)) (DD 2 v) := by
  simp only [KO, LinearMap.neg_apply, LinearMap.add_apply, LinearMap.smul_apply, LinearMap.comp_apply]
  --> ⊢ inner ℂ (-((dM γ δ) (E ((dP γ δ) u)) + (dP γ δ) (E ((dM γ δ) u)) + (1 / 2) • (DD 2) (E ((DD 2) u)))) v = …
  generalize E (dP γ δ u) = a; generalize E (dM γ δ u) = b
  --> a b : Sf
  --> ⊢ inner ℂ (-((dM γ δ) a + (dP γ δ) b + (1 / 2) • (DD 2) (E ((DD 2) u)))) v = inner ℂ a ((dP γ δ) v) + inner ℂ b ((dM γ δ) v) + …
  simp only [dM, dP, LinearMap.add_apply, LinearMap.sub_apply, LinearMap.smul_apply, LinearMap.id_apply, inner_neg_left, inner_add_left, inner_add_right, inner_sub_left, inner_sub_right, inner_smul_left, inner_smul_right,
    DD_adj, adj4, Complex.conj_ofReal, map_div₀, map_one, map_ofNat]; push_cast; /-> ⊢ -(-inner ℂ a (Db v) + ↑γ * inner ℂ a (Ww v) + ↑δ * inner ℂ a v + (-inner ℂ b (Dw v) - ↑γ * inner ℂ b (Wb v) - ↑δ * inner ℂ b v) + 1 / 2 * -inner ℂ (E ((DD 2) u)) ((DD 2) v)) = inner ℂ a (Db v) - ↑γ * inner ℂ a (Ww v) - ↑δ * inner ℂ a v + (inner ℂ b (Dw v) + ↑γ * inner ℂ b (Wb v) + ↑δ * inner ℂ b v) + 1 / 2 * inner ℂ (E ((DD 2) u)) ((DD 2) v) -/ ring
lemma KO_PS {g q : ℕ → ℝ} (h : Ok g) (k : Ok (g + q)) (e : q 3 = q 2) {E : Sf →ₗ[ℂ] Sf} {c : ℂ} (hE : ∀ m n k, E (PS g m n k) = c • PS (g + q) m n k) (γ δ : ℝ) (m n z) {p} (hp : p < 2) :
    KO E γ δ (PS g m n (2 * z + p)) = ∑ d ∈ range 9, (opc d m n (2 * z + p) (g 0 - γ) (g 0 + γ) (g 2 + δ) (g 3 - δ) (g 1) (q 0) (q 1) (q 2) : ℂ) • E (PS g (opi m n z d 1) (opi m n z d 2) (2 * opi m n z d 3 + p)) := by
  have z1 : 2 * (z + 1) + p = 2 * z + p + 1 + 1 := by ring
  have z2 : ∀ K, 2 * z + p = K + 1 + 1 → 2 * (z - 1) + p = K := by omega
  simp only [KO, dM, dP, LinearMap.neg_apply, LinearMap.add_apply, LinearMap.sub_apply, LinearMap.smul_apply, LinearMap.comp_apply, LinearMap.id_apply, map_add, map_sub, map_smul,
    PS_d h, PS_d k, PS_mul h, PS_mul k, hE, Pi.add_apply, e, sum_range_succ, sum_range_zero]
  simp only [opc, opi, sel, seln, Nat.reduceMod, Nat.reduceEqDiff, Nat.reduceLT, Nat.reduceSub, if_true, if_false, or_true, or_false, z1]
  generalize 2 * z + p = K at *; generalize 2 * (z - 1) + p = K' at *
  --> K : ℕ;  z1 : 2 * (z + 1) + p = K + 1 + 1;  K' : ℕ;  z2 : ∀ (K_1 : ℕ), K = K_1 + 1 + 1 → K' = K_1
  --> ⊢ (long)
  rcases K with _ | _ | K <;> (try rw [z2 _ rfl]) <;> cases m <;> cases n <;> simp only [Nat.add_sub_cancel, Nat.zero_sub] <;> push_cast <;> module

def CD (X : ℝ) (k : Fin 3) (v : Sf) (x : Space) : ℂ := DD k v x + I * (![-0.65 * x 1, 0.65 * (x 0 - X), 0] k : ℝ) * v x
lemma Tm.cd {f} (h : Tm f) : ContDiff ℝ (⊤ : ℕ∞) f := by
  have c : ∀ k, ContDiff ℝ (⊤ : ℕ∞) fun x : Space => (x k : ℂ) := fun k => Complex.ofRealCLM.contDiff.comp (EuclideanSpace.proj (𝕜 := ℝ) k).contDiff
  induction h with
  --> c✝ : ℂ  ⊢ ContDiff ℝ ↑⊤ fun x => c✝
  | const => exact contDiff_const
  --> k : Fin 3  ⊢ ContDiff ℝ ↑⊤ fun x => ↑(x.ofLp k)
  | coord k => exact c k
  --> a : Fin 3 → ℝ;  b : Fin 3 → ℂ;  a✝ : ∀ (k : Fin 3), 0 ≤ a k  ⊢ ContDiff ℝ (↑⊤) (GG a b)
  | gg a b _ => exact ContDiff.cexp (ContDiff.sum fun k _ => (contDiff_const.add (contDiff_const.mul (c k))).mul (c k))
  --> a✝¹ : Tm f✝;  a✝ : Tm g✝;  h : ContDiff ℝ (↑⊤) f✝;  k : ContDiff ℝ (↑⊤) g✝
  --> ⊢ ContDiff ℝ ↑⊤ fun x => f✝ x + g✝ x
  | add _ _ h k => exact h.add k
  --> a✝¹ : Tm f✝;  a✝ : Tm g✝;  h : ContDiff ℝ (↑⊤) f✝;  k : ContDiff ℝ (↑⊤) g✝
  --> ⊢ ContDiff ℝ ↑⊤ fun x => f✝ x * g✝ x
  | mul _ _ h k => exact h.mul k
lemma Sc.cd {f} (h : Sc f) : ContDiff ℝ (⊤ : ℕ∞) f := by
  induction h with
  --> h : ContDiff ℝ (↑⊤) f✝;  a✝ : HasCompactSupport f✝  ⊢ ContDiff ℝ (↑⊤) f✝
  | cpt h _ => exact h
  --> a : Fin 3 → ℝ;  b : Fin 3 → ℂ;  h : ∀ (k : Fin 3), 1 / 50 ≤ a k  ⊢ ContDiff ℝ (↑⊤) (GG a b)
  | gg a b h => exact (Tm.gg a b fun k => by linarith [h k]).cd
  --> a✝¹ : Sc f✝;  a✝ : Sc g✝;  h : ContDiff ℝ (↑⊤) f✝;  k : ContDiff ℝ (↑⊤) g✝
  --> ⊢ ContDiff ℝ ↑⊤ fun x => f✝ x + g✝ x
  | add _ _ h k => exact h.add k
  --> h : Tm f✝;  a✝ : Sc g✝;  k : ContDiff ℝ (↑⊤) g✝  ⊢ ContDiff ℝ ↑⊤ fun x => f✝ x * g✝ x
  | mul h _ k => exact h.cd.mul k
lemma hi_J (v : Sf) : HI (fun x => rr (I * DD 0 v x) (DD 1 v x)) 0 := by
  have c : ContDiff ℝ 2 v := v.sc.cd.of_le (by norm_cast)
  have d := (c.fderiv_right (m := 1) le_rfl).differentiable one_ne_zero
  --> d : Differentiable ℝ (fderiv ℝ ⇑v)
  have e : DD 0 (DD 1 v) = DD 1 (DD 0 v) := by
    ext x; show fderiv ℝ (fun x => fderiv ℝ v x _) x _ = fderiv ℝ (fun x => fderiv ℝ v x _) x _
    --> x : Space
    --> ⊢ (fderiv ℝ (fun x => (fderiv ℝ (⇑v) x) (EuclideanSpace.single 1 1)) x) (EuclideanSpace.single 0 1) = (fderiv ℝ (fun x => (fderiv ℝ (⇑v) x) (EuclideanSpace.single 0 1)) x) (EuclideanSpace.single 1 1)
    simp [fderiv_clm_apply (d x) (differentiableAt_const _)]; /-> ⊢ ((fderiv ℝ (fderiv ℝ ⇑v) x) (EuclideanSpace.single 0 1)) (EuclideanSpace.single 1 1) = ((fderiv ℝ (fderiv ℝ ⇑v) x) (EuclideanSpace.single 1 1)) (EuclideanSpace.single 0 1) -/ exact c.contDiffAt.isSymmSndFDerivAt (by simp) _ _
  have k := congrArg Complex.im (inner_conj_symm (𝕜 := ℂ) (DD 1 v) (DD 0 v)); rw [DD_adj 1, ← e, ← DD_adj, Complex.conj_im] at k
  --> k : -(inner ℂ ((DD 0) v) ((DD 1) v)).im = (inner ℂ ((DD 0) v) ((DD 1) v)).im
  refine (HI.ip (I • DD 0 v).kk (DD 1 v).kk).congr (fun _ => rr_eq _ _) ?_
  --> ⊢ (ip ⇑(I • (DD 0) v) ⇑((DD 1) v)).re = 0
  rw [← Sf.inner_def, inner_smul_left]; simp; /-> ⊢ (inner ℂ ((DD 0) v) ((DD 1) v)).im = 0 -/ linarith
lemma hi_Z (v : Sf) (k) : HI (fun x => 2 * x k * rr (v x) (DD k v x) + rr (v x) (v x)) 0 := by
  refine ((HI.ip v.kk (DD k (XX k v)).kk).add (HI.ip (DD k v).kk (XX k v).kk)).congr (fun x => by simp [DD_XX, rr]; ring) ?_
  --> ⊢ (ip ⇑v ⇑((DD k) ((XX k) v))).re + (ip ⇑((DD k) v) ⇑((XX k) v)).re = 0
  rw [← Sf.inner_def, ← Sf.inner_def, DD_adj]; /-> ⊢ (inner ℂ v ((DD k) ((XX k) v))).re + (-inner ℂ v ((DD k) ((XX k) v))).re = 0 -/ simp
lemma landau (v : Sf) : ∃ c, HI (fun x => ‖CD 0 0 v x‖ ^ 2 + ‖CD 0 1 v x‖ ^ 2 - 1.3 * ‖v x‖ ^ 2) c ∧ 0 ≤ c := by
  refine ⟨_, ((((dM 0.325 0 v).hi.mul 4).sub ((hi_J v).mul 2)).sub (((hi_Z v 0).add (hi_Z v 1)).mul 0.65)).congr (fun x => ?_) rfl, by simp⟩
  --> x : Space
  --> ⊢ 4 * ‖((dM 0.325 0) v) x‖ ^ 2 - 2 * rr (I * ((DD 0) v) x) (((DD 1) v) x) - 0.65 * (2 * x.ofLp 0 * rr (v x) (((DD 0) v) x) + rr (v x) (v x) + (2 * x.ofLp 1 * rr (v x) (((DD 1) v) x) + rr (v x) (v x))) = …
  simp only [← rr_self]; simp [CD, dM, Dw_apply, Wb_apply, wj, rr]; ring
def hFD (g : ℕ → ℝ) (m n k : ℕ) : Sf := ∑ j ∈ range (m + 1), ∑ i ∈ range (k / 2 + 1), ((wk m n j * (-(1 / (2 * g 0))) ^ j * hec k i (1 / (4 * g 1)) : ℝ) : ℂ) • PS g (m - j) (n - j) (k - 2 * i)
lemma fock {g} (h : Ok g) (g2 : g 2 = 0) (g3 : g 3 = 0) (κ μ E : ℝ) (en : N3 → ℝ) (he : ∀ n, en n = 4 * κ * (g 0 + 0.325) * n 0 + 4 * κ * (g 0 - 0.325) * n 1 + 4 * μ * g 1 * n 2)
    (T : Finset N3) (hT : ∀ n, en n < E → n ∈ T) (v : Sf) :
    ∃ c, HI (fun x => κ * (‖CD 0 0 v x‖ ^ 2 + ‖CD 0 1 v x‖ ^ 2) + μ * ‖CD 0 2 v x‖ ^ 2 +
      (4 * κ * (g 0 ^ 2 - 0.325 ^ 2) * (x 0 ^ 2 + x 1 ^ 2) + 4 * μ * g 1 ^ 2 * x 2 ^ 2 - (E + 4 * κ * g 0 + 2 * μ * g 1)) * ‖v x‖ ^ 2) c ∧
    0 ≤ c + ∑ n ∈ T, max 0 (E - en n) * (‖inner ℂ (hFD g (n 0) (n 1) (n 2)) v‖ ^ 2 / (Real.pi / (2 * g 0) * √(Real.pi / (2 * g 1)) *
      ((1 / (2 * g 0)) ^ n 0 * (n 0).factorial * ((1 / (2 * g 0)) ^ n 1 * (n 1).factorial) * ((1 / (4 * g 1)) ^ n 2 * (n 2).factorial)))) := by
  have a0 : 0 < g 0 := by linarith [h.1]
  have b0 : 0 < g 1 := by linarith [h.2]
  have a1 := Complex.ofReal_ne_zero.2 a0.ne'; have b1 := Complex.ofReal_ne_zero.2 b0.ne'
  --> a1 : ↑(g 0) ≠ 0;  b1 : ↑(g 1) ≠ 0
  have e : ∀ m n k x, hFD g m n k x = HH m n (-(1 / (2 * g 0))) (ww x) (wj x) * He k (1 / (4 * g 1)) (x 2) * G4 g x := fun m n k x => by
    --> m n k : ℕ;  x : Space
    --> ⊢ (hFD g m n k) x = HH m n (-(1 / (2 * ↑(g 0)))) (ww x) (wj x) * ↑(He k (1 / (4 * g 1)) (x.ofLp 2)) * G4 g x
    rw [HH_eq (m + 1) (by omega), He, Complex.ofReal_sum, sum_mul_sum]; simp only [hFD, Sf.sum_apply, Sf.smul_apply, PS_apply h, sum_mul]
    --> ⊢ ∑ x_1 ∈ range (m + 1), ∑ i ∈ range (k / 2 + 1), ↑(wk m n x_1 * (-(1 / (2 * g 0))) ^ x_1 * hec k i (1 / (4 * g 1))) * (ww x ^ (m - x_1) * wj x ^ (n - x_1) * ↑(x.ofLp 2) ^ (k - 2 * i) * G4 g x) = ∑ x_1 ∈ range (m + 1), ∑ i ∈ range (k / 2 + 1), ↑(wk m n x_1) * (-(1 / (2 * ↑(g 0)))) ^ x_1 * ww x ^ (m - x_1) * wj x ^ (n - x_1) * ↑(hec k i (1 / (4 * g 1)) * x.ofLp 2 ^ (k - 2 * i)) * G4 g x
    exact sum_congr rfl fun _ _ => sum_congr rfl fun _ _ => by push_cast; /-> x✝² : x✝³ ∈ range (m + 1);  x✝ : x✝¹ ∈ range (k / 2 + 1)  ⊢ ↑(wk m n x✝³) * (-(1 / (2 * ↑(g 0)))) ^ x✝³ * ↑(hec k x✝¹ (1 / (4 * g 1))) * (ww x ^ (m - x✝³) * wj x ^ (n - x✝³) * ↑(x.ofLp 2) ^ (k - 2 * x✝¹) * G4 g x) = ↑(wk m n x✝³) * (-(1 / (2 * ↑(g 0)))) ^ x✝³ * ww x ^ (m - x✝³) * wj x ^ (n - x✝³) * (↑(hec k x✝¹ (1 / (4 * g 1))) * ↑(x.ofLp 2) ^ (k - 2 * x✝¹)) * G4 g x -/ ring
  have e0 : hFD g 0 0 0 = PS g 0 0 0 := by simp [hFD, wk, hec, dfa]
  let o : Osc := {
    W := ![Ww, Wb, XX 2], A := ![Dw + (g 0 : ℂ) • Wb, Db + (g 0 : ℂ) • Ww, DD 2 + (2 * g 1 : ℂ) • XX 2], s := ![1 / (2 * g 0), 1 / (2 * g 0), 1 / (4 * g 1)], p := ![1, 0, 2]
    h := fun n => hFD g (n 0) (n 1) (n 2), s0 := fun k => by fin_cases k <;> simp [a0, b0]
    comm := fun i j u => by
      --> i j : Fin 3;  u : Sf
      --> ⊢ (![Dw + ↑(g 0) • Wb, Db + ↑(g 0) • Ww, DD 2 + (2 * ↑(g 1)) • XX 2] i) ((![Ww, Wb, XX 2] j) u) = (![Ww, Wb, XX 2] j) ((![Dw + ↑(g 0) • Wb, Db + ↑(g 0) • Ww, DD 2 + (2 * ↑(g 1)) • XX 2] i) u) + if i = j then u else 0
      ext x; /-> x : Space  ⊢ (… ((![Ww, Wb, XX 2] j) u)) x = (… + if i = j then u else 0) x -/ fin_cases i <;> fin_cases j <;> simp [Dw_apply, Db_apply, Ww, Wb, DD_XX, -Complex.coe_smul] <;> ring_nf <;> simp only [Complex.I_sq] <;> ring
    adj := fun k u v => by
      --> k : Fin 3;  u : Sf
      --> ⊢ inner ℂ ((![Ww, Wb, XX 2] k) u - ↑(![1 / (2 * g 0), 1 / (2 * g 0), 1 / (4 * g 1)] k) • (![Dw + ↑(g 0) • Wb, Db + ↑(g 0) • Ww, DD 2 + (2 * ↑(g 1)) • XX 2] (![1, 0, 2] k)) u) v = ↑(![1 / (2 * g 0), 1 / (2 * g 0), 1 / (4 * g 1)] k) * inner ℂ u ((![Dw + ↑(g 0) • Wb, Db + ↑(g 0) • Ww, DD 2 + (2 * ↑(g 1)) • XX 2] k) v)
      fin_cases k <;> simp [inner_sub_left, inner_add_left, inner_add_right, inner_smul_left, inner_smul_right, DD_adj, XX_adj, adj4, -Complex.coe_smul, map_ofNat] <;> field_simp <;> ring
    step := fun k n => by
      --> k : Fin 3;  n : N3
      --> ⊢ (![Ww, Wb, XX 2] k) (hFD g (n 0) (n 1) (n 2)) = hFD g ((n + e3 k) 0) ((n + e3 k) 1) ((n + e3 k) 2) + (↑(![1 / (2 * g 0), 1 / (2 * g 0), 1 / (4 * g 1)] k) * ↑(n (![1, 0, 2] k))) • hFD g ((n - e3 (![1, 0, 2] k)) 0) ((n - e3 (![1, 0, 2] k)) 1) ((n - e3 (![1, 0, 2] k)) 2)
      ext x; fin_cases k
      --> x : Space
      --> ⊢ ((![Ww, Wb, XX 2] ((fun i => i) ⟨0, ⋯⟩)) (hFD g (n 0) (n 1) (n 2))) x = (hFD g ((n + e3 ((fun i => i) ⟨0, ⋯⟩)) 0) ((n + e3 ((fun i => i) ⟨0, ⋯⟩)) 1) ((n + e3 ((fun i => i) ⟨0, ⋯⟩)) 2) + (↑(… ((fun i => i) ⟨0, ⋯⟩)) * ↑(n (![1, 0, 2] ((fun i => i) ⟨0, ⋯⟩)))) • hFD g ((n - e3 (![1, 0, 2] ((fun i => i) ⟨0, ⋯⟩))) 0) ((n - e3 (![1, 0, 2] ((fun i => i) ⟨0, ⋯⟩))) 1) ((n - e3 (![1, 0, 2] ((fun i => i) ⟨0, ⋯⟩))) 2)) x
      · simp [e, e3_apply, Ww_apply, HH_succ]; ring
      --> x : Space
      --> ⊢ ((![Ww, Wb, XX 2] ((fun i => i) ⟨1, ⋯⟩)) (hFD g (n 0) (n 1) (n 2))) x = (hFD g ((n + e3 ((fun i => i) ⟨1, ⋯⟩)) 0) ((n + e3 ((fun i => i) ⟨1, ⋯⟩)) 1) ((n + e3 ((fun i => i) ⟨1, ⋯⟩)) 2) + (↑(… ((fun i => i) ⟨1, ⋯⟩)) * ↑(n (![1, 0, 2] ((fun i => i) ⟨1, ⋯⟩)))) • hFD g ((n - e3 (![1, 0, 2] ((fun i => i) ⟨1, ⋯⟩))) 0) ((n - e3 (![1, 0, 2] ((fun i => i) ⟨1, ⋯⟩))) 1) ((n - e3 (![1, 0, 2] ((fun i => i) ⟨1, ⋯⟩))) 2)) x
      · simp [e, e3_apply, Wb_apply, HH_comm _ _ _ (ww x), HH_succ]; ring
      --> x : Space
      --> ⊢ ((![Ww, Wb, XX 2] ((fun i => i) ⟨2, ⋯⟩)) (hFD g (n 0) (n 1) (n 2))) x = (hFD g ((n + e3 ((fun i => i) ⟨2, ⋯⟩)) 0) ((n + e3 ((fun i => i) ⟨2, ⋯⟩)) 1) ((n + e3 ((fun i => i) ⟨2, ⋯⟩)) 2) + (↑(… ((fun i => i) ⟨2, ⋯⟩)) * ↑(n (![1, 0, 2] ((fun i => i) ⟨2, ⋯⟩)))) • hFD g ((n - e3 (![1, 0, 2] ((fun i => i) ⟨2, ⋯⟩))) 0) ((n - e3 (![1, 0, 2] ((fun i => i) ⟨2, ⋯⟩))) 1) ((n - e3 (![1, 0, 2] ((fun i => i) ⟨2, ⋯⟩))) 2)) x
      · simp [e, e3_apply, He_succ]; ring
    vac := fun k => by fin_cases k <;> ext x <;> simp [e0, PS_d h, PS_mul h, g2, g3, PS_apply h]
    ne := fun x => by simp [e0, PS_apply h, G4]
    gen := fun k => ⟨![![1 / 2, 1 / 2, 0], ![-I / 2, I / 2, 0], ![0, 0, 1]] k, 0, fun u => by
      --> k : Fin 3;  u : Sf
      --> ⊢ (XX k) u = ∑ j, ![![1 / 2, 1 / 2, 0], ![-I / 2, I / 2, 0], ![0, 0, 1]] k j • (![Ww, Wb, XX 2] j) u + 0 • u
      ext x; fin_cases k <;> simp [Fin.sum_univ_three, Ww, Wb] <;> ring_nf; simp⟩ }
  have w : ∀ n : N3, ∑ k, ![4 * κ * (g 0 + 0.325), 4 * κ * (g 0 - 0.325), 4 * μ * g 1] k * n k = en n := fun n => by simp [he, Fin.sum_univ_three]
  have k := o.ineq v _ E T fun n hn => hT n ((w n).symm.trans_lt hn)
  --> k : E * ‖v‖ ^ 2 ≤ ∑ k, ![4 * κ * (g 0 + 0.325), 4 * κ * (g 0 - 0.325), 4 * μ * g 1] k * o.s k * ‖(o.A k) v‖ ^ 2 + ∑ n ∈ T, max 0 (E - ∑ k, ![4 * κ * (g 0 + 0.325), 4 * κ * (g 0 - 0.325), 4 * μ * g 1] k * ↑(n k)) * o.P v n
  have n0 : ‖o.h 0‖ ^ 2 = Real.pi / (2 * g 0) * √(Real.pi / (2 * g 1)) := by
    have h2 : Ok fun r => 2 * g r := ⟨by linarith [h.1], by linarith [h.2]⟩
    rw [← inner_self_eq_norm_sq (𝕜 := ℂ), show inner ℂ (o.h 0) (o.h 0) = IS (PS (fun r => 2 * g r) 0 0 (2 * 0)) from integral_congr_ae (.of_forall fun x => by
      --> x : Space
      --> ⊢ (fun x => (starRingEnd ℂ) ((o.h 0) x) * (o.h 0) x) x = (PS (fun r => 2 * g r) 0 0 (2 * 0)) x
      simp [o, e0, PS_apply h, PS_apply h2, G4, ← Complex.exp_conj, ← Complex.exp_add, g2, g3]; congr 1; ring), (PS_int h2 0 0 0).1, RCLike.re_to_complex, Complex.ofReal_re, mom, wmo, hrn]
    --> ⊢ (((1 / (2 * g 0)) ^ min 0 0 * if min 0 0 = 0 then 1 else hrn (min 0 0 - 1) 0 0 (2 * g 2 * (2 * g 3) / (2 * g 0)) * (2 * g 2 * (2 * g 3) / (2 * g 0)) + wk 0 0 (min 0 0)) * if 0 ≤ 0 then (2 * g 2 / (2 * g 0)) ^ (0 - 0) else (2 * g 3 / (2 * g 0)) ^ (0 - 0)) * (Real.pi * (1 / (2 * g 0)) * Real.exp (2 * g 2 * (2 * g 3) / (2 * g 0)) * zmo 0 (2 * g 1)) = …
    simp [zmo, dfa, g2, div_eq_mul_inv]
  simp only [w, Osc.P, Osc.nn, n0, Fin.prod_univ_three] at k
  --> k : E * ‖v‖ ^ 2 ≤ … + ∑ x ∈ T, max 0 (E - en x) * (‖inner ℂ (o.h x) v‖ ^ 2 / (Real.pi / (2 * g 0) * √(Real.pi / (2 * g 1)) * (o.s 0 ^ x 0 * ↑(x 0).factorial * (o.s 1 ^ x 1 * ↑(x 1).factorial) * (o.s 2 ^ x 2 * ↑(x 2).factorial))))
  refine ⟨_, (((HI.sum univ fun k _ => (o.A k v).hi.mul (![4 * κ * (g 0 + 0.325), 4 * κ * (g 0 - 0.325), 4 * μ * g 1] k * o.s k)).sub (v.hi.mul E)).sub
    ((((hi_J v).mul (κ * 0.65 / g 0)).add (((hi_Z v 0).add (hi_Z v 1)).mul (2 * κ * g 0))).add ((hi_Z v 2).mul (2 * μ * g 1)))).congr (fun x => ?_) rfl, ?_⟩
  --> x : Space
  --> ⊢ ∑ i, ![4 * κ * (g 0 + 0.325), 4 * κ * (g 0 - 0.325), 4 * μ * g 1] i * o.s i * ‖((o.A i) v) x‖ ^ 2 - E * ‖v x‖ ^ 2 - (κ * 0.65 / g 0 * rr (I * ((DD 0) v) x) (((DD 1) v) x) + 2 * κ * g 0 * (2 * x.ofLp 0 * rr (v x) (((DD 0) v) x) + rr (v x) (v x) + (2 * x.ofLp 1 * rr (v x) (((DD 1) v) x) + rr (v x) (v x))) + 2 * μ * g 1 * (2 * x.ofLp 2 * rr (v x) (((DD 2) v) x) + rr (v x) (v x))) = …
  · simp only [← rr_self]; simp [o, Fin.sum_univ_three, CD, Dw_apply, Db_apply, Ww_apply, Wb_apply, ww, wj, rr]; field_simp; ring
  --> ⊢ 0 ≤ ∑ i, ![4 * κ * (g 0 + 0.325), 4 * κ * (g 0 - 0.325), 4 * μ * g 1] i * o.s i * ‖(o.A i) v‖ ^ 2 - E * ‖v‖ ^ 2 - (κ * 0.65 / g 0 * 0 + 2 * κ * g 0 * (0 + 0) + 2 * μ * g 1 * 0) + …
  simp only [mul_zero, add_zero, sub_zero]; rw [sub_add_eq_add_sub, sub_nonneg]; /-> ⊢ E * ‖v‖ ^ 2 ≤ … + … -/ exact k
end Sol
end
end

/-! ## Lk -/
section
noncomputable section
namespace Sol
open MeasureTheory Finset ComplexConjugate Numerics
open Complex (I)

def ax (c : ℝ) : Space := !₂[c, 0, 0]
@[simp] lemma ax0 (c) : ax c 0 = c := rfl
@[simp] lemma ax1 (c) : ax c 1 = 0 := rfl
@[simp] lemma ax2 (c) : ax c 2 = 0 := rfl
lemma GG_shift (a b) (X : Space) : ∃ c, (fun x => GG a b (x + X)) = fun x => GG a b X * GG a c x :=
  ⟨fun k => b k - 2 * a k * X k, funext fun x => by simp only [GG, ← Complex.exp_add, ← sum_add_distrib]; congr 2; ext k; simp; /-> k : Fin 3  ⊢ (b k + -(↑(a k) * (↑(x.ofLp k) + ↑(X.ofLp k)))) * (↑(x.ofLp k) + ↑(X.ofLp k)) = (b k + -(↑(a k) * ↑(X.ofLp k))) * ↑(X.ofLp k) + (b k - 2 * ↑(a k) * ↑(X.ofLp k) + -(↑(a k) * ↑(x.ofLp k))) * ↑(x.ofLp k) -/ ring⟩
lemma Tm.shift {f} (h : Tm f) (X) : Tm fun x => f (x + X) := by
  induction h with
  --> c : ℂ  ⊢ Tm fun x => (fun x => c) (x + X)
  | const c => exact .const c
  --> k : Fin 3  ⊢ Tm fun x => (fun x => ↑(x.ofLp k)) (x + X)
  | coord k => simpa using (Tm.coord k).add (.const (X k))
  --> a : Fin 3 → ℝ;  b : Fin 3 → ℂ;  h : ∀ (k : Fin 3), 0 ≤ a k  ⊢ Tm fun x => GG a b (x + X)
  | gg a b h => obtain ⟨c, e⟩ := GG_shift a b X; rw [e]; /-> c : Fin 3 → ℂ;  e : (fun x => GG a b (x + X)) = fun x => GG a b X * GG a c x  ⊢ Tm fun x => GG a b X * GG a c x -/ exact .mul (.const _) (.gg _ _ h)
  --> a✝¹ : Tm f✝;  a✝ : Tm g✝;  h : Tm fun x => f✝ (x + X);  k : Tm fun x => g✝ (x + X)
  --> ⊢ Tm fun x => (fun x => f✝ x + g✝ x) (x + X)
  | add _ _ h k => exact h.add k
  --> a✝¹ : Tm f✝;  a✝ : Tm g✝;  h : Tm fun x => f✝ (x + X);  k : Tm fun x => g✝ (x + X)
  --> ⊢ Tm fun x => (fun x => f✝ x * g✝ x) (x + X)
  | mul _ _ h k => exact h.mul k
lemma Sc.shift {f} (h : Sc f) (X) : Sc fun x => f (x + X) := by
  induction h with
  --> h : ContDiff ℝ (↑⊤) f✝;  k : HasCompactSupport f✝  ⊢ Sc fun x => f✝ (x + X)
  | cpt h k => exact .cpt (h.comp (contDiff_id.add contDiff_const)) (k.comp_homeomorph (.addRight X))
  --> a : Fin 3 → ℝ;  b : Fin 3 → ℂ;  h : ∀ (k : Fin 3), 1 / 50 ≤ a k  ⊢ Sc fun x => GG a b (x + X)
  | gg a b h => obtain ⟨c, e⟩ := GG_shift a b X; rw [e]; /-> c : Fin 3 → ℂ;  e : (fun x => GG a b (x + X)) = fun x => GG a b X * GG a c x  ⊢ Sc fun x => GG a b X * GG a c x -/ exact .mul (.const _) (.gg _ _ h)
  --> a✝¹ : Sc f✝;  a✝ : Sc g✝;  h : Sc fun x => f✝ (x + X);  k : Sc fun x => g✝ (x + X)
  --> ⊢ Sc fun x => (fun x => f✝ x + g✝ x) (x + X)
  | add _ _ h k => exact h.add k
  --> h : Tm f✝;  a✝ : Sc g✝;  k : Sc fun x => g✝ (x + X)  ⊢ Sc fun x => (fun x => f✝ x * g✝ x) (x + X)
  | mul h _ k => exact .mul (h.shift X) k
def ph (c : ℝ) : Space → ℂ := GG 0 ![0, I * (0.65 * c : ℝ), 0]
lemma ph_eq (c x) : ph c x = Complex.exp ((0.65 * c * x 1 : ℝ) * I) := by unfold ph GG; congr 1; simp [Fin.sum_univ_three]; /-> ⊢ I * (0.65 * ↑c) * ↑(x.ofLp 1) = 0.65 * ↑c * ↑(x.ofLp 1) * I -/ ring
lemma ph_norm (c x) : ‖ph c x‖ = 1 := by rw [ph_eq, Complex.norm_exp_ofReal_mul_I]
def MS (c : ℝ) (u : Sf) : Sf := .mk (fun x => ph c x * u (x + ax c)) (.mul (.gg _ _ fun _ => le_rfl) (u.sc.shift _))
lemma MS_apply (c u x) : MS c u x = ph c x * u (x + ax c) := rfl
lemma MS_MS (c d u) : MS c (MS d u) = MS (c + d) u := by
  ext x; simp only [MS_apply, ← mul_assoc, ph_eq, ← Complex.exp_add]; congr 2; (simp; ring); ext k; /-> x : Space;  k : Fin 3  ⊢ (x + ax c + ax d).ofLp k = (x + ax (c + d)).ofLp k -/ fin_cases k <;> simp [add_assoc]
lemma MS_zero (u) : MS 0 u = u := by ext x; /-> x : Space  ⊢ (MS 0 u) x = u x -/ simp [MS_apply, ph_eq, show ax 0 = 0 by ext k; /-> k : Fin 3  ⊢ (ax 0).ofLp k = WithLp.ofLp 0 k -/ fin_cases k <;> rfl]
lemma MS_inner (c u v) : inner ℂ (MS c u) (MS c v) = inner ℂ u v := by
  refine Eq.trans (integral_congr_ae (.of_forall fun x => ?_)) (integral_add_right_eq_self (fun x => conj (u x) * v x) (ax c))
  --> x : Space
  --> ⊢ (fun x => (starRingEnd ℂ) ((MS c u) x) * (MS c v) x) x = (starRingEnd ℂ) (u (x + ax c)) * v (x + ax c)
  simp only [MS_apply, map_mul]; rw [mul_mul_mul_comm, Complex.conj_mul', ph_norm]; /-> ⊢ ↑1 ^ 2 * ((starRingEnd ℂ) (u (x + ax c)) * v (x + ax c)) = (starRingEnd ℂ) (u (x + ax c)) * v (x + ax c) -/ simp
lemma MS_norm (c u) : ‖MS c u‖ ^ 2 = ‖u‖ ^ 2 := by simp only [← inner_self_eq_norm_sq (𝕜 := ℂ), MS_inner]
lemma MS_abs (c u z) : ‖MS c u (z - ax c)‖ = ‖u z‖ := by simp [MS_apply, ph_norm]
lemma MS_dd (c u z k) (t : ℝ) : ‖DD k (MS c u) (z - ax c) + I * t * MS c u (z - ax c)‖ = ‖DD k u z + I * (t + ![0, 0.65 * c, 0] k : ℝ) * u z‖ := by
  have h : HD (fun x => u (x + ax c)) fun k x => DD k u (x + ax c) := ⟨u.sc.diff.comp (differentiable_id.add_const _), fun k x => by rw [dd, fderiv_comp_add_right]; /-> x : Space  ⊢ (fderiv ℝ (⇑u) (x + ax c)) (EuclideanSpace.single k 1) = (fun k x => ((DD k) u) (x + ax c)) k x -/ rfl⟩
  rw [DD_of (u := MS c u) ((HD.gg _ _).mul h), MS_apply, ← ph, sub_add_cancel, ← one_mul ‖DD k u z + _‖, ← ph_norm c (z - ax c), ← norm_mul]; congr 1
  --> ⊢ (![0, I * ↑(0.65 * c), 0] k + -2 * ↑(0 k) * ↑((z - ax c).ofLp k)) * ph c (z - ax c) * u z + ph c (z - ax c) * ((DD k) u) z + I * ↑t * (ph c (z - ax c) * u z) = ph c (z - ax c) * (((DD k) u) z + …)
  fin_cases k <;> simp <;> ring
lemma sum_dm {M : Type} [AddCommMonoid M] (n m : ℕ) (f : ℕ → ℕ → M) : ∑ x ∈ range (n * m), f (x / m) (x % m) = ∑ i ∈ range n, ∑ j ∈ range m, f i j := by
  induction n with
  | zero => simp
  | succ n ih =>
    rw [add_one_mul, sum_range_add, ih, sum_range_succ]; refine congrArg _ (sum_congr rfl fun j hj => ?_)
    rw [mem_range] at hj; obtain ⟨a, b⟩ := (Nat.div_mod_unique (a := n * m + j) (d := n) (by omega)).2 ⟨by ring, hj⟩; rw [a, b]
def SH (l M : ℕ) (w b z : ℂ) : ℂ := ∑ j ∈ range (shz l M / 2 + 1), shc l M j * (w ^ (M - l + j) * b ^ (l - M + j)) * z ^ (2 * (shz l M / 2 - j) + M % 2)
lemma lk_sum (l M) (c : ℝ) (w b z : ℂ) : ∑ x ∈ range (lkn l M), lkc l M x c * ((w + c) ^ lki l M x 1 * (b + c) ^ lki l M x 2 * z ^ (2 * lki l M x 3 + M % 2)) = SH l M w b z := by
  let B := fun (w : ℂ) (n a : ℕ) => (-c : ℂ) ^ a * (w + c) ^ (n - a) * n.choose a
  have hB : ∀ w n N, n ≤ N → ∑ a ∈ range (N + 1), B w n a = w ^ n := fun w n N h => by
    --> n N : ℕ;  h : n ≤ N  ⊢ ∑ a ∈ range (N + 1), B w n a = w ^ n
    rw [← sum_subset (range_mono (Nat.succ_le_succ h)) fun a _ h => by simp [B, Nat.choose_eq_zero_of_lt (by simpa using h : n < a)], ← add_pow]; /-> ⊢ (-↑c + (w + ↑c)) ^ n = w ^ n -/ ring
  let F := fun j a e => shc l M j * (B w (M - l + j) a * B b (l - M + j) e) * z ^ (2 * (shz l M / 2 - j) + M % 2)
  refine Eq.trans (sum_congr rfl fun x _ => ?_) ((sum_dm _ _ fun y => F (y / (M - l + shz l M / 2 + 1)) (y % (M - l + shz l M / 2 + 1))).trans
    ((sum_dm _ _ fun j a => ∑ e ∈ range (l - M + shz l M / 2 + 1), F j a e).trans (sum_congr rfl fun j hj => ?_)))
  --> x : ℕ;  x✝ : x ∈ range (lkn l M)
  --> ⊢ … = F (x / (l - M + shz l M / 2 + 1) / (M - l + shz l M / 2 + 1)) (x / (l - M + shz l M / 2 + 1) % (M - l + shz l M / 2 + 1)) (x % (l - M + shz l M / 2 + 1))
  · simp [F, B, lkc, lki, lkj, seln]; ring
  --> j : ℕ;  hj : j ∈ range (shz l M / 2 + 1)
  --> ⊢ ∑ j_1 ∈ range (M - l + shz l M / 2 + 1), ∑ e ∈ range (l - M + shz l M / 2 + 1), F j j_1 e = ↑(shc l M j) * (w ^ (M - l + j) * b ^ (l - M + j)) * z ^ (2 * (shz l M / 2 - j) + M % 2)
  rw [mem_range] at hj; simp only [F, ← sum_mul, ← mul_sum]; /-> hj : j < shz l M / 2 + 1  ⊢ ↑(shc l M j) * ((∑ i ∈ range (M - l + shz l M / 2 + 1), B w (M - l + j) i) * ∑ i ∈ range (l - M + shz l M / 2 + 1), B b (l - M + j) i) * z ^ (2 * (shz l M / 2 - j) + M % 2) = … -/ rw [hB _ _ _ (by omega), hB _ _ _ (by omega)]
def LH (l : ℕ) (t q : ℂ) : ℂ := [1, 3 * t, 5 * (3 * t ^ 2 - q) / 2, 7 * (5 * t ^ 3 - 3 * t * q) / 2, 9 * (35 * t ^ 4 - 30 * t ^ 2 * q + 3 * q ^ 2) / 8, 11 * (63 * t ^ 5 - 70 * t ^ 3 * q + 15 * t * q ^ 2) / 8].getD l 0
set_option maxHeartbeats 2000000 in
lemma SH_add {l} (h : l < 6) (w b z v c y : ℂ) : ∑ M ∈ range (2 * l + 1), shw l M * (SH l M w b z * SH l M c v y) = LH l ((w * c + b * v) / 2 + z * y) ((w * b + z * z) * (v * c + y * y)) := by
  interval_cases l <;> simp only [Nat.reduceMul, Nat.reduceAdd, sum_range_succ, sum_range_zero] <;>
    simp +decide only [SH, shw, shc, shz, Nat.min_def, Nat.reduceMul, Nat.reduceAdd, Nat.reduceSub, Nat.reduceDiv, Nat.reduceMod, if_true, if_false, sum_range_succ, sum_range_zero, LH, List.getD_cons_succ, List.getD_cons_zero, Nat.factorial, Nat.succ_eq_add_one] <;> push_cast <;> ring
lemma SH_KL {l} (h : l < 6) (x y : Space) : ∑ M ∈ range (2 * l + 1), shw l M * (SH l M (ww x) (wj x) (x 2) * conj (SH l M (ww y) (wj y) (y 2))) =
    ((‖x‖ * ‖y‖) ^ l * ∑ m ∈ range (nY l), YY ⟨l, m⟩ (nrm x) * YY ⟨l, m⟩ (nrm y) : ℝ) := by
  have a : ∀ r t : ℝ, ((r ^ l * KL l t : ℝ) : ℂ) = LH l (r * t : ℝ) (r ^ 2 : ℝ) := fun r t => by interval_cases l <;> simp [KL, leg, LH] <;> ring
  have b : ∀ M, conj (SH l M (ww y) (wj y) (y 2)) = SH l M (wj y) (ww y) (y 2) := by simp [SH]
  simp only [b]; rw [SH_add h, addition l (nrm_norm x) (nrm_norm y), a, mul_assoc, ← real_inner_smul_right, ← real_inner_smul_left, nrm_smul, nrm_smul, mul_pow, nsq3, nsq3, inner3]
  --> ⊢ LH l ((ww x * wj y + wj x * ww y) / 2 + ↑(x.ofLp 2) * ↑(y.ofLp 2)) ((ww x * wj x + ↑(x.ofLp 2) * ↑(x.ofLp 2)) * (ww y * wj y + ↑(y.ofLp 2) * ↑(y.ofLp 2))) = LH l ↑(x.ofLp 0 * y.ofLp 0 + x.ofLp 1 * y.ofLp 1 + x.ofLp 2 * y.ofLp 2) ↑((x.ofLp 0 ^ 2 + x.ofLp 1 ^ 2 + x.ofLp 2 ^ 2) * (y.ofLp 0 ^ 2 + y.ofLp 1 ^ 2 + y.ofLp 2 ^ 2))
  push_cast; congr 1; swap; congr 1
  --> ⊢ ww x * wj x + ↑(x.ofLp 2) * ↑(x.ofLp 2) = ↑(x.ofLp 0) ^ 2 + ↑(x.ofLp 1) ^ 2 + ↑(x.ofLp 2) ^ 2
  all_goals simp only [ww, wj]; ring_nf; simp only [Complex.I_sq]; ring
lemma kern_eq (n) {f g : ℕ → Sf} (ψ : Sf) : ∑ i ∈ range n, rr (inner ℂ (f i) ψ) (inner ℂ (g i) ψ) = (ip ψ fun x => ∫ y, (∑ i ∈ range n, f i x * conj (g i y)) * ψ y).re := by
  have : (fun x => ∫ y, (∑ i ∈ range n, f i x * conj (g i y)) * ψ y) = ⇑(∑ i ∈ range n, inner ℂ (g i) ψ • f i) := funext fun x => by
    --> x : Space  ⊢ … = (∑ i ∈ range n, inner ℂ (g i) ψ • f i) x
    simp only [sum_mul, mul_assoc]; rw [integral_finset_sum _ fun i _ => ((g i).kk.int2 ψ.kk).const_mul _, Sf.sum_apply]
    --> ⊢ ∑ i ∈ range n, ∫ (a : Space), (f i) x * ((starRingEnd ℂ) ((g i) a) * ψ a) = ∑ i ∈ range n, (inner ℂ (g i) ψ • f i) x
    exact sum_congr rfl fun i _ => by rw [integral_const_mul, mul_comm]; /-> i : ℕ;  x✝ : i ∈ range n  ⊢ (∫ (a : Space), (starRingEnd ℂ) ((g i) a) * ψ a) * (f i) x = (inner ℂ (g i) ψ • f i) x -/ rfl
  rw [this, ← Sf.inner_def, inner_sum, Complex.re_sum]; /-> ⊢ ∑ i ∈ range n, rr (inner ℂ (f i) ψ) (inner ℂ (g i) ψ) = ∑ i ∈ range n, (inner ℂ ψ (inner ℂ (g i) ψ • f i)).re -/ exact sum_congr rfl fun i _ => by rw [inner_smul_right, ← rr_eq, inner_conj_symm, mul_comm]
lemma link_eq {l} (h : l < 6) {a b c d : ℝ} (ha : 1 / 50 ≤ a) (hb : 1 / 50 ≤ b) {f g : ℕ → Sf} (ψ : Sf)
    (hf : ∀ M < 2 * l + 1, ∀ x, f M x = (c * √(shw l M / (4 * Real.pi)) : ℝ) * Ga a x * SH l M (ww x) (wj x) (x 2))
    (hg : ∀ M < 2 * l + 1, ∀ x, g M x = (d * √(shw l M / (4 * Real.pi)) : ℝ) * Ga b x * SH l M (ww x) (wj x) (x 2)) :
    ∑ m ∈ range (nY l), rr (cf (c • pr l a) ⟨l, m⟩ ψ) (cf (d • pr l b) ⟨l, m⟩ ψ) = ∑ M ∈ range (2 * l + 1), rr (inner ℂ (f M) ψ) (inner ℂ (g M) ψ) := by
  have e : ∀ {a}, 1 / 50 ≤ a → ∀ (c : ℝ) m, cf (c • pr l a) ⟨l, m⟩ ψ = inner ℂ ((c : ℂ) • ZP 0 a ⟨l, m⟩) ψ := fun h c m => by
    --> hf : ∀ M < 2 * l + 1, ∀ (x : Space), (f M) x = ↑(c✝ * √(shw l M / (4 * Real.pi))) * Ga a x * SH l M (ww x) (wj x) ↑(x.ofLp 2)
    --> h : 1 / 50 ≤ a✝;  m : ℕ  ⊢ cf (c • pr l a✝) ⟨l, m⟩ ⇑ψ = inner ℂ (↑c • ZP 0 a✝ ⟨l, m⟩) ψ
    rw [Sf.inner_def, cf, rad_smul]; congr 1; ext x; rw [Sf.smul_apply, ZP_apply h]; /-> x : Space  ⊢ (↑c • rad (pr l a✝) ⟨l, m⟩) x = ↑c * rad (pr (⟨l, m⟩.fst + 2 * 0) a✝) ⟨l, m⟩ x -/ rfl
  simp only [e ha, e hb]; rw [kern_eq, kern_eq]; congr 2; ext x; congr 1; ext y; congr 1
  --> x y : Space
  --> ⊢ ∑ i ∈ range (nY l), (↑c • ZP 0 a ⟨l, i⟩) x * (starRingEnd ℂ) ((↑d • ZP 0 b ⟨l, i⟩) y) = ∑ i ∈ range (2 * l + 1), (f i) x * (starRingEnd ℂ) ((g i) y)
  have k := congrArg (fun z => (c * d / √(4 * Real.pi) ^ 2 : ℝ) * Ga a x * Ga b y * z) (SH_KL h x y).symm
  --> k : ↑(c * d / √(4 * Real.pi) ^ 2) * Ga a x * Ga b y * ↑((‖x‖ * ‖y‖) ^ l * ∑ m ∈ range (nY l), YY ⟨l, m⟩ (nrm x) * YY ⟨l, m⟩ (nrm y)) = ↑(c * d / √(4 * Real.pi) ^ 2) * Ga a x * Ga b y * ∑ M ∈ range (2 * l + 1), ↑(shw l M) * (SH l M (ww x) (wj x) ↑(x.ofLp 2) * (starRingEnd ℂ) (SH l M (ww y) (wj y) ↑(y.ofLp 2)))
  simp only [mul_sum, Complex.ofReal_sum] at k
  --> k : ∑ i ∈ range (nY l), … * ↑((‖x‖ * ‖y‖) ^ l * (YY ⟨l, i⟩ (nrm x) * YY ⟨l, i⟩ (nrm y))) = ∑ i ∈ range (2 * l + 1), … * (↑(shw l i) * (SH l i (ww x) (wj x) ↑(x.ofLp 2) * (starRingEnd ℂ) (SH l i (ww y) (wj y) ↑(y.ofLp 2))))
  refine (sum_congr rfl fun m _ => ?_).trans (k.trans (sum_congr rfl fun M hM => ?_))
  --> m : ℕ;  x✝ : m ∈ range (nY l)
  --> ⊢ (↑c • ZP 0 a ⟨l, m⟩) x * (starRingEnd ℂ) ((↑d • ZP 0 b ⟨l, m⟩) y) = ↑(c * d / √(4 * Real.pi) ^ 2) * Ga a x * Ga b y * ↑((‖x‖ * ‖y‖) ^ l * (YY ⟨l, m⟩ (nrm x) * YY ⟨l, m⟩ (nrm y)))
  · simp only [Sf.smul_apply, ZP_apply ha, ZP_apply hb, rad, Ga, ← Complex.ofReal_mul, Complex.conj_ofReal, pr, Yn]; congr 1; /-> ⊢ c * (‖x‖ ^ (l + 2 * 0) * Real.exp (-a * ‖x‖ ^ 2) * ((√(4 * Real.pi))⁻¹ * YY ⟨l, m⟩ (nrm x))) * (d * (‖y‖ ^ (l + 2 * 0) * Real.exp (-b * ‖y‖ ^ 2) * ((√(4 * Real.pi))⁻¹ * YY ⟨l, m⟩ (nrm y)))) = c * d / √(4 * Real.pi) ^ 2 * Real.exp (-a * ‖x‖ ^ 2) * Real.exp (-b * ‖y‖ ^ 2) * … -/ ring
  --> M : ℕ;  hM : M ∈ range (2 * l + 1)
  --> ⊢ ↑(c * d / √(4 * Real.pi) ^ 2) * Ga a x * Ga b y * (↑(shw l M) * (SH l M (ww x) (wj x) ↑(x.ofLp 2) * (starRingEnd ℂ) (SH l M (ww y) (wj y) ↑(y.ofLp 2)))) = (f M) x * (starRingEnd ℂ) ((g M) y)
  rw [mem_range] at hM; rw [hf M hM, hg M hM, Real.sqrt_div' _ (by positivity)]
  --> hM : M < 2 * l + 1
  --> ⊢ … = ↑(c * (√(shw l M) / √(4 * Real.pi))) * Ga a x * SH l M (ww x) (wj x) ↑(x.ofLp 2) * (starRingEnd ℂ) (↑(d * (√(shw l M) / √(4 * Real.pi))) * Ga b y * SH l M (ww y) (wj y) ↑(y.ofLp 2))
  nth_rw 1 [← Real.mul_self_sqrt (show 0 ≤ shw l M by unfold shw; /-> ⊢ 0 ≤ (2 * ↑l + 1) * ↑M.factorial * ↑(2 * l - M).factorial / 4 ^ (l - shz l M) -/ positivity)]
  --> ⊢ … * (↑(√(shw l M) * √(shw l M)) * …) = …
  simp only [map_mul, Ga, Complex.conj_ofReal]; push_cast; /-> ⊢ ↑c * ↑d / ↑√(4 * Real.pi) ^ 2 * Complex.exp (-↑a * ↑‖x‖ ^ 2) * Complex.exp (-↑b * ↑‖y‖ ^ 2) * (↑√(shw l M) * ↑√(shw l M) * …) = ↑c * (↑√(shw l M) / ↑√(4 * Real.pi)) * Complex.exp (-↑a * ↑‖x‖ ^ 2) * SH l M (ww x) (wj x) ↑(x.ofLp 2) * (↑d * (↑√(shw l M) / ↑√(4 * Real.pi)) * Complex.exp (-↑b * ↑‖y‖ ^ 2) * (starRingEnd ℂ) (SH l M (ww y) (wj y) ↑(y.ofLp 2))) -/ ring

def ri (u v : Sf) : ℝ := (inner ℂ u v).re
lemma ri_comm (u v) : ri u v = ri v u := ip_re_comm _ _
lemma ri_add (u v w) : ri u (v + w) = ri u v + ri u w := by simp [ri, inner_add_right]
lemma add_ri (u v w) : ri (v + w) u = ri v u + ri w u := by simp [ri, inner_add_left]
lemma ri_self (u) : ri u u = ‖u‖ ^ 2 := inner_self_eq_norm_sq (𝕜 := ℂ) u
def SY (n : ℕ) (F : ℕ → Sf) (y : ℕ → ℂ) : Sf := ∑ i ∈ range n, y i • F i
lemma SY_ri (n F y v) : ri (SY n F y) v = ∑ i ∈ range n, rr (y i) (inner ℂ (F i) v) := by simp only [ri, SY, sum_inner, inner_smul_left, Complex.re_sum, rr_eq]
lemma inner_SY {n F u} {c : ℕ → ℝ} (h : ∀ i < n, inner ℂ u (F i) = c i) (y) : inner ℂ u (SY n F y) = LF n y c := by
  rw [SY, inner_sum]; /-> ⊢ ∑ i ∈ range n, inner ℂ u (y i • F i) = LF n y c -/ exact sum_congr rfl fun i hi => by rw [inner_smul_right, h i (mem_range.1 hi), mul_comm]
lemma SY_SY {n F G} {c : ℕ → ℕ → ℝ} (h : ∀ i < n, ∀ j < n, inner ℂ (F i) (G j) = c i j) (y) : ri (SY n F y) (SY n G y) = QF n y c := by
  rw [SY_ri, QF_LF]; /-> ⊢ ∑ i ∈ range n, rr (y i) (inner ℂ (F i) (SY n G y)) = ∑ i ∈ range n, rr (y i) (LF n y (c i)) -/ exact sum_congr rfl fun i hi => by rw [inner_SY (h i (mem_range.1 hi))]
lemma QF_tri {n x} {m : ℕ → ℕ → ℝ} (h : ∀ i < n, ∀ j < n, m i j = m j i) :
    QF n x m = ∑ i ∈ range n, (2 * ∑ j ∈ range i, m i j * rr (x i) (x j) + m i i * rr (x i) (x i)) := by
  induction n with
  --> h : ∀ i < 0, ∀ j < 0, m i j = m j i
  --> ⊢ QF 0 x m = ∑ i ∈ range 0, (2 * ∑ j ∈ range i, m i j * rr (x i) (x j) + m i i * rr (x i) (x i))
  | zero => rfl
  | succ n ih =>
    --> ih : (∀ i < n, ∀ j < n, m i j = m j i) → QF n x m = ∑ i ∈ range n, (2 * ∑ j ∈ range i, m i j * rr (x i) (x j) + m i i * rr (x i) (x i))
    --> h : ∀ i < n + 1, ∀ j < n + 1, m i j = m j i
    --> ⊢ QF (n + 1) x m = ∑ i ∈ range (n + 1), (2 * ∑ j ∈ range i, m i j * rr (x i) (x j) + m i i * rr (x i) (x i))
    rw [sum_range_succ, ← ih fun i _ j _ => h i (by omega) j (by omega)]; simp only [QF, sum_range_succ, sum_add_distrib]
    --> ⊢ ∑ x_1 ∈ range n, ∑ j ∈ range n, m x_1 j * rr (x x_1) (x j) + ∑ j ∈ range n, m n j * rr (x n) (x j) + (∑ x_1 ∈ range n, m x_1 n * rr (x x_1) (x n) + m n n * rr (x n) (x n)) = ∑ x_1 ∈ range n, ∑ j ∈ range n, m x_1 j * rr (x x_1) (x j) + (2 * ∑ j ∈ range n, m n j * rr (x n) (x j) + m n n * rr (x n) (x n))
    rw [sum_congr (f := fun i => m i n * rr (x i) (x n)) rfl fun i hi => by rw [h i (Nat.lt_succ_of_lt (mem_range.1 hi)) n (by omega), rr_comm]]; /-> ⊢ … + (∑ i ∈ range n, m n i * rr (x n) (x i) + m n n * rr (x n) (x n)) = … -/ ring
lemma LF_sum (n x k) (c : ℕ → ℝ) (m : ℕ → ℕ → ℝ) : LF n x (fun u => ∑ v ∈ range k, c v * m v u) = LF k (fun v => LF n x (m v)) c := by
  simp only [LF, Complex.ofReal_sum, sum_mul, mul_sum, Complex.ofReal_mul, mul_assoc]; /-> ⊢ ∑ x_1 ∈ range n, ∑ x_2 ∈ range k, ↑(c x_2) * (↑(m x_2 x_1) * x x_1) = ∑ i ∈ range k, ∑ i_1 ∈ range n, ↑(c i) * (↑(m i i_1) * x i_1) -/ exact sum_comm
lemma Tm.sum {n} {f : ℕ → Space → ℂ} (h : ∀ i < n, Tm (f i)) : Tm fun x => ∑ i ∈ range n, f i x := …  -- left out, as it's much like another proof
lemma HD.sum (n) {f : ℕ → Space → ℂ} {g : ℕ → _} (h : ∀ i, HD (f i) (g i)) : HD (fun x => ∑ i ∈ range n, f i x) fun k x => ∑ i ∈ range n, g i k x := by
  induction n with
  --> ⊢ HD (fun x => ∑ i ∈ range 0, f i x) fun k x => ∑ i ∈ range 0, g i k x
  | zero => exact .const 0
  --> ih : HD (fun x => ∑ i ∈ range n, f i x) fun k x => ∑ i ∈ range n, g i k x
  --> ⊢ HD (fun x => ∑ i ∈ range (n + 1), f i x) fun k x => ∑ i ∈ range (n + 1), g i k x
  | succ n ih => simp only [sum_range_succ]; /-> ⊢ HD (fun x => ∑ i ∈ range n, f i x + f n x) fun k x => ∑ i ∈ range n, g i k x + g n k x -/ exact ih.add (h n)
open Classical in
def MT (f : Space → ℂ) : Sf →ₗ[ℂ] Sf := if h : Tm f then MM f h else 0
lemma MT_apply {f} (h : Tm f) (u x) : MT f u x = f x * u x := by simp [MT, h]
end Sol
end
end

/-! ## Mo -/
section
noncomputable section
namespace Sol
open MeasureTheory Finset ComplexConjugate Numerics
open Complex (I)
def co (x : Space) (k : ℕ) : ℝ := sel k (x 0) (x 1) (x 2) 0
namespace MO
variable (T : MO) {f g t p S R i j u : ℕ}
def E (f : ℕ) (x : Space) : ℝ := T.EV (co x) f 0 0 0
lemma gv_G4 (f j x) : T.gco f j * G4 (T.gl f j) x = (T.fp f j 3 * T.gv (co x) f j : ℝ) := by
  rw [T.gco_, G4, gv]; push_cast; rw [mul_assoc, ← Complex.exp_add]; congr 2; simp [T.gl_, sel, co, ww, wj]; /-> ⊢ -(↑(T.fp f j 0) * ↑(T.fp f j 2) ^ 2) + (-(↑(T.fp f j 0) * (↑(x.ofLp 0) ^ 2 + ↑(x.ofLp 1) ^ 2)) - ↑(T.fp f j 1) * ↑(x.ofLp 2) ^ 2 + ↑(T.fp f j 0) * ↑(T.fp f j 2) * (↑(x.ofLp 0) + I * ↑(x.ofLp 1)) + ↑(T.fp f j 0) * ↑(T.fp f j 2) * (↑(x.ofLp 0) - I * ↑(x.ofLp 1))) = -(↑(T.fp f j 0) * (↑(x.ofLp 0) - ↑(T.fp f j 2)) ^ 2) + -(↑(T.fp f j 0) * ↑(x.ofLp 1) ^ 2) + -(↑(T.fp f j 1) * ↑(x.ofLp 2) ^ 2) -/ ring
lemma E_eq (f x) : (T.E f x : ℂ) = ∑ j ∈ range (T.fn f), T.gco f j * G4 (T.gl f j) x := by simp [gv_G4, E, EV]
lemma E_tm (h : f < 9) : Tm fun x => (T.E f x : ℂ) := by
  simp only [E_eq, G4_eq]; refine .sum fun j hj => .mul (.const _) (.gg _ _ fun k => ?_)
  --> j : ℕ;  hj : j < T.fn f;  k : Fin 3  ⊢ 0 ≤ ![T.gl f j 0, T.gl f j 0, T.gl f j 1] k
  have a := (T.h_f f h j hj 0 two_pos).1; have b := (T.h_f f h j hj 1 one_lt_two).1; /-> a : 0 ≤ T.fp f j 0;  b : 0 ≤ T.fp f j 1 -/ fin_cases k <;> simp [T.gl_, sel, a, b]
def EM (f : ℕ) : Sf →ₗ[ℂ] Sf := MT fun x => T.E f x
lemma EM_apply (h : f < 9) (v x) : T.EM f v x = T.E f x * v x := MT_apply (T.E_tm h) v x
lemma EM_adj (h : f < 9) (u v : Sf) : inner ℂ (T.EM f u) v = inner ℂ u (T.EM f v) := inner_congr fun x => by simp [T.EM_apply h]; /-> ⊢ ↑(T.E f x) * (starRingEnd ℂ) (u x) * v x = (starRingEnd ℂ) (u x) * (↑(T.E f x) * v x) -/ ring
lemma DD_EM (h : f < 9) (k v x) : DD k (T.EM f v) x = T.EV (co x) f k 1 1 * v x + T.E f x * DD k v x := by
  have : HD (fun x => (T.E f x : ℂ)) fun k x => T.EV (co x) f k 1 1 := by
    simp only [E_eq, G4_eq]; refine (HD.sum _ fun j => (HD.const _).mul (.gg _ _)).congr (fun _ => rfl) fun k x => ?_
    rw [EV, Complex.ofReal_sum]; refine sum_congr rfl fun j _ => ?_
    --> j : ℕ;  x✝ : j ∈ range (T.fn f)  ⊢ (long)
    rw [← G4_eq, mul_left_comm, gv_G4]; /-> ⊢ 0 * G4 (T.gl f j) x + (![↑(T.gl f j 2) + ↑(T.gl f j 3), (↑(T.gl f j 2) - ↑(T.gl f j 3)) * I, 0] k + -2 * ↑(![T.gl f j 0, T.gl f j 0, T.gl f j 1] k) * ↑(x.ofLp k)) * ↑(T.fp f j 3 * T.gv (co x) f j) = ↑((T.fp f j 3 * if 1 = 0 then 1 else if 1 = 1 then -2 * T.fp f j (↑k / 2) else T.fx f j ↑k) * ((co x ↑k - T.fx f j ↑k) ^ 1 * T.gv (co x) f j)) -/ fin_cases k <;> simp [T.gl_, sel, co, T.fx_] <;> ring
  exact DD_of ((this.mul v.hd).congr (fun x => (T.EM_apply h v x).symm) fun _ _ => rfl) k x
def WM : Sf →ₗ[ℂ] Sf := MT (G4 T.wv)
lemma WM_apply (v x) : T.WM v x = G4 T.wv x * v x := MT_apply (G4_eq _ ▸ .gg _ _ fun k => by have := T.h_0; fin_cases k <;> simp [T.wv_, sel, this]) v x
lemma wv_eq (x) : G4 T.wv x = Real.exp (-T.wp 0 * (x 0 ^ 2 + x 1 ^ 2) - T.wp 1 * x 2 ^ 2) := by simp [G4, T.wv_, sel]
def sh (t S r : ℕ) : ℝ := T.shl S r + (t - 1) * T.wv r
lemma sh_one (S) : T.sh 1 S = T.shl S := by ext; /-> ⊢ T.sh 1 S x✝ = T.shl S x✝ -/ simp [sh]
lemma sh_ok (t) (h : S < T.nS) : Ok (T.sh t S) := by
  obtain ⟨-, -, -, a, b, -⟩ := T.h_0; have t0 : (0 : ℝ) ≤ t := t.cast_nonneg
  --> a : 0 ≤ T.wp 0;  b : 0 ≤ T.wp 1
  simp only [Ok, sh, T.wv_, sel, if_true, one_ne_zero, if_false]; /-> ⊢ 1 / 50 ≤ T.shl S 0 + (↑t - 1) * T.wp 0 ∧ 1 / 50 ≤ T.shl S 1 + (↑t - 1) * T.wp 1 -/ constructor <;> linarith [T.h_S S h 0 two_pos, T.h_S S h 1 one_lt_two, mul_nonneg t0 a, mul_nonneg t0 b]
def gg (t S R f j g k r : ℕ) : ℝ := T.shl S (if r < 2 then r else 5 - r) + T.shl R r + (T.gl f j r + T.gl g k r + 2 * (t - 1) * T.wv r)
lemma PP_inner (hS : S < T.nS) (hR : R < T.nS) (hf : f < 9) (hg : g < 9) (t m n k a b c) : inner ℂ (T.EM f (PS (T.sh t S) m n k)) (T.EM g (PS (T.sh t R) a b c)) =
    ∑ j ∈ range (T.fn f), ∑ i ∈ range (T.fn g), (T.gco f j * T.gco g i : ℂ) • IS (PS (T.gg t S R f j g i) (n + a) (m + b) (k + c)) := by
  simp only [← map_smul, ← map_sum]; refine integral_congr_ae (.of_forall fun x => ?_)
  --> x : Space
  --> ⊢ (fun x => (starRingEnd ℂ) (((T.EM f) (PS (T.sh t S) m n k)) x) * ((T.EM g) (PS (T.sh t R) a b c)) x) x = (∑ x ∈ range (T.fn f), ∑ x_1 ∈ range (T.fn g), (↑(T.gco f x) * ↑(T.gco g x_1)) • PS (T.gg t S R f x g x_1) (n + a) (m + b) (k + c)) x
  have s1 := T.sh_ok t hS; have s2 := T.sh_ok t hR
  --> s1 : Ok (T.sh t S);  s2 : Ok (T.sh t R)
  simp only [T.EM_apply hf, T.EM_apply hg, E_eq, Sf.sum_apply, Sf.smul_apply]; rw [map_mul, mul_mul_mul_comm, map_sum, sum_mul_sum]; simp only [sum_mul]
  --> ⊢ ∑ x_1 ∈ range (T.fn f), ∑ i ∈ range (T.fn g), (starRingEnd ℂ) (↑(T.gco f x_1) * G4 (T.gl f x_1) x) * (↑(T.gco g i) * G4 (T.gl g i) x) * ((starRingEnd ℂ) ((PS (T.sh t S) m n k) x) * (PS (T.sh t R) a b c) x) = ∑ i ∈ range (T.fn f), ∑ i_1 ∈ range (T.fn g), ↑(T.gco f i) * ↑(T.gco g i_1) * (PS (T.gg t S R f i g i_1) (n + a) (m + b) (k + c)) x
  refine sum_congr rfl fun j hj => sum_congr rfl fun i hi => ?_
  --> j : ℕ;  hj : j ∈ range (T.fn f);  i : ℕ;  hi : i ∈ range (T.fn g)
  --> ⊢ (starRingEnd ℂ) (↑(T.gco f j) * G4 (T.gl f j) x) * (↑(T.gco g i) * G4 (T.gl g i) x) * … = ↑(T.gco f j) * ↑(T.gco g i) * (PS (T.gg t S R f j g i) (n + a) (m + b) (k + c)) x
  have F := fun r h => (T.h_f f hf j (mem_range.1 hj) r h).1; have G := fun r h => (T.h_f g hg i (mem_range.1 hi) r h).1
  --> F : ∀ r < 2, 0 ≤ T.fp f j r;  G : ∀ r < 2, 0 ≤ T.fp g i r
  have e : G4 (T.gg t S R f j g i) x = conj (G4 (T.gl f j) x) * conj (G4 (T.sh t S) x) * G4 (T.gl g i) x * G4 (T.sh t R) x := by
    simp only [G4, ← Complex.exp_conj, ← Complex.exp_add]; congr 1; simp [gg, sh, T.gl_, T.wv_, sel]; ring
  rw [PS_apply s1, PS_apply s2, PS_apply, e]
  --> ⊢ … * ((starRingEnd ℂ) (ww x ^ m * wj x ^ n * ↑(x.ofLp 2) ^ k * G4 (T.sh t S) x) * (ww x ^ a * wj x ^ b * ↑(x.ofLp 2) ^ c * G4 (T.sh t R) x)) = ↑(T.gco f j) * ↑(T.gco g i) * (ww x ^ (n + a) * wj x ^ (m + b) * ↑(x.ofLp 2) ^ (k + c) * ((starRingEnd ℂ) (G4 (T.gl f j) x) * (starRingEnd ℂ) (G4 (T.sh t S) x) * G4 (T.gl g i) x * G4 (T.sh t R) x))
  · simp only [map_mul, map_pow, ww_conj, wj_conj, Complex.conj_ofReal]; /-> ⊢ ↑(T.gco f j) * (starRingEnd ℂ) (G4 (T.gl f j) x) * (↑(T.gco g i) * G4 (T.gl g i) x) * (wj x ^ m * ww x ^ n * ↑(x.ofLp 2) ^ k * (starRingEnd ℂ) (G4 (T.sh t S) x) * …) = … -/ ring
  --> ⊢ Ok (T.gg t S R f j g i)
  simp only [Ok, sh, gg, T.gl_, sel, if_true, one_ne_zero, if_false, two_pos, Nat.one_lt_two] at s1 s2 ⊢
  --> s1 : 1 / 50 ≤ T.shl S 0 + (↑t - 1) * T.wv 0 ∧ 1 / 50 ≤ T.shl S 1 + (↑t - 1) * T.wv 1
  --> s2 : 1 / 50 ≤ T.shl R 0 + (↑t - 1) * T.wv 0 ∧ 1 / 50 ≤ T.shl R 1 + (↑t - 1) * T.wv 1
  --> ⊢ 1 / 50 ≤ T.shl S 0 + T.shl R 0 + (T.fp f j 0 + T.fp g i 0 + 2 * (↑t - 1) * T.wv 0) ∧ 1 / 50 ≤ T.shl S 1 + T.shl R 1 + (T.fp f j 1 + T.fp g i 1 + 2 * (↑t - 1) * T.wv 1)
  exact ⟨by linarith [s1.1, s2.1, F 0 two_pos, G 0 two_pos], by linarith [s1.2, s2.2, F 1 one_lt_two, G 1 one_lt_two]⟩
lemma Mo_eq {m n k} (ht : t < 2) (hf : f < 7) (hg : g < 7) (c : t = 0 ∨ f = 0 ∨ g = 0 ∨ f = 6 ∧ g = 6) (hS : S < T.nS) (hR : R ≤ S) (s0 : T.sbd S 0 ≠ 0) (r0 : T.sbd R 0 ≠ 0)
    (hm : m < T.sbd S 1 + T.sbd R 0 - 1) (hn : n < T.sbd S 0 + T.sbd R 1 - 1) (hk : k < (T.sbd S 2 + T.sbd R 2) / 2 + 1) (hd : m + n + 2 * k ≤ T.sbd S 3 + T.sbd R 3) :
    T.Mo (T.o3 (T.o2 S R m + n) + k) (T.eix t f g) = ∑ j ∈ range (T.fn f), ∑ i ∈ range (T.fn g), T.gco f j * T.gco g i * mom (T.gg t S R f j g i) m n k := by
  obtain ⟨s1, s2, s3, s4, s5, s6, s7⟩ := ((((T.h_slot S hS R (by omega)).resolve_left s0).resolve_left r0) m hm n hn k hk).resolve_left (by omega)
  --> s1 : T.k3 (T.o3 (T.o2 S R m + n) + k) = T.o2 S R m + n;  s2 : T.k2 1 (T.o2 S R m + n) = m
  --> s3 : T.k2 2 (T.o2 S R m + n) = n;  s4 : T.spk (T.k2 0 (T.o2 S R m + n)) 0 = S
  --> s5 : T.spk (T.k2 0 (T.o2 S R m + n)) 1 = R
  --> s6 : T.k1 0 (T.o1 (T.k2 0 (T.o2 S R m + n)) + k) = T.k2 0 (T.o2 S R m + n)
  --> s7 : T.k1 1 (T.o1 (T.k2 0 (T.o2 S R m + n)) + k) = k
  obtain ⟨e0, e1, e2, e3⟩ := (T.h_eix t ht f hf g hg).neg_resolve_left c
  --> e0 : T.eix t f g < T.nE;  e1 : T.epk (T.eix t f g) 0 = t;  e2 : T.epk (T.eix t f g) 1 = min f g
  --> e3 : T.epk (T.eix t f g) 2 = max f g
  have P := T.h_pix _ e0
  have sy : ∀ f j g i, T.gco f j * T.gco g i * mom (T.gg t S R f j g i) m n k = T.gco g i * T.gco f j * mom (T.gg t S R g i f j) m n k := fun f j g i => by
    --> hf : f✝ < 7;  hg : g✝ < 7;  c : t = 0 ∨ f✝ = 0 ∨ g✝ = 0 ∨ f✝ = 6 ∧ g✝ = 6;  e0 : T.eix t f✝ g✝ < T.nE
    --> e1 : T.epk (T.eix t f✝ g✝) 0 = t;  e2 : T.epk (T.eix t f✝ g✝) 1 = min f✝ g✝
    --> e3 : T.epk (T.eix t f✝ g✝) 2 = max f✝ g✝;  j i : ℕ
    --> ⊢ … = T.gco g i * T.gco f j * mom (T.gg t S R g i f j) m n k
    rw [mul_comm (T.gco f j)]; unfold gg; /-> ⊢ T.gco g i * T.gco f j * mom (fun r => T.shl S (if r < 2 then r else 5 - r) + T.shl R r + (T.gl f j r + T.gl g i r + 2 * (↑t - 1) * T.wv r)) m n k = T.gco g i * T.gco f j * mom (fun r => T.shl S (if r < 2 then r else 5 - r) + T.shl R r + (T.gl g i r + T.gl f j r + 2 * (↑t - 1) * T.wv r)) m n k -/ simp only [add_comm (T.gl f j _)]
  have e : ∀ p, T.ET (T.o2 S R m + n) p * T.ZT (T.o1 (T.k2 0 (T.o2 S R m + n)) + k) p = T.pco p * mom (T.gg (T.ppk p 0) S R (T.ppk p 1) (T.ppk p 2) (T.ppk p 3) (T.ppk p 4)) m n k := fun p => by
    --> p : ℕ
    --> ⊢ T.ET (T.o2 S R m + n) p * T.ZT (T.o1 (T.k2 0 (T.o2 S R m + n)) + k) p = T.pco p * mom (T.gg (T.ppk p 0) S R (T.ppk p 1) (T.ppk p 2) (T.ppk p 3) (T.ppk p 4)) m n k
    have : ∀ r, T.par (T.k2 0 (T.o2 S R m + n)) p r = T.gg (T.ppk p 0) S R (T.ppk p 1) (T.ppk p 2) (T.ppk p 3) (T.ppk p 4) r := fun r => by rw [T.par_, s4, s5, T.ppar_]; /-> r : ℕ  ⊢ T.shl S (if r < 2 then r else 5 - r) + T.shl R r + (T.gl (T.ppk p 1) (T.ppk p 2) r + T.gl (T.ppk p 3) (T.ppk p 4) r + 2 * (↑(T.ppk p 0) - 1) * T.wv r) = T.gg (T.ppk p 0) S R (T.ppk p 1) (T.ppk p 2) (T.ppk p 3) (T.ppk p 4) r -/ rfl
    rw [T.ET_, T.ZT_, s2, s3, s6, s7]; simp only [T.gq_, this, mom, Nat.reduceEqDiff, if_true, if_false]; ring
  rw [T.Mo_, s1, Nat.add_sub_cancel_left, T.Mo0_]; rw [e1, e2, e3] at P; rw [e2, e3]
  --> ⊢ ∑ j ∈ range (T.fn (min f g)), ∑ k_1 ∈ range (T.fn (max f g)), T.ET (T.o2 S R m + n) (T.pix (T.eix t f g) j k_1) * T.ZT (T.o1 (T.k2 0 (T.o2 S R m + n)) + k) (T.pix (T.eix t f g) j k_1) = …
  trans ∑ j ∈ range (T.fn (min f g)), ∑ i ∈ range (T.fn (max f g)), T.gco (min f g) j * T.gco (max f g) i * mom (T.gg t S R (min f g) j (max f g) i) m n k
  --> ⊢ … = ∑ j ∈ range (T.fn (min f g)), ∑ i ∈ range (T.fn (max f g)), T.gco (min f g) j * T.gco (max f g) i * mom (T.gg t S R (min f g) j (max f g) i) m n k
  · refine sum_congr rfl fun j hj => sum_congr rfl fun i hi => ?_
    --> j : ℕ;  hj : j ∈ range (T.fn (min f g));  i : ℕ;  hi : i ∈ range (T.fn (max f g))
    --> ⊢ T.ET (T.o2 S R m + n) (T.pix (T.eix t f g) j i) * T.ZT … (T.pix (T.eix t f g) j i) = …
    obtain ⟨a, ⟨b, c, d, h⟩ | ⟨b, c, d, h⟩⟩ := P j (mem_range.1 hj) i (mem_range.1 hi) <;> rw [e, T.pco_, a, b, c, d, h]; /-> a : T.ppk (T.pix (T.eix t f g) j i) 0 = t;  b : T.ppk (T.pix (T.eix t f g) j i) 3 = min f g;  c : T.ppk (T.pix (T.eix t f g) j i) 4 = j;  d : T.ppk (T.pix (T.eix t f g) j i) 1 = max f g;  h : T.ppk (T.pix (T.eix t f g) j i) 2 = i  ⊢ T.gco (max f g) i * T.gco (min f g) j * mom (T.gg t S R (max f g) i (min f g) j) m n k = … -/ exact sy ..
  --> ⊢ ∑ j ∈ range (T.fn (min f g)), ∑ i ∈ range (T.fn (max f g)), T.gco (min f g) j * T.gco (max f g) i * mom (T.gg t S R (min f g) j (max f g) i) m n k = …
  rcases le_total f g with h | h
  --> h : f ≤ g
  · rw [min_eq_left h, max_eq_right h]
  --> h : g ≤ f
  rw [min_eq_right h, max_eq_left h, sum_comm]; /-> ⊢ ∑ y ∈ range (T.fn f), ∑ x ∈ range (T.fn g), T.gco g x * T.gco f y * mom (T.gg t S R g x f y) m n k = … -/ simp only [sy g _ f]
def Fn (t p i : ℕ) : Sf := ∑ x ∈ range (T.nt p i), (T.tc p i x : ℂ) • T.EM (T.ti p i x 0) (PS (T.sh t (T.fs p i)) (T.ti p i x 1) (T.ti p i x 2) (2 * T.ti p i x 3 + p))
lemma Gr1_eq (t p i j R n) : T.Gr1 t p i j R n = T.Gr0 t p i j (T.fs p i) R n := by
  have h : ∀ e g m n k, T.H2 p i e R g m n k = T.H1 p i (T.fs p i) R g m n k := fun e g m n k => by
    --> e g m k : ℕ  ⊢ T.H2 p i e R g m n k = T.H1 p i (T.fs p i) R g m n k
    rw [T.H2_, ite_eq_right_iff]; rintro ⟨h, rfl, rfl, rfl, rfl, rfl⟩; /-> h : e < T.xl p i  ⊢ T.HT p i e = T.H1 p i (T.fs p i) (T.xd p e 4) (T.xd p e 0) (T.xd p e 1) (T.xd p e 2) (T.xd p e 3) -/ rw [T.HT_, if_pos h]
  rw [T.Gr1_, ite_eq_right_iff]; rintro rfl; simp only [h, T.H1_, T.Gr0_, mul_sum]; rw [sum_comm]
  exact sum_congr rfl fun x _ => by split_ifs; simp; /-> x : ℕ;  x✝ : x ∈ range (T.nt p i);  h✝ : ¬T.tc p i x = 0  ⊢ (long) -/ exact sum_congr rfl fun _ _ => mul_left_comm ..
lemma Gr_eq (ht : t < 2) (hp : p < 2) (hi : i < T.nU p + 2 * T.nZ p) (hj : j < T.nU p + 2 * T.nZ p) (c : t = 0 ∨ T.nU p + T.nZ p ≤ i ∨ T.nU p + T.nZ p ≤ j ∨ i < T.nU p ∧ j < T.nU p) :
    inner ℂ (T.Fn t p i) (T.Fn t p j) = T.Gr t p i j := by
  wlog h : T.fs p j ≤ T.fs p i generalizing i j
  --> this : ∀ {i j : ℕ}, i < T.nU p + 2 * T.nZ p → j < T.nU p + 2 * T.nZ p → t = 0 ∨ T.nU p + T.nZ p ≤ i ∨ T.nU p + T.nZ p ≤ j ∨ i < T.nU p ∧ j < T.nU p → T.fs p j ≤ T.fs p i → inner ℂ (T.Fn t p i) (T.Fn t p j) = ↑(T.Gr t p i j)
  --> h : ¬T.fs p j ≤ T.fs p i
  · rw [← inner_conj_symm, this hj hi (by omega) (by omega), Complex.conj_ofReal, T.Gr_, T.Gr_, if_neg h, if_pos (by omega)]
  --> h : T.fs p j ≤ T.fs p i
  obtain ⟨a, A⟩ := T.h_t p hp i hi; obtain ⟨b, B⟩ := T.h_t p hp j hj
  --> a : T.fs p i < T.nS
  --> A : ∀ x < T.nt p i, T.ti p i x 0 < 7 ∧ T.ti p i x 1 < T.sbd (T.fs p i) 0 ∧ T.ti p i x 2 < T.sbd (T.fs p i) 1 ∧ 2 * T.ti p i x 3 + p ≤ T.sbd (T.fs p i) 2 ∧ T.ti p i x 1 + T.ti p i x 2 + 2 * T.ti p i x 3 + p ≤ T.sbd (T.fs p i) 3 ∧ (T.ti p i x 0 = 0 ∨ i < T.nU p + T.nZ p ∧ (T.nU p ≤ i ∨ T.ti p i x 0 = 6))
  --> b : T.fs p j < T.nS
  --> B : ∀ x < T.nt p j, T.ti p j x 0 < 7 ∧ T.ti p j x 1 < T.sbd (T.fs p j) 0 ∧ T.ti p j x 2 < T.sbd (T.fs p j) 1 ∧ 2 * T.ti p j x 3 + p ≤ T.sbd (T.fs p j) 2 ∧ T.ti p j x 1 + T.ti p j x 2 + 2 * T.ti p j x 3 + p ≤ T.sbd (T.fs p j) 3 ∧ (T.ti p j x 0 = 0 ∨ j < T.nU p + T.nZ p ∧ (T.nU p ≤ j ∨ T.ti p j x 0 = 6))
  rw [T.Gr_, if_pos h, T.Gr1_eq, T.Gr0_, Fn, sum_inner, Complex.ofReal_sum]; refine sum_congr rfl fun x hx => ?_
  --> x : ℕ;  hx : x ∈ range (T.nt p i)
  --> ⊢ inner ℂ (↑(T.tc p i x) • (T.EM (T.ti p i x 0)) (PS (T.sh t (T.fs p i)) (T.ti p i x 1) (T.ti p i x 2) (2 * T.ti p i x 3 + p))) (T.Fn t p j) = ↑(if T.tc p i x = 0 then 0 else T.tc p i x * ∑ y ∈ range (T.nt p j), T.tc p j y * T.Mo (T.o3 (T.o2 (T.fs p i) (T.fs p j) (T.ti p i x 2 + T.ti p j y 1) + (T.ti p i x 1 + T.ti p j y 2)) + (T.ti p i x 3 + T.ti p j y 3 + p)) (T.eix t (T.ti p i x 0) (T.ti p j y 0)))
  rw [ite_eq_right_iff.2 fun h => by rw [h, zero_mul], inner_smul_left, Complex.conj_ofReal, Fn, inner_sum, Complex.ofReal_mul, Complex.ofReal_sum]
  refine congrArg _ (sum_congr rfl fun y hy => ?_)
  --> y : ℕ;  hy : y ∈ range (T.nt p j)
  --> ⊢ inner ℂ ((T.EM (T.ti p i x 0)) …) (↑(T.tc p j y) • (T.EM (T.ti p j y 0)) (PS (T.sh t (T.fs p j)) (T.ti p j y 1) (T.ti p j y 2) (2 * T.ti p j y 3 + p))) = ↑(T.tc p j y * …)
  obtain ⟨a1, a2, a3, a4, a5, a6⟩ := A x (mem_range.1 hx); obtain ⟨b1, b2, b3, b4, b5, b6⟩ := B y (mem_range.1 hy)
  --> a1 : T.ti p i x 0 < 7;  a2 : T.ti p i x 1 < T.sbd (T.fs p i) 0
  --> a3 : T.ti p i x 2 < T.sbd (T.fs p i) 1;  a4 : 2 * T.ti p i x 3 + p ≤ T.sbd (T.fs p i) 2
  --> a5 : T.ti p i x 1 + T.ti p i x 2 + 2 * T.ti p i x 3 + p ≤ T.sbd (T.fs p i) 3
  --> a6 : T.ti p i x 0 = 0 ∨ i < T.nU p + T.nZ p ∧ (T.nU p ≤ i ∨ T.ti p i x 0 = 6);  b1 : T.ti p j y 0 < 7
  --> b2 : T.ti p j y 1 < T.sbd (T.fs p j) 0;  b3 : T.ti p j y 2 < T.sbd (T.fs p j) 1
  --> b4 : 2 * T.ti p j y 3 + p ≤ T.sbd (T.fs p j) 2
  --> b5 : T.ti p j y 1 + T.ti p j y 2 + 2 * T.ti p j y 3 + p ≤ T.sbd (T.fs p j) 3
  --> b6 : T.ti p j y 0 = 0 ∨ j < T.nU p + T.nZ p ∧ (T.nU p ≤ j ∨ T.ti p j y 0 = 6)
  have c' : t = 0 ∨ T.ti p i x 0 = 0 ∨ T.ti p j y 0 = 0 ∨ T.ti p i x 0 = 6 ∧ T.ti p j y 0 = 6 := by omega
  rw [inner_smul_right, T.PP_inner a b (a1.trans (by norm_num)) (b1.trans (by norm_num)), T.Mo_eq ht a1 b1 c' a h]
  rotate_left; /-> ⊢ T.sbd (T.fs p i) 0 ≠ 0 -/ iterate 6 (clear c c' a6 b6; omega)
  push_cast; refine congrArg _ (sum_congr rfl fun u hu => sum_congr rfl fun v hv => congrArg _ ?_)
  --> u : ℕ;  hu : u ∈ range (T.fn (T.ti p i x 0));  v : ℕ;  hv : v ∈ range (T.fn (T.ti p j y 0))
  --> ⊢ IS (PS (T.gg t (T.fs p i) (T.fs p j) (T.ti p i x 0) u (T.ti p j y 0) v) (T.ti p i x 2 + T.ti p j y 1) (T.ti p i x 1 + T.ti p j y 2) (2 * T.ti p i x 3 + p + (2 * T.ti p j y 3 + p))) = ↑(mom (T.gg t (T.fs p i) (T.fs p j) (T.ti p i x 0) u (T.ti p j y 0) v) (T.ti p i x 2 + T.ti p j y 1) (T.ti p i x 1 + T.ti p j y 2) (T.ti p i x 3 + T.ti p j y 3 + p))
  rw [← (PS_int _ _ _ _).1]; congr 2; /-> ⊢ 2 * T.ti p i x 3 + p + (2 * T.ti p j y 3 + p) = 2 * (T.ti p i x 3 + T.ti p j y 3 + p) -/ ring
  --> ⊢ Ok (T.gg t (T.fs p i) (T.fs p j) (T.ti p i x 0) u (T.ti p j y 0) v)
  have s1 := T.sh_ok t a; have s2 := T.sh_ok t b
  --> s1 : Ok (T.sh t (T.fs p i));  s2 : Ok (T.sh t (T.fs p j))
  have F := fun r h => (T.h_f _ (a1.trans (by norm_num)) u (mem_range.1 hu) r h).1; have G := fun r h => (T.h_f _ (b1.trans (by norm_num)) v (mem_range.1 hv) r h).1
  --> F : ∀ r < 2, 0 ≤ T.fp (T.ti p i x 0) u r;  G : ∀ r < 2, 0 ≤ T.fp (T.ti p j y 0) v r
  simp only [Ok, sh, gg, T.gl_, sel, if_true, one_ne_zero, if_false, two_pos, Nat.one_lt_two] at s1 s2 ⊢
  --> s1 : 1 / 50 ≤ T.shl (T.fs p i) 0 + (↑t - 1) * T.wv 0 ∧ 1 / 50 ≤ T.shl (T.fs p i) 1 + (↑t - 1) * T.wv 1
  --> s2 : 1 / 50 ≤ T.shl (T.fs p j) 0 + (↑t - 1) * T.wv 0 ∧ 1 / 50 ≤ T.shl (T.fs p j) 1 + (↑t - 1) * T.wv 1
  --> ⊢ 1 / 50 ≤ T.shl (T.fs p i) 0 + T.shl (T.fs p j) 0 + (T.fp (T.ti p i x 0) u 0 + T.fp (T.ti p j y 0) v 0 + 2 * (↑t - 1) * T.wv 0) ∧ 1 / 50 ≤ T.shl (T.fs p i) 1 + T.shl (T.fs p j) 1 + (T.fp (T.ti p i x 0) u 1 + T.fp (T.ti p j y 0) v 1 + 2 * (↑t - 1) * T.wv 1)
  exact ⟨by linarith [s1.1, s2.1, F 0 two_pos, G 0 two_pos], by linarith [s1.2, s2.2, F 1 one_lt_two, G 1 one_lt_two]⟩
def Par (p : ℕ) : Submodule ℂ Sf where
  carrier := {u | ∀ x : Space, u !₂[x 0, x 1, -x 2] = (-1) ^ p * u x}
  zero_mem' := by simp
  add_mem' h k x := by simp [h x, k x, mul_add]
  smul_mem' c _ h x := by simp [h x, mul_left_comm]
lemma par_orth {u v} (h : u ∈ Par 0) (k : v ∈ Par 1) : inner ℂ u v = 0 ∧ inner ℂ v u = 0 := by
  let e : Space ≃ₗᵢ[ℝ] Space := .piLpCongrRight 2 ![.refl ℝ ℝ, .refl ℝ ℝ, .neg ℝ]
  have he : ∀ x, e x = !₂[x 0, x 1, -x 2] := fun x => by ext k; /-> x : Space;  k : Fin 3  ⊢ (e x).ofLp k = !₂[x.ofLp 0, x.ofLp 1, -x.ofLp 2].ofLp k -/ fin_cases k <;> rfl
  have := e.measurePreserving.integral_comp e.toHomeomorph.measurableEmbedding fun x => conj (u x) * v x
  --> this : ∫ (x : Space), (starRingEnd ℂ) (u (e x)) * v (e x) ∂volume = ∫ (y : Space), (starRingEnd ℂ) (u y) * v y ∂volume
  simp only [he, h _, k _, pow_zero, pow_one, one_mul, neg_mul, mul_neg, integral_neg] at this
  --> this : -∫ (a : Space), (starRingEnd ℂ) (u a) * v a ∂volume = ∫ (y : Space), (starRingEnd ℂ) (u y) * v y ∂volume
  rw [inner_eq_zero_symm (x := v), and_self]; /-> ⊢ inner ℂ u v = 0 -/ exact CharZero.neg_eq_self_iff.1 this
lemma Fn_par (hp : p < 2) (hi : i < T.nU p + 2 * T.nZ p) (t) : T.Fn t p i ∈ Par p := sum_mem fun y hy => Submodule.smul_mem _ _ fun x => by
  --> ⊢ ((T.EM (T.ti p i y 0)) (PS (T.sh t (T.fs p i)) (T.ti p i y 1) (T.ti p i y 2) (2 * T.ti p i y 3 + p))) !₂[x.ofLp 0, x.ofLp 1, -x.ofLp 2] = (-1) ^ p * ((T.EM (T.ti p i y 0)) (PS (T.sh t (T.fs p i)) (T.ti p i y 1) (T.ti p i y 2) (2 * T.ti p i y 3 + p))) x
  obtain ⟨a, A⟩ := T.h_t p hp i hi
  --> a : T.fs p i < T.nS
  --> A : ∀ x < T.nt p i, T.ti p i x 0 < 7 ∧ T.ti p i x 1 < T.sbd (T.fs p i) 0 ∧ T.ti p i x 2 < T.sbd (T.fs p i) 1 ∧ 2 * T.ti p i x 3 + p ≤ T.sbd (T.fs p i) 2 ∧ T.ti p i x 1 + T.ti p i x 2 + 2 * T.ti p i x 3 + p ≤ T.sbd (T.fs p i) 3 ∧ (T.ti p i x 0 = 0 ∨ i < T.nU p + T.nZ p ∧ (T.nU p ≤ i ∨ T.ti p i x 0 = 6))
  simp only [T.EM_apply ((A y (mem_range.1 hy)).1.trans (by norm_num)), PS_apply (T.sh_ok t a)]
  simp [E, EV, gv, co, sel, G4, ww, wj, pow_add, neg_pow (x 2 : ℂ) p]; generalize Complex.exp _ = G; generalize (Finset.sum (range _) _ : ℂ) = S; /-> G S : ℂ  ⊢ S * ((↑(x.ofLp 0) + I * ↑(x.ofLp 1)) ^ T.ti p i y 1 * (↑(x.ofLp 0) - I * ↑(x.ofLp 1)) ^ T.ti p i y 2 * (↑(x.ofLp 2) ^ (2 * T.ti p i y 3) * ((-1) ^ p * ↑(x.ofLp 2) ^ p)) * G) = (-1) ^ p * (S * ((↑(x.ofLp 0) + I * ↑(x.ofLp 1)) ^ T.ti p i y 1 * (↑(x.ofLp 0) - I * ↑(x.ofLp 1)) ^ T.ti p i y 2 * (↑(x.ofLp 2) ^ (2 * T.ti p i y 3) * ↑(x.ofLp 2) ^ p) * G)) -/ ring
lemma Fn_W (hp : p < 2) (hi : i < T.nU p + 2 * T.nZ p) : T.WM (T.Fn 0 p i) = T.Fn 1 p i := by
  obtain ⟨a, A⟩ := T.h_t p hp i hi
  --> a : T.fs p i < T.nS
  --> A : ∀ x < T.nt p i, T.ti p i x 0 < 7 ∧ T.ti p i x 1 < T.sbd (T.fs p i) 0 ∧ T.ti p i x 2 < T.sbd (T.fs p i) 1 ∧ 2 * T.ti p i x 3 + p ≤ T.sbd (T.fs p i) 2 ∧ T.ti p i x 1 + T.ti p i x 2 + 2 * T.ti p i x 3 + p ≤ T.sbd (T.fs p i) 3 ∧ (T.ti p i x 0 = 0 ∨ i < T.nU p + T.nZ p ∧ (T.nU p ≤ i ∨ T.ti p i x 0 = 6))
  rw [Fn, map_sum]; refine sum_congr rfl fun y hy => Sf.ext fun x => ?_
  --> y : ℕ;  hy : y ∈ range (T.nt p i);  x : Space
  --> ⊢ (T.WM (↑(T.tc p i y) • (T.EM (T.ti p i y 0)) (PS (T.sh 0 (T.fs p i)) (T.ti p i y 1) (T.ti p i y 2) (2 * T.ti p i y 3 + p)))) x = (↑(T.tc p i y) • (T.EM (T.ti p i y 0)) (PS (T.sh 1 (T.fs p i)) (T.ti p i y 1) (T.ti p i y 2) (2 * T.ti p i y 3 + p))) x
  have : G4 (T.sh 1 (T.fs p i)) x = G4 T.wv x * G4 (T.sh 0 (T.fs p i)) x := by simp only [G4, ← Complex.exp_add, sh]; congr 1; push_cast; ring
  simp only [WM_apply, Sf.smul_apply, T.EM_apply ((A y (mem_range.1 hy)).1.trans (by norm_num)), PS_apply (T.sh_ok _ a), this]; /-> ⊢ G4 T.wv x * (↑(T.tc p i y) * (↑(T.E (T.ti p i y 0) x) * (ww x ^ T.ti p i y 1 * wj x ^ T.ti p i y 2 * ↑(x.ofLp 2) ^ (2 * T.ti p i y 3 + p) * G4 (T.sh 0 (T.fs p i)) x))) = ↑(T.tc p i y) * (↑(T.E (T.ti p i y 0) x) * (ww x ^ T.ti p i y 1 * wj x ^ T.ti p i y 2 * ↑(x.ofLp 2) ^ (2 * T.ti p i y 3 + p) * (G4 T.wv x * G4 (T.sh 0 (T.fs p i)) x))) -/ ring
def A0 : Sf →ₗ[ℂ] Sf := ∑ f ∈ range 5, KO (T.EM f) (T.gga f) (0.325 * T.fp f 0 2) + T.EM 5
lemma Fn_A {z} (hp : p < 2) (hz : z < T.nZ p) : T.A0 (T.Fn 1 p (T.nU p + z + T.nZ p)) = T.Fn 1 p (T.nU p + z) := by
  have a := T.sh_ok 1 (T.h_t p hp (T.nU p + z) (by omega)).1
  --> a : Ok (T.sh 1 (T.fs p (T.nU p + z)))
  have m := Nat.mod_eq_of_lt hz
  --> m : z % T.nZ p = z
  rw [show T.Fn 1 p (T.nU p + z + T.nZ p) = PS (T.shl (T.zd p 0 z)) (T.zd p 1 z) (T.zd p 2 z) (2 * T.zd p 3 z + p) by
    ext x; /-> x : Space  ⊢ (T.Fn 1 p (T.nU p + z + T.nZ p)) x = (PS (T.shl (T.zd p 0 z)) (T.zd p 1 z) (T.zd p 2 z) (2 * T.zd p 3 z + p)) x -/ simp [Fn, T.nt_, T.tc_, T.ti_, T.fs_, add_assoc, m, opi, seln, sh_one, T.EM_apply, E, EV, gv, T.fn_, T.fp_, sel]]
  --> ⊢ T.A0 (PS (T.shl (T.zd p 0 z)) (T.zd p 1 z) (T.zd p 2 z) (2 * T.zd p 3 z + p)) = T.Fn 1 p (T.nU p + z)
  simp only [Fn, T.nt_, T.tc_, T.ti_, T.fs_, show ¬T.nU p + z < T.nU p by omega, if_false, Nat.add_lt_add_iff_left, hz, if_true, Nat.add_sub_cancel_left, m, sh_one] at a ⊢
  --> a : Ok (T.shl (T.zd p 0 z))
  --> ⊢ … = ∑ x ∈ range 46, ↑(T.oc (T.zd p 0 z) (T.zd p 1 z) (T.zd p 2 z) (2 * T.zd p 3 z + p) (x / 9) (x % 9)) • (T.EM (opi (T.zd p 1 z) (T.zd p 2 z) (T.zd p 3 z) x 0)) (PS (T.shl (T.zd p 0 z)) (opi (T.zd p 1 z) (T.zd p 2 z) (T.zd p 3 z) x 1) (opi (T.zd p 1 z) (T.zd p 2 z) (T.zd p 3 z) x 2) (2 * opi (T.zd p 1 z) (T.zd p 2 z) (T.zd p 3 z) x 3 + p))
  generalize T.zd p 0 z = S at *; generalize T.zd p 1 z = m; generalize T.zd p 2 z = n; generalize T.zd p 3 z = k
  --> S : ℕ;  a : Ok (T.shl S);  m n k : ℕ
  --> ⊢ T.A0 (PS (T.shl S) m n (2 * k + p)) = ∑ x ∈ range 46, ↑(T.oc S m n (2 * k + p) (x / 9) (x % 9)) • (T.EM (opi m n k x 0)) (PS (T.shl S) (opi m n k x 1) (opi m n k x 2) (2 * opi m n k x 3 + p))
  rw [sum_range_succ, A0, LinearMap.add_apply, LinearMap.sum_apply]; refine congrArg₂ _ ?_ (by simp [T.oc_, opi, seln])
  --> ⊢ ∑ d ∈ range 5, (KO (T.EM d) (T.gga d) (0.325 * T.fp d 0 2)) (PS (T.shl S) m n (2 * k + p)) = ∑ x ∈ range 45, …
  refine Eq.trans (sum_congr rfl fun f hf => ?_) ((sum_dm 5 9 fun f d => (T.oc S m n (2 * k + p) f d : ℂ) • T.EM f (PS (T.shl S) (opi m n k d 1) (opi m n k d 2) (2 * opi m n k d 3 + p))).symm.trans
    (sum_congr rfl fun x _ => by simp only [opi, seln, Nat.mod_mod, Nat.reduceEqDiff, if_true, if_false]))
  --> f : ℕ;  hf : f ∈ range 5
  --> ⊢ (KO (T.EM f) (T.gga f) (0.325 * T.fp f 0 2)) (PS (T.shl S) m n (2 * k + p)) = ∑ j ∈ range 9, ↑(T.oc S m n (2 * k + p) f j) • (T.EM f) (PS (T.shl S) (opi m n k j 1) (opi m n k j 2) (2 * opi m n k j 3 + p))
  rw [mem_range] at hf
  --> hf : f < 5
  have n1 : T.fn f = 1 := by rw [T.fn_]; /-> ⊢ (if f = 5 then nV + 1 else if f = 6 then 4 else if f = 7 then 3 else 1) = 1 -/ grind
  have F := fun r h => (T.h_f f (by omega) 0 (by omega) r h).1
  --> F : ∀ r < 2, 0 ≤ T.fp f 0 r
  have b : Ok (T.shl S + T.gl f 0) := ⟨le_add_of_le_of_nonneg a.1 (by rw [T.gl_]; exact F 0 two_pos), le_add_of_le_of_nonneg a.2 (by rw [T.gl_]; /-> ⊢ 0 ≤ sel 1 (T.fp f 0 0) (T.fp f 0 1) (T.fp f 0 0 * T.fp f 0 2) (T.fp f 0 0 * T.fp f 0 2) -/ exact F 1 one_lt_two)⟩
  rw [KO_PS (c := T.gco f 0) a b (by simp [T.gl_, sel]) (fun m n k => ?_) _ _ _ _ _ hp]
  --> ⊢ ∑ d ∈ range 9, ↑(opc d m n (2 * k + p) (T.shl S 0 - T.gga f) (T.shl S 0 + T.gga f) (T.shl S 2 + 0.325 * T.fp f 0 2) (T.shl S 3 - 0.325 * T.fp f 0 2) (T.shl S 1) (T.gl f 0 0) (T.gl f 0 1) (T.gl f 0 2)) • (T.EM f) (PS (T.shl S) (opi m n k d 1) (opi m n k d 2) (2 * opi m n k d 3 + p)) = …
  · simp only [T.oc_, if_neg hf.ne, T.gl_]; rfl
  --> ⊢ (T.EM f) (PS (T.shl S) m n k) = ↑(T.gco f 0) • PS (T.shl S + T.gl f 0) m n k
  ext x; have : G4 (T.shl S + T.gl f 0) x = G4 (T.shl S) x * G4 (T.gl f 0) x := by simp only [G4, ← Complex.exp_add, Pi.add_apply]; congr 1; push_cast; /-> x : Space  ⊢ (long) -/ ring
  --> x : Space  ⊢ ((T.EM f) (PS (T.shl S) m n k)) x = (↑(T.gco f 0) • PS (T.shl S + T.gl f 0) m n k) x
  rw [T.EM_apply (by omega), E_eq, n1, sum_range_one, Sf.smul_apply, PS_apply a, PS_apply b, this]; /-> ⊢ ↑(T.gco f 0) * G4 (T.gl f 0) x * (ww x ^ m * wj x ^ n * ↑(x.ofLp 2) ^ k * G4 (T.shl S) x) = ↑(T.gco f 0) * (ww x ^ m * wj x ^ n * ↑(x.ofLp 2) ^ k * (G4 (T.shl S) x * G4 (T.gl f 0) x)) -/ ring
lemma Fn_F (hp : p < 2) (hu : u < T.nU p) (h : T.ud p 0 u = 3) : T.Fn 1 p u =
    ((1 / √(T.fnn (T.ud p 1 u) (T.ud p 2 u) (2 * T.ud p 3 u + p)) : ℝ) : ℂ) • T.EM 6 (hFD (T.shl 3) (T.ud p 1 u) (T.ud p 2 u) (2 * T.ud p 3 u + p)) := by
  rw [hFD, show (2 * T.ud p 3 u + p) / 2 = T.ud p 3 u by omega, ← sum_dm, map_sum, smul_sum]
  --> ⊢ T.Fn 1 p u = ∑ x ∈ range ((T.ud p 1 u + 1) * (T.ud p 3 u + 1)), … • (T.EM 6) (↑(wk (T.ud p 1 u) (T.ud p 2 u) (x / (T.ud p 3 u + 1)) * (-(1 / (2 * T.shl 3 0))) ^ (x / (T.ud p 3 u + 1)) * hec (2 * T.ud p 3 u + p) (x % (T.ud p 3 u + 1)) (1 / (4 * T.shl 3 1))) • PS (T.shl 3) (T.ud p 1 u - x / (T.ud p 3 u + 1)) (T.ud p 2 u - x / (T.ud p 3 u + 1)) (2 * T.ud p 3 u + p - 2 * (x % (T.ud p 3 u + 1))))
  simp only [Fn, T.nt_, T.tc_, T.ti_, T.fs_, hu, h, if_true, sh_one, map_smul, smul_smul, ← Complex.ofReal_mul, seln, Nat.reduceEqDiff, if_false]
  refine sum_congr rfl fun x _ => ?_
  --> x : ℕ;  x✝ : x ∈ range ((T.ud p 1 u + 1) * (T.ud p 3 u + 1))  ⊢ (long)
  have := Nat.mod_lt x (Nat.add_one_pos (T.ud p 3 u))
  --> this : x % (T.ud p 3 u + 1) < T.ud p 3 u + 1  ⊢ (long)
  rw [T.shl_, T.shl_]; congr 3; /-> ⊢ 2 * (T.ud p 3 u - x % (T.ud p 3 u + 1)) + p = 2 * T.ud p 3 u + p - 2 * (x % (T.ud p 3 u + 1)) -/ omega
lemma Fn_L {A l M a} (hA : A < 3) (hl : l < 6) (hM : M < 2 * l + 1) (ha : a < nl A l) : 1 / 50 ≤ la A a ∧ ∀ x,
    MS (T.xa A) (T.Fn 1 (M % 2) (T.li A l M a)) x = (lc A l a * √(shw l M / (4 * Real.pi)) : ℝ) * Ga (la A a) x * SH l M (ww x) (wj x) (x 2) := by
  obtain ⟨h, h0, h1, h2, h3⟩ := T.h_li A hA l hl M hM a ha
  --> h : T.li A l M a < T.nU (M % 2);  h0 : T.ud (M % 2) 0 (T.li A l M a) = A
  --> h1 : T.ud (M % 2) 1 (T.li A l M a) = l;  h2 : T.ud (M % 2) 2 (T.li A l M a) = M
  --> h3 : T.ud (M % 2) 3 (T.li A l M a) = a
  have k := T.sh_ok 1 (T.h_t (M % 2) (by omega) (T.li A l M a) (by omega)).1
  --> k : Ok (T.sh 1 (T.fs (M % 2) (T.li A l M a)))
  simp only [Fn, T.nt_, T.tc_, T.ti_, T.fs_, h, h0, h1, h2, h3, hA.ne, if_true, if_false, sh_one] at k ⊢
  --> k : Ok (T.shl (4 * a + A))
  --> ⊢ 1 / 50 ≤ la A a ∧ ∀ (x : Space), (MS (T.xa A) (∑ x ∈ range (lkn l M), ↑(lc A l a * Real.exp (-la A a * T.xa A ^ 2) * √(shw l M / (4 * Real.pi)) * lkc l M x (T.xa A)) • (T.EM (lki l M x 0)) (PS (T.shl (4 * a + A)) (lki l M x 1) (lki l M x 2) (2 * lki l M x 3 + M % 2)))) x = …
  have e := T.shl_ (4 * a + A)
  --> e : ∀ (r : ℕ), T.shl (4 * a + A) r = if (4 * a + A) % 4 < 3 then sel r (la ((4 * a + A) % 4) ((4 * a + A) / 4)) (la ((4 * a + A) % 4) ((4 * a + A) / 4)) ((la ((4 * a + A) % 4) ((4 * a + A) / 4) - 0.325) * T.xa ((4 * a + A) % 4)) ((la ((4 * a + A) % 4) ((4 * a + A) / 4) + 0.325) * T.xa ((4 * a + A) % 4)) else sel r (T.os ((4 * a + A) / 4) 0) (T.os ((4 * a + A) / 4) 1) 0 0
  simp only [show (4 * a + A) % 4 = A by omega, show (4 * a + A) / 4 = a by omega, if_pos hA] at e
  --> e : ∀ (r : ℕ), T.shl (4 * a + A) r = sel r (la A a) (la A a) ((la A a - 0.325) * T.xa A) ((la A a + 0.325) * T.xa A)
  refine ⟨k.1.trans_eq (e 0), fun x => ?_⟩
  --> x : Space
  have G : Ga (la A a) x = ph (T.xa A) x * Real.exp (-la A a * T.xa A ^ 2) * G4 (T.shl (4 * a + A)) (x + ax (T.xa A)) := by
    simp only [Ga, ph_eq, G4, Complex.ofReal_exp, ← Complex.exp_add]; congr 1; simp [e, sel, nsq3, ww, wj]; /-> ⊢ -(↑(la A a) * (↑(x.ofLp 0) ^ 2 + ↑(x.ofLp 1) ^ 2 + ↑(x.ofLp 2) ^ 2)) = 0.65 * ↑(T.xa A) * ↑(x.ofLp 1) * I + -(↑(la A a) * ↑(T.xa A) ^ 2) + (-(↑(la A a) * ((↑(x.ofLp 0) + ↑(T.xa A)) ^ 2 + ↑(x.ofLp 1) ^ 2)) - ↑(la A a) * ↑(x.ofLp 2) ^ 2 + (↑(la A a) - 0.325) * ↑(T.xa A) * (↑(x.ofLp 0) + ↑(T.xa A) + I * ↑(x.ofLp 1)) + (↑(la A a) + 0.325) * ↑(T.xa A) * (↑(x.ofLp 0) + ↑(T.xa A) - I * ↑(x.ofLp 1))) -/ ring
  rw [MS_apply, ← lk_sum l M (T.xa A), Sf.sum_apply, mul_sum, mul_sum]; refine sum_congr rfl fun y _ => ?_
  --> y : ℕ;  x✝ : y ∈ range (lkn l M)
  --> ⊢ ph (T.xa A) x * (↑(… * lkc l M y (T.xa A)) • (T.EM (lki l M y 0)) (PS (T.shl (4 * a + A)) (lki l M y 1) (lki l M y 2) (2 * lki l M y 3 + M % 2))) (x + ax (T.xa A)) = … * (↑(lkc l M y (T.xa A)) * ((ww x + ↑(T.xa A)) ^ lki l M y 1 * (wj x + ↑(T.xa A)) ^ lki l M y 2 * ↑(x.ofLp 2) ^ (2 * lki l M y 3 + M % 2)))
  rw [Sf.smul_apply, show lki l M y 0 = 0 from rfl, T.EM_apply (by norm_num), PS_apply k, G, show T.E 0 _ = 1 by simp [E, EV, gv, T.fn_, T.fp_, sel],
    show ww (x + ax (T.xa A)) = ww x + T.xa A by simp [ww]; ring, show wj (x + ax (T.xa A)) = wj x + T.xa A by simp [wj]; ring, show (x + ax (T.xa A)) 2 = x 2 by simp]
  --> ⊢ ph (T.xa A) x * (… * (↑1 * (… * … * G4 (T.shl (4 * a + A)) (x + ax (T.xa A))))) = ↑(lc A l a * √(shw l M / (4 * Real.pi))) * (ph (T.xa A) x * ↑(Real.exp (-la A a * T.xa A ^ 2)) * G4 (T.shl (4 * a + A)) (x + ax (T.xa A))) * (↑(lkc l M y (T.xa A)) * ((ww x + ↑(T.xa A)) ^ lki l M y 1 * (wj x + ↑(T.xa A)) ^ lki l M y 2 * ↑(x.ofLp 2) ^ (2 * lki l M y 3 + M % 2)))
  generalize ww x + _ = w; generalize wj x + _ = b; simp only [Complex.ofReal_mul, Complex.ofReal_one]; /-> w b : ℂ  ⊢ ph (T.xa A) x * (↑(lc A l a) * ↑(Real.exp (-la A a * T.xa A ^ 2)) * ↑√(shw l M / (4 * Real.pi)) * ↑(lkc l M y (T.xa A)) * (1 * (w ^ lki l M y 1 * b ^ lki l M y 2 * … * …))) = ↑(lc A l a) * ↑√(shw l M / (4 * Real.pi)) * … * (↑(lkc l M y (T.xa A)) * (w ^ lki l M y 1 * b ^ lki l M y 2 * …)) -/ ring
lemma A0_eq (u v : Sf) : ri (T.A0 u) v = ∑ f ∈ range 5, (ri (T.EM f (dP (T.gga f) (0.325 * T.fp f 0 2) u)) (dP (T.gga f) (0.325 * T.fp f 0 2) v) +
    ri (T.EM f (dM (T.gga f) (0.325 * T.fp f 0 2) u)) (dM (T.gga f) (0.325 * T.fp f 0 2) v) + 1 / 2 * ri (T.EM f (DD 2 u)) (DD 2 v)) + ri (T.EM 5 u) v := by
  simp only [ri, A0, LinearMap.add_apply, LinearMap.sum_apply, inner_add_left, sum_inner, KO_inner, Complex.add_re, Complex.re_sum, Complex.re_ofReal_mul]
lemma A0_sym (u v : Sf) : ri (T.A0 u) v = ri (T.A0 v) u := by
  have e : ∀ f < 9, ∀ u v, ri (T.EM f u) v = ri (T.EM f v) u := fun f h u v => by rw [ri_comm _ u, ri, T.EM_adj h]; /-> f : ℕ;  h : f < 9  ⊢ (inner ℂ u ((T.EM f) v)).re = ri u ((T.EM f) v) -/ rfl
  rw [A0_eq, A0_eq, e 5 (by omega)]; congr 1; refine sum_congr rfl fun f hf => ?_
  --> f : ℕ;  hf : f ∈ range 5  ⊢ (long)
  have := e f (by rw [mem_range] at hf; omega); /-> this : ∀ (u v : Sf), ri ((T.EM f) u) v = ri ((T.EM f) v) u  ⊢ (long) -/ rw [this (dP _ _ u), this (dM _ _ u), this (DD 2 u)]
def dens (v : Sf) (x : Space) : ℝ := ∑ f ∈ range 5, T.E f x / 2 * ∑ k, ‖DD k v x + I * (![-2 * T.gga f * x 1, 2 * T.gga f * x 0 + 0.65 * T.fp f 0 2, 0] k : ℝ) * v x‖ ^ 2 + T.E 5 x * ‖v x‖ ^ 2
lemma hi_dens (v : Sf) : HI (T.dens v) (ri (T.A0 v) v) := by
  have e : ∀ f < 9, ∀ u : Sf, HI (fun x => T.E f x * ‖u x‖ ^ 2) (ri (T.EM f u) u) := fun f h u => (HI.ip (T.EM f u).kk u.kk).congr (fun x => by rw [rr_eq, T.EM_apply h, mul_rr, rr_self]) rfl
  rw [A0_eq]; refine .add (.sum _ fun f hf => ?_) (e 5 (by omega) v)
  --> f : ℕ;  hf : f ∈ range 5
  --> ⊢ HI (fun x => T.E f x / 2 * ∑ k, ‖((DD k) v) x + I * ↑(![-2 * T.gga f * x.ofLp 1, 2 * T.gga f * x.ofLp 0 + 0.65 * T.fp f 0 2, 0] k) * v x‖ ^ 2) (ri ((T.EM f) ((dP (T.gga f) (0.325 * T.fp f 0 2)) v)) ((dP (T.gga f) (0.325 * T.fp f 0 2)) v) + ri ((T.EM f) ((dM (T.gga f) (0.325 * T.fp f 0 2)) v)) ((dM (T.gga f) (0.325 * T.fp f 0 2)) v) + 1 / 2 * ri ((T.EM f) ((DD 2) v)) ((DD 2) v))
  have := e f (by rw [mem_range] at hf; /-> hf : f < 5  ⊢ f < 9 -/ omega)
  --> this : ∀ (u : Sf), HI (fun x => T.E f x * ‖u x‖ ^ 2) (ri ((T.EM f) u) u)
  refine (((this _).add (this _)).add ((this _).mul _)).congr (fun x => ?_) rfl
  --> x : Space
  --> ⊢ T.E f x * ‖… x‖ ^ 2 + T.E f x * ‖… x‖ ^ 2 + 1 / 2 * (T.E f x * ‖((DD 2) v) x‖ ^ 2) = T.E f x / 2 * ∑ k, ‖((DD k) v) x + I * ↑(![-2 * T.gga f * x.ofLp 1, 2 * T.gga f * x.ofLp 0 + 0.65 * T.fp f 0 2, 0] k) * v x‖ ^ 2
  simp only [← rr_self]; simp [Fin.sum_univ_three, dM, dP, Dw_apply, Db_apply, Ww_apply, Wb_apply, ww, wj, rr]; ring
lemma dens_le (v : Sf) (x : Space) : T.ka 0 * (‖CD 0 0 (T.EM 6 v) x‖ ^ 2 + ‖CD 0 1 (T.EM 6 v) x‖ ^ 2) + T.ka 1 * ‖CD 0 2 (T.EM 6 v) x‖ ^ 2 +
    (4 * T.ka 0 * (T.os 0 0 ^ 2 - 0.325 ^ 2) * (x 0 ^ 2 + x 1 ^ 2) + 4 * T.ka 1 * T.os 0 1 ^ 2 * x 2 ^ 2 - (T.EA + 4 * T.ka 0 * T.os 0 0 + 2 * T.ka 1 * T.os 0 1)) * ‖T.EM 6 v x‖ ^ 2 +
    (‖CD 0 0 (T.EM 7 v) x‖ ^ 2 + ‖CD 0 1 (T.EM 7 v) x‖ ^ 2 - 1.3 * ‖T.EM 7 v x‖ ^ 2) + 2 * T.wc * ‖T.WM v x‖ ^ 2 ≤ 2 * T.dens v x := by
  obtain ⟨A, B⟩ := T.ok (co x)
  --> A : ∀ m < 3, 0 < T.aV (co x) m
  --> B : 0 < 2 * T.EV (co x) 5 0 0 0 + -2 * T.EV (co x) 8 0 0 0 + ∑ f ∈ range 2, T.ke f * (T.EV (co x) (6 + f) 0 0 0 * T.EV (co x) (6 + f) 0 0 0) + ∑ m ∈ range 3, T.cV (co x) m
  have dir : ∀ {a : ℝ}, 0 < a → ∀ (b d : ℝ) (C v : ℂ), 0 ≤ a * rr C C - 2 * b * rr C v - 2 * d * rr C (I * v) + (b * b + d * d) * a⁻¹ * rr v v := fun {a} h b d C v => by
    --> a : ℝ;  h : 0 < a;  b d : ℝ;  C v : ℂ
    --> ⊢ 0 ≤ a * rr C C - 2 * b * rr C v - 2 * d * rr C (I * v) + (b * b + d * d) * a⁻¹ * rr v v
    have := rr_amgm C ((b + d * I) * v) h; rw [← rr_self, div_eq_mul_inv] at this; simp [rr] at this ⊢; /-> this : 2 * (C.re * (b * v.re - d * v.im) + C.im * (b * v.im + d * v.re)) ≤ ((b * v.re - d * v.im) * (b * v.re - d * v.im) + (b * v.im + d * v.re) * (b * v.im + d * v.re)) * a⁻¹ + a * (C.re * C.re + C.im * C.im)  ⊢ 0 ≤ a * (C.re * C.re + C.im * C.im) - 2 * b * (C.re * v.re + C.im * v.im) - 2 * d * (-(C.re * v.im) + C.im * v.re) + (b * b + d * d) * a⁻¹ * (v.re * v.re + v.im * v.im) -/ linarith
  have k := add_nonneg (add_nonneg (add_nonneg (dir (A 0 (by omega)) (T.bV (co x) 0) (-T.dV (co x) 0) (CD 0 0 v x) (v x)) (dir (A 1 (by omega)) (T.bV (co x) 1) (T.dV (co x) 1) (CD 0 1 v x) (v x)))
    (dir (A 2 (by omega)) (T.bV (co x) 2) (T.dV (co x) 2) (CD 0 2 v x) (v x))) (mul_nonneg B.le (sq_nonneg ‖v x‖))
  have w : T.wc * ‖T.WM v x‖ ^ 2 = T.E 8 x * ‖v x‖ ^ 2 := by
    rw [WM_apply, wv_eq, norm_mul, mul_pow, Complex.norm_real, Real.norm_eq_abs, sq_abs, ← Real.exp_nat_mul, ← mul_assoc]; congr 1
    --> ⊢ T.wc * Real.exp (↑2 * (-T.wp 0 * (x.ofLp 0 ^ 2 + x.ofLp 1 ^ 2) - T.wp 1 * x.ofLp 2 ^ 2)) = T.E 8 x
    simp [E, EV, gv, T.fn_, T.fp_, sel, co]; left; /-> ⊢ 2 * (-(T.wp 0 * (x.ofLp 0 ^ 2 + x.ofLp 1 ^ 2)) - T.wp 1 * x.ofLp 2 ^ 2) = -(2 * T.wp 0 * x.ofLp 0 ^ 2) + -(2 * T.wp 0 * x.ofLp 1 ^ 2) + -(2 * T.wp 1 * x.ofLp 2 ^ 2) -/ ring
  have e : ∀ m n, ∑ g ∈ range 4, T.EV (co x) (g + 1) m n 0 = ∑ g ∈ range 4, (co x m - T.fx (g + 1) 0 m) ^ n * T.E (g + 1) x := fun m n => sum_congr rfl fun g hg => by
    --> m n g : ℕ;  hg : g ∈ range 4
    --> ⊢ T.EV (co x) (g + 1) m n 0 = (co x m - T.fx (g + 1) 0 m) ^ n * T.E (g + 1) x
    simp [E, EV, show T.fn (g + 1) = 1 by rw [T.fn_]; grind]; /-> ⊢ T.fp (g + 1) 0 3 * ((co x m - T.fx (g + 1) 0 m) ^ n * T.gv (co x) (g + 1) 0) = (co x m - T.fx (g + 1) 0 m) ^ n * (T.fp (g + 1) 0 3 * T.gv (co x) (g + 1) 0) -/ ring
  refine sub_nonneg.1 (k.trans_eq ?_); clear k A B
  rw [mul_assoc 2 T.wc, w]; simp only [cV, dV, e]; simp only [dens, sum_range_succ, sum_range_zero]
  generalize (T.aV (co x) 0)⁻¹ = a0; generalize (T.aV (co x) 1)⁻¹ = a1; generalize (T.aV (co x) 2)⁻¹ = a2
  --> a0 a1 a2 : ℝ  ⊢ (long)
  simp only [← rr_self, CD, T.DD_EM (f := 6) (by omega), T.DD_EM (f := 7) (by omega), T.EM_apply (f := 6) (by omega), T.EM_apply (f := 7) (by omega)]
  simp [aV, bV, sum_range_succ, Fin.sum_univ_three, rr, T.kw_, T.ke_, T.Om_, T.gga_, T.fx_, bh, E, co, sel, show T.fp 0 0 2 = 0 from T.fp_ 0 0 2]; ring
lemma apriori (v : Sf) : T.wc * ‖T.WM v‖ ^ 2 ≤ ri (T.A0 v) v + ∑ p ∈ range 2, ∑ u ∈ range (T.nU p), T.Dg p u * ‖inner ℂ (T.Fn 1 p u) v‖ ^ 2 := by
  obtain ⟨-, -, -, -, -, k0, k1, a0, a1⟩ := T.h_0
  --> k0 : 0 < T.ka 0;  k1 : 0 < T.ka 1;  a0 : 0.325 < T.os 0 0;  a1 : 1 / 50 ≤ T.os 0 1
  have g0 : T.shl 3 0 = T.os 0 0 := T.shl_ 3 0
  have g1 : T.shl 3 1 = T.os 0 1 := T.shl_ 3 1
  have b0 : 0 < T.os 0 0 := by linarith
  have b1 : 0 < T.os 0 1 := by linarith
  have b2 := sub_pos.2 a0
  --> b2 : 0 < T.os 0 0 - 0.325
  have n0 : ∀ m n k, 0 ≤ T.fnn m n k := fun m n k => by rw [T.fnn_]; /-> m n k : ℕ  ⊢ 0 ≤ Real.pi / (2 * T.os 0 0) * √(Real.pi / (2 * T.os 0 1)) * ((1 / (2 * T.os 0 0)) ^ m * ↑m.factorial * ((1 / (2 * T.os 0 0)) ^ n * ↑n.factorial) * ((1 / (4 * T.os 0 1)) ^ k * ↑k.factorial)) -/ positivity
  obtain ⟨c, c1, c2⟩ := fock (g := T.shl 3) ⟨by linarith, by linarith⟩ (T.shl_ 3 2) (T.shl_ 3 3) (T.ka 0) (T.ka 1) T.EA (fun n => T.fen (n 0) (n 1) (n 2)) (fun n => by rw [T.fen_, g0, g1])
    ((((range 2).sigma fun p => range (T.nU p)).filter fun q => T.ud q.1 0 q.2 = 3).image fun q => ![T.ud q.1 1 q.2, T.ud q.1 2 q.2, 2 * T.ud q.1 3 q.2 + q.1]) (fun n hn => by
      --> n : N3;  hn : T.fen (n 0) (n 1) (n 2) < T.EA
      --> ⊢ n ∈ image (fun q => ![T.ud q.fst 1 q.snd, T.ud q.fst 2 q.snd, 2 * T.ud q.fst 3 q.snd + q.fst]) ({q ∈ (range 2).sigma fun p => range (T.nU p) | T.ud q.fst 0 q.snd = 3})
      have mo : ∀ {a b c}, T.EA ≤ T.fen a b c → ¬(a ≤ n 0 ∧ b ≤ n 1 ∧ c ≤ n 2) := fun h ⟨_, _, _⟩ => hn.not_ge (h.trans (by simp only [T.fen_]; /-> a✝ b✝ c✝ : ℕ;  h : T.EA ≤ T.fen a✝ b✝ c✝;  x✝ : a✝ ≤ n 0 ∧ b✝ ≤ n 1 ∧ c✝ ≤ n 2;  left✝¹ : a✝ ≤ n 0;  left✝ : b✝ ≤ n 1;  right✝ : c✝ ≤ n 2  ⊢ 4 * T.ka 0 * (T.os 0 0 + 0.325) * ↑a✝ + 4 * T.ka 0 * (T.os 0 0 - 0.325) * ↑b✝ + 4 * T.ka 1 * T.os 0 1 * ↑c✝ ≤ 4 * T.ka 0 * (T.os 0 0 + 0.325) * ↑(n 0) + 4 * T.ka 0 * (T.os 0 0 - 0.325) * ↑(n 1) + 4 * T.ka 1 * T.os 0 1 * ↑(n 2) -/ gcongr))
      have := mo T.h_E.1; have := mo T.h_E.2.1; have := mo T.h_E.2.2
      --> this✝¹ : ¬(8 ≤ n 0 ∧ 0 ≤ n 1 ∧ 0 ≤ n 2);  this✝ : ¬(0 ≤ n 0 ∧ 80 ≤ n 1 ∧ 0 ≤ n 2)
      --> this : ¬(0 ≤ n 0 ∧ 0 ≤ n 1 ∧ 8 ≤ n 2)
      obtain ⟨h, h0, h1, h2, h3⟩ := (T.h_fi (n 2 % 2) (by omega) (n 0) (by omega) (n 1) (by omega) (n 2 / 2) (by omega)).resolve_left (by rw [Nat.div_add_mod]; /-> ⊢ ¬T.EA ≤ T.fen (n 0) (n 1) (n 2) -/ exact hn.not_ge)
      --> h : T.fi (n 2 % 2) (n 0) (n 1) (n 2 / 2) < T.nU (n 2 % 2)
      --> h0 : T.ud (n 2 % 2) 0 (T.fi (n 2 % 2) (n 0) (n 1) (n 2 / 2)) = 3
      --> h1 : T.ud (n 2 % 2) 1 (T.fi (n 2 % 2) (n 0) (n 1) (n 2 / 2)) = n 0
      --> h2 : T.ud (n 2 % 2) 2 (T.fi (n 2 % 2) (n 0) (n 1) (n 2 / 2)) = n 1
      --> h3 : T.ud (n 2 % 2) 3 (T.fi (n 2 % 2) (n 0) (n 1) (n 2 / 2)) = n 2 / 2
      refine mem_image.2 ⟨⟨n 2 % 2, _⟩, mem_filter.2 ⟨mem_sigma.2 ⟨mem_range.2 (Nat.mod_lt _ two_pos), mem_range.2 h⟩, h0⟩, ?_⟩
      --> ⊢ ![T.ud ⟨n 2 % 2, T.36 (n 2 % 2) (n 0) (n 1) (n 2 / 2)⟩.fst 1 ⟨n 2 % 2, T.36 (n 2 % 2) (n 0) (n 1) (n 2 / 2)⟩.snd, T.ud ⟨n 2 % 2, T.36 (n 2 % 2) (n 0) (n 1) (n 2 / 2)⟩.fst 2 ⟨n 2 % 2, T.36 (n 2 % 2) (n 0) (n 1) (n 2 / 2)⟩.snd, 2 * T.ud ⟨n 2 % 2, T.36 (n 2 % 2) (n 0) (n 1) (n 2 / 2)⟩.fst 3 ⟨n 2 % 2, T.36 (n 2 % 2) (n 0) (n 1) (n 2 / 2)⟩.snd + ⟨n 2 % 2, T.36 (n 2 % 2) (n 0) (n 1) (n 2 / 2)⟩.fst] = n
      simp only [h1, h2, h3, Nat.div_add_mod]; ext k; fin_cases k <;> rfl) (T.EM 6 v)
  --> c : ℝ
  --> c1 : HI (fun x => T.ka 0 * (‖CD 0 0 ((T.EM 6) v) x‖ ^ 2 + ‖CD 0 1 ((T.EM 6) v) x‖ ^ 2) + T.ka 1 * ‖CD 0 2 ((T.EM 6) v) x‖ ^ 2 + (4 * T.ka 0 * (T.shl 3 0 ^ 2 - 0.325 ^ 2) * (x.ofLp 0 ^ 2 + x.ofLp 1 ^ 2) + 4 * T.ka 1 * T.shl 3 1 ^ 2 * x.ofLp 2 ^ 2 - (T.EA + 4 * T.ka 0 * T.shl 3 0 + 2 * T.ka 1 * T.shl 3 1)) * ‖((T.EM 6) v) x‖ ^ 2) c
  obtain ⟨d, d1, d2⟩ := landau (T.EM 7 v)
  --> d : ℝ
  --> d1 : HI (fun x => ‖CD 0 0 ((T.EM 7) v) x‖ ^ 2 + ‖CD 0 1 ((T.EM 7) v) x‖ ^ 2 - 1.3 * ‖((T.EM 7) v) x‖ ^ 2) d
  --> d2 : 0 ≤ d
  simp only [g0, g1, ← T.fnn_] at c1 c2
  --> c1 : HI (fun x => … + (4 * T.ka 0 * (T.os 0 0 ^ 2 - 0.325 ^ 2) * (x.ofLp 0 ^ 2 + x.ofLp 1 ^ 2) + 4 * T.ka 1 * T.os 0 1 ^ 2 * x.ofLp 2 ^ 2 - (T.EA + 4 * T.ka 0 * T.os 0 0 + 2 * T.ka 1 * T.os 0 1)) * ‖((T.EM 6) v) x‖ ^ 2) c
  --> c2 : 0 ≤ c + ∑ x ∈ image (fun q => ![T.ud q.fst 1 q.snd, T.ud q.fst 2 q.snd, 2 * T.ud q.fst 3 q.snd + q.fst]) ({q ∈ (range 2).sigma fun p => range (T.nU p) | T.ud q.fst 0 q.snd = 3}), max 0 (T.EA - T.fen (x 0) (x 1) (x 2)) * (‖inner ℂ (hFD (T.shl 3) (x 0) (x 1) (x 2)) ((T.EM 6) v)‖ ^ 2 / T.fnn (x 0) (x 1) (x 2))
  have k := ((c1.add d1).add ((T.WM v).hi.mul (2 * T.wc))).le ((T.hi_dens v).mul 2) (T.dens_le v)
  --> k : c + d + 2 * T.wc * ‖T.WM v‖ ^ 2 ≤ 2 * ri (T.A0 v) v
  suffices 0 ≤ c + 2 * ∑ p ∈ range 2, ∑ u ∈ range (T.nU p), T.Dg p u * ‖inner ℂ (T.Fn 1 p u) v‖ ^ 2 by linarith
  refine c2.trans (add_le_add le_rfl ((sum_image_le_of_nonneg fun n _ => mul_nonneg (le_max_left _ _) (div_nonneg (sq_nonneg _) (n0 _ _ _))).trans_eq ?_))
  rw [sum_filter, sum_sigma]; simp only [mul_sum]; refine sum_congr rfl fun p hp => sum_congr rfl fun u hu => ?_
  --> p : ℕ;  hp : p ∈ range 2;  u : ℕ;  hu : u ∈ range (T.nU p)  ⊢ (long)
  rw [T.Dg_]; split_ifs with h
  --> h : T.ud p 0 u = 3  ⊢ (long)
  · rw [T.Fn_F (mem_range.1 hp) (mem_range.1 hu) h, inner_smul_left, T.EM_adj (by omega)]; simp [mul_pow, Real.sq_sqrt (n0 _ _ _)]; ring
  --> h : ¬T.ud p 0 u = 3  ⊢ 0 = 2 * (0 * ‖inner ℂ (T.Fn 1 p u) v‖ ^ 2)
  · ring
lemma dens_shift (ψ : Sf) (z : Space) : T.dens (MS T.X0 ψ) (z - ax T.X0) + ∑ A ∈ range 3, tht A ‖z - ax (XN A)‖ / 2 * ∑ k, ‖DD k (MS (XN A) ψ) (z - ax (XN A))‖ ^ 2 =
    ∑ k, ‖CD 0 k ψ z‖ ^ 2 / 2 + T.E 5 (z - ax T.X0) * ‖ψ z‖ ^ 2 := by
  have e := fun c k => MS_dd c ψ z k 0
  --> e : ∀ (c : ℝ) (k : Fin 3), ‖((DD k) (MS c ψ)) (z - ax c) + I * ↑0 * (MS c ψ) (z - ax c)‖ = ‖((DD k) ψ) z + I * ↑(0 + ![0, 0.65 * c, 0] k) * ψ z‖
  simp only [Complex.ofReal_zero, mul_zero, zero_mul, add_zero] at e
  --> e : ∀ (c : ℝ) (k : Fin 3), ‖((DD k) (MS c ψ)) (z - ax c)‖ = ‖((DD k) ψ) z + I * ↑(0 + ![0, 0.65 * c, 0] k) * ψ z‖
  obtain ⟨N, hN⟩ : ∃ N : Fin 3 → ℝ → ℝ, ∀ k (t : ℝ), ‖DD k ψ z + I * t * ψ z‖ ^ 2 = N k t := ⟨_, fun _ _ => rfl⟩
  simp only [dens, MS_dd, MS_abs, e, CD, hN]; generalize T.E 5 _ = V
  --> V : ℝ
  --> ⊢ ∑ x ∈ range 5, T.E x (z - ax T.X0) / 2 * ∑ x_1, N x_1 (![-2 * T.gga x * (z - ax T.X0).ofLp 1, 2 * T.gga x * (z - ax T.X0).ofLp 0 + 0.65 * T.fp x 0 2, 0] x_1 + ![0, 0.65 * T.X0, 0] x_1) + V * ‖ψ z‖ ^ 2 + ∑ x ∈ range 3, tht x ‖z - ax (XN x)‖ / 2 * ∑ x_1, N x_1 (0 + ![0, 0.65 * XN x, 0] x_1) = ∑ x, N x (![-0.65 * z.ofLp 1, 0.65 * (z.ofLp 0 - 0), 0] x) / 2 + V * ‖ψ z‖ ^ 2
  simp [sum_range_succ, Fin.sum_univ_three, E, EV, gv, T.fn_, T.fp_, T.gga_, T.xa_, sel, co, tht, T.h_0.1, T.h_0.2.1, nsq3]; ring_nf
end MO
end Sol
end
end

/-! ## Mf -/
section
noncomputable section
namespace Sol
open MeasureTheory Finset ComplexConjugate Numerics
lemma QF_conj {n k x} {G R W : ℕ → ℕ → ℝ} {c : ℕ → ℂ} (h : ∀ i < k, LF n x (G i) = c i) (e : ∀ v w, W v w = if v < n ∧ w < k then ∑ u ∈ range k, R w u * G u v else 0) :
    QF n x (fun u v => ∑ w ∈ range k, G w u * W v w) = QF k c R := by
  rw [QF_sum]; refine sum_congr rfl fun w hw => ?_
  --> w : ℕ;  hw : w ∈ range k  ⊢ (QF n x fun u v => G w u * W v w) = ∑ j ∈ range k, R w j * rr (c w) (c j)
  rw [mem_range] at hw; rw [QF_congr fun u _ v hv => by rw [e, if_pos (And.intro hv hw)], QF_one, LF_sum, h w hw, LF, rr_sum]
  --> hw : w < k
  --> ⊢ ∑ i ∈ range k, rr (c w) (↑(R w i) * LF n x (G i)) = ∑ j ∈ range k, R w j * rr (c w) (c j)
  exact sum_congr rfl fun u hu => by rw [rr_mul, h u (mem_range.1 hu)]
namespace MO
variable (T : MO) {p s : ℕ}
def PV (s p k : ℕ) : Sf := SY (T.nU p) (T.Fn 1 p) fun u => T.pv s p k u
lemma ST_eq (hp : p < 2) (y) : ri (SY (T.nU p) (T.Fn 1 p) y) (SY (T.nU p) (T.Fn 1 p) y) = QF (T.nU p) y (T.ST p) :=
  SY_SY (fun i hi j hj => by rw [T.ST_, if_pos ⟨hi, hj⟩]; exact T.Gr_eq one_lt_two hp (by omega) (by omega) (by omega)) y
lemma cost_eq : ∑ s ∈ range 2, ∑ p ∈ range 2, ∑ k ∈ range (T.npv s p), ri (T.PV s p k) (T.PV s p k) = T.cost := by
  rw [T.cost_]; refine sum_congr rfl fun s _ => sum_congr rfl fun p hp => sum_congr rfl fun k _ => ?_
  --> s : ℕ;  x✝¹ : s ∈ range 2;  p : ℕ;  hp : p ∈ range 2;  k : ℕ;  x✝ : k ∈ range (T.npv s p)
  --> ⊢ ri (T.PV s p k) (T.PV s p k) = ∑ u ∈ range (T.nU p), ∑ v ∈ range (T.nU p), T.pv s p k u * T.pv s p k v * T.ST p u v
  rw [PV, T.ST_eq (mem_range.1 hp)]; /-> ⊢ QF (T.nU p) (fun u => ↑(T.pv s p k u)) (T.ST p) = … -/ simp [QF, rr, mul_comm (T.ST _ _ _)]
def lks (s p : ℕ) (φ : Sf) : ℝ := ∑ A ∈ range 3, ∑ l ∈ range 6, ∑ M ∈ range (2 * l + 1), ∑ a ∈ range (if M % 2 = p then nl A l else 0), ∑ b ∈ range (nl A l),
  RL A s l a b * rr (inner ℂ (T.Fn 1 p (T.li A l M a)) φ) (inner ℂ (T.Fn 1 p (T.li A l M b)) φ)
def rms (s p : ℕ) (φ : Sf) : ℝ := QF (T.nU p) (fun u => inner ℂ (T.Fn 1 p u) φ) (T.RM s p)
lemma half (hs : s < 2) (hp : p < 2) (φ : Sf) : ∃ z r u q : Sf, z ∈ Par p ∧ r ∈ Par p ∧ q ∈ Par p ∧ T.A0 z ∈ Par p ∧ T.WM r = u + T.A0 z ∧ ∀ v, (∀ w ∈ Par p, inner ℂ w v = inner ℂ w φ - inner ℂ w z) →
    ∑ w ∈ range (T.nU p), T.Dg p w * ‖inner ℂ (T.Fn 1 p w) v‖ ^ 2 + 2 * ri u v + (ri r r / T.wc - ri (T.A0 z) z) ≤
      1.3 * (1 - s) * (2 * ri q φ - ri q q) + ∑ k ∈ range (T.npv s p), ‖inner ℂ (T.PV s p k) φ‖ ^ 2 + T.lks s p φ + T.rms s p φ := by
  obtain ⟨x, hx⟩ := psd_surj T.h_G.1 (T.h_G.2 p hp) fun u => inner ℂ (T.Fn 1 p u) φ
  --> x : ℕ → ℂ;  hx : ∀ i < T.nU p, LF (T.nU p) x (T.Gm p i) = inner ℂ (T.Fn 1 p i) φ
  obtain ⟨y, hy⟩ : ∃ y : ℕ → ℂ, ∀ i, LF (T.nU p) x (T.YT p · i) = y i := ⟨_, fun _ => rfl⟩
  obtain ⟨z, hz⟩ : ∃ z, z = SY (T.nZ p) (fun z => T.Fn 1 p (T.nU p + z + T.nZ p)) fun z => y (T.nU p + z) := ⟨_, rfl⟩
  have Az : T.A0 z = SY (T.nZ p) (fun z => T.Fn 1 p (T.nU p + z)) fun z => y (T.nU p + z) := by
    rw [hz, SY, map_sum]; /-> ⊢ ∑ x ∈ range (T.nZ p), T.A0 (y (T.nU p + x) • T.Fn 1 p (T.nU p + x + T.nZ p)) = … -/ exact sum_congr rfl fun i hi => by rw [map_smul, T.Fn_A hp (mem_range.1 hi)]
  have par : ∀ {n t} {e : ℕ → ℕ} {y}, (∀ i < n, e i < T.nU p + 2 * T.nZ p) → SY n (fun i => T.Fn t p (e i)) y ∈ Par p := fun h =>
    sum_mem fun i hi => Submodule.smul_mem _ _ (T.Fn_par hp (h i (mem_range.1 hi)) _)
  refine ⟨z, SY (T.nU p + T.nZ p) (T.Fn 0 p) y, SY (T.nU p) (T.Fn 1 p) y, SY (T.nU p) (T.Fn 1 p) fun w => LF (T.nU p) x (T.Qb p w),
    by rw [hz]; exact par (by omega), par (e := fun i => i) (by omega), par (e := fun i => i) (by omega), by rw [Az]; exact par (by omega), ?_, fun v hv => ?_⟩
  --> ⊢ T.WM (SY (T.nU p + T.nZ p) (T.Fn 0 p) y) = SY (T.nU p) (T.Fn 1 p) y + T.A0 z
  · rw [Az, SY, map_sum, sum_congr rfl fun i hi => by rw [map_smul, T.Fn_W hp (by rw [mem_range] at hi; omega)], sum_range_add]; /-> ⊢ ∑ x ∈ range (T.nU p), y x • T.Fn 1 p x + ∑ x ∈ range (T.nZ p), y (T.nU p + x) • T.Fn 1 p (T.nU p + x) = SY (T.nU p) (T.Fn 1 p) y + SY (T.nZ p) (fun z => T.Fn 1 p (T.nU p + z)) fun z => y (T.nU p + z) -/ rfl
  --> v : Sf;  hv : ∀ w ∈ Par p, inner ℂ w v = inner ℂ w φ - inner ℂ w z
  --> ⊢ … + 2 * ri (SY (T.nU p) (T.Fn 1 p) y) v + (ri (SY (T.nU p + T.nZ p) (T.Fn 0 p) y) (SY (T.nU p + T.nZ p) (T.Fn 0 p) y) / T.wc - ri (T.A0 z) z) ≤ 1.3 * (1 - ↑s) * (2 * ri (SY (T.nU p) (T.Fn 1 p) fun w => LF (T.nU p) x (T.Qb p w)) φ - ri (SY (T.nU p) (T.Fn 1 p) fun w => LF (T.nU p) x (T.Qb p w)) (SY (T.nU p) (T.Fn 1 p) fun w => LF (T.nU p) x (T.Qb p w))) + … + T.lks s p φ + T.rms s p φ
  have k1 : ri (SY (T.nU p + T.nZ p) (T.Fn 0 p) y) (SY (T.nU p + T.nZ p) (T.Fn 0 p) y) / T.wc - ri (T.A0 z) z = QF (T.nU p) x fun u v => ∑ i ∈ range (T.nU p + T.nZ p), T.YT p u i * T.KY p v i := by
    have G0 : ∀ i < T.nU p + T.nZ p, ∀ j < T.nU p + T.nZ p, inner ℂ (T.Fn 0 p i) (T.Fn 0 p j) = T.Gr 0 p i j := fun i _ j _ => T.Gr_eq two_pos hp (by omega) (by omega) (by omega)
    have G1 : ∀ i < T.nZ p, ∀ j < T.nZ p, inner ℂ (T.Fn 1 p (T.nU p + i)) (T.Fn 1 p (T.nU p + j + T.nZ p)) = T.Gr 1 p (T.nU p + j + T.nZ p) (T.nU p + i) := fun i _ j _ => by
      --> i : ℕ;  x✝¹ : i < T.nZ p;  j : ℕ;  x✝ : j < T.nZ p
      --> ⊢ inner ℂ (T.Fn 1 p (T.nU p + i)) (T.Fn 1 p (T.nU p + j + T.nZ p)) = ↑(T.Gr 1 p (T.nU p + j + T.nZ p) (T.nU p + i))
      rw [← inner_conj_symm, T.Gr_eq one_lt_two hp (by omega) (by omega) (by omega), Complex.conj_ofReal]
    trans ∑ i ∈ range (T.nU p + T.nZ p), (2 * ∑ j ∈ range i, (T.Gr 0 p i j / T.wc - if T.nU p ≤ j then T.Gr 1 p (j + T.nZ p) i else 0) * rr (y i) (y j) +
      (T.Gr 0 p i i / T.wc - if T.nU p ≤ i then T.Gr 1 p (i + T.nZ p) i else 0) * rr (y i) (y i))
    --> ⊢ … = ∑ i ∈ range (T.nU p + T.nZ p), (2 * ∑ j ∈ range i, (T.Gr 0 p i j / T.wc - if T.nU p ≤ j then T.Gr 1 p (j + T.nZ p) i else 0) * rr (y i) (y j) + (T.Gr 0 p i i / T.wc - if T.nU p ≤ i then T.Gr 1 p (i + T.nZ p) i else 0) * rr (y i) (y i))
    · rw [Az, hz, SY_SY G0, SY_SY G1, QF_tri fun i hi j hj => ?_, QF_tri fun i hi j hj => ?_]
      --> ⊢ (∑ i ∈ range (T.nU p + T.nZ p), (2 * ∑ j ∈ range i, T.Gr 0 p i j * rr (y i) (y j) + T.Gr 0 p i i * rr (y i) (y i))) / T.wc - ∑ i ∈ range (T.nZ p), (2 * ∑ j ∈ range i, T.Gr 1 p (T.nU p + j + T.nZ p) (T.nU p + i) * rr (y (T.nU p + i)) (y (T.nU p + j)) + T.Gr 1 p (T.nU p + i + T.nZ p) (T.nU p + i) * rr (y (T.nU p + i)) (y (T.nU p + i))) = …
      · simp only [sub_mul, sum_sub_distrib, mul_sub, sub_add_sub_comm]; congr 1
        --> ⊢ … = ∑ x ∈ range (T.nU p + T.nZ p), (2 * ∑ x_1 ∈ range x, T.Gr 0 p x x_1 / T.wc * rr (y x) (y x_1) + T.Gr 0 p x x / T.wc * rr (y x) (y x))
        · simp only [div_mul_eq_mul_div, ← sum_div, ← mul_div_assoc, ← add_div]
        --> ⊢ … = ∑ x ∈ range (T.nU p + T.nZ p), (2 * ∑ x_1 ∈ range x, (if T.nU p ≤ x_1 then T.Gr 1 p (x_1 + T.nZ p) x else 0) * rr (y x) (y x_1) + (if T.nU p ≤ x then T.Gr 1 p (x + T.nZ p) x else 0) * rr (y x) (y x))
        have z0 : ∀ i ≤ T.nU p, ∀ a b : ℕ → ℝ, ∑ j ∈ range i, (if T.nU p ≤ j then a j else 0) * b j = 0 := fun i hi a b => sum_eq_zero fun j hj => by rw [mem_range] at hj; /-> i : ℕ;  hi : i ≤ T.nU p;  a b : ℕ → ℝ;  j : ℕ;  hj : j < i  ⊢ (if T.nU p ≤ j then a j else 0) * b j = 0 -/ rw [if_neg (by omega), zero_mul]
        rw [sum_range_add, sum_eq_zero (s := range (T.nU p)) fun i hi => by rw [mem_range] at hi; rw [z0 i hi.le, if_neg (by omega)]; /-> i : ℕ;  hi : i < T.nU p  ⊢ 2 * 0 + 0 * rr (y i) (y i) = 0 -/ ring]
        --> ⊢ … = 0 + ∑ x ∈ range (T.nZ p), (2 * ∑ x_1 ∈ range (T.nU p + x), (if T.nU p ≤ x_1 then T.Gr 1 p (x_1 + T.nZ p) (T.nU p + x) else 0) * rr (y (T.nU p + x)) (y x_1) + (if T.nU p ≤ T.nU p + x then T.Gr 1 p (T.nU p + x + T.nZ p) (T.nU p + x) else 0) * rr (y (T.nU p + x)) (y (T.nU p + x)))
        simp only [sum_range_add, z0 _ le_rfl, zero_add, Nat.le_add_right, if_true]
      --> i : ℕ;  hi : i < T.nZ p;  j : ℕ;  hj : j < T.nZ p
      --> ⊢ T.Gr 1 p (T.nU p + j + T.nZ p) (T.nU p + i) = T.Gr 1 p (T.nU p + i + T.nZ p) (T.nU p + j)
      · have := T.A0_sym (T.Fn 1 p (T.nU p + i + T.nZ p)) (T.Fn 1 p (T.nU p + j + T.nZ p))
        --> this : ri (T.A0 (T.Fn 1 p (T.nU p + i + T.nZ p))) (T.Fn 1 p (T.nU p + j + T.nZ p)) = ri (T.A0 (T.Fn 1 p (T.nU p + j + T.nZ p))) (T.Fn 1 p (T.nU p + i + T.nZ p))
        rwa [T.Fn_A hp hi, T.Fn_A hp hj, ri, ri, G1 i hi j hj, G1 j hj i hi] at this
      --> i : ℕ;  hi : i < T.nU p + T.nZ p;  j : ℕ;  hj : j < T.nU p + T.nZ p  ⊢ T.Gr 0 p i j = T.Gr 0 p j i
      · have := ri_comm (T.Fn 0 p i) (T.Fn 0 p j); /-> this : ri (T.Fn 0 p i) (T.Fn 0 p j) = ri (T.Fn 0 p j) (T.Fn 0 p i) -/ rwa [ri, ri, G0 i hi j hj, G0 j hj i hi] at this
    --> ⊢ ∑ i ∈ range (T.nU p + T.nZ p), (2 * ∑ j ∈ range i, (T.Gr 0 p i j / T.wc - if T.nU p ≤ j then T.Gr 1 p (j + T.nZ p) i else 0) * rr (y i) (y j) + (T.Gr 0 p i i / T.wc - if T.nU p ≤ i then T.Gr 1 p (i + T.nZ p) i else 0) * rr (y i) (y i)) = …
    simp only [← hy, ← QF_one, ← QF_mul, ← QF_sum, ← QF_add]; refine QF_congr fun u _ v hv => sum_congr rfl fun i hi => ?_
    --> hv✝ : ∀ w ∈ Par p, inner ℂ w v✝ = inner ℂ w φ - inner ℂ w z;  u : ℕ;  x✝ : u < T.nU p;  v : ℕ
    --> hv : v < T.nU p;  i : ℕ;  hi : i ∈ range (T.nU p + T.nZ p)
    --> ⊢ 2 * ∑ a ∈ range i, (T.Gr 0 p i a / T.wc - if T.nU p ≤ a then T.Gr 1 p (a + T.nZ p) i else 0) * (T.YT p u i * T.YT p v a) + … * (T.YT p u i * T.YT p v i) = T.YT p u i * T.KY p v i
    rw [mem_range] at hi; rw [T.KY_, if_pos (And.intro hv hi), mul_add, T.KT_ p i i, if_pos (And.intro le_rfl hi), mul_left_comm _ (2 : ℝ), mul_sum _ _ (T.YT p u i)]
    --> hi : i < T.nU p + T.nZ p
    --> ⊢ … = 2 * ∑ i_1 ∈ range i, T.YT p u i * (T.KT p i i_1 * T.YT p v i_1) + T.YT p u i * ((T.Gr 0 p i i / T.wc - if T.nU p ≤ i then T.Gr 1 p (i + T.nZ p) i else 0) * T.YT p v i)
    exact congrArg₂ _ (congrArg _ (sum_congr rfl fun j hj => by rw [T.KT_, if_pos (And.intro (mem_range.1 hj).le hi), mul_left_comm])) (mul_left_comm ..)
  have k2 : ∑ w ∈ range (T.nU p), T.Dg p w * ‖inner ℂ (T.Fn 1 p w) v‖ ^ 2 + 2 * ri (SY (T.nU p) (T.Fn 1 p) y) v =
      QF (T.nU p) x (fun u v => ∑ w ∈ range (T.nU p), T.Dg p w * (T.Gm p w u * T.Gm p w v)) - QF (T.nU p) x (fun u v => ∑ w ∈ range (T.nU p), T.Dg p w * (T.P0 p w u * T.P0 p w v)) -
      2 * QF (T.nU p) x (T.Gm p) + 2 * QF (T.nU p) x (T.P0 p) := by
    simp only [QF_sum, QF_mul, QF_one]; simp only [QF_LF, SY_ri, mul_sum, ← sum_add_distrib, ← sum_sub_distrib]; refine sum_congr rfl fun w hw => ?_
    --> w : ℕ;  hw : w ∈ range (T.nU p)
    --> ⊢ … + 2 * rr (y w) (inner ℂ (T.Fn 1 p w) v) = T.Dg p w * rr (LF (T.nU p) x (T.Gm p w)) (LF (T.nU p) x (T.Gm p w)) - T.Dg p w * rr (LF (T.nU p) x (T.P0 p w)) (LF (T.nU p) x (T.P0 p w)) - 2 * rr (x w) (LF (T.nU p) x (T.Gm p w)) + 2 * rr (x w) (LF (T.nU p) x (T.P0 p w))
    rw [mem_range] at hw
    --> hw : w < T.nU p
    have a : inner ℂ (T.Fn 1 p w) z = LF (T.nU p) x (T.P0 p w) := by
      rw [hz, inner_SY (c := T.BT p w) fun i _ => by rw [T.BT_]; exact T.Gr_eq one_lt_two hp (by omega) (by omega) (by omega), funext (T.P0_ p w), LF_sum]
      --> ⊢ LF (T.nZ p) (fun z => y (T.nU p + z)) (T.BT p w) = LF (T.nZ p) (fun v => LF (T.nU p) x fun x => T.ch p x v) (T.BT p w)
      exact sum_congr rfl fun i hi => by simp [← hy, T.YT_, Nat.mod_eq_of_lt (mem_range.1 hi)]
    have b : y w = T.Dg p w * LF (T.nU p) x (T.P0 p w) - x w := by simp [← hy, LF, T.YT_, hw, sub_mul, mul_sum, mul_assoc, delta, apply_ite Complex.ofReal]
    rw [hv _ (T.Fn_par hp (by omega) 1), a, b, hx w hw, ← rr_self]; simp [rr]; ring
  have k3 : ∀ q, q = SY (T.nU p) (T.Fn 1 p) (fun w => LF (T.nU p) x (T.Qb p w)) → 2 * ri q φ - ri q q = QF (T.nU p) x fun u v => ∑ w ∈ range (T.nU p), T.Qb p w u * T.SQ p w v := by
    rintro _ rfl
    --> ⊢ 2 * ri (SY (T.nU p) (T.Fn 1 p) fun w => LF (T.nU p) x (T.Qb p w)) φ - ri (SY (T.nU p) (T.Fn 1 p) fun w => LF (T.nU p) x (T.Qb p w)) (SY (T.nU p) (T.Fn 1 p) fun w => LF (T.nU p) x (T.Qb p w)) = …
    rw [T.ST_eq hp, SY_ri, QF, sum_congr rfl fun w hw => by rw [← hx w (mem_range.1 hw)]]
    --> ⊢ 2 * ∑ w ∈ range (T.nU p), rr (LF (T.nU p) x (T.Qb p w)) (LF (T.nU p) x (T.Gm p w)) - ∑ i ∈ range (T.nU p), ∑ j ∈ range (T.nU p), T.ST p i j * rr (LF (T.nU p) x (T.Qb p i)) (LF (T.nU p) x (T.Qb p j)) = …
    simp only [← QF_one, ← QF_mul, ← QF_sum, ← QF_sub]; refine QF_congr fun u _ v _ => ?_
    --> hv : ∀ w ∈ Par p, inner ℂ w v✝ = inner ℂ w φ - inner ℂ w z
    --> k2 : ∑ w ∈ range (T.nU p), T.Dg p w * ‖inner ℂ (T.Fn 1 p w) v✝‖ ^ 2 + 2 * ri (SY (T.nU p) (T.Fn 1 p) y) v✝ = …
    --> u : ℕ;  x✝¹ : u < T.nU p;  v : ℕ;  x✝ : v < T.nU p
    --> ⊢ 2 * ∑ a ∈ range (T.nU p), T.Qb p a u * T.Gm p a v - ∑ a ∈ range (T.nU p), ∑ a_1 ∈ range (T.nU p), T.ST p a a_1 * (T.Qb p a u * T.Qb p a_1 v) = …
    rw [mul_sum, ← sum_sub_distrib]; refine sum_congr rfl fun w _ => ?_
    --> w : ℕ;  x✝ : w ∈ range (T.nU p)
    --> ⊢ 2 * (T.Qb p w u * T.Gm p w v) - ∑ a ∈ range (T.nU p), T.ST p w a * (T.Qb p w u * T.Qb p a v) = T.Qb p w u * T.SQ p w v
    rw [T.SQ_, mul_sub, mul_sum, mul_left_comm]; /-> ⊢ T.Qb p w u * (2 * T.Gm p w v) - … = T.Qb p w u * (2 * T.Gm p w v) - ∑ i ∈ range (T.nU p), T.Qb p w u * (T.ST p w i * T.Qb p i v) -/ exact congrArg _ (sum_congr rfl fun _ _ => mul_left_comm ..)
  have k4 : ∑ k ∈ range (T.npv s p), ‖inner ℂ (T.PV s p k) φ‖ ^ 2 = QF (T.nU p) x fun u v => ∑ k ∈ range (T.npv s p), T.PG s p k u * T.PG s p k v := by
    simp only [QF_sum, QF_one, rr_self]; refine sum_congr rfl fun k _ => ?_
    --> k : ℕ;  x✝ : k ∈ range (T.npv s p)  ⊢ ‖inner ℂ (T.PV s p k) φ‖ ^ 2 = ‖LF (T.nU p) x (T.PG s p k)‖ ^ 2
    rw [funext (T.PG_ s p k), LF_sum, PV, SY, sum_inner]; congr 2
    --> ⊢ ∑ i ∈ range (T.nU p), inner ℂ (↑(T.pv s p k i) • T.Fn 1 p i) φ = LF (T.nU p) (fun v => LF (T.nU p) x (T.Gm p v)) (T.pv s p k)
    exact sum_congr rfl fun w hw => by rw [inner_smul_left, Complex.conj_ofReal, ← hx w (mem_range.1 hw)]
  have k5 : T.lks s p φ = QF (T.nU p) x fun u v => ∑ A ∈ range 3, ∑ l ∈ range 6, ∑ M ∈ range (2 * l + 1), ∑ a ∈ range (if M % 2 = p then nl A l else 0), ∑ b ∈ range (nl A l),
      RL A s l a b * (T.Gm p (T.li A l M a) u * T.Gm p (T.li A l M b) v) := by
    simp only [QF_sum, QF_mul, QF_one]; refine sum_congr rfl fun A hA => sum_congr rfl fun l hl => sum_congr rfl fun M hM => sum_congr rfl fun a ha => sum_congr rfl fun b hb => ?_
    --> A : ℕ;  hA : A ∈ range 3;  l : ℕ;  hl : l ∈ range 6;  M : ℕ;  hM : M ∈ range (2 * l + 1);  a : ℕ
    --> ha : a ∈ range (if M % 2 = p then nl A l else 0);  b : ℕ;  hb : b ∈ range (nl A l)
    --> ⊢ RL A s l a b * rr (inner ℂ (T.Fn 1 p (T.li A l M a)) φ) (inner ℂ (T.Fn 1 p (T.li A l M b)) φ) = RL A s l a b * rr (LF (T.nU p) x (T.Gm p (T.li A l M a))) (LF (T.nU p) x (T.Gm p (T.li A l M b)))
    rw [mem_range] at hA hl hM ha hb; have := T.h_li A hA l hl M hM
    --> hA : A < 3;  hl : l < 6;  hM : M < 2 * l + 1;  ha : a < if M % 2 = p then nl A l else 0
    --> hb : b < nl A l
    --> this : ∀ a < nl A l, T.li A l M a < T.nU (M % 2) ∧ T.ud (M % 2) 0 (T.li A l M a) = A ∧ T.ud (M % 2) 1 (T.li A l M a) = l ∧ T.ud (M % 2) 2 (T.li A l M a) = M ∧ T.ud (M % 2) 3 (T.li A l M a) = a
    obtain rfl : M % 2 = p := by by_contra h; rw [if_neg h] at ha; /-> ha : a < 0;  h : ¬M % 2 = p  ⊢ False -/ omega
    --> ⊢ RL A s l a b * rr (inner ℂ (T.Fn 1 (M % 2) (T.li A l M a)) φ) (inner ℂ (T.Fn 1 (M % 2) (T.li A l M b)) φ) = RL A s l a b * rr (LF (T.nU (M % 2)) x (T.Gm (M % 2) (T.li A l M a))) (LF (T.nU (M % 2)) x (T.Gm (M % 2) (T.li A l M b)))
    rw [if_pos rfl] at ha; /-> ha : a < nl A l -/ rw [hx _ (this a ha).1, hx _ (this b hb).1]
  have k := QF_psd (T.h_fin s hs p hp) x
  simp only [T.Gq_, QF_add, QF_sub, QF_mul] at k
  rw [rms, ← QF_conj hx (T.RG_ s p), k1, k2, k3 _ rfl, k4, k5]; linarith
lemma main (hs : s < 2) (φ : Sf) : 0 ≤ T.rms s 0 φ + T.rms s 1 φ + ri (T.A0 φ) φ + 1.3 * (1 - s) * ‖φ‖ ^ 2 + ∑ p ∈ range 2, ∑ k ∈ range (T.npv s p), ‖inner ℂ (T.PV s p k) φ‖ ^ 2 +
    ∑ A ∈ range 3, ∑ i ∈ CH 6, QF (nl A i.1) (fun a => cf (lkf A i.1 a) i (MS (T.xa A) φ)) (RL A s i.1) := by
  have e : ∑ A ∈ range 3, ∑ i ∈ CH 6, QF (nl A i.1) (fun a => cf (lkf A i.1 a) i (MS (T.xa A) φ)) (RL A s i.1) = T.lks s 0 φ + T.lks s 1 φ := by
    simp only [lks, ← sum_add_distrib, CH, sum_sigma]; refine sum_congr rfl fun A hA => sum_congr rfl fun l hl => ?_
    --> A : ℕ;  hA : A ∈ range 3;  l : ℕ;  hl : l ∈ range 6  ⊢ (long)
    rw [mem_range] at hA hl
    --> hA : A < 3;  hl : l < 6  ⊢ (long)
    trans ∑ M ∈ range (2 * l + 1), QF (nl A l) (fun a => inner ℂ (MS (T.xa A) (T.Fn 1 (M % 2) (T.li A l M a))) (MS (T.xa A) φ)) (RL A s l)
    --> ⊢ ∑ x ∈ range (nY l), QF (nl A l) (fun a => cf (lkf A l a) ⟨l, x⟩ ⇑(MS (T.xa A) φ)) (RL A s l) = ∑ M ∈ range (2 * l + 1), QF (nl A l) (fun a => inner ℂ (MS (T.xa A) (T.Fn 1 (M % 2) (T.li A l M a))) (MS (T.xa A) φ)) (RL A s l)
    · unfold QF; rw [sum_comm, sum_comm (s := range (2 * l + 1))]; refine sum_congr rfl fun a ha => ?_
      --> a : ℕ;  ha : a ∈ range (nl A l)
      --> ⊢ ∑ x ∈ range (nY l), ∑ j ∈ range (nl A l), RL A s l a j * rr (… a) ((fun a => cf (lkf A l a) ⟨l, x⟩ ⇑(MS (T.xa A) φ)) j) = ∑ x ∈ range (2 * l + 1), ∑ j ∈ range (nl A l), RL A s l a j * rr ((fun a => inner ℂ (MS (T.xa A) (T.Fn 1 (x % 2) (T.li A l x a))) (MS (T.xa A) φ)) a) ((fun a => inner ℂ (MS (T.xa A) (T.Fn 1 (x % 2) (T.li A l x a))) (MS (T.xa A) φ)) j)
      rw [sum_comm, sum_comm (s := range (2 * l + 1))]; refine sum_congr rfl fun b hb => ?_
      --> b : ℕ;  hb : b ∈ range (nl A l)
      --> ⊢ ∑ x ∈ range (nY l), RL A s l a b * rr … (… b) = ∑ x ∈ range (2 * l + 1), RL A s l a b * rr … (… b)
      rw [mem_range] at ha hb; rw [← mul_sum, ← mul_sum]
      --> ha : a < nl A l;  hb : b < nl A l
      --> ⊢ RL A s l a b * ∑ i ∈ range (nY l), rr ((fun a => cf (lkf A l a) ⟨l, i⟩ ⇑(MS (T.xa A) φ)) a) ((fun a => cf (lkf A l a) ⟨l, i⟩ ⇑(MS (T.xa A) φ)) b) = RL A s l a b * ∑ i ∈ range (2 * l + 1), rr ((fun a => inner ℂ (MS (T.xa A) (T.Fn 1 (i % 2) (T.li A l i a))) (MS (T.xa A) φ)) a) ((fun a => inner ℂ (MS (T.xa A) (T.Fn 1 (i % 2) (T.li A l i a))) (MS (T.xa A) φ)) b)
      exact congrArg _ (link_eq hl (T.Fn_L (M := 0) hA hl (by omega) ha).1 (T.Fn_L (M := 0) hA hl (by omega) hb).1 _ (fun M h => (T.Fn_L hA hl h ha).2) fun M h => (T.Fn_L hA hl h hb).2)
    refine sum_congr rfl fun M _ => ?_
    --> M : ℕ;  x✝ : M ∈ range (2 * l + 1)  ⊢ (long)
    rcases Nat.mod_two_eq_zero_or_one M with h | h <;> simp [h, QF, MS_inner]
  obtain ⟨z, r, u, q, z0, r0, q0, a0, w0, h0⟩ := T.half hs two_pos φ
  --> z r u q : Sf;  z0 : z ∈ Par 0;  r0 : r ∈ Par 0;  q0 : q ∈ Par 0;  a0 : T.A0 z ∈ Par 0
  --> w0 : T.WM r = u + T.A0 z
  --> h0 : ∀ (v : Sf), (∀ w ∈ Par 0, inner ℂ w v = inner ℂ w φ - inner ℂ w z) → ∑ w ∈ range (T.nU 0), T.Dg 0 w * ‖inner ℂ (T.Fn 1 0 w) v‖ ^ 2 + 2 * ri u v + (ri r r / T.wc - ri (T.A0 z) z) ≤ 1.3 * (1 - ↑s) * (2 * ri q φ - ri q q) + ∑ k ∈ range (T.npv s 0), ‖inner ℂ (T.PV s 0 k) φ‖ ^ 2 + T.lks s 0 φ + T.rms s 0 φ
  obtain ⟨z', r', u', q', z1, r1, q1, a1, w1, h1⟩ := T.half hs one_lt_two φ
  --> z' r' u' q' : Sf;  z1 : z' ∈ Par 1;  r1 : r' ∈ Par 1;  q1 : q' ∈ Par 1;  a1 : T.A0 z' ∈ Par 1
  --> w1 : T.WM r' = u' + T.A0 z'
  --> h1 : ∀ (v : Sf), (∀ w ∈ Par 1, inner ℂ w v = inner ℂ w φ - inner ℂ w z') → ∑ w ∈ range (T.nU 1), T.Dg 1 w * ‖inner ℂ (T.Fn 1 1 w) v‖ ^ 2 + 2 * ri u' v + (ri r' r' / T.wc - ri (T.A0 z') z') ≤ 1.3 * (1 - ↑s) * (2 * ri q' φ - ri q' q') + ∑ k ∈ range (T.npv s 1), ‖inner ℂ (T.PV s 1 k) φ‖ ^ 2 + T.lks s 1 φ + T.rms s 1 φ
  obtain ⟨v, hv⟩ : ∃ v, φ = v + (z + z') := ⟨_, (sub_add_cancel _ _).symm⟩
  replace h0 := h0 v fun w h => by simp [hv, inner_add_right, (par_orth h z1).1]
  --> h0 : ∑ w ∈ range (T.nU 0), T.Dg 0 w * ‖inner ℂ (T.Fn 1 0 w) v‖ ^ 2 + 2 * ri u v + (ri r r / T.wc - ri (T.A0 z) z) ≤ 1.3 * (1 - ↑s) * (2 * ri q φ - ri q q) + ∑ k ∈ range (T.npv s 0), ‖inner ℂ (T.PV s 0 k) φ‖ ^ 2 + T.lks s 0 φ + T.rms s 0 φ
  replace h1 := h1 v fun w h => by simp [hv, inner_add_right, (par_orth z0 h).2]
  --> h1 : ∑ w ∈ range (T.nU 1), T.Dg 1 w * ‖inner ℂ (T.Fn 1 1 w) v‖ ^ 2 + 2 * ri u' v + (ri r' r' / T.wc - ri (T.A0 z') z') ≤ 1.3 * (1 - ↑s) * (2 * ri q' φ - ri q' q') + ∑ k ∈ range (T.npv s 1), ‖inner ℂ (T.PV s 1 k) φ‖ ^ 2 + T.lks s 1 φ + T.rms s 1 φ
  have o : ∀ {a b c d}, a ∈ Par 0 → b ∈ Par 1 → c ∈ Par 0 → d ∈ Par 1 → ri (a + b) (c + d) = ri a c + ri b d := fun a b c d => by
    --> a : a✝ ∈ Par 0;  b : b✝ ∈ Par 1;  c : c✝ ∈ Par 0;  d : d✝ ∈ Par 1
    --> ⊢ ri (a✝ + b✝) (c✝ + d✝) = ri a✝ c✝ + ri b✝ d✝
    simp only [ri, inner_add_left, inner_add_right, (par_orth a d).1, (par_orth c b).2, add_zero, zero_add, Complex.add_re]
  have c0 := T.h_0.2.2.1
  --> c0 : 0 < T.wc
  have k1 := T.apriori v
  --> k1 : T.wc * ‖T.WM v‖ ^ 2 ≤ ri (T.A0 v) v + ∑ p ∈ range 2, ∑ u ∈ range (T.nU p), T.Dg p u * ‖inner ℂ (T.Fn 1 p u) v‖ ^ 2
  have k2 : ri (r + r') (T.WM v) = ri (T.WM (r + r')) v := congrArg Complex.re (inner_congr fun x => by simp only [WM_apply, wv_eq, map_mul, Complex.conj_ofReal]; /-> x : Space  ⊢ (starRingEnd ℂ) ((r + r') x) * (↑(Real.exp (-T.wp 0 * (x.ofLp 0 ^ 2 + x.ofLp 1 ^ 2) - T.wp 1 * x.ofLp 2 ^ 2)) * v x) = ↑(Real.exp (-T.wp 0 * (x.ofLp 0 ^ 2 + x.ofLp 1 ^ 2) - T.wp 1 * x.ofLp 2 ^ 2)) * (starRingEnd ℂ) ((r + r') x) * v x -/ ring)
  have k3 : -2 * ri (r + r') (T.WM v) - T.wc * ‖T.WM v‖ ^ 2 ≤ ri (r + r') (r + r') / T.wc := by
    have : -(‖r + r'‖ * ‖T.WM v‖) ≤ ri (r + r') (T.WM v) := (abs_le.1 ((Complex.abs_re_le_norm _).trans (norm_inner_le_norm _ _))).1
    rw [le_div_iff₀ c0, ri_self]; /-> ⊢ (-2 * ri (r + r') (T.WM v) - T.wc * ‖T.WM v‖ ^ 2) * T.wc ≤ ‖r + r'‖ ^ 2 -/ linarith [mul_le_mul_of_nonneg_left this c0.le, sq_nonneg (‖r + r'‖ - T.wc * ‖T.WM v‖)]
  rw [k2, o r0 r1 r0 r1, map_add, w0, w1] at k3; simp only [add_ri, add_div] at k3
  --> k3 : -2 * (ri u v + ri (T.A0 z) v + (ri u' v + ri (T.A0 z') v)) - T.wc * ‖T.WM v‖ ^ 2 ≤ ri r r / T.wc + ri r' r' / T.wc
  have k4 : ri (T.A0 φ) φ = ri (T.A0 v) v + 2 * (ri (T.A0 z) v + ri (T.A0 z') v) + (ri (T.A0 z) z + ri (T.A0 z') z') := by
    rw [← o a0 a1 z0 z1, hv]; simp only [map_add, add_ri, ri_add, T.A0_sym v z, T.A0_sym v z']; /-> ⊢ ri (T.A0 v) v + (ri (T.A0 z) v + ri (T.A0 z') v) + (ri (T.A0 z) v + (ri (T.A0 z) z + ri (T.A0 z') z) + (ri (T.A0 z') v + (ri (T.A0 z) z' + ri (T.A0 z') z'))) = … + (ri (T.A0 z) z + ri (T.A0 z') z + (ri (T.A0 z) z' + ri (T.A0 z') z')) -/ ring
  have k5 : 0 ≤ ‖q + q'‖ ^ 2 - 2 * ri (q + q') φ + ‖φ‖ ^ 2 := (sq_nonneg _).trans_eq (norm_sub_sq (𝕜 := ℂ) (q + q') φ)
  rw [← ri_self, o q0 q1 q0 q1, add_ri] at k5
  --> k5 : 0 ≤ ri q q + ri q' q' - 2 * (ri q φ + ri q' φ) + ‖φ‖ ^ 2
  have k6 := mul_nonneg (sub_nonneg.2 (by exact_mod_cast Nat.le_of_lt_succ hs : (s : ℝ) ≤ 1)) k5
  --> k6 : 0 ≤ (1 - ↑s) * (ri q q + ri q' q' - 2 * (ri q φ + ri q' φ) + ‖φ‖ ^ 2)
  rw [e]; rw [sum2] at k1 ⊢; /-> k1 : T.wc * ‖T.WM v‖ ^ 2 ≤ ri (T.A0 v) v + (∑ u ∈ range (T.nU 0), T.Dg 0 u * ‖inner ℂ (T.Fn 1 0 u) v‖ ^ 2 + ∑ u ∈ range (T.nU 1), T.Dg 1 u * ‖inner ℂ (T.Fn 1 1 u) v‖ ^ 2)  ⊢ 0 ≤ … + (∑ k ∈ range (T.npv s 0), ‖inner ℂ (T.PV s 0 k) φ‖ ^ 2 + ∑ k ∈ range (T.npv s 1), ‖inner ℂ (T.PV s 1 k) φ‖ ^ 2) + (T.lks s 0 φ + T.lks s 1 φ) -/ linarith
end MO
end Sol
end
end

/-! ## Df -/
section
noncomputable section
namespace Sol
open MeasureTheory Finset ComplexConjugate Numerics
open Complex (I)
def AA (r : Space) : Space := !₂[-1.3 * r 1 / 2, 1.3 * r 0 / 2, 0]
def CDN (Ψ : Cf 23 → ℂ) (i : Fin 24) (k : Fin 3) (x : Cf 23) : ℂ := fderiv ℝ Ψ x (Pi.single i (EuclideanSpace.single k 1)) + I * (AA (x i) k : ℝ) * Ψ x
def VN (z : Space) : ℝ := ∑ A ∈ range 3, ZN A / ‖z - ax (XN A)‖
def Vee (x : Cf 23) : ℝ := ∑ i, ∑ j ∈ Iio i, 1 / ‖x i - x j‖
def ENN : ℝ := 20 / 3.369 + 64 / 6.399 + 80 / 3.03
def EU (U : ℝ) (Ψ : Cf 23 → ℂ) (x : Cf 23) : ℝ := ∑ i, ∑ k, ‖CDN Ψ i k x‖ ^ 2 / 2 + (Vee x - ∑ i, VN (x i) + U) * ‖Ψ x‖ ^ 2
def Anti (up : ℕ) (Ψ : Cf 23 → ℂ) : Prop := ∀ i j : Fin 24, i ≠ j → spin up i = spin up j → ∀ x, Ψ (x ∘ Equiv.swap i j) = -Ψ x
def ESet (up : ℕ) : Set ℝ := {E | ∃ Ψ, ContDiff ℝ (⊤ : ℕ∞) Ψ ∧ HasCompactSupport Ψ ∧ Anti up Ψ ∧ ∫ x, ‖Ψ x‖ ^ 2 = 1 ∧ E = ∫ x, EU ENN Ψ x}
def Kg (t : ℝ) (x y : Space) : ℝ := Real.exp (-t * ‖x - y‖ ^ 2)
lemma Kg_comm (t x y) : Kg t x y = Kg t y x := by rw [Kg, Kg, norm_sub_rev]
lemma AA_eq (z k) : AA z k = ![-0.65 * z 1, 0.65 * (z 0 - 0), 0] k := by fin_cases k <;> simp [AA] <;> ring
lemma CD_eq (k ψ z) : CD 0 k ψ z = DD k ψ z + I * (AA z k : ℝ) * ψ z := by rw [AA_eq]; /-> ⊢ CD 0 k ψ z = ((DD k) ψ) z + I * ↑(![-0.65 * z.ofLp 1, 0.65 * (z.ofLp 0 - 0), 0] k) * ψ z -/ rfl
lemma energy_eq (up) : energyInField 1.3 24 up nuclei = sInf (ESet up) + 1.3 * (up - 12) := by
  have n : nuclei = [(4, ax (-4.769)), (5, ax (-1.4)), (16, ax 1.63)] := rfl
  have a : ∀ a b, ‖ax a - ax b‖ = |a - b| := fun a b => by rw [← Real.sqrt_sq (norm_nonneg _), nsq3]; /-> a b : ℝ  ⊢ √((ax a - ax b).ofLp 0 ^ 2 + (ax a - ax b).ofLp 1 ^ 2 + (ax a - ax b).ofLp 2 ^ 2) = |a - b| -/ simp [Real.sqrt_sq_eq_abs]
  have r : nuclearRepulsion nuclei = ENN := by simp only [n, nuclearRepulsion, List.map, a, ENN]; /-> ⊢ [4 * 5 / |-4.769 - -1.4|, 4 * 16 / |-4.769 - 1.63|].sum + ([5 * 16 / |-1.4 - 1.63|].sum + ([].sum + 0)) = 20 / 3.369 + 64 / 6.399 + 80 / 3.03 -/ norm_num
  have v : ∀ x, coulomb nuclei x = Vee x - ∑ i, VN (x i) := fun x => by
    --> x : Fin (23 + 1) → Space  ⊢ coulomb nuclei x = Vee x - ∑ i, VN (x i)
    rw [coulomb, sum_sub_distrib]; refine congrArg _ (sum_congr rfl fun i _ => ?_); /-> i : Fin (23 + 1);  x✝ : i ∈ univ  ⊢ (List.map (fun n => n.1 / ‖x i - n.2‖) nuclei).sum = VN (x i) -/ simp [n, VN, sum_range_succ, ZN, XN, add_assoc]
  have s : ∀ i j : Fin 24, spin up i = spin up j ↔ (i.val < up ↔ j.val < up) := fun i j => by unfold spin; /-> i j : Fin 24  ⊢ ((if ↑i < up then 0 else 1) = if ↑j < up then 0 else 1) ↔ (↑i < up ↔ ↑j < up) -/ split_ifs <;> simp [*]
  refine congrArg₂ _ (congrArg _ (Set.ext fun E => exists_congr fun Ψ => and_congr_right fun _ => and_congr_right fun _ => ?_)) (by norm_num)
  --> E : ℝ;  Ψ : (Fin 24 → Space) → ℂ;  x✝¹ : ContDiff ℝ (↑⊤) Ψ;  x✝ : HasCompactSupport Ψ  ⊢ (long)
  rw [← and_assoc]; refine and_congr ?_ (by simp only [molecule, r, v, mul_one]; /-> ⊢ ∫ (x : Fin 24 → Space), ‖Ψ x‖ ^ 2 = 1 ∧ E = ∫ (x : Fin 24 → Space), ∑ x_1, ∑ x_2, ‖(fderiv ℝ Ψ x) (Pi.single x_1 (EuclideanSpace.single x_2 1)) + I * ↑(![-1.3 * (x x_1).ofLp 1 / 2, 1.3 * (x x_1).ofLp 0 / 2, 0] x_2) * Ψ x‖ ^ 2 / 2 + (Vee x - ∑ i, VN (x i) + ENN) * ‖Ψ x‖ ^ 2 ↔ ∫ (x : Cf 23), ‖Ψ x‖ ^ 2 = 1 ∧ E = ∫ (x : Cf 23), EU ENN Ψ x -/ rfl)
  --> ⊢ (((molecule 24 up nuclei).Allowed fun x => (Ψ x).re) ∧ (molecule 24 up nuclei).Allowed fun x => (Ψ x).im) ↔ Anti up Ψ
  simp only [molecule, Pauli, Anti, s, Complex.ext_iff, forall_and, Complex.neg_re, Complex.neg_im]
variable {Ψ : Cf 23 → ℂ}
lemma coul_int (h : KK Ψ) (i) {c : Cf 23 → Space} (hc : Measurable c) (hi : ∀ x z, c (Function.update x i z) = c x) : Integrable fun x => 1 / ‖x i - c x‖ * ‖Ψ x‖ ^ 2 := by
  simpa [sq] using (int_coul i hc hi (h.bd.mul h)).norm
lemma VN_int (h : KK Ψ) (i) : Integrable fun x => VN (x i) * ‖Ψ x‖ ^ 2 := by
  simp only [VN, sum_mul]; /-> ⊢ Integrable (fun x => ∑ i_1 ∈ range 3, ZN i_1 / ‖x i - ax (XN i_1)‖ * ‖Ψ x‖ ^ 2) volume -/ exact integrable_finset_sum _ fun A _ => ((coul_int h i (measurable_const (a := ax (XN A))) fun _ _ => rfl).const_mul (ZN A)).congr (.of_forall fun x => by dsimp only; /-> A : ℕ;  x✝ : A ∈ range 3;  x : Cf 23  ⊢ ZN A * (1 / ‖x i - ax (XN A)‖ * ‖Ψ x‖ ^ 2) = ZN A / ‖x i - ax (XN A)‖ * ‖Ψ x‖ ^ 2 -/ ring)
lemma Vee_int (h : KK Ψ) : Integrable fun x => Vee x * ‖Ψ x‖ ^ 2 := by
  simp only [Vee, sum_mul]; /-> ⊢ Integrable (fun x => ∑ x_1, ∑ i < x_1, 1 / ‖x x_1 - x i‖ * ‖Ψ x‖ ^ 2) volume -/ exact integrable_finset_sum _ fun i _ => integrable_finset_sum _ fun j hj => coul_int h i (measurable_pi_apply j) fun x z => Function.update_of_ne (mem_Iio.1 hj).ne ..
lemma VT_int (h : KK Ψ) (U) : Integrable fun x => (Vee x - ∑ i, VN (x i) + U) * ‖Ψ x‖ ^ 2 := by
  simp only [add_mul, sub_mul, sum_mul]; /-> ⊢ Integrable (fun x => Vee x * ‖Ψ x‖ ^ 2 - ∑ i, VN (x i) * ‖Ψ x‖ ^ 2 + U * ‖Ψ x‖ ^ 2) volume -/ exact ((Vee_int h).sub (integrable_finset_sum _ fun i _ => VN_int h i)).add (h.intsq.const_mul U)
lemma CDN_cont (h : ContDiff ℝ (⊤ : ℕ∞) Ψ) (i k) : Continuous (CDN Ψ i k) := by
  have a : Continuous fun z => AA z k := by fin_cases k <;> simp [AA] <;> fun_prop
  exact ((h.continuous_fderiv (by simp)).clm_apply continuous_const).add ((continuous_const.mul (Complex.continuous_ofReal.comp (a.comp (continuous_apply i)))).mul h.continuous)
lemma CDN_kk (h : ContDiff ℝ (⊤ : ℕ∞) Ψ) (c : HasCompactSupport Ψ) (i k) : KK (CDN Ψ i k) :=
  .of_cpt envN_cont (CDN_cont h i k) ((c.fderiv_apply ℝ _).add c.mul_left)
lemma EU_int (h : KK Ψ) (d : ∀ i k, KK (CDN Ψ i k)) (U) : Integrable (EU U Ψ) :=
  (integrable_finset_sum _ fun i _ => integrable_finset_sum _ fun k _ => (d i k).intsq.div_const 2).add (VT_int h U)
lemma ae_dist : ∀ᵐ x : Cf 23, ∀ i j, i ≠ j → 0 < ‖x i - x j‖ := by
  simp only [ae_all_iff]
  --> ⊢ ∀ (i i_1 : Fin (23 + 1)), i ≠ i_1 → ∀ᵐ (a : Cf 23), 0 < ‖a i - a i_1‖
  intro i j h
  --> i j : Fin (23 + 1);  h : i ≠ j  ⊢ ∀ᵐ (a : Cf 23), 0 < ‖a i - a j‖
  let P := fun i : Fin 24 => (LinearMap.proj i : Cf 23 →ₗ[ℝ] Space)
  have n : LinearMap.ker (P i - P j) ≠ ⊤ := fun e => by
    --> e : (P i - P j).ker = ⊤  ⊢ False
    have : ∀ x : Cf 23, x i - x j = 0 := LinearMap.congr_fun (LinearMap.ker_eq_top.1 e)
    simpa [h.symm] using this (Pi.single i (EuclideanSpace.single 0 1))
  exact (measure_eq_zero_iff_ae_notMem.1 (Measure.addHaar_submodule volume _ n)).mono fun x h => norm_pos_iff.2 h
lemma sum_tri {K : Fin 24 → Fin 24 → ℝ} (h : ∀ i j, K i j = K j i) : ∑ i, ∑ j, K i j = ∑ i, K i i + 2 * ∑ i, ∑ j ∈ Iio i, K i j := by
  have : ∀ i j, K i j = (if i = j then K i j else 0) + ((if j ∈ Iio i then K i j else 0) + if i ∈ Iio j then K j i else 0) := fun i j => by
    --> i j : Fin 24
    --> ⊢ K i j = (if i = j then K i j else 0) + ((if j ∈ Iio i then K i j else 0) + if i ∈ Iio j then K j i else 0)
    rcases lt_trichotomy i j with k | k | k
    --> k : i < j
    · simp [k, k.ne, k.not_gt, h i j]
    --> k : i = j
    · simp [k]
    --> k : j < i
    · simp [k, k.ne', k.not_gt]
  rw [sum_congr rfl fun i _ => sum_congr rfl fun j _ => this i j]; simp only [sum_add_distrib]
  --> ⊢ (∑ x, ∑ x_1, if x = x_1 then K x x_1 else 0) + ((∑ x, ∑ x_1, if x_1 ∈ Iio x then K x x_1 else 0) + ∑ x, ∑ x_1, if x ∈ Iio x_1 then K x_1 x else 0) = …
  rw [sum_comm (f := fun i j => if i ∈ Iio j then K j i else 0)]; /-> ⊢ … + (… + ∑ y, ∑ x, if x ∈ Iio y then K y x else 0) = … -/ simp only [sum_ite_mem, univ_inter, Fintype.sum_ite_eq, two_mul]
lemma slice (h : ContDiff ℝ (⊤ : ℕ∞) Ψ) (c : HasCompactSupport Ψ) (i y) : ∃ ψ : Sf, ⇑ψ = sl i Ψ y ∧ ∀ k z, CD 0 k ψ z = CDN Ψ i k (ins i z y) := by
  have e : sl i Ψ y = Ψ ∘ Function.update (ins i 0 y) i := by ext z; /-> z : Space  ⊢ sl i Ψ y z = (Ψ ∘ Function.update (ins i 0 y) i) z -/ simp [sl]
  refine ⟨.mk (sl i Ψ y) (e ▸ .cpt (h.comp (contDiff_update _ _ _)) (c.comp_isClosedEmbedding (isClosedEmbedding_update _ _))), rfl, fun k z => ?_⟩
  --> k : Fin 3;  z : Space  ⊢ CD 0 k (Sf.mk (sl i Ψ y) ⋯) z = CDN Ψ i k (ins i z y)
  rw [CD_eq, CDN, ins_same]; refine congrArg₂ _ ?_ rfl
  --> ⊢ ((DD k) (Sf.mk (sl i Ψ y) ⋯)) z = (fderiv ℝ Ψ (ins i z y)) (Pi.single i (EuclideanSpace.single k 1))
  change fderiv ℝ (sl i Ψ y) z _ = _
  --> ⊢ (fderiv ℝ (sl i Ψ y) z) (EuclideanSpace.single k 1) = …
  rw [e, ((h.differentiable (by simp) _).hasFDerivAt.comp z (hasFDerivAt_update (ins i 0 y) z)).fderiv, ins_update]
  --> ⊢ (fderiv ℝ Ψ (ins i z y) ∘SL ContinuousLinearMap.pi (Pi.single i (ContinuousLinearMap.id ℝ Space))) (EuclideanSpace.single k 1) = …
  refine congrArg (fderiv ℝ Ψ _) (funext fun j => ?_); /-> j : Fin (23 + 1)  ⊢ ↑(ContinuousLinearMap.pi …) (EuclideanSpace.single k 1) j = Pi.single i (EuclideanSpace.single k 1) j -/ by_cases k : j = i <;> simp [k]
end Sol
end
end

/-! ## Ke -/
section
noncomputable section
namespace Sol
open MeasureTheory Finset Numerics Real
def KA (A k : ℕ) (x y : Space) : ℝ := ∑ j ∈ range (sn A k), sw A k j * (inner ℝ x y ^ j * (exp (-sa A k * ‖x‖ ^ 2) * exp (-sa A k * ‖y‖ ^ 2)))
lemma KA_sq {A k} (h : sn A k ≤ 40) {ι : Type} [Fintype ι] (w : ι → ℝ) (y : ι → Space) :
    ∑ I ∈ CH 40, ∑ j ∈ range (sn A k), sw A k j * dm j I.1 * (∑ a, w a * (pr j (sa A k) ‖y a‖ * YY I (nrm (y a)))) ^ 2 = ∑ a, ∑ b, w a * w b * KA A k (y a) (y b) := by
  simp only [sq (Finset.sum _ _), sum_mul_sum]; simp only [KA, mul_sum]; rw [sum_comm]
  --> ⊢ ∑ y_1 ∈ range (sn A k), ∑ x ∈ CH 40, ∑ x_1, ∑ i, sw A k y_1 * dm y_1 x.fst * (w x_1 * (pr y_1 (sa A k) ‖y x_1‖ * YY x (nrm (y x_1))) * (w i * (pr y_1 (sa A k) ‖y i‖ * YY x (nrm (y i))))) = ∑ x, ∑ b, ∑ i ∈ range (sn A k), w x * w b * (sw A k i * (inner ℝ (y x) (y b) ^ i * (rexp (-sa A k * ‖y x‖ ^ 2) * rexp (-sa A k * ‖y b‖ ^ 2))))
  simp only [sum_comm (s := CH 40), sum_comm (s := range (sn A k)) (t := (univ : Finset ι))]
  --> ⊢ ∑ x, ∑ y_1, ∑ x_1 ∈ range (sn A k), ∑ x_2 ∈ CH 40, sw A k x_1 * dm x_1 x_2.fst * (w x * (pr x_1 (sa A k) ‖y x‖ * YY x_2 (nrm (y x))) * (w y_1 * (pr x_1 (sa A k) ‖y y_1‖ * YY x_2 (nrm (y y_1))))) = …
  refine sum_congr rfl fun a _ => sum_congr rfl fun b _ => sum_congr rfl fun j hj => ?_
  --> a : ι;  x✝¹ : a ∈ univ;  b : ι;  x✝ : b ∈ univ;  j : ℕ;  hj : j ∈ range (sn A k)
  --> ⊢ ∑ x ∈ CH 40, sw A k j * dm j x.fst * (w a * (pr j (sa A k) ‖y a‖ * YY x (nrm (y a))) * (w b * (pr j (sa A k) ‖y b‖ * YY x (nrm (y b))))) = w a * w b * (sw A k j * (inner ℝ (y a) (y b) ^ j * (rexp (-sa A k * ‖y a‖ ^ 2) * rexp (-sa A k * ‖y b‖ ^ 2))))
  have e := (addition' 40 (dm j) (nrm_norm (y a)) (nrm_norm (y b))).trans (pow_KS ((mem_range.1 hj).trans_le h) _)
  --> e : ∑ i ∈ CH 40, dm j i.fst * (YY i (nrm (y a)) * YY i (nrm (y b))) = inner ℝ (nrm (y a)) (nrm (y b)) ^ j
  have f : inner ℝ (y a) (y b) = ‖y a‖ * (‖y b‖ * inner ℝ (nrm (y a)) (nrm (y b))) := by rw [← real_inner_smul_right, ← real_inner_smul_left, nrm_smul, nrm_smul]
  rw [f, mul_pow, mul_pow, ← e]; simp only [mul_sum, sum_mul, pr]; /-> ⊢ ∑ x ∈ CH 40, sw A k j * dm j x.fst * (w a * (‖y a‖ ^ j * rexp (-sa A k * ‖y a‖ ^ 2) * YY x (nrm (y a))) * (w b * (‖y b‖ ^ j * rexp (-sa A k * ‖y b‖ ^ 2) * YY x (nrm (y b))))) = ∑ i ∈ CH 40, w a * w b * (sw A k j * (‖y a‖ ^ j * (‖y b‖ ^ j * (dm j i.fst * (YY i (nrm (y a)) * YY i (nrm (y b))))) * …)) -/ exact sum_congr rfl fun _ _ => by ring
lemma g1_hi {a b : ℝ} (h : 0 < a + b) (t p q) : HI (fun u : ℝ => √(4 * t / π) * (exp (-a * (u - p) ^ 2) * exp (-b * (u - q) ^ 2))) (g1 t a b (p - q)) := by
  have : HI (fun u : ℝ => exp (-(a + b) * (u - (a * p + b * q) / (a + b)) ^ 2)) √(π / (a + b)) :=
    ⟨(integrable_exp_neg_mul_sq h).comp_sub_right _, (integral_sub_right_eq_self (fun u => exp (-(a + b) * u ^ 2)) _).trans (integral_gaussian _)⟩
  refine ((this.mul (exp (-(a * b / (a + b)) * (p - q) ^ 2))).mul √(4 * t / π)).congr (fun u => ?_) (by rw [g1]; /-> ⊢ √(4 * t / π) * (rexp (-(a * b / (a + b)) * (p - q) ^ 2) * √(π / (a + b))) = √(4 * t / π) * √(π / (a + b)) * rexp (-(a * b / (a + b)) * (p - q) ^ 2) -/ ring)
  --> u : ℝ
  --> ⊢ √(4 * t / π) * (rexp (-(a * b / (a + b)) * (p - q) ^ 2) * rexp (-(a + b) * (u - (a * p + b * q) / (a + b)) ^ 2)) = …
  simp only [← exp_add]; congr 2; field_simp; /-> ⊢ -(a * b * (p - q) ^ 2) + -((a + b) * u - (a * p + b * q)) ^ 2 = (a + b) * (-(a * (u - p) ^ 2) + -(b * (u - q) ^ 2)) -/ ring
lemma gram_pos {ι : Type} (s : Finset ι) (t) (w : ι → ℝ) (a c : ι → Fin 3 → ℝ) (h : ∀ i ∈ s, ∀ d, 0 < a i d) : 0 ≤ ∑ i ∈ s, ∑ j ∈ s, w i * w j * ∏ d, g1 t (a i d) (a j d) (c i d - c j d) := by
  have p : ∀ {f : Fin 3 → ℝ → ℝ} {v : Fin 3 → ℝ}, (∀ d, HI (f d) (v d)) → HI (fun x : Fin 3 → ℝ => ∏ d, f d (x d)) (∏ d, v d) := fun h =>
    ⟨Integrable.fintype_prod fun d => (h d).1, (integral_fintype_prod_volume_eq_prod _).trans (prod_congr rfl fun d _ => (h d).2)⟩
  refine (HI.sum s fun i hi => .sum s fun j hj => (p fun d => g1_hi (add_pos (h i hi d) (h j hj d)) t _ _).mul _).nonneg fun x => ?_
  --> x : Fin 3 → ℝ
  --> ⊢ 0 ≤ ∑ i ∈ s, ∑ i_1 ∈ s, w i * w i_1 * ∏ d, √(4 * t / π) * (rexp (-a i d * (x d - c i d) ^ 2) * rexp (-a i_1 d * (x d - c i_1 d) ^ 2))
  refine (by positivity : 0 ≤ (∏ d : Fin 3, √(4 * t / π)) * (∑ i ∈ s, w i * ∏ d, exp (-a i d * (x d - c i d) ^ 2)) ^ 2).trans_eq ?_
  --> ⊢ (∏ d, √(4 * t / π)) * (∑ i ∈ s, w i * ∏ d, rexp (-a i d * (x d - c i d) ^ 2)) ^ 2 = …
  rw [sq, sum_mul_sum]; simp only [mul_sum, prod_mul_distrib]; /-> ⊢ ∑ x_1 ∈ s, ∑ i ∈ s, (∏ d, √(4 * t / π)) * ((w x_1 * ∏ d, rexp (-a x_1 d * (x d - c x_1 d) ^ 2)) * (w i * …)) = ∑ x_1 ∈ s, ∑ x_2 ∈ s, w x_1 * w x_2 * ((∏ d, √(4 * t / π)) * ((∏ x_3, rexp (-a x_1 x_3 * (x x_3 - c x_1 x_3) ^ 2)) * ∏ x_3, rexp (-a x_2 x_3 * (x x_3 - c x_2 x_3) ^ 2))) -/ exact sum_congr rfl fun _ _ => sum_congr rfl fun _ _ => by ring
def Tg (j : ℕ) (z : Space) : ℝ := exp (-ta j * (z 0 - tx j) ^ 2) * exp (-ta j * z 1 ^ 2) * exp (-tz j * z 2 ^ 2)
abbrev Ms := (Space → ℝ) →ₗ[ℝ] ℝ
def Fs (μ : Ms) : Prop := ∃ (ι : Type) (_ : Fintype ι) (w : ι → ℝ) (y : ι → Space), ∀ f, μ f = ∑ a, w a * f (y a)
lemma Fs.lin {μ ν} (h : Fs μ) (k : Fs ν) (a b : ℝ) : Fs (a • μ + b • ν) := by
  obtain ⟨ι, _, w, y, h⟩ := h; obtain ⟨κ, _, v, z, k⟩ := k
  --> ι : Type;  w✝¹ : Fintype ι;  w : ι → ℝ;  y : ι → Space
  --> h : ∀ (f : Space → ℝ), μ f = ∑ a, w a * f (y a);  κ : Type;  w✝ : Fintype κ;  v : κ → ℝ
  --> z : κ → Space;  k : ∀ (f : Space → ℝ), ν f = ∑ a, v a * f (z a)
  exact ⟨ι ⊕ κ, inferInstance, Sum.elim (a • w) (b • v), Sum.elim y z, fun f => by simp [h, k, mul_sum, mul_assoc]⟩
def BK (K : Space → Space → ℝ) (μ ν : Ms) : ℝ := μ fun x => ν (K x)
lemma BK_lin (K μ ν) (a b : ℝ) : BK K (a • μ + b • ν) (a • μ + b • ν) = a * a * BK K μ μ + a * b * (BK K μ ν + BK K ν μ) + b * b * BK K ν ν := by
  change (a • μ + b • ν) (a • (fun x => μ (K x)) + b • fun x => ν (K x)) = _
  --> ⊢ (a • μ + b • ν) ((a • fun x => μ (K x)) + b • fun x => ν (K x)) = …
  simp only [map_add, map_smul, LinearMap.add_apply, LinearMap.smul_apply, smul_eq_mul, BK]; /-> ⊢ a * ((a * μ fun x => μ (K x)) + b * ν fun x => μ (K x)) + b * ((a * μ fun x => ν (K x)) + b * ν fun x => ν (K x)) = (a * a * μ fun x => μ (K x)) + a * b * ((μ fun x => ν (K x)) + ν fun x => μ (K x)) + b * b * ν fun x => ν (K x) -/ ring
def dx (x : Cf 23) : Ms := ∑ i, LinearMap.proj (x i)
lemma dx_apply (x f) : dx x f = ∑ i, f (x i) := by simp [dx]
lemma pq_d (n : ℕ) (s) : HasDerivAt (pq (n + 1)) (-(exp (-s) * (s ^ n / n.factorial))) s := …  -- left out, as it's proved elsewhere
lemma pq_le {n} (h : n % 2 = 0) {a s : ℝ} (k : a ≤ s) : pq n s ≤ pq n (max 0 a) := by
  obtain _ | n := n; /-> h : 0 % 2 = 0  ⊢ pq 0 s ≤ pq 0 (max 0 a) -/ simp [pq]
  --> h : (n + 1) % 2 = 0  ⊢ pq (n + 1) s ≤ pq (n + 1) (max 0 a)
  have c : Continuous (pq (n + 1)) := by unfold pq; /-> ⊢ Continuous fun s => rexp (-s) * ∑ j ∈ range (n + 1), s ^ j / ↑j.factorial -/ fun_prop
  rcases le_total 0 s with p | p
  --> p : 0 ≤ s
  · exact antitoneOn_of_hasDerivWithinAt_nonpos (convex_Ici 0) c.continuousOn (fun x _ => (pq_d n x).hasDerivWithinAt)
      (fun x hx => by have : 0 ≤ x := interior_subset hx; rw [neg_nonpos]; positivity) (le_max_left 0 a) p (max_le p k)
  --> p : s ≤ 0
  rw [max_eq_left (k.trans p)]
  --> ⊢ pq (n + 1) s ≤ pq (n + 1) 0
  exact monotoneOn_of_hasDerivWithinAt_nonneg (convex_Iic 0) c.continuousOn (fun x _ => (pq_d n x).hasDerivWithinAt)
    (fun x hx => neg_nonneg.2 (mul_nonpos_of_nonneg_of_nonpos (exp_nonneg _) (div_nonpos_of_nonpos_of_nonneg ((Nat.odd_iff.2 (by omega)).pow_nonpos (Set.mem_Iic.1 (interior_subset hx))) (by positivity)))) p (Set.mem_Iic.2 le_rfl) p
lemma cell_ex (p : ℕ → ℝ) (u : ℝ) {n} (h : 0 < n) : ∃ j < n, (j = 0 ∨ p j ≤ u) ∧ (j + 1 = n ∨ u ≤ p (j + 1)) := by
  induction n, h using Nat.le_induction with
  | base => exact ⟨0, by simp⟩
  | succ n _ ih => obtain ⟨j, a, b, c⟩ := ih; rcases le_total (p n) u with k | k; exact ⟨n, by simp [k]⟩; exact ⟨j, by omega, b, .inr (c.elim (· ▸ k) id)⟩
def VR (A k : ℕ) (c : ℕ → ℝ) (r : ℝ) : ℝ := ∑ j ∈ range (sn A k), (2 * c j * sw A k j * dm j 0 * pr j (sa A k) r - sw A k j * pr j (sa A k) r ^ 2)
lemma TS_high {A k} (h : sn A k ≤ 40) (c : ℕ → ℝ) (x : Cf 23) : TS A k (fun j I => c j * kd I.1 0 * YY I (nrm 0)) x =
    2 * ∑ i, ∑ j ∈ Iio i, KA A k (x i) (x j) - ∑ i, VR A k c ‖x i‖ + ∑ j ∈ range (sn A k), sw A k j * dm j 0 * c j ^ 2 := by
  have a := KA_sq h (fun _ => 1) x; simp only [one_mul] at a; rw [sum_tri fun i j => show KA A k (x i) (x j) = KA A k (x j) (x i) from sum_congr rfl fun _ _ => by rw [real_inner_comm, mul_comm (exp _)]] at a
  --> a : ∑ x_1 ∈ CH 40, ∑ x_2 ∈ range (sn A k), sw A k x_2 * dm x_2 x_1.fst * (∑ x_3, pr x_2 (sa A k) ‖x x_3‖ * YY x_1 (nrm (x x_3))) ^ 2 = ∑ i, KA A k (x i) (x i) + 2 * ∑ i, ∑ j < i, KA A k (x i) (x j)
  have b : ∀ j p, ∑ I ∈ CH 40, dm j I.1 * kd I.1 0 * (YY I (nrm p) * YY I (nrm 0)) = dm j 0 := fun j p => by
    --> j : ℕ;  p : Space  ⊢ ∑ I ∈ CH 40, dm j I.fst * kd I.fst 0 * (YY I (nrm p) * YY I (nrm 0)) = dm j 0
    rw [addition' 40 (fun l => dm j l * kd l 0) (nrm_norm _) (nrm_norm _)]; /-> ⊢ ∑ l ∈ range 40, dm j l * kd l 0 * KL l (inner ℝ (nrm p) (nrm 0)) = dm j 0 -/ simp [kd, KL, leg]
  have d : ∀ z, VR A k c ‖z‖ = ∑ j ∈ range (sn A k), 2 * c j * sw A k j * pr j (sa A k) ‖z‖ * ∑ I ∈ CH 40, dm j I.1 * kd I.1 0 * (YY I (nrm z) * YY I (nrm 0)) - KA A k z z := fun z => by
    --> z : Space
    --> ⊢ VR A k c ‖z‖ = ∑ j ∈ range (sn A k), 2 * c j * sw A k j * pr j (sa A k) ‖z‖ * ∑ I ∈ CH 40, dm j I.fst * kd I.fst 0 * (YY I (nrm z) * YY I (nrm 0)) - KA A k z z
    simp only [b, KA, VR, ← sum_sub_distrib, real_inner_self_eq_norm_sq, pr]; /-> ⊢ ∑ j ∈ range (sn A k), (2 * c j * sw A k j * dm j 0 * (‖z‖ ^ j * rexp (-sa A k * ‖z‖ ^ 2)) - sw A k j * (‖z‖ ^ j * rexp (-sa A k * ‖z‖ ^ 2)) ^ 2) = ∑ x ∈ range (sn A k), (2 * c x * sw A k x * (‖z‖ ^ x * rexp (-sa A k * ‖z‖ ^ 2)) * dm x 0 - sw A k x * ((‖z‖ ^ 2) ^ x * (rexp (-sa A k * ‖z‖ ^ 2) * rexp (-sa A k * ‖z‖ ^ 2)))) -/ exact sum_congr rfl fun _ _ => by ring
  simp only [d, sum_sub_distrib]; rw [sub_sub_eq_add_sub, add_comm (2 * _), ← a]; simp only [← b _ 0, mul_sum, sum_mul, TS]
  simp only [sum_comm (s := (univ : Finset (Fin 24))), sum_comm (s := range (sn A k)) (t := CH 40), ← sum_sub_distrib, ← sum_add_distrib]
  refine sum_congr rfl fun I _ => sum_congr rfl fun j _ => ?_
  --> I : Ix;  x✝¹ : I ∈ CH 40;  j : ℕ;  x✝ : j ∈ range (sn A k)
  --> ⊢ sw A k j * dm j I.fst * (∑ i, pr j (sa A k) ‖x i‖ * YY I (nrm (x i)) - c j * kd I.fst 0 * YY I (nrm 0)) ^ 2 = sw A k j * dm j I.fst * (∑ x_1, pr j (sa A k) ‖x x_1‖ * YY I (nrm (x x_1))) ^ 2 - ∑ x_1, 2 * c j * sw A k j * pr j (sa A k) ‖x x_1‖ * (dm j I.fst * kd I.fst 0 * (YY I (nrm (x x_1)) * YY I (nrm 0))) + sw A k j * (dm j I.fst * kd I.fst 0 * (YY I (nrm 0) * YY I (nrm 0))) * c j ^ 2
  unfold kd; split_ifs; swap; /-> h✝ : ¬I.fst = 0  ⊢ sw A k j * dm j I.fst * (… - c j * 0 * YY I (nrm 0)) ^ 2 = sw A k j * dm j I.fst * (∑ i, pr j (sa A k) ‖x i‖ * YY I (nrm (x i))) ^ 2 - ∑ x_1, … * (dm j I.fst * 0 * (YY I (nrm (x x_1)) * YY I (nrm 0))) + sw A k j * (dm j I.fst * 0 * (YY I (nrm 0) * YY I (nrm 0))) * c j ^ 2 -/ simp
  --> h✝ : I.fst = 0
  --> ⊢ sw A k j * dm j I.fst * (… - c j * 1 * YY I (nrm 0)) ^ 2 = sw A k j * dm j I.fst * (∑ i, pr j (sa A k) ‖x i‖ * YY I (nrm (x i))) ^ 2 - ∑ x_1, … * (dm j I.fst * 1 * (YY I (nrm (x x_1)) * YY I (nrm 0))) + sw A k j * (dm j I.fst * 1 * (YY I (nrm 0) * YY I (nrm 0))) * c j ^ 2
  rw [sub_sq, mul_add, mul_sub]; congr 1; swap; /-> ⊢ sw A k j * dm j I.fst * (c j * 1 * YY I (nrm 0)) ^ 2 = … -/ ring
  --> ⊢ … - sw A k j * dm j I.fst * ((2 * ∑ i, pr j (sa A k) ‖x i‖ * YY I (nrm (x i))) * (c j * 1 * YY I (nrm 0))) = sw A k j * dm j I.fst * (∑ i, pr j (sa A k) ‖x i‖ * YY I (nrm (x i))) ^ 2 - …
  congr 1; simp only [mul_sum, sum_mul]; /-> ⊢ ∑ i, sw A k j * dm j I.fst * (2 * (pr j (sa A k) ‖x i‖ * YY I (nrm (x i))) * (c j * 1 * YY I (nrm 0))) = … -/ exact sum_congr rfl fun _ _ => by ring
variable (c4 : C4) {k : ℕ}
include c4
lemma tk_pos (k) : 0 < tk k := by have := c4.h_k.1; unfold tk; /-> this : 0 < kr  ⊢ 0 < (kr * rexp (↑k * kh)) ^ 2 -/ positivity
lemma hart (hk : k < 10) {μ} (h : Fs μ) : 0 ≤ BK (Kg (tk k)) μ μ - 2 * μ (fun z => ∑ j ∈ range nT, hq k j / ck k * Tg j z) + hcon k := by
  obtain ⟨ι, _, w, y, h⟩ := h; have t0 := tk_pos c4 k
  --> ι : Type;  w✝ : Fintype ι;  w : ι → ℝ;  y : ι → Space
  --> h : ∀ (f : Space → ℝ), μ f = ∑ a, w a * f (y a);  t0 : 0 < tk k
  have s0 : ∀ {a}, 0 < a → 0 < hs (tk k) a := fun {a} h => by unfold hs; split_ifs with k; exact div_pos (by positivity) (sub_pos.2 k); /-> hk : k✝ < 10;  t0 : 0 < tk k✝;  a : ℝ;  h : 0 < a;  k : ¬a < 2 * tk k✝  ⊢ 0 < 1 -/ simp
  have gs : ∀ a b p q, g1 (tk k) a b (p - q) = g1 (tk k) b a (q - p) := fun a b p q => by rw [g1, g1, add_comm, mul_comm a, sub_sq_comm]
  have ga : ∀ d, g1 (tk k) (2 * tk k) (2 * tk k) d = exp (-tk k * d ^ 2) := fun d => by
    --> d : ℝ  ⊢ g1 (tk k) (2 * tk k) (2 * tk k) d = rexp (-tk k * d ^ 2)
    rw [g1, ← sqrt_mul (by positivity), show 4 * tk k / π * (π / (2 * tk k + 2 * tk k)) = 1 by field_simp; ring, sqrt_one, one_mul]; congr 3; field_simp; /-> ⊢ 2 = 1 + 1 -/ ring
  have gb : ∀ {a}, 0 < a → a < 2 * tk k → ∀ d, exp (-a * d ^ 2) = hn (tk k) a * g1 (tk k) (2 * tk k) (hs (tk k) a) d := fun {a} h l d => by
    --> a : ℝ;  h : 0 < a;  l : a < 2 * tk k;  d : ℝ
    --> ⊢ rexp (-a * d ^ 2) = hn (tk k) a * g1 (tk k) (2 * tk k) (hs (tk k) a) d
    have := s0 h; rw [g1, hn, one_div, inv_mul_cancel_left₀ (by positivity)]; congr 3
    --> this : 0 < hs (tk k) a  ⊢ a = 2 * tk k * hs (tk k) a / (2 * tk k + hs (tk k) a)
    rw [eq_div_iff (by positivity), hs, if_pos l]; have := sub_pos.2 l; field_simp; /-> this : 0 < 2 * tk k - a  ⊢ 2 * tk k - a + a = 2 * tk k -/ ring
  have P := gram_pos (univ.disjSum (range nT)) (tk k) (Sum.elim w fun j => -hw k j) (Sum.elim (fun _ _ => 2 * tk k) fun j d => hs (tk k) (![ta j, ta j, tz j] d)) (Sum.elim (fun a d => y a d) fun j => ![tx j, 0, 0]) (by
    --> ⊢ ∀ i ∈ univ.disjSum (range nT), ∀ (d : Fin 3), 0 < Sum.elim (fun x x_1 => 2 * tk k) (fun j d => hs (tk k) (![ta j, ta j, tz j] d)) i d
    rintro (a | j) h d; /-> a : ι;  h : Sum.inl a ∈ univ.disjSum (range nT);  d : Fin 3  ⊢ 0 < Sum.elim (fun x x_1 => 2 * tk k) (fun j d => hs (tk k) (![ta j, ta j, tz j] d)) (Sum.inl a) d -/ exact mul_pos two_pos t0
    --> j : ℕ;  h : Sum.inr j ∈ univ.disjSum (range nT);  d : Fin 3
    --> ⊢ 0 < Sum.elim (fun x x_1 => 2 * tk k) (fun j d => hs (tk k) (![ta j, ta j, tz j] d)) (Sum.inr j) d
    obtain ⟨a, b, _⟩ := c4.h_T.2 j (by simpa using h); refine s0 ?_; /-> a : 0 < ta j;  b : 0 < tz j;  right✝ : j < nV ∨ own j < 3  ⊢ 0 < ![ta j, ta j, tz j] d -/ fin_cases d <;> assumption)
  simp only [sum_disjSum, Sum.elim_inl, Sum.elim_inr, sum_add_distrib, gs (hs _ _) (2 * tk k), sum_comm (s := range nT) (t := (univ : Finset ι)), mul_comm (-hw k _) (w _)] at P
  refine P.trans_eq ?_; rw [← add_assoc, add_assoc (∑ a, ∑ b, _), ← two_mul, sub_eq_add_neg, ← mul_neg]; simp only [BK, h]; congr 1; congr 1
  --> ⊢ ∑ a, ∑ b, w a * w b * ∏ x, g1 (tk k) (2 * tk k) (2 * tk k) ((y a).ofLp x - (y b).ofLp x) = ∑ a, w a * ∑ a_1, w a_1 * Kg (tk k) (y a) (y a_1)
  · simp only [ga, Kg, nsq, mul_sum, exp_sum, mul_assoc, PiLp.sub_apply]
  --> ⊢ 2 * ∑ y_1, ∑ x ∈ range nT, w y_1 * -hw k x * ∏ x_1, g1 (tk k) (2 * tk k) (hs (tk k) (![ta x, ta x, tz x] x_1)) ((y y_1).ofLp x_1 - ![tx x, 0, 0] x_1) = 2 * -∑ a, w a * ∑ j ∈ range nT, hq k j / ck k * Tg j (y a)
  · congr 1; simp only [mul_sum, ← sum_neg_distrib]; refine sum_congr rfl fun a _ => sum_congr rfl fun j hj => ?_
    --> a : ι;  x✝ : a ∈ univ;  j : ℕ;  hj : j ∈ range nT
    --> ⊢ w a * -hw k j * ∏ x, g1 (tk k) (2 * tk k) (hs (tk k) (![ta j, ta j, tz j] x)) ((y a).ofLp x - ![tx j, 0, 0] x) = -(w a * (hq k j / ck k * Tg j (y a)))
    rw [mem_range] at hj; obtain ⟨p, q, _⟩ := c4.h_T.2 j hj; obtain z | ⟨r, s⟩ := c4.h_q k hk j hj; /-> hj : j < nT;  p : 0 < ta j;  q : 0 < tz j;  right✝ : j < nV ∨ own j < 3;  z : hq k j = 0 -/ simp [hw, z]
    --> hj : j < nT;  p : 0 < ta j;  q : 0 < tz j;  right✝ : j < nV ∨ own j < 3;  r : ta j < 2 * tk k
    --> s : tz j < 2 * tk k
    simp only [Tg, gb p r, gb q s]; simp [Fin.prod_univ_three, hw]; ring
  --> ⊢ ∑ x ∈ range nT, ∑ x_1 ∈ range nT, -hw k x * -hw k x_1 * ∏ x_2, g1 (tk k) (hs (tk k) (![ta x, ta x, tz x] x_2)) (hs (tk k) (![ta x_1, ta x_1, tz x_1] x_2)) (![tx x, 0, 0] x_2 - ![tx x_1, 0, 0] x_2) = hcon k
  simp [hcon, Fin.prod_univ_three]
lemma low_all {Q : Ms → ℝ} (hQ : ∀ μ, Fs μ → Q μ ≤ ∑ k ∈ range 10, 0.9999999 * (ck k / 2 * BK (Kg (tk k)) μ μ)) {δ : ℝ} (hδ : 0 < δ) : ∃ ν, ∀ x : Cf 23, Q (dx x - ν) ≤
    ∑ k ∈ range 10, (ck k * ∑ i, ∑ j ∈ Iio i, Kg (tk k) (x i) (x j) - ∑ i, ∑ j ∈ range nT, hq k j * Tg j (x i) + (ck k / 2 * hcon k + 12 * ck k)) + 10 * δ := by
  have c0 := fun k (h : k ∈ range 10) => c4.h_k.2.2 k (by rw [mem_range] at h; /-> k : ℕ;  h : k < 10  ⊢ k < 22 -/ omega)
  --> c0 : ∀ k ∈ range 10, 0 < ck k
  obtain ⟨F, hF⟩ : ∃ F : Ms → ℝ, ∀ μ, F μ = ∑ k ∈ range 10, ck k / 2 * (BK (Kg (tk k)) μ μ - 2 * μ (fun z => ∑ j ∈ range nT, hq k j / ck k * Tg j z) + hcon k) := ⟨_, fun _ => rfl⟩
  have m : ∀ x, Fs (dx x) := fun x => ⟨Fin 24, inferInstance, 1, x, by simp [dx_apply]⟩
  have p : ∀ μ, Fs μ → 0 ≤ F μ := fun μ h => hF μ ▸ sum_nonneg fun k hk => mul_nonneg (half_pos (c0 k hk)).le (hart c4 (mem_range.1 hk) h)
  have b : BddBelow (F '' {μ | Fs μ}) := ⟨0, by rintro _ ⟨μ, h, rfl⟩; /-> μ : Ms;  h : μ ∈ {μ | Fs μ}  ⊢ 0 ≤ F μ -/ exact p μ h⟩
  obtain ⟨_, ⟨ν, hν, rfl⟩, l⟩ := Real.lt_sInf_add_pos (s := F '' {μ | Fs μ}) ⟨_, _, m 0, rfl⟩ (show 0 < δ / 10000000 by positivity)
  --> ν : Ms;  hν : ν ∈ {μ | Fs μ};  l : F ν < sInf (F '' {μ | Fs μ}) + δ / 10000000
  refine ⟨ν, fun x => ?_⟩
  --> x : Cf 23
  have h1 := csInf_le b ⟨_, (m x).lin hν 0.0000001 0.9999999, rfl⟩
  --> h1 : sInf (F '' {μ | Fs μ}) ≤ F (1e-7 • dx x + 0.9999999 • ν)
  rw [show dx x - ν = (1 : ℝ) • dx x + (-1 : ℝ) • ν by module]; refine (hQ _ ((m x).lin hν 1 (-1))).trans ?_
  --> ⊢ ∑ k ∈ range 10, 0.9999999 * (ck k / 2 * BK (Kg (tk k)) (1 • dx x + -1 • ν) (1 • dx x + -1 • ν)) ≤ …
  refine Eq.trans_le (b := F (dx x) + 9999999 * F ν - 10000000 * F ((0.0000001 : ℝ) • dx x + (0.9999999 : ℝ) • ν)) ?_ (le_of_le_of_eq (b := F (dx x) + 10 * δ) (by linarith [p ν hν]) (congrArg (· + _) ?_))
  --> ⊢ … = F (dx x) + 9999999 * F ν - 10000000 * F (1e-7 • dx x + 0.9999999 • ν)
  · simp only [hF, mul_sum, ← sum_add_distrib, ← sum_sub_distrib, BK_lin, LinearMap.add_apply, LinearMap.smul_apply, smul_eq_mul]; exact sum_congr rfl fun _ _ => by ring
  --> ⊢ F (dx x) = ∑ k ∈ range 10, (ck k * ∑ i, ∑ j < i, Kg (tk k) (x i) (x j) - ∑ i, ∑ j ∈ range nT, hq k j * Tg j (x i) + (ck k / 2 * hcon k + 12 * ck k))
  rw [hF]; refine sum_congr rfl fun k hk => ?_
  --> k : ℕ;  hk : k ∈ range 10
  --> ⊢ ck k / 2 * ((BK (Kg (tk k)) (dx x) (dx x) - 2 * (dx x) fun z => ∑ j ∈ range nT, hq k j / ck k * Tg j z) + hcon k) = … + (ck k / 2 * hcon k + 12 * ck k)
  have := c0 k hk; simp only [BK, dx_apply]; rw [sum_tri fun _ _ => Kg_comm ..]; simp only [show ∀ z, Kg (tk k) z z = 1 by simp [Kg], div_mul_eq_mul_div _ (ck k), ← sum_div, sum_const, card_univ, Fintype.card_fin, nsmul_eq_mul]
  --> this : 0 < ck k
  --> ⊢ ck k / 2 * (↑24 * 1 + 2 * ∑ i, ∑ j < i, Kg (tk k) (x i) (x j) - 2 * ((∑ i, ∑ i_1 ∈ range nT, hq k i_1 * Tg i_1 (x i)) / ck k) + hcon k) = …
  push_cast; field_simp; /-> ⊢ ck k * (24 + …) - 2 * ∑ x_1, ∑ x_2 ∈ range nT, hq k x_2 * Tg x_2 (x x_1) + ck k * hcon k = 2 * (… - ∑ x_1, ∑ x_2 ∈ range nT, hq k x_2 * Tg x_2 (x x_1)) + ck k * (hcon k + 2 * 12) -/ ring
lemma share (hk : k < 12) (x y : Space) : ∑ A ∈ range 3, KA A (10 + k) (x - ax (XN A)) (y - ax (XN A)) ≤ ck (10 + k) / 2 * (Kg (tk (10 + k)) x y + she (10 + k)) := by
  obtain ⟨d0, x0, far⟩ := c4.h_far k hk; have sh := c4.h_sh k hk; have hK : 10 + k < 22 := by omega
  --> d0 : 0 < shd (10 + k);  x0 : 0 < shx (10 + k)
  --> far : 2 * rexp (-tk (10 + k) * (↑(shn (10 + k)) * shd (10 + k)) ^ 2) ≤ she (10 + k)
  --> sh : ∀ i < shn (10 + k), ∀ j < shx (10 + k), shok (10 + k) i j ≤ she (10 + k)
  generalize 10 + k = K at *; have c0 := c4.h_k.2.2 K hK; have t0 := tk_pos c4 K; have K0 : 0 < Kg (tk K) x y := exp_pos _
  --> K : ℕ;  d0 : 0 < shd K;  x0 : 0 < shx K;  far : 2 * rexp (-tk K * (↑(shn K) * shd K) ^ 2) ≤ she K
  --> sh : ∀ i < shn K, ∀ j < shx K, shok K i j ≤ she K;  hK : K < 22;  c0 : 0 < ck K;  t0 : 0 < tk K
  --> ⊢ ∑ A ∈ range 3, KA A K (x - ax (XN A)) (y - ax (XN A)) ≤ ck K / 2 * (Kg (tk K) x y + she K)
  have key : ∀ (m : ℕ → ℝ) d, (∀ A < 3, 0 ≤ m A ∧ m A ≤ |(x 0 + y 0) / 2 - XN A|) → ‖x - y‖ ≤ d → Kg (tk K) x y * (∑ A ∈ range 3, shb A K (m A ^ 2) d - 1) ≤ she K →
      ∑ A ∈ range 3, KA A K (x - ax (XN A)) (y - ax (XN A)) ≤ ck K / 2 * (Kg (tk K) x y + she K) := fun m d hm hd h => by
    --> m : ℕ → ℝ;  d : ℝ;  hm : ∀ A < 3, 0 ≤ m A ∧ m A ≤ |(x.ofLp 0 + y.ofLp 0) / 2 - XN A|
    --> hd : ‖x - y‖ ≤ d;  h : Kg (tk K) x y * (∑ A ∈ range 3, shb A K (m A ^ 2) d - 1) ≤ she K
    refine le_trans (b := ck K / 2 * (Kg (tk K) x y * ∑ A ∈ range 3, shb A K (m A ^ 2) d)) ?_ (by gcongr; /-> ⊢ Kg (tk K) x y * ∑ A ∈ range 3, shb A K (m A ^ 2) d ≤ Kg (tk K) x y + she K -/ linarith)
    --> ⊢ … ≤ ck K / 2 * (Kg (tk K) x y * ∑ A ∈ range 3, shb A K (m A ^ 2) d)
    simp only [mul_sum]; refine sum_le_sum fun A hA => ?_
    --> A : ℕ;  hA : A ∈ range 3
    --> ⊢ KA A K (x - ax (XN A)) (y - ax (XN A)) ≤ ck K / 2 * (Kg (tk K) x y * shb A K (m A ^ 2) d)
    rw [mem_range] at hA; obtain ⟨_, ev, g0, b0⟩ := c4.h_s A hA K hK
    --> hA : A < 3;  left✝ : sn A K ≤ 40;  ev : sn A K % 2 = 0;  g0 : 0 ≤ sg A K;  b0 : 0 < sb A K
    obtain ⟨p, hp⟩ : ∃ p, inner ℝ (x - ax (XN A)) (y - ax (XN A)) = p := ⟨_, rfl⟩
    have a : m A ^ 2 ≤ p + ‖x - y‖ ^ 2 / 4 := (pow_le_pow_left₀ (hm A hA).1 (hm A hA).2 2).trans (by rw [← hp, nsq3, inner3]; simp; /-> ⊢ ((x.ofLp 0 + y.ofLp 0) / 2 - XN A) ^ 2 ≤ (x.ofLp 0 - XN A) * (y.ofLp 0 - XN A) + x.ofLp 1 * y.ofLp 1 + x.ofLp 2 * y.ofLp 2 + ((x.ofLp 0 - y.ofLp 0) ^ 2 + (x.ofLp 1 - y.ofLp 1) ^ 2 + (x.ofLp 2 - y.ofLp 2) ^ 2) / 4 -/ linarith [sq_nonneg (x 1 + y 1), sq_nonneg (x 2 + y 2)])
    have b := norm_sub_sq_real (x - ax (XN A)) (y - ax (XN A)); rw [sub_sub_sub_cancel_right, hp] at b
    --> b : ‖x - y‖ ^ 2 = ‖x - ax (XN A)‖ ^ 2 - 2 * p + ‖y - ax (XN A)‖ ^ 2
    have e : exp (-sa A K * ‖x - ax (XN A)‖ ^ 2) * exp (-sa A K * ‖y - ax (XN A)‖ ^ 2) = Kg (tk K) x y * exp (-(4 * sg A K * (p + ‖x - y‖ ^ 2 / 4))) * exp (-(2 * sb A K * p)) := by
      simp only [Kg, ← exp_add, b, sa, sb]; congr 1; /-> ⊢ -(tk K + sg A K) * ‖x - ax (XN A)‖ ^ 2 + -(tk K + sg A K) * ‖y - ax (XN A)‖ ^ 2 = -tk K * (‖x - ax (XN A)‖ ^ 2 - 2 * p + ‖y - ax (XN A)‖ ^ 2) + -(4 * sg A K * (p + (‖x - ax (XN A)‖ ^ 2 - 2 * p + ‖y - ax (XN A)‖ ^ 2) / 4)) + -(2 * (tk K - sg A K) * p) -/ ring
    refine Eq.trans_le (b := ck K / 2 * (Kg (tk K) x y * (exp (-(4 * sg A K * (p + ‖x - y‖ ^ 2 / 4))) * pq (sn A K) (2 * sb A K * p)))) ?_ ?_
    --> ⊢ … = ck K / 2 * (Kg (tk K) x y * (rexp (-(4 * sg A K * (p + ‖x - y‖ ^ 2 / 4))) * pq (sn A K) (2 * sb A K * p)))
    · simp only [KA, e, hp, pq, mul_sum, sw]; /-> ⊢ ∑ j ∈ range (sn A K), ck K / 2 * ((2 * sb A K) ^ j / ↑j.factorial) * (p ^ j * (Kg (tk K) x y * … * rexp (-(2 * sb A K * p)))) = ∑ i ∈ range (sn A K), ck K / 2 * (Kg (tk K) x y * (rexp (-(4 * sg A K * (p + ‖x - y‖ ^ 2 / 4))) * (rexp (-(2 * sb A K * p)) * ((2 * sb A K * p) ^ i / ↑i.factorial)))) -/ exact sum_congr rfl fun _ _ => by ring
    --> ⊢ ck K / 2 * (Kg (tk K) x y * (rexp (-(4 * sg A K * (p + ‖x - y‖ ^ 2 / 4))) * pq (sn A K) (2 * sb A K * p))) ≤ …
    gcongr _ * (_ * ?_); have := pow_le_pow_left₀ (norm_nonneg _) hd 2
    --> this : ‖x - y‖ ^ 2 ≤ d ^ 2
    --> ⊢ rexp (-(4 * sg A K * (p + ‖x - y‖ ^ 2 / 4))) * pq (sn A K) (2 * sb A K * p) ≤ shb A K (m A ^ 2) d
    exact mul_le_mul_of_nonneg (by gcongr) (pq_le ev (by gcongr; linarith)) (exp_nonneg _) (by unfold pq; /-> ⊢ 0 ≤ rexp (-max 0 (2 * sb A K * (m A ^ 2 - d ^ 2 / 4))) * ∑ j ∈ range (sn A K), max 0 (2 * sb A K * (m A ^ 2 - d ^ 2 / 4)) ^ j / ↑j.factorial -/ positivity)
  have mono : ∀ d, 0 ≤ d → d ≤ ‖x - y‖ → Kg (tk K) x y ≤ exp (-tk K * d ^ 2) := fun d a b => by simp only [Kg, neg_mul]; /-> d : ℝ;  a : 0 ≤ d;  b : d ≤ ‖x - y‖  ⊢ rexp (-(tk K * ‖x - y‖ ^ 2)) ≤ rexp (-(tk K * d ^ 2)) -/ gcongr
  rcases le_or_gt (shn K * shd K) ‖x - y‖ with h | h
  --> h : ↑(shn K) * shd K ≤ ‖x - y‖
  · refine key (fun _ => 0) _ (by simp) le_rfl ?_
    --> ⊢ Kg (tk K) x y * (∑ A ∈ range 3, shb A K (0 ^ 2) ‖x - y‖ - 1) ≤ she K
    have : ∑ A ∈ range 3, shb A K (0 ^ 2) ‖x - y‖ ≤ ∑ A ∈ range 3, 1 := sum_le_sum fun A _ => by
      --> A : ℕ;  x✝ : A ∈ range 3  ⊢ shb A K (0 ^ 2) ‖x - y‖ ≤ 1
      rw [shb, pq, exp_neg (max _ _)]; /-> ⊢ rexp (-(4 * sg A K * 0 ^ 2)) * ((rexp (max 0 (2 * sb A K * (0 ^ 2 - ‖x - y‖ ^ 2 / 4))))⁻¹ * ∑ j ∈ range (sn A K), max 0 (2 * sb A K * (0 ^ 2 - ‖x - y‖ ^ 2 / 4)) ^ j / ↑j.factorial) ≤ 1 -/ exact mul_le_one₀ (by simp) (by positivity) (inv_mul_le_one_of_le₀ (sum_le_exp_of_nonneg (le_max_left ..) _) (exp_nonneg _))
    rw [show ∑ A ∈ range 3, (1 : ℝ) = 3 by simp] at this; /-> this : ∑ A ∈ range 3, shb A K (0 ^ 2) ‖x - y‖ ≤ 3 -/ linarith [mono _ (by positivity) h, mul_le_mul_of_nonneg_left this K0.le]
  --> h : ‖x - y‖ < ↑(shn K) * shd K
  obtain ⟨j, hj, j0, j1⟩ := cell_ex (shp K) ((x 0 + y 0) / 2) x0; have q0 : 0 ≤ ‖x - y‖ / shd K := by positivity
  --> j : ℕ;  hj : j < shx K;  j0 : j = 0 ∨ shp K j ≤ (x.ofLp 0 + y.ofLp 0) / 2
  --> j1 : j + 1 = shx K ∨ (x.ofLp 0 + y.ofLp 0) / 2 ≤ shp K (j + 1)
  replace sh := sh ⌊‖x - y‖ / shd K⌋₊ ((Nat.floor_lt q0).2 ((div_lt_iff₀ d0).2 h)) j hj
  --> sh : shok K ⌊‖x - y‖ / shd K⌋₊ j ≤ she K
  refine key (fun A => max 0 (max (shp K j - XN A) (XN A - shp K (j + 1)))) _ (fun A _ => ⟨le_max_left .., ?_⟩) ((div_le_iff₀ d0).1 (Nat.lt_floor_add_one _).le) ?_
  --> A : ℕ;  x✝ : A < 3
  --> ⊢ max 0 (max (shp K j - XN A) (XN A - shp K (j + 1))) ≤ |(x.ofLp 0 + y.ofLp 0) / 2 - XN A|
  · have a : -4.769 ≤ XN A ∧ XN A ≤ 1.63 := by unfold XN; /-> ⊢ (-4.769 ≤ if A = 0 then -4.769 else if A = 1 then -1.4 else 1.63) ∧ (if A = 0 then -4.769 else if A = 1 then -1.4 else 1.63) ≤ 1.63 -/ split_ifs <;> norm_num
    refine max_le (abs_nonneg _) (max_le ?_ ?_)
    --> ⊢ shp K j - XN A ≤ |(x.ofLp 0 + y.ofLp 0) / 2 - XN A|
    · obtain rfl | h := j0; exact le_trans (by simp [shp, a.1]) (abs_nonneg _); /-> h : shp K j ≤ (x.ofLp 0 + y.ofLp 0) / 2 -/ exact le_trans (by linarith) (le_abs_self _)
    --> ⊢ XN A - shp K (j + 1) ≤ |(x.ofLp 0 + y.ofLp 0) / 2 - XN A|
    obtain h | h := j1; exact le_trans (by rw [h, shp, mul_div_cancel₀ _ (by positivity)]; linarith) (abs_nonneg _); /-> h : (x.ofLp 0 + y.ofLp 0) / 2 ≤ shp K (j + 1) -/ exact le_trans (by linarith) (neg_le_abs _)
  --> ⊢ Kg (tk K) x y * (∑ A ∈ range 3, shb A K (max 0 (max (shp K j - XN A) (XN A - shp K (j + 1))) ^ 2) ((↑⌊‖x - y‖ / shd K⌋₊ + 1) * shd K) - 1) ≤ she K
  rw [shok] at sh; push_cast at sh; generalize (∑ A ∈ range 3, _) - (1 : ℝ) = S at sh ⊢
  --> S : ℝ;  sh : rexp (-tk K * (↑⌊‖x - y‖ / shd K⌋₊ * shd K) ^ 2) * S ≤ she K
  --> ⊢ Kg (tk K) x y * S ≤ she K
  rcases le_total 0 S with s | s
  --> s : 0 ≤ S
  · exact (mul_le_mul_of_nonneg_right (mono _ (by positivity) ((le_div_iff₀ d0).1 (Nat.floor_le q0))) s).trans sh
  --> s : S ≤ 0
  exact (mul_nonpos_of_nonneg_of_nonpos K0.le s).trans (le_trans (by positivity) far)
omit c4 in
def CQ (A : ℕ) (c : ℕ → ℕ → ℝ) : ℝ := ∑ k ∈ range 12, ∑ j ∈ range (sn A (10 + k)), sw A (10 + k) j * dm j 0 * c (10 + k) j ^ 2
omit c4 in
def UU (c : ℕ → ℕ → ℕ → ℝ) (z : Space) : ℝ := ∑ j ∈ range nT, vh j * Tg j z + ∑ A ∈ range 3, ∑ k ∈ range 12, VR A (10 + k) (c A (10 + k)) ‖z - ax (XN A)‖
omit c4 in
def Cst (c : ℕ → ℕ → ℕ → ℝ) : ℝ := ∑ k ∈ range 10, (ck k / 2 * hcon k + 12 * ck k) + ∑ k ∈ range 12, 276 * ck (10 + k) * she (10 + k) + ∑ A ∈ range 3, CQ A (c A)
lemma kernel (s2 : ∀ k < 10, sn 2 k = 0) {Q : Ms → ℝ} (hQ : ∀ μ, Fs μ → Q μ ≤ ∑ k ∈ range 10, 0.9999999 * (ck k / 2 * BK (Kg (tk k)) μ μ))
    (c0 : ℕ → ℕ → ℕ → ℝ) {δ : ℝ} (hδ : 0 < δ) : ∃ (ν : Ms) (c : ℕ → ℕ → ℕ → Ix → ℝ), ∀ᵐ x : Cf 23, Q (dx x - ν) +
    ∑ A ∈ range 3, 0.9999999 * ∑ k ∈ range 22, TS A k (c A k) (fun i => x i - ax (XN A)) ≤ Vee x - ∑ i, UU c0 (x i) + Cst c0 + 10 * δ := by
  obtain ⟨ν, hc⟩ := low_all c4 hQ hδ
  --> ν : Ms
  --> hc : ∀ (x : Cf 23), Q (dx x - ν) ≤ ∑ k ∈ range 10, (ck k * ∑ i, ∑ j < i, Kg (tk k) (x i) (x j) - ∑ i, ∑ j ∈ range nT, hq k j * Tg j (x i) + (ck k / 2 * hcon k + 12 * ck k)) + 10 * δ
  refine ⟨ν, fun A k j I => c0 A k j * kd I.1 0 * YY I (nrm 0), ae_dist.mono fun x hx => ?_⟩
  --> x : Cf 23;  hx : ∀ (i j : Fin (23 + 1)), i ≠ j → 0 < ‖x i - x j‖
  --> ⊢ (Q (dx x - ν) + ∑ A ∈ range 3, 0.9999999 * ∑ k ∈ range 22, TS A k ((fun A k j I => c0 A k j * kd I.fst 0 * YY I (nrm 0)) A k) fun i => x i - ax (XN A)) ≤ …
  have v : ∑ k ∈ range (10 + 12), ck k * ∑ i, ∑ j ∈ Iio i, Kg (tk k) (x i) (x j) ≤ Vee x := by
    simp only [mul_sum, sum_comm (s := range _)]
    --> ⊢ ∑ x_1, ∑ y < x_1, ∑ x_2 ∈ range (10 + 12), ck x_2 * Kg (tk x_2) (x x_1) (x y) ≤ Vee x
    exact sum_le_sum fun i _ => sum_le_sum fun j hj => coul_lower c4.h_k.2.1 c4.h_k.1 (hx i j (mem_Iio.1 hj).ne') _ (by omega)
  have lo := hc x
  --> lo : Q (dx x - ν) ≤ ∑ k ∈ range 10, (ck k * ∑ i, ∑ j < i, Kg (tk k) (x i) (x j) - ∑ i, ∑ j ∈ range nT, hq k j * Tg j (x i) + (ck k / 2 * hcon k + 12 * ck k)) + 10 * δ
  have hi : ∀ k ∈ range 12, ∑ A ∈ range 3, 0.9999999 * TS A (10 + k) (fun j I => c0 A (10 + k) j * kd I.1 0 * YY I (nrm 0)) (fun i => x i - ax (XN A)) ≤
      ck (10 + k) * ∑ i, ∑ j ∈ Iio i, Kg (tk (10 + k)) (x i) (x j) + 276 * ck (10 + k) * she (10 + k) - ∑ i, ∑ A ∈ range 3, VR A (10 + k) (c0 A (10 + k)) ‖x i - ax (XN A)‖ +
      ∑ A ∈ range 3, ∑ j ∈ range (sn A (10 + k)), sw A (10 + k) j * dm j 0 * c0 A (10 + k) j ^ 2 := fun k hk => by
    --> k : ℕ;  hk : k ∈ range 12
    --> ⊢ (∑ A ∈ range 3, 0.9999999 * TS A (10 + k) (fun j I => c0 A (10 + k) j * kd I.fst 0 * YY I (nrm 0)) fun i => x i - ax (XN A)) ≤ ck (10 + k) * ∑ i, ∑ j < i, Kg (tk (10 + k)) (x i) (x j) + 276 * ck (10 + k) * she (10 + k) - ∑ i, ∑ A ∈ range 3, VR A (10 + k) (c0 A (10 + k)) ‖x i - ax (XN A)‖ + ∑ A ∈ range 3, ∑ j ∈ range (sn A (10 + k)), sw A (10 + k) j * dm j 0 * c0 A (10 + k) j ^ 2
    rw [mem_range] at hk; have hK : 10 + k < 22 := by omega
    --> hk : k < 12
    refine (sum_le_sum fun A hA => (mul_le_of_le_one_left (sum_nonneg fun _ _ => sum_nonneg fun _ _ => mul_nonneg (mul_nonneg (sw_nonneg c4 (mem_range.1 hA) hK _) (dm_nonneg ..)) (sq_nonneg _)) (by norm_num)).trans_eq
      (TS_high (c4.h_s A (mem_range.1 hA) _ hK).1 (c0 A (10 + k)) fun i => x i - ax (XN A))).trans ?_
    --> ⊢ ∑ i ∈ range 3, (2 * ∑ i_1, ∑ j < i_1, KA i (10 + k) (x i_1 - ax (XN i)) (x j - ax (XN i)) - ∑ i_1, VR i (10 + k) (c0 i (10 + k)) ‖x i_1 - ax (XN i)‖ + ∑ j ∈ range (sn i (10 + k)), sw i (10 + k) j * dm j 0 * c0 i (10 + k) j ^ 2) ≤ …
    have s := sum_le_sum (s := univ) fun i _ => sum_le_sum (s := Iio i) fun j _ => share c4 hk (x i) (x j)
    --> s : ∑ i, ∑ i_1 < i, ∑ A ∈ range 3, KA A (10 + k) (x i - ax (XN A)) (x i_1 - ax (XN A)) ≤ ∑ i, ∑ i_1 < i, ck (10 + k) / 2 * (Kg (tk (10 + k)) (x i) (x i_1) + she (10 + k))
    have n : ∑ i : Fin 24, ∑ j ∈ Iio i, she (10 + k) = 276 * she (10 + k) := by
      simp only [sum_const, Fin.card_Iio, nsmul_eq_mul, ← sum_mul]; congr 1; /-> ⊢ ∑ i, ↑↑i = 276 -/ norm_cast
    simp only [sum_comm (t := range 3), ← mul_sum, sum_add_distrib, sum_sub_distrib] at s ⊢; rw [n] at s; linarith
  replace hi := sum_le_sum hi
  simp only [mul_sum]; rw [sum_comm, sum_range_add _ 10 12, sum_eq_zero (s := range 10) fun k hk => by
    --> k : ℕ;  hk : k ∈ range 10
    --> ⊢ (∑ x_1 ∈ range 3, 0.9999999 * TS x_1 k (fun j I => c0 x_1 k j * kd I.fst 0 * YY I (nrm 0)) fun i => x i - ax (XN x_1)) = 0
    rw [mem_range] at hk; obtain ⟨a, b, _⟩ := c4.h_l k hk; /-> hk : k < 10;  a : sn 0 k = 0;  b : sn 1 k = 0;  right✝ : sg 2 k = 0 -/ simp [sum_range_succ, s2 k hk, TS, a, b]]
  --> ⊢ Q (dx x - ν) + (0 + ∑ x_1 ∈ range 12, ∑ x_2 ∈ range 3, 0.9999999 * TS x_2 (10 + x_1) (fun j I => c0 x_2 (10 + x_1) j * kd I.fst 0 * YY I (nrm 0)) fun i => x i - ax (XN x_2)) ≤ …
  rw [sum_range_add] at v
  --> v : ∑ x_1 ∈ range 10, ck x_1 * ∑ i, ∑ j < i, Kg (tk x_1) (x i) (x j) + ∑ x_1 ∈ range 12, ck (10 + x_1) * ∑ i, ∑ j < i, Kg (tk (10 + x_1)) (x i) (x j) ≤ Vee x
  simp only [sum_add_distrib, sum_sub_distrib, sum_comm (s := range 10), sum_comm (s := range 12) (t := range 3), sum_comm (s := range 12) (t := (univ : Finset (Fin 24))), sum_const, card_range, nsmul_eq_mul, UU, Cst, CQ, vh, sum_mul] at lo hi ⊢
  --> lo : Q (dx x - ν) ≤ ∑ x_1 ∈ range 10, ck x_1 * ∑ i, ∑ j < i, Kg (tk x_1) (x i) (x j) - ∑ x_1, ∑ y ∈ range nT, ∑ x_2 ∈ range 10, hq x_2 y * Tg y (x x_1) + (∑ x ∈ range 10, ck x / 2 * hcon x + ∑ x ∈ range 10, 12 * ck x) + 10 * δ
  --> ⊢ (long)
  linarith
end Sol
end
end

/-! ## Bc -/
section
noncomputable section
namespace Sol
open MeasureTheory Finset ComplexConjugate Numerics
open Complex (I)
lemma sum_two {M : Type} [AddCommMonoid M] (f : ℕ → M) : ∑ i ∈ range 2, f i = f 0 + f 1 := by simp [sum_range_succ]
lemma low_cls {J K : ℕ} {σ : ℝ} {ι : ℂ} (hι : σ = 1 ∧ ι = 1 ∨ σ = -1 ∧ ι = I) (m t : ℕ → ℕ → Sf) (f : ℕ → Space → ℝ) (hf : ∀ y, Bd fun x => (f y x : ℂ)) (E Z : ℕ → ℕ → ℝ) (S : ℕ → ℕ → ℕ → ℕ → ℝ)
    (hS : ∀ a < J, ∀ b < J, ∀ d < 2, ∀ c < 2, inner ℂ (m a d) (m b c) = S a d b c) (hT : ∀ b < J, ∀ c < 2, ∀ x, (∑ y ∈ range K, Z b y * f y x : ℝ) * m b (1 - c) x = ι * t b c x)
    (hE : psd J fun a b => delta a b - (∑ c ∈ range J, E c a * E c b + ∑ y ∈ range K, Z a y * Z b y)) (c0 : ℕ → ℝ) :
    ∃ R, Low 23 (fun x => ∑ y ∈ range K, (∑ i, f y (x i) - c0 y) ^ 2) R ∧ ∀ s < 2, ∀ ψ : Sf, R s ψ = s * ∑ b ∈ range J, ∑ c ∈ range 2, rr (inner ℂ (m b c) ψ) ((2 * σ * (-σ) ^ c : ℝ) * inner ℂ (t b c) ψ +
      ∑ a ∈ range J, ∑ d ∈ range 2, ((2 * E a b * (σ ^ d * (-σ) ^ c) - delta a b * (σ ^ d * σ ^ c + (-σ) ^ d * (-σ) ^ c)) * S a (1 - d) b (1 - c) : ℝ) * inner ℂ (m a d) ψ) := by
  refine ⟨_, low_boson (range J) (range K) (fun _ => 1) (fun b => m b 0) (fun b => ⇑(ι • m b 1)) f (fun _ => 1) E (fun y b => Z b y) c0 (fun _ => Sf.kk _) (fun _ => Sf.kk _) hf (fun _ => zero_le_one) fun x y z => ?_, fun s hs ψ => ?_⟩
  --> x y z : ℕ → ℝ
  --> ⊢ ∑ b ∈ range J, (2 * (∑ a ∈ range J, E a b * (x a * y b) + ∑ k ∈ range K, Z b k * (z k * y b)) - 1 * (x b * x b + y b * y b)) ≤ ∑ k ∈ range K, z k * z k
  · have a : ∀ (N : ℕ) (M : ℕ → ℕ → ℝ) (x : ℕ → ℝ), 2 * ∑ b ∈ range J, ∑ k ∈ range N, M k b * (x k * y b) ≤ ∑ k ∈ range N, x k * x k + ∑ a ∈ range J, ∑ b ∈ range J, y a * (∑ k ∈ range N, M k a * M k b) * y b := fun N M x => by
      --> N : ℕ;  M : ℕ → ℕ → ℝ
      --> ⊢ 2 * ∑ b ∈ range J, ∑ k ∈ range N, M k b * (x k * y b) ≤ ∑ k ∈ range N, x k * x k + ∑ a ∈ range J, ∑ b ∈ range J, (y a * ∑ k ∈ range N, M k a * M k b) * y b
      simp only [mul_sum, sum_mul, sum_comm (s := range J) (t := range N), ← sum_add_distrib]; refine sum_le_sum fun k _ => ?_
      --> k : ℕ;  x✝ : k ∈ range N
      --> ⊢ ∑ i ∈ range J, 2 * (M k i * (x k * y i)) ≤ x k * x k + ∑ x ∈ range J, ∑ x_1 ∈ range J, y x * (M k x * M k x_1) * y x_1
      refine Eq.trans_le ?_ ((two_mul_le_add_sq (x k) (∑ b ∈ range J, M k b * y b)).trans_eq ?_)
      --> ⊢ ∑ i ∈ range J, 2 * (M k i * (x k * y i)) = 2 * x k * ∑ b ∈ range J, M k b * y b
      · rw [mul_sum]; /-> ⊢ ∑ i ∈ range J, 2 * (M k i * (x k * y i)) = ∑ i ∈ range J, 2 * x k * (M k i * y i) -/ exact sum_congr rfl fun _ _ => by ring
      --> ⊢ x k ^ 2 + (∑ b ∈ range J, M k b * y b) ^ 2 = …
      rw [sq, sq, sum_mul_sum]; /-> ⊢ x k * x k + ∑ i ∈ range J, ∑ j ∈ range J, M k i * y i * (M k j * y j) = … -/ exact congrArg _ (sum_congr rfl fun _ _ => sum_congr rfl fun _ _ => by ring)
    have p := hE y; simp only [mul_sub, sub_mul, mul_add, add_mul, sum_sub_distrib, sum_add_distrib] at p
    rw [sum_congr rfl (g := fun b => y b * y b) fun b h => by simp [delta, mem_range.1 h]] at p
    --> p : 0 ≤ ∑ b ∈ range J, y b * y b - …
    simp only [sum_sub_distrib, ← mul_sum, sum_add_distrib]; /-> ⊢ 2 * (∑ x_1 ∈ range J, ∑ a ∈ range J, E a x_1 * (x a * y x_1) + ∑ x ∈ range J, ∑ k ∈ range K, Z x k * (z k * y x)) - 1 * (∑ x_1 ∈ range J, x x_1 * x x_1 + ∑ x ∈ range J, y x * y x) ≤ ∑ k ∈ range K, z k * z k -/ linarith [a J E x, a K (fun y b => Z b y) z]
  --> s : ℕ;  hs : s < 2;  ψ : Sf
  --> ⊢ Rform (range J) (range K) (fun x => 1) (fun b => ⇑(m b 0)) (fun b => ⇑(ι • m b 1)) f (fun x => 1) E (fun y b => Z b y) s ⇑ψ = …
  obtain rfl | rfl : s = 0 ∨ s = 1 := by omega
  --> ⊢ Rform (range J) (range K) (fun x => 1) (fun b => ⇑(m b 0)) (fun b => ⇑(ι • m b 1)) f (fun x => 1) E (fun y b => Z b y) 0 ⇑ψ = ↑0 * …
  · simp [Rform, kd]
  --> ⊢ Rform (range J) (range K) (fun x => 1) (fun b => ⇑(m b 0)) (fun b => ⇑(ι • m b 1)) f (fun x => 1) E (fun y b => Z b y) 1 ⇑ψ = ↑1 * …
  have qq : ∀ a < J, ∀ b < J, ∀ u v : ℝ, (ip (q1 u (m a 0) ⇑(ι • m a 1) ψ) (q1 v (m b 0) ⇑(ι • m b 1) ψ)).re =
      ∑ c ∈ range 2, ∑ d ∈ range 2, (u * σ) ^ d * (v * σ) ^ c * S a (1 - d) b (1 - c) * rr (inner ℂ (m b c) ψ) (inner ℂ (m a d) ψ) := fun a ha b hb u v => by
    --> a : ℕ;  ha : a < J;  b : ℕ;  hb : b < J;  u v : ℝ
    --> ⊢ (ip (q1 u ⇑(m a 0) ⇑(ι • m a 1) ⇑ψ) (q1 v ⇑(m b 0) ⇑(ι • m b 1) ⇑ψ)).re = ∑ c ∈ range 2, ∑ d ∈ range 2, (u * σ) ^ d * (v * σ) ^ c * S a (1 - d) b (1 - c) * rr (inner ℂ (m b c) ψ) (inner ℂ (m a d) ψ)
    have e : ∀ (u : ℝ) (a b : Sf), q1 u a b ψ = ⇑(inner ℂ a ψ • b + (u : ℂ) • inner ℂ b ψ • a) := fun _ _ _ => rfl
    rw [e, e, ← Sf.inner_def]; simp only [inner_add_left, inner_add_right, inner_smul_left, inner_smul_right, hS a ha b hb, two_pos, Nat.one_lt_two, sum_two]
    obtain ⟨rfl, rfl⟩ | ⟨rfl, rfl⟩ := hι <;> simp [rr, -inner_conj_symm] <;> ring
  simp only [Rform, kd, if_true, one_mul, Nat.cast_one]; refine sum_congr rfl fun b hb => ?_
  --> b : ℕ;  hb : b ∈ range J
  --> ⊢ 2 * (∑ x ∈ range J, E x b * (ip (q1 1 ⇑(m x 0) ⇑(ι • m x 1) ⇑ψ) (q1 (-1) ⇑(m b 0) ⇑(ι • m b 1) ⇑ψ)).re + ∑ x ∈ range K, Z b x * (ip (fun x_1 => ↑(f x x_1) * ψ x_1) (q1 (-1) ⇑(m b 0) ⇑(ι • m b 1) ⇑ψ)).re) - ((ip (q1 1 ⇑(m b 0) ⇑(ι • m b 1) ⇑ψ) (q1 1 ⇑(m b 0) ⇑(ι • m b 1) ⇑ψ)).re + (ip (q1 (-1) ⇑(m b 0) ⇑(ι • m b 1) ⇑ψ) (q1 (-1) ⇑(m b 0) ⇑(ι • m b 1) ⇑ψ)).re) = …
  rw [mem_range] at hb
  --> hb : b < J
  have L : ∀ c < 2, ∑ y ∈ range K, Z b y * ip (fun x => f y x * ψ x) (m b (1 - c)) = ι * conj (inner ℂ (t b c) ψ) := fun c hc => by
    --> c : ℕ;  hc : c < 2
    --> ⊢ ∑ y ∈ range K, ↑(Z b y) * ip (fun x => ↑(f y x) * ψ x) ⇑(m b (1 - c)) = ι * (starRingEnd ℂ) (inner ℂ (t b c) ψ)
    rw [inner_conj_symm, Sf.inner_def]; simp only [ip, ← integral_const_mul]; rw [← integral_finset_sum _ fun y _ => (((hf y).mul ψ.kk).int2 (Sf.kk _)).const_mul _]
    --> ⊢ ∫ (a : Space), ∑ i ∈ range K, ↑(Z b i) * ((starRingEnd ℂ) (↑(f i a) * ψ a) * (m b (1 - c)) a) = ∫ (a : Space), ι * ((starRingEnd ℂ) (ψ a) * (t b c) a)
    congr 1; ext x; rw [mul_left_comm, ← hT b hb c hc, Complex.ofReal_sum, sum_mul, mul_sum]; /-> x : Space  ⊢ ∑ i ∈ range K, ↑(Z b i) * ((starRingEnd ℂ) (↑(f i x) * ψ x) * (m b (1 - c)) x) = ∑ i ∈ range K, (starRingEnd ℂ) (ψ x) * (↑(Z b i * f i x) * (m b (1 - c)) x) -/ exact sum_congr rfl fun _ _ => by simp; /-> x✝ : x✝¹ ∈ range K  ⊢ ↑(Z b x✝¹) * (↑(f x✝¹ x) * (starRingEnd ℂ) (ψ x) * (m b (1 - c)) x) = (starRingEnd ℂ) (ψ x) * (↑(Z b x✝¹) * ↑(f x✝¹ x) * (m b (1 - c)) x) -/ ring
  have ll : ∑ y ∈ range K, Z b y * (ip (fun x => f y x * ψ x) (q1 (-1) (m b 0) ⇑(ι • m b 1) ψ)).re = ∑ c ∈ range 2, σ * (-σ) ^ c * rr (inner ℂ (m b c) ψ) (inner ℂ (t b c) ψ) := by
    trans (inner ℂ (m b 0) ψ * ι * (ι * conj (inner ℂ (t b 0) ψ)) - inner ℂ (ι • m b 1) ψ * (ι * conj (inner ℂ (t b 1) ψ))).re
    --> ⊢ … = (inner ℂ (m b 0) ψ * ι * (ι * (starRingEnd ℂ) (inner ℂ (t b 0) ψ)) - inner ℂ (ι • m b 1) ψ * (ι * (starRingEnd ℂ) (inner ℂ (t b 1) ψ))).re
    · rw [← L 0 two_pos, ← L 1 one_lt_two, mul_sum, mul_sum, ← sum_sub_distrib, Complex.re_sum]; refine sum_congr rfl fun y _ => ?_
      --> y : ℕ;  x✝ : y ∈ range K
      --> ⊢ … = (inner ℂ (m b 0) ψ * ι * (↑(Z b y) * ip (fun x => ↑(f y x) * ψ x) ⇑(m b (1 - 0))) - inner ℂ (ι • m b 1) ψ * (↑(Z b y) * ip (fun x => ↑(f y x) * ψ x) ⇑(m b (1 - 1)))).re
      rw [← Complex.re_ofReal_mul, ip_q1 ((hf y).mul ψ.kk) (Sf.kk _) (Sf.kk _), show ∀ F, ip F ⇑(ι • m b 1) = ι * ip F (m b 1) from fun F => ip_smul_right ι F (m b 1)]
      --> ⊢ (↑(Z b y) * (ip ⇑(m b 0) ⇑ψ * (ι * ip (fun x => ↑(f y x) * ψ x) ⇑(m b 1)) + ↑(-1) * (ip ⇑(ι • m b 1) ⇑ψ * ip (fun x => ↑(f y x) * ψ x) ⇑(m b 0)))).re = …
      congr 1; simp only [Sf.inner_def]; push_cast; /-> ⊢ ↑(Z b y) * (… + -1 * …) = ip ⇑(m b 0) ⇑ψ * ι * (↑(Z b y) * ip (fun x => ↑(f y x) * ψ x) ⇑(m b 1)) - ip ⇑(ι • m b 1) ⇑ψ * (↑(Z b y) * ip (fun x => ↑(f y x) * ψ x) ⇑(m b 0)) -/ ring
    --> ⊢ (inner ℂ (m b 0) ψ * ι * (ι * (starRingEnd ℂ) (inner ℂ (t b 0) ψ)) - inner ℂ (ι • m b 1) ψ * (ι * (starRingEnd ℂ) (inner ℂ (t b 1) ψ))).re = …
    rw [inner_smul_left, sum_two]; /-> ⊢ (… - (starRingEnd ℂ) ι * inner ℂ (m b 1) ψ * …).re = σ * (-σ) ^ 0 * rr (inner ℂ (m b 0) ψ) (inner ℂ (t b 0) ψ) + σ * (-σ) ^ 1 * rr (inner ℂ (m b 1) ψ) (inner ℂ (t b 1) ψ) -/ obtain ⟨rfl, rfl⟩ | ⟨rfl, rfl⟩ := hι <;> simp [rr, -inner_conj_symm] <;> ring
  have d : ∀ X : ℕ → ℝ, X b = ∑ a ∈ range J, delta a b * X a := by simp [delta, hb]
  rw [ll, d fun a => (ip (q1 1 (m a 0) ⇑(ι • m a 1) ψ) (q1 1 (m b 0) ⇑(ι • m b 1) ψ)).re + (ip (q1 (-1) (m a 0) ⇑(ι • m a 1) ψ) (q1 (-1) (m b 0) ⇑(ι • m b 1) ψ)).re]
  --> ⊢ 2 * (… + ∑ c ∈ range 2, σ * (-σ) ^ c * rr (inner ℂ (m b c) ψ) (inner ℂ (t b c) ψ)) - ∑ a ∈ range J, delta a b * ((ip (q1 1 ⇑(m a 0) ⇑(ι • m a 1) ⇑ψ) (q1 1 ⇑(m b 0) ⇑(ι • m b 1) ⇑ψ)).re + (ip (q1 (-1) ⇑(m a 0) ⇑(ι • m a 1) ⇑ψ) (q1 (-1) ⇑(m b 0) ⇑(ι • m b 1) ⇑ψ)).re) = …
  simp only [rr_add, rr_sum, rr_mul, sum_add_distrib]; rw [sum_comm (s := range 2), mul_add, add_comm, add_sub_assoc, mul_sum, mul_sum, ← sum_sub_distrib]
  exact congrArg₂ _ (sum_congr rfl fun _ _ => by ring) (sum_congr rfl fun a ha => by simp only [qq a (mem_range.1 ha) b hb, sum_two]; /-> a : ℕ;  ha : a ∈ range J  ⊢ (long) -/ ring)
def mo3 (t : ℝ) (n : ℕ × ℕ × ℕ) (x : Space) : ℂ := ww x ^ n.1 * wj x ^ n.2.1 * (x 2 : ℂ) ^ n.2.2 * Ga t x
def wo3 (t : ℝ) (n : ℕ × ℕ × ℕ) : ℝ := t ^ n.1 / n.1.factorial * (t ^ n.2.1 / n.2.1.factorial * ((2 * t) ^ n.2.2 / n.2.2.factorial))
def ta3 (μ : Ms) (X : Space) (t : ℝ) (n : ℕ × ℕ × ℕ) : ℝ := wo3 t n * (μ (fun x => (mo3 t n (x - X)).re) ^ 2 + μ (fun x => (mo3 t n (x - X)).im) ^ 2)
lemma taylor3 {t : ℝ} (ht : 0 < t) {μ} (h : Fs μ) (X s) : ∑ n ∈ s, ta3 μ X t n ≤ BK (Kg t) μ μ := by
  obtain ⟨ι, _, w, y, h⟩ := h
  --> ι : Type;  w✝ : Fintype ι;  w : ι → ℝ;  y : ι → Space
  --> h : ∀ (f : Space → ℝ), μ f = ∑ a, w a * f (y a)
  have m : ∀ {α β : Type} {f : α → ℂ} {g : β → ℂ} {a b}, HasSum f a → HasSum g b → HasSum (fun n : α × β => f n.1 * g n.2) (a * b) := fun h k => h.mul k (summable_mul_of_summable_norm h.summable.norm k.summable.norm)
  have e : ∀ z : ℂ, HasSum (fun n : ℕ => z ^ n / n.factorial) z.exp := fun z => Complex.exp_eq_exp_ℂ ▸ NormedSpace.expSeries_div_hasSum_exp z
  have k : ∀ x y : Space, HasSum (fun n => wo3 t n * rr (mo3 t n x) (mo3 t n y)) (Kg t x y) := fun x y => by
    --> h : ∀ (f : Space → ℝ), μ f = ∑ a, w a * f (y✝ a);  x y : Space
    --> ⊢ HasSum (fun n => wo3 t n * rr (mo3 t n x) (mo3 t n y)) (Kg t x y)
    refine Eq.mp (congrArg₂ (fun f a => HasSum f a) (funext fun n => ?_) ?_) (Complex.hasSum_re ((m (e (t * wj x * ww y)) (m (e (t * ww x * wj y)) (e (2 * t * x 2 * y 2)))).mul_right (Ga t x * Ga t y)))
    --> n : ℕ × ℕ × ℕ
    --> ⊢ ((↑t * wj x * ww y) ^ n.1 / ↑n.1.factorial * ((↑t * ww x * wj y) ^ n.2.1 / ↑n.2.1.factorial * ((2 * ↑t * ↑(x.ofLp 2) * ↑(y.ofLp 2)) ^ n.2.2 / ↑n.2.2.factorial)) * (Ga t x * Ga t y)).re = …
    · rw [← rr_eq, ← Complex.re_ofReal_mul]; congr 1; simp only [mo3, wo3, Ga, map_mul, map_pow, ww_conj, wj_conj, Complex.conj_ofReal]; push_cast; /-> ⊢ … * (Complex.exp (-↑t * ↑‖x‖ ^ 2) * Complex.exp (-↑t * ↑‖y‖ ^ 2)) = ↑t ^ n.1 / ↑n.1.factorial * (↑t ^ n.2.1 / ↑n.2.1.factorial * ((2 * ↑t) ^ n.2.2 / ↑n.2.2.factorial)) * (wj x ^ n.1 * ww x ^ n.2.1 * ↑(x.ofLp 2) ^ n.2.2 * Complex.exp (-↑t * ↑‖x‖ ^ 2) * (ww y ^ n.1 * wj y ^ n.2.1 * ↑(y.ofLp 2) ^ n.2.2 * Complex.exp (-↑t * ↑‖y‖ ^ 2))) -/ ring
    --> ⊢ (Complex.exp (↑t * wj x * ww y) * (Complex.exp (↑t * ww x * wj y) * Complex.exp (2 * ↑t * ↑(x.ofLp 2) * ↑(y.ofLp 2))) * (Ga t x * Ga t y)).re = Kg t x y
    refine (congrArg Complex.re ?_).trans (Complex.ofReal_re _); simp only [Ga, Kg, Complex.ofReal_exp, ← Complex.exp_add, nsq3, ww, wj, PiLp.sub_apply]; congr 1; push_cast
    --> ⊢ ↑t * (↑(x.ofLp 0) - I * ↑(x.ofLp 1)) * (↑(y.ofLp 0) + I * ↑(y.ofLp 1)) + (↑t * (↑(x.ofLp 0) + I * ↑(x.ofLp 1)) * (↑(y.ofLp 0) - I * ↑(y.ofLp 1)) + 2 * ↑t * ↑(x.ofLp 2) * ↑(y.ofLp 2)) + (-↑t * (↑(x.ofLp 0) ^ 2 + ↑(x.ofLp 1) ^ 2 + ↑(x.ofLp 2) ^ 2) + -↑t * (↑(y.ofLp 0) ^ 2 + ↑(y.ofLp 1) ^ 2 + ↑(y.ofLp 2) ^ 2)) = -↑t * ((↑(x.ofLp 0) - ↑(y.ofLp 0)) ^ 2 + (↑(x.ofLp 1) - ↑(y.ofLp 1)) ^ 2 + (↑(x.ofLp 2) - ↑(y.ofLp 2)) ^ 2)
    linear_combination (-2 * t * x 1 * y 1) * Complex.I_sq
  have S := hasSum_sum (s := univ) fun a _ => hasSum_sum (s := univ) fun b _ => (k (y a - X) (y b - X)).mul_left (w a * w b)
  --> S : HasSum (fun b => ∑ i, ∑ i_1, w i * w i_1 * (wo3 t b * rr (mo3 t b (y i - X)) (mo3 t b (y i_1 - X)))) (∑ i, ∑ i_1, w i * w i_1 * Kg t (y i - X) (y i_1 - X))
  refine sum_le_hasSum s (fun _ _ => by unfold ta3 wo3; positivity) (Eq.mp (congrArg₂ (fun f a => HasSum f a) (funext fun n => ?_) ?_) S)
  --> n : ℕ × ℕ × ℕ
  --> ⊢ ∑ i, ∑ i_1, w i * w i_1 * (wo3 t n * rr (mo3 t n (y i - X)) (mo3 t n (y i_1 - X))) = ta3 μ X t n
  · simp only [ta3, h, sq, sum_mul_sum, ← sum_add_distrib]; simp only [mul_sum, rr]; /-> ⊢ ∑ i, ∑ i_1, w i * w i_1 * (wo3 t n * ((mo3 t n (y i - X)).re * (mo3 t n (y i_1 - X)).re + (mo3 t n (y i - X)).im * (mo3 t n (y i_1 - X)).im)) = ∑ x, ∑ i, wo3 t n * (w x * (mo3 t n (y x - X)).re * (w i * (mo3 t n (y i - X)).re) + w x * (mo3 t n (y x - X)).im * (w i * (mo3 t n (y i - X)).im)) -/ exact sum_congr rfl fun _ _ => sum_congr rfl fun _ _ => by ring
  --> ⊢ ∑ i, ∑ i_1, w i * w i_1 * Kg t (y i - X) (y i_1 - X) = BK (Kg t) μ μ
  simp only [BK, h, mul_sum, Kg, sub_sub_sub_cancel_right, mul_assoc]
lemma G4_add (g h x) : G4 (g + h) x = G4 g x * G4 h x := by simp only [G4, ← Complex.exp_add, Pi.add_apply]; congr 1; push_cast; /-> ⊢ -(↑(g 0) + ↑(h 0)) * (↑(x.ofLp 0) ^ 2 + ↑(x.ofLp 1) ^ 2) - (↑(g 1) + ↑(h 1)) * ↑(x.ofLp 2) ^ 2 + (↑(g 2) + ↑(h 2)) * ww x + (↑(g 3) + ↑(h 3)) * wj x = -↑(g 0) * (↑(x.ofLp 0) ^ 2 + ↑(x.ofLp 1) ^ 2) - ↑(g 1) * ↑(x.ofLp 2) ^ 2 + ↑(g 2) * ww x + ↑(g 3) * wj x + (-↑(h 0) * (↑(x.ofLp 0) ^ 2 + ↑(x.ofLp 1) ^ 2) - ↑(h 1) * ↑(x.ofLp 2) ^ 2 + ↑(h 2) * ww x + ↑(h 3) * wj x) -/ ring
lemma PS_PS {g h} (a : Ok g) (b : Ok h) (e : g 2 = g 3) (m n k u v z p) : inner ℂ (PS g m n (2 * k + p)) (PS h u v (2 * z + p)) = mom (g + h) (n + u) (m + v) (k + z + p) := by
  have c : Ok (g + h) := ⟨le_add_of_le_of_nonneg a.1 (by linarith [b.1]), le_add_of_le_of_nonneg a.2 (by linarith [b.2])⟩
  rw [← (PS_int c _ _ _).1]; refine integral_congr_ae (.of_forall fun x => ?_)
  --> x : Space
  --> ⊢ (fun x => (starRingEnd ℂ) ((PS g m n (2 * k + p)) x) * (PS h u v (2 * z + p)) x) x = (PS (g + h) (n + u) (m + v) (2 * (k + z + p))) x
  have : conj (G4 g x) = G4 g x := by simp only [G4, ← Complex.exp_conj]; congr 1; simp [e]; /-> ⊢ -(↑(g 0) * (↑(x.ofLp 0) ^ 2 + ↑(x.ofLp 1) ^ 2)) - ↑(g 1) * ↑(x.ofLp 2) ^ 2 + ↑(g 3) * wj x + ↑(g 3) * ww x = -(↑(g 0) * (↑(x.ofLp 0) ^ 2 + ↑(x.ofLp 1) ^ 2)) - ↑(g 1) * ↑(x.ofLp 2) ^ 2 + ↑(g 3) * ww x + ↑(g 3) * wj x -/ ring
  simp only [PS_apply a, PS_apply b, PS_apply c, G4_add, map_mul, map_pow, ww_conj, wj_conj, Complex.conj_ofReal, this]; /-> ⊢ wj x ^ m * ww x ^ n * ↑(x.ofLp 2) ^ (2 * k + p) * G4 g x * (ww x ^ u * wj x ^ v * ↑(x.ofLp 2) ^ (2 * z + p) * G4 h x) = ww x ^ (n + u) * wj x ^ (m + v) * ↑(x.ofLp 2) ^ (2 * (k + z + p)) * (G4 g x * G4 h x) -/ ring
end Sol
end
end

/-! ## Bo -/
section
noncomputable section
namespace Sol
open MeasureTheory Finset ComplexConjugate Numerics
open Complex (I)
namespace MO
variable (T : MO) {p q a b c d e s w y : ℕ}
def bas (p w : ℕ) : Sf := PS (T.og (T.owd p w 0)) (T.owd p w 1) (T.owd p w 2) (2 * T.owd p w 3 + p)
def Vw (p a : ℕ) : Sf := ∑ w ∈ range (T.onW p), (T.oco p a w : ℂ) • T.bas p w
def VV (p i : ℕ) : Sf := if i < T.nU p then T.Fn 1 p i else T.Vw p (i - T.nU p)
lemma og_ok (k) : Ok (T.og k) := by
  have : ∀ r < 2, 1 / 50 ≤ T.og k r := fun r h => by rw [T.og_, if_pos h]; /-> r : ℕ;  h : r < 2  ⊢ 1 / 50 ≤ T.oa r + if k < 10 then tk k else 0 -/ exact le_add_of_le_of_nonneg (T.h_oa.1 r h).1 (by unfold tk; /-> ⊢ 0 ≤ if k < 10 then (kr * Real.exp (↑k * kh)) ^ 2 else 0 -/ positivity)
  exact ⟨this 0 two_pos, this 1 one_lt_two⟩
lemma bas_Fn (hp : p < 2) {u} (hu : u < T.nU p) (w) : inner ℂ (T.bas p w) (T.Fn 1 p u) = T.oUW p u w := by
  obtain ⟨a, A⟩ := T.h_t p hp u (by omega); replace a := T.sh_ok 1 a; rw [sh_one] at a
  --> A : ∀ x < T.nt p u, T.ti p u x 0 < 7 ∧ T.ti p u x 1 < T.sbd (T.fs p u) 0 ∧ T.ti p u x 2 < T.sbd (T.fs p u) 1 ∧ 2 * T.ti p u x 3 + p ≤ T.sbd (T.fs p u) 2 ∧ T.ti p u x 1 + T.ti p u x 2 + 2 * T.ti p u x 3 + p ≤ T.sbd (T.fs p u) 3 ∧ (T.ti p u x 0 = 0 ∨ u < T.nU p + T.nZ p ∧ (T.nU p ≤ u ∨ T.ti p u x 0 = 6))
  --> a : Ok (T.shl (T.fs p u))
  rw [T.oUW_, if_pos hu, Fn, inner_sum, Complex.ofReal_sum]; refine sum_congr rfl fun x hx => ?_
  --> x : ℕ;  hx : x ∈ range (T.nt p u)
  --> ⊢ inner ℂ (T.bas p w) (↑(T.tc p u x) • (T.EM (T.ti p u x 0)) (PS (T.sh 1 (T.fs p u)) (T.ti p u x 1) (T.ti p u x 2) (2 * T.ti p u x 3 + p))) = ↑(if T.tc p u x = 0 then 0 else T.tc p u x * T.oU (T.owd p w 0) (T.fs p u) (T.ti p u x 0) (T.owd p w 2 + T.ti p u x 1) (T.owd p w 1 + T.ti p u x 2) (T.owd p w 3 + T.ti p u x 3 + p))
  have hf : T.ti p u x 0 < 9 := (A x (mem_range.1 hx)).1.trans (by norm_num)
  rw [ite_eq_right_iff.2 fun h => by rw [h, zero_mul], inner_smul_right, Complex.ofReal_mul, sh_one]; congr 1; clear A; generalize T.ti p u x 0 = f at *; generalize T.fs p u = S at *
  --> f : ℕ;  hf : f < 9;  S : ℕ;  a : Ok (T.shl S)
  --> ⊢ inner ℂ (T.bas p w) ((T.EM f) (PS (T.shl S) (T.ti p u x 1) (T.ti p u x 2) (2 * T.ti p u x 3 + p))) = ↑(T.oU (T.owd p w 0) S f (T.owd p w 2 + T.ti p u x 1) (T.owd p w 1 + T.ti p u x 2) (T.owd p w 3 + T.ti p u x 3 + p))
  have b : ∀ j ∈ range (T.fn f), Ok (T.shl S + T.gl f j) := fun j h => have F := fun r k => (T.h_f f hf j (mem_range.1 h) r k).1
    ⟨le_add_of_le_of_nonneg a.1 (by rw [T.gl_]; exact F 0 two_pos), le_add_of_le_of_nonneg a.2 (by rw [T.gl_]; /-> j : ℕ;  h : j ∈ range (T.fn f);  F : ∀ r < 2, 0 ≤ T.fp f j r  ⊢ 0 ≤ sel 1 (T.fp f j 0) (T.fp f j 1) (T.fp f j 0 * T.fp f j 2) (T.fp f j 0 * T.fp f j 2) -/ exact F 1 one_lt_two)⟩
  have e : ∀ m n k, T.EM f (PS (T.shl S) m n k) = ∑ j ∈ range (T.fn f), (T.gco f j : ℂ) • PS (T.shl S + T.gl f j) m n k := fun m n k => by
    --> m n k : ℕ
    --> ⊢ (T.EM f) (PS (T.shl S) m n k) = ∑ j ∈ range (T.fn f), ↑(T.gco f j) • PS (T.shl S + T.gl f j) m n k
    ext z; rw [T.EM_apply hf, E_eq, sum_mul, Sf.sum_apply]; /-> z : Space  ⊢ ∑ i ∈ range (T.fn f), ↑(T.gco f i) * G4 (T.gl f i) z * (PS (T.shl S) m n k) z = ∑ i ∈ range (T.fn f), (↑(T.gco f i) • PS (T.shl S + T.gl f i) m n k) z -/ exact sum_congr rfl fun j h => by rw [Sf.smul_apply, PS_apply a, PS_apply (b j h), G4_add]; /-> j : ℕ;  h : j ∈ range (T.fn f)  ⊢ ↑(T.gco f j) * G4 (T.gl f j) z * (ww z ^ m * wj z ^ n * ↑(z.ofLp 2) ^ k * G4 (T.shl S) z) = ↑(T.gco f j) * (ww z ^ m * wj z ^ n * ↑(z.ofLp 2) ^ k * (G4 (T.shl S) z * G4 (T.gl f j) z)) -/ ring
  rw [e, T.oU_, inner_sum, Complex.ofReal_sum]; refine sum_congr rfl fun j h => ?_
  --> j : ℕ;  h : j ∈ range (T.fn f)
  --> ⊢ inner ℂ (T.bas p w) (↑(T.gco f j) • PS (T.shl S + T.gl f j) (T.ti p u x 1) (T.ti p u x 2) (2 * T.ti p u x 3 + p)) = ↑(T.gco f j * (wmo (T.owd p w 2 + T.ti p u x 1) (T.owd p w 1 + T.ti p u x 2) (T.oq (T.owd p w 0) S f j 0) (T.oq (T.owd p w 0) S f j 1) (T.oq (T.owd p w 0) S f j 2) (T.oq (T.owd p w 0) S f j 3) * T.oz (T.owd p w 0) S f j (T.owd p w 3 + T.ti p u x 3 + p)))
  rw [inner_smul_right, bas, PS_PS (T.og_ok _) (b j h) (by simp [T.og_]), ← Complex.ofReal_mul]; /-> ⊢ ↑(T.gco f j * mom (T.og (T.owd p w 0) + (T.shl S + T.gl f j)) (T.owd p w 2 + T.ti p u x 1) (T.owd p w 1 + T.ti p u x 2) (T.owd p w 3 + T.ti p u x 3 + p)) = … -/ simp only [T.oz_, T.oq_, T.oq0_, T.oh_, sel, mom, Pi.add_apply, Nat.reduceEqDiff, if_true, if_false]
lemma bas_Vw (hp : p < 2) (a w) (hw : w < T.onW p) : inner ℂ (T.bas p w) (T.Vw p a) = T.oVW p a w := by
  have e : ∀ v, inner ℂ (T.bas p w) (T.bas p v) = T.oW0 p w v := fun v => by rw [bas, bas, PS_PS (T.og_ok _) (T.og_ok _) (by simp [T.og_]), T.oW0_, T.omo_]; /-> v : ℕ  ⊢ (long) -/ rfl
  simp only [Vw, inner_sum, inner_smul_right, e, T.oVW_, T.oV0_, T.oWW_]; norm_cast
  --> ⊢ ∑ i ∈ range (T.onW p), T.oco p a i * T.oW0 p w i = ∑ x ∈ range (T.oln p (T.ol p w)), T.oco p a (T.olw p (T.ol p w) x) * T.oW0 p w (T.olw p (T.ol p w) x)
  refine (sum_filter_of_ne (p := fun v => T.ol p v = T.ol p w) fun v _ h => by_contra fun k => h (mul_eq_zero_of_right _ ?_)).symm.trans ?_; swap
  --> ⊢ ∑ x ∈ range (T.onW p) with T.ol p x = T.ol p w, T.oco p a x * T.oW0 p w x = …
  · have A := (T.h_ol p hp w hw).2.2; symm
    --> A : ∀ j < T.oln p (T.ol p w), T.olw p (T.ol p w) j < T.onW p ∧ T.ol p (T.olw p (T.ol p w) j) = T.ol p w ∧ T.olj p (T.olw p (T.ol p w) j) = j
    --> ⊢ … = ∑ x ∈ range (T.onW p) with T.ol p x = T.ol p w, T.oco p a x * T.oW0 p w x
    refine sum_nbij' (T.olw p (T.ol p w)) (T.olj p) ?_ ?_ ?_ ?_ (fun _ _ => rfl) <;> simp only [mem_filter, mem_range]
    --> ⊢ ∀ a < T.oln p (T.ol p w), T.olw p (T.ol p w) a < T.onW p ∧ T.ol p (T.olw p (T.ol p w) a) = T.ol p w
    exacts [fun j h => ⟨(A j h).1, (A j h).2.1⟩, fun v h => h.2 ▸ (T.h_ol p hp v h.1).1, fun j h => (A j h).2.2, fun v h => h.2 ▸ (T.h_ol p hp v h.1).2.1]
  --> v : ℕ;  x✝ : v ∈ range (T.onW p);  h : T.oco p a v * T.oW0 p w v ≠ 0;  k : ¬T.ol p v = T.ol p w
  --> ⊢ T.oW0 p w v = 0
  have z : ∀ m n s x, m ≠ n → wmo m n s 0 0 x = 0 := fun m n s x h => by unfold wmo; /-> m n : ℕ;  s x : ℝ;  h : m ≠ n  ⊢ (s ^ min m n * hrn (min m n) m n x * if m ≤ n then 0 ^ (n - m) else 0 ^ (m - n)) = 0 -/ split_ifs <;> rw [zero_pow (by omega), mul_zero]
  rw [T.ol_, T.ol_] at k; simp only [T.oW0_, T.omo_, T.og_ _ 2, T.og_ _ 3, Nat.reduceLT, if_false, add_zero, zero_div]; rw [z _ _ _ _ (by omega), zero_mul]
lemma Vw_inner (hp : p < 2) {v : Sf} {c : ℕ → ℝ} (h : ∀ w < T.onW p, inner ℂ (T.bas p w) v = c w) (a) : inner ℂ (T.Vw p a) v = (∑ w ∈ range (T.ole p a), T.oco p a w * c w : ℝ) := by
  trans ((∑ w ∈ range (T.onW p), T.oco p a w * c w : ℝ) : ℂ)
  --> ⊢ inner ℂ (T.Vw p a) v = ↑(∑ w ∈ range (T.onW p), T.oco p a w * c w)
  · rw [Vw, sum_inner, Complex.ofReal_sum]; /-> ⊢ ∑ i ∈ range (T.onW p), inner ℂ (↑(T.oco p a i) • T.bas p i) v = ∑ i ∈ range (T.onW p), ↑(T.oco p a i * c i) -/ exact sum_congr rfl fun w k => by rw [inner_smul_left, h w (mem_range.1 k)]; /-> w : ℕ;  k : w ∈ range (T.onW p)  ⊢ (starRingEnd ℂ) ↑(T.oco p a w) * ↑(c w) = ↑(T.oco p a w * c w) -/ simp
  --> ⊢ ↑(∑ w ∈ range (T.onW p), T.oco p a w * c w) = ↑(∑ w ∈ range (T.ole p a), T.oco p a w * c w)
  rw [T.ole_]; split_ifs with k; swap; /-> k : ¬a % 2 = 0  ⊢ ↑(∑ w ∈ range (T.onW p), T.oco p a w * c w) = ↑(∑ w ∈ range (T.onW p), T.oco p a w * c w) -/ rfl
  --> k : a % 2 = 0
  --> ⊢ ↑(∑ w ∈ range (T.onW p), T.oco p a w * c w) = ↑(∑ w ∈ range (T.onx p), T.oco p a w * c w)
  rw [sum_subset (range_mono (T.h_oa.1 p hp).2.1) fun w _ l => by rw [T.oco_, if_pos k, if_neg (mt mem_range.2 l), zero_mul]]
lemma Vw_Vw (hp : p < 2) (a b) : inner ℂ (T.Vw p a) (T.Vw p b) = T.oVV p a b := by rw [T.Vw_inner hp (T.bas_Vw hp b), T.oVV_]
lemma VV_inner (hp : p < 2) {i j} (hi : i < T.oN 1 p) (hj : j < T.oN 1 p) : inner ℂ (T.VV p i) (T.VV p j) = T.oG1 p (max i j) (min i j) := by
  wlog h : j ≤ i generalizing i j
  --> this : ∀ {i j : ℕ}, i < T.oN 1 p → j < T.oN 1 p → j ≤ i → inner ℂ (T.VV p i) (T.VV p j) = ↑(T.oG1 p (max i j) (min i j))
  --> h : ¬j ≤ i
  · rw [← inner_conj_symm, this hj hi (by omega), Complex.conj_ofReal, max_comm, min_comm]
  --> h : j ≤ i
  rw [max_eq_left h, min_eq_right h, T.oG1_, if_pos (And.intro h hi), VV, VV]; split_ifs with a b c
  --> a : i < T.nU p;  b : j < T.nU p  ⊢ inner ℂ (T.Fn 1 p i) (T.Fn 1 p j) = ↑(T.ST p i j)
  · rw [T.ST_, if_pos (And.intro a b)]; /-> ⊢ inner ℂ (T.Fn 1 p i) (T.Fn 1 p j) = ↑(T.Gr 1 p i j) -/ exact T.Gr_eq one_lt_two hp (by omega) (by omega) (by omega)
  --> a : i < T.nU p;  b : ¬j < T.nU p  ⊢ inner ℂ (T.Fn 1 p i) (T.Vw p (j - T.nU p)) = ↑(T.ST p i j)
  · omega
  --> a : ¬i < T.nU p;  c : j < T.nU p
  --> ⊢ inner ℂ (T.Vw p (i - T.nU p)) (T.Fn 1 p j) = ↑(T.oVU p (i - T.nU p) j)
  · rw [T.Vw_inner hp fun w _ => T.bas_Fn hp c w, T.oVU_]
  --> a : ¬i < T.nU p;  c : ¬j < T.nU p;  h✝ : (i - T.nU p) % 2 = 0
  --> ⊢ inner ℂ (T.Vw p (i - T.nU p)) (T.Vw p (j - T.nU p)) = ↑(T.oVV p (i - T.nU p) (j - T.nU p))
  · exact T.Vw_Vw hp ..
  --> a : ¬i < T.nU p;  c : ¬j < T.nU p;  h✝ : ¬(i - T.nU p) % 2 = 0
  --> ⊢ inner ℂ (T.Vw p (i - T.nU p)) (T.Vw p (j - T.nU p)) = ↑(T.oVV p (j - T.nU p) (i - T.nU p))
  rw [← inner_conj_symm, T.Vw_Vw hp, Complex.conj_ofReal]
lemma Vw_par (p a) : T.Vw p a ∈ Par p := sum_mem fun w _ => Submodule.smul_mem _ _ fun x => by
  --> ⊢ (T.bas p w) !₂[x.ofLp 0, x.ofLp 1, -x.ofLp 2] = (-1) ^ p * (T.bas p w) x
  simp only [bas, PS_apply (T.og_ok _)]; simp [G4, ww, wj, pow_add, neg_pow (x 2 : ℂ) p]; generalize Complex.exp _ = G; /-> G : ℂ  ⊢ (↑(x.ofLp 0) + I * ↑(x.ofLp 1)) ^ T.owd p w 1 * (↑(x.ofLp 0) - I * ↑(x.ofLp 1)) ^ T.owd p w 2 * (↑(x.ofLp 2) ^ (2 * T.owd p w 3) * ((-1) ^ p * ↑(x.ofLp 2) ^ p)) * G = (-1) ^ p * ((↑(x.ofLp 0) + I * ↑(x.ofLp 1)) ^ T.owd p w 1 * (↑(x.ofLp 0) - I * ↑(x.ofLp 1)) ^ T.owd p w 2 * (↑(x.ofLp 2) ^ (2 * T.owd p w 3) * ↑(x.ofLp 2) ^ p) * G) -/ ring
lemma oP_lt (q b c) : T.oP q b c < 2 := by rw [T.oP_]; /-> ⊢ (T.opp q b + if c = 0 then 0 else q / 2) % 2 < 2 -/ omega
def mf (q b c : ℕ) : Sf := T.Vw (T.oP q b c) (2 * T.oi q b c)
def tf (q b c : ℕ) : Sf := T.Vw (T.oP q b c) (2 * T.oi q b c + 1)
lemma mf_inner : inner ℂ (T.mf q a d) (T.mf q b c) = T.oS q a d b c := by
  rw [T.oS_, mf, mf]; split_ifs with h; /-> h : T.oP q a d = T.oP q b c  ⊢ inner ℂ (T.Vw (T.oP q a d) (2 * T.oi q a d)) (T.Vw (T.oP q b c) (2 * T.oi q b c)) = ↑(T.oVV (T.oP q b c) (2 * T.oi q a d) (2 * T.oi q b c)) -/ rw [h, T.Vw_Vw (T.oP_lt ..)]
  --> h : ¬T.oP q a d = T.oP q b c
  --> ⊢ inner ℂ (T.Vw (T.oP q a d) (2 * T.oi q a d)) (T.Vw (T.oP q b c) (2 * T.oi q b c)) = ↑0
  have := T.oP_lt q a d; have := T.oP_lt q b c
  --> this✝ : T.oP q a d < 2;  this : T.oP q b c < 2
  obtain ⟨u, v⟩ | ⟨u, v⟩ : T.oP q a d = 0 ∧ T.oP q b c = 1 ∨ T.oP q a d = 1 ∧ T.oP q b c = 0 := by omega
  all_goals rw [u, v]
  --> ⊢ inner ℂ (T.Vw 0 (2 * T.oi q a d)) (T.Vw 1 (2 * T.oi q b c)) = ↑0
  exacts [(par_orth (T.Vw_par _ _) (T.Vw_par _ _)).1, (par_orth (T.Vw_par _ _) (T.Vw_par _ _)).2]
def y3 (e y : ℕ) : ℕ × ℕ × ℕ := (T.oyd e y 1, T.oyd e y 2, 2 * T.oyd e y 3 + e)
def ym (e y : ℕ) : Sf := PS (fun r => if r < 2 then tk (T.oyd e y 0) else 0) (T.oyd e y 1) (T.oyd e y 2) (2 * T.oyd e y 3 + e)
lemma ym_apply (he : e < 2) (hy : y < T.onY e) (x) : T.ym e y x = mo3 (tk (T.oyd e y 0)) (T.y3 e y) x := by
  have := (T.h_oy e he y hy).2.1; rw [ym, PS_apply ⟨this, this⟩]; refine congrArg _ ?_; rw [G4, Ga, Complex.ofReal_exp]; congr 1; simp [nsq3]; /-> this : 1 / 50 ≤ tk (T.oyd e y 0)  ⊢ -(↑(tk (T.oyd e y 0)) * (↑(x.ofLp 0) ^ 2 + ↑(x.ofLp 1) ^ 2)) - ↑(tk (T.oyd e y 0)) * ↑(x.ofLp 2) ^ 2 = -(↑(tk (T.oyd e y 0)) * (↑(x.ofLp 0) ^ 2 + ↑(x.ofLp 1) ^ 2 + ↑(x.ofLp 2) ^ 2)) -/ ring
lemma tf_eq (hq : q < 4) (hb : b < T.oJ q) (hc : c < 2) (z) : T.tf q b c z = (∑ y ∈ range (T.onY (q / 2)), T.oG q b y * T.ym (q / 2) y z) * T.mf q b (1 - c) z := by
  obtain ⟨-, a1, a2, a3⟩ := T.h_od q hq b hb c hc; obtain ⟨-, b1, b2, b3⟩ := T.h_od q hq b hb (1 - c) (by omega)
  --> a1 : T.od (T.oP q b c) (T.oi q b c) 0 = q;  a2 : T.od (T.oP q b c) (T.oi q b c) 1 = b
  --> a3 : T.od (T.oP q b c) (T.oi q b c) 2 = c;  b1 : T.od (T.oP q b (1 - c)) (T.oi q b (1 - c)) 0 = q
  --> b2 : T.od (T.oP q b (1 - c)) (T.oi q b (1 - c)) 1 = b
  --> b3 : T.od (T.oP q b (1 - c)) (T.oi q b (1 - c)) 2 = 1 - c
  have e : T.oP q b (1 - c) = (T.oP q b c + q / 2) % 2 := by rw [T.oP_, T.oP_]; clear a1 a2 a3 b1 b2 b3; /-> ⊢ (T.opp q b + if 1 - c = 0 then 0 else q / 2) % 2 = ((T.opp q b + if c = 0 then 0 else q / 2) % 2 + q / 2) % 2 -/ split_ifs <;> omega
  have n : ∀ i : ℕ, (2 * i + 1) % 2 = 1 ∧ (2 * i + 1) / 2 = i ∧ 2 * i % 2 = 0 ∧ 2 * i / 2 = i := by omega
  simp only [tf, mf, Vw, Sf.sum_apply, Sf.smul_apply, T.oco_, n, a1, a2, a3, b1, b2, b3, one_ne_zero, if_true, if_false, T.oT_]
  --> ⊢ ∑ i ∈ range (T.onW (T.oP q b c)), ↑(∑ x ∈ range (T.onx ((T.oP q b c + q / 2) % 2)), if T.oiy (q / 2) (T.oP q b c) i x < T.onY (q / 2) then T.om q b (1 - c) x * T.oG q b (T.oiy (q / 2) (T.oP q b c) i x) else 0) * (T.bas (T.oP q b c) i) z = … * ∑ i ∈ range (T.onW (T.oP q b (1 - c))), ↑(if i < T.onx (T.oP q b (1 - c)) then T.om q b (1 - c) i else 0) * (T.bas (T.oP q b (1 - c)) i) z
  rw [e]; have hp := T.oP_lt q b c; have he : q / 2 < 2 := by omega
  --> hp : T.oP q b c < 2
  --> ⊢ … = … * ∑ i ∈ range (T.onW ((T.oP q b c + q / 2) % 2)), ↑(if i < T.onx ((T.oP q b c + q / 2) % 2) then T.om q b (1 - c) i else 0) * (T.bas ((T.oP q b c + q / 2) % 2) i) z
  clear a1 a2 a3 b1 b2 b3 e; generalize T.oP q b c = p at *; generalize q / 2 = e at *; obtain ⟨-, le, ten⟩ := T.h_oa.1 ((p + e) % 2) (by omega)
  --> p : ℕ;  hp : p < 2;  e : ℕ;  he : e < 2;  le : T.onx ((p + e) % 2) ≤ T.onW ((p + e) % 2)
  --> ten : ∀ x < T.onx ((p + e) % 2), T.owd ((p + e) % 2) x 0 = 10
  --> ⊢ ∑ i ∈ range (T.onW p), ↑(∑ x ∈ range (T.onx ((p + e) % 2)), if T.oiy e p i x < T.onY e then T.om q b (1 - c) x * T.oG q b (T.oiy e p i x) else 0) * (T.bas p i) z = (∑ y ∈ range (T.onY e), ↑(T.oG q b y) * (T.ym e y) z) * ∑ i ∈ range (T.onW ((p + e) % 2)), ↑(if i < T.onx ((p + e) % 2) then T.om q b (1 - c) i else 0) * (T.bas ((p + e) % 2) i) z
  rw [← sum_subset (range_mono le) fun w _ l => by rw [if_neg (mt mem_range.2 l)]; simp, mul_sum]; simp only [Complex.ofReal_sum, sum_mul]; rw [sum_comm]
  --> ⊢ ∑ y ∈ range (T.onx ((p + e) % 2)), ∑ x ∈ range (T.onW p), ↑(if T.oiy e p x y < T.onY e then T.om q b (1 - c) y * T.oG q b (T.oiy e p x y) else 0) * (T.bas p x) z = ∑ x ∈ range (T.onx ((p + e) % 2)), ∑ i ∈ range (T.onY e), ↑(T.oG q b i) * (T.ym e i) z * (↑(if x < T.onx ((p + e) % 2) then T.om q b (1 - c) x else 0) * (T.bas ((p + e) % 2) x) z)
  refine sum_congr rfl fun x hx => ?_
  --> x : ℕ;  hx : x ∈ range (T.onx ((p + e) % 2))
  --> ⊢ ∑ x_1 ∈ range (T.onW p), ↑(if T.oiy e p x_1 x < T.onY e then T.om q b (1 - c) x * T.oG q b (T.oiy e p x_1 x) else 0) * (T.bas p x_1) z = …
  rw [mem_range] at hx; have A := T.h_opw e he p hp x hx; rw [if_pos hx]; simp only [apply_ite Complex.ofReal, Complex.ofReal_zero, ite_mul, zero_mul, ← sum_filter]; symm
  --> hx : x < T.onx ((p + e) % 2)
  --> A : ∀ y < T.onY e, T.opw e p y x < T.onW p ∧ T.oiy e p (T.opw e p y x) x = y ∧ T.owd p (T.opw e p y x) 0 = T.oyd e y 0 ∧ T.owd p (T.opw e p y x) 1 = T.oyd e y 1 + T.owd ((p + e) % 2) x 1 ∧ T.owd p (T.opw e p y x) 2 = T.oyd e y 2 + T.owd ((p + e) % 2) x 2 ∧ 2 * T.owd p (T.opw e p y x) 3 + p = 2 * T.oyd e y 3 + e + (2 * T.owd ((p + e) % 2) x 3 + (p + e) % 2)
  --> ⊢ ∑ i ∈ range (T.onY e), ↑(T.oG q b i) * (T.ym e i) z * (↑(T.om q b (1 - c) x) * (T.bas ((p + e) % 2) x) z) = ∑ a ∈ range (T.onW p) with T.oiy e p a x < T.onY e, ↑(T.om q b (1 - c) x * T.oG q b (T.oiy e p a x)) * (T.bas p a) z
  refine sum_nbij' (T.opw e p · x) (T.oiy e p · x) ?_ ?_ ?_ ?_ ?_ <;> simp only [mem_filter, mem_range]
  --> ⊢ ∀ a < T.onY e, T.opw e p a x < T.onW p ∧ T.oiy e p (T.opw e p a x) x < T.onY e
  · exact fun y h => ⟨(A y h).1, (A y h).2.1.symm ▸ h⟩
  --> ⊢ ∀ (a : ℕ), a < T.onW p ∧ T.oiy e p a x < T.onY e → T.oiy e p a x < T.onY e
  · exact fun _ h => h.2
  --> ⊢ ∀ a < T.onY e, T.oiy e p (T.opw e p a x) x = a
  · exact fun y h => (A y h).2.1
  --> ⊢ ∀ (a : ℕ), a < T.onW p ∧ T.oiy e p a x < T.onY e → T.opw e p (T.oiy e p a x) x = a
  · exact fun w h => (T.h_oiy e he p hp x hx w h.1).resolve_left h.2.not_ge
  --> ⊢ ∀ a < T.onY e, ↑(T.oG q b a) * (T.ym e a) z * … = ↑(T.om q b (1 - c) x * T.oG q b (T.oiy e p (T.opw e p a x) x)) * (T.bas p (T.opw e p a x)) z
  intro y h; obtain ⟨-, a4, a0, a1, a2, a3⟩ := A y h; rw [a4]
  --> y : ℕ;  h : y < T.onY e;  a4 : T.oiy e p (T.opw e p y x) x = y
  --> a0 : T.owd p (T.opw e p y x) 0 = T.oyd e y 0
  --> a1 : T.owd p (T.opw e p y x) 1 = T.oyd e y 1 + T.owd ((p + e) % 2) x 1
  --> a2 : T.owd p (T.opw e p y x) 2 = T.oyd e y 2 + T.owd ((p + e) % 2) x 2
  --> a3 : 2 * T.owd p (T.opw e p y x) 3 + p = 2 * T.oyd e y 3 + e + (2 * T.owd ((p + e) % 2) x 3 + (p + e) % 2)
  --> ⊢ ↑(T.oG q b y) * (T.ym e y) z * … = ↑(T.om q b (1 - c) x * T.oG q b y) * (T.bas p (T.opw e p y x)) z
  have : G4 (T.og (T.oyd e y 0)) z = Ga (tk (T.oyd e y 0)) z * G4 (T.og 10) z := by
    rw [G4, G4, Ga, Complex.ofReal_exp, ← Complex.exp_add]; congr 1; simp [T.og_, (T.h_oy e he y h).1, nsq3]; /-> ⊢ (-↑(tk (T.oyd e y 0)) + -↑(T.oa 0)) * (↑(z.ofLp 0) ^ 2 + ↑(z.ofLp 1) ^ 2) - (↑(T.oa 1) + ↑(tk (T.oyd e y 0))) * ↑(z.ofLp 2) ^ 2 = -(↑(tk (T.oyd e y 0)) * (↑(z.ofLp 0) ^ 2 + ↑(z.ofLp 1) ^ 2 + ↑(z.ofLp 2) ^ 2)) + (-(↑(T.oa 0) * (↑(z.ofLp 0) ^ 2 + ↑(z.ofLp 1) ^ 2)) - ↑(T.oa 1) * ↑(z.ofLp 2) ^ 2) -/ ring
  simp only [bas, PS_apply (T.og_ok _), T.ym_apply he h, a0, a1, a2, a3, ten x hx, this, mo3, y3]; push_cast; ring
def io (q : ℕ) : ℂ := if q % 2 = 0 then 1 else I
def ft (q y : ℕ) (x : Space) : ℝ := T.oyn (q / 2) y * (io q * T.ym (q / 2) y (x - ax T.X0)).re
def FQ (μ : Ms) : ℝ := ∑ q ∈ range 4, ∑ y ∈ range (T.onY (q / 2)), μ (T.ft q y) ^ 2
lemma taylor (c4 : C4) (μ) (h : Fs μ) : T.FQ μ ≤ ∑ k ∈ range 10, 0.9999999 * (ck k / 2 * BK (Kg (tk k)) μ μ) := by
  trans ∑ i ∈ (range 2).sigma fun e => range (T.onY e), 0.9999999 * (ck (T.oyd i.1 i.2 0) / 2 * ta3 μ (ax T.X0) (tk (T.oyd i.1 i.2 0)) (T.y3 i.1 i.2))
  --> ⊢ T.FQ μ ≤ ∑ i ∈ (range 2).sigma fun e => range (T.onY e), 0.9999999 * (ck (T.oyd i.fst i.snd 0) / 2 * ta3 μ (ax T.X0) (tk (T.oyd i.fst i.snd 0)) (T.y3 i.fst i.snd))
  · have : T.FQ μ = ∑ e ∈ range 2, ∑ y ∈ range (T.onY e), (μ (T.ft (2 * e) y) ^ 2 + μ (T.ft (2 * e + 1) y) ^ 2) := by simp [FQ, sum_range_succ, sum_add_distrib]; /-> ⊢ ∑ x ∈ range (T.onY 0), μ (T.ft 0 x) ^ 2 + ∑ y ∈ range (T.onY 0), μ (T.ft 1 y) ^ 2 + ∑ x ∈ range (T.onY 1), μ (T.ft 2 x) ^ 2 + ∑ y ∈ range (T.onY 1), μ (T.ft 3 y) ^ 2 = ∑ x ∈ range (T.onY 0), μ (T.ft 0 x) ^ 2 + ∑ x ∈ range (T.onY 1), μ (T.ft 2 x) ^ 2 + (∑ y ∈ range (T.onY 0), μ (T.ft 1 y) ^ 2 + ∑ y ∈ range (T.onY 1), μ (T.ft 3 y) ^ 2) -/ ring
    rw [this, sum_sigma]; refine sum_le_sum fun e he => sum_le_sum fun y hy => le_of_eq ?_
    --> e : ℕ;  he : e ∈ range 2;  y : ℕ;  hy : y ∈ range (T.onY e)
    --> ⊢ μ (T.ft (2 * e) y) ^ 2 + μ (T.ft (2 * e + 1) y) ^ 2 = 0.9999999 * (ck (T.oyd ⟨e, y⟩.fst ⟨e, y⟩.snd 0) / 2 * ta3 μ (ax T.X0) (tk (T.oyd ⟨e, y⟩.fst ⟨e, y⟩.snd 0)) (T.y3 ⟨e, y⟩.fst ⟨e, y⟩.snd))
    rw [mem_range] at he hy; have := tk_pos c4 (T.oyd e y 0); have := c4.h_k.2.2 _ ((T.h_oy e he y hy).1.trans (by norm_num))
    --> he : e < 2;  hy : y < T.onY e;  this✝ : 0 < tk (T.oyd e y 0);  this : 0 < ck (T.oyd e y 0)
    have n : (2 * e + 1) / 2 = e := by omega
    rw [show T.ft (2 * e) y = T.oyn e y • fun x => (T.ym e y (x - ax T.X0)).re by ext x; simp [ft, io], show T.ft (2 * e + 1) y = -T.oyn e y • fun x => (T.ym e y (x - ax T.X0)).im by ext x; /-> x : Space  ⊢ T.ft (2 * e + 1) y x = (-T.oyn e y • fun x => ((T.ym e y) (x - ax T.X0)).im) x -/ simp [ft, io, n]]
    --> ⊢ μ (T.oyn e y • fun x => ((T.ym e y) (x - ax T.X0)).re) ^ 2 + μ (-T.oyn e y • fun x => ((T.ym e y) (x - ax T.X0)).im) ^ 2 = …
    simp only [map_smul, smul_eq_mul, mul_pow, neg_sq, T.ym_apply he hy]; rw [T.oyn_, T.oyw_, Real.sq_sqrt (by positivity)]; simp only [ta3, wo3, y3, mul_add, mul_assoc]
  --> ⊢ ∑ i ∈ (range 2).sigma fun e => range (T.onY e), 0.9999999 * (ck (T.oyd i.fst i.snd 0) / 2 * ta3 μ (ax T.X0) (tk (T.oyd i.fst i.snd 0)) (T.y3 i.fst i.snd)) ≤ …
  rw [← sum_fiberwise_of_maps_to (g := fun i : Σ _ : ℕ, ℕ => T.oyd i.1 i.2 0) (t := range 10) fun i h => by simp only [mem_sigma, mem_range] at h ⊢; /-> i : (_ : ℕ) × ℕ;  h : i.fst < 2 ∧ i.snd < T.onY i.fst  ⊢ T.oyd i.fst i.snd 0 < 10 -/ exact (T.h_oy _ h.1 _ h.2).1]
  --> ⊢ ∑ j ∈ range 10, ∑ i ∈ … with T.oyd i.fst i.snd 0 = j, … ≤ …
  refine sum_le_sum fun k hk => ?_
  --> k : ℕ;  hk : k ∈ range 10  ⊢ ∑ i ∈ … with T.oyd i.fst i.snd 0 = k, … ≤ …
  rw [sum_congr rfl fun i h => by rw [(mem_filter.1 h).2], ← mul_sum, ← mul_sum]; have := c4.h_k.2.2 k (by rw [mem_range] at hk; /-> hk : k < 10  ⊢ k < 22 -/ omega)
  --> this : 0 < ck k
  --> ⊢ 0.9999999 * (ck k / 2 * ∑ i ∈ … with T.oyd i.fst i.snd 0 = k, ta3 μ (ax T.X0) (tk k) (T.y3 i.fst i.snd)) ≤ …
  gcongr _ * (_ * ?_); refine (sum_image (g := fun i : Σ _ : ℕ, ℕ => T.y3 i.1 i.2) ?_).symm.trans_le (taylor3 (tk_pos c4 k) h _ _)
  --> ⊢ Set.InjOn (fun i => T.y3 i.fst i.snd) ↑({i ∈ … | T.oyd i.fst i.snd 0 = k})
  rintro ⟨e, y⟩ a ⟨f, z⟩ b c; simp only [mem_coe, mem_filter, mem_sigma, mem_range, y3, Prod.mk.injEq] at a b c
  --> e y f z : ℕ;  a : (e < 2 ∧ y < T.onY e) ∧ T.oyd e y 0 = k
  --> b : (f < 2 ∧ z < T.onY f) ∧ T.oyd f z 0 = k
  --> c : T.oyd e y 1 = T.oyd f z 1 ∧ T.oyd e y 2 = T.oyd f z 2 ∧ 2 * T.oyd e y 3 + e = 2 * T.oyd f z 3 + f
  --> ⊢ ⟨e, y⟩ = ⟨f, z⟩
  obtain rfl : e = f := by omega
  --> ⊢ ⟨e, y⟩ = ⟨e, z⟩
  rw [← (T.h_oy e a.1.1 y a.1.2).2.2, a.2, ← b.2, c.1, c.2.1, show T.oyd e y 3 = T.oyd e z 3 by omega, (T.h_oy e a.1.1 z b.1.2).2.2]
def term (φ : Sf) (q b c : ℕ) : ℝ := rr (inner ℂ (T.mf q b c) φ) ((2 * T.osg q * (-T.osg q) ^ c : ℝ) * inner ℂ (T.tf q b c) φ + ∑ a ∈ range (T.oJ q), ∑ d ∈ range 2, T.oC q b c a d * inner ℂ (T.mf q a d) φ)
lemma bhalf (hs : s < 2) (hp : p < 2) (φ : Sf) : ∃ u ∈ Par p, T.rms s p φ ≤ T.oe * (2 * ri u φ - ri u u) + ∑ q ∈ range (4 * s), ∑ b ∈ range (T.oJ q), ∑ c ∈ range 2, if T.oP q b c = p then T.term φ q b c else 0 := by
  have le : T.oN s p ≤ T.oN 1 p := by rw [T.oN_, T.oN_]; gcongr; /-> ⊢ s ≤ 1 -/ omega
  have G := fun x => SY_SY (n := T.oN s p) (F := T.VV p) (G := T.VV p) (c := fun i j => T.oGm p j i - T.ot * delta i j) (fun i a j b => by rw [T.oGm_, add_sub_cancel_right]; exact T.VV_inner hp (by omega) (by omega)) x
  --> G : ∀ (x : ℕ → ℂ), ri (SY (T.oN s p) (T.VV p) x) (SY (T.oN s p) (T.VV p) x) = QF (T.oN s p) x fun i j => T.oGm p j i - T.ot * delta i j
  obtain ⟨x, hx⟩ := psd_surj (n := T.oN s p) (m := fun i j => T.oGm p j i) T.h_oe.1 (fun x => by
    --> x : ℕ → ℝ
    refine ((sq_nonneg _).trans_eq ((ri_self _).symm.trans (G (x ·)))).trans_eq (sum_congr rfl fun _ _ => sum_congr rfl fun _ _ => ?_); simp [rr]; ring) fun i => inner ℂ (T.VV p i) φ
  --> x : ℕ → ℂ;  hx : ∀ i < T.oN s p, (LF (T.oN s p) x fun j => T.oGm p j i) = inner ℂ (T.VV p i) φ
  refine ⟨SY (T.oN s p) (T.VV p) x, sum_mem fun i _ => Submodule.smul_mem _ _ (by unfold VV; split_ifs; exacts [T.Fn_par hp (by omega) 1, T.Vw_par _ _]), ?_⟩
  --> ⊢ T.rms s p φ ≤ T.oe * (2 * ri (SY (T.oN s p) (T.VV p) x) φ - ri (SY (T.oN s p) (T.VV p) x) (SY (T.oN s p) (T.VV p) x)) + …
  have k := QF_psd (T.h_of s hs p hp) x
  --> k : 0 ≤ QF (T.oN s p) x fun u v => T.oe * T.oGm p v u + ∑ q ∈ range (4 * s), ∑ b ∈ range (T.oJ q), ∑ c ∈ range 2, T.oGm p u (T.nU p + 2 * T.oi q b c) * T.oX p v q b c - ∑ w ∈ range (T.nU p), T.oGm p u w * T.oR s p v w
  rw [QF_sub, QF_conj (G := fun w u => T.oGm p u w) (c := fun u => inner ℂ (T.Fn 1 p u) φ) (fun i h => by rw [hx i (by rw [T.oN_]; omega), VV, if_pos h]) (T.oR_ s p), sub_nonneg, QF_add, QF_mul] at k
  --> k : QF (T.nU p) (fun u => inner ℂ (T.Fn 1 p u) φ) (T.RM s p) ≤ (T.oe * QF (T.oN s p) x fun u v => T.oGm p v u) + QF (T.oN s p) x fun u v => …
  refine k.trans (add_le_add (mul_le_mul_of_nonneg_left ?_ T.h_oe.2.le) ?_)
  --> ⊢ (QF (T.oN s p) x fun u v => T.oGm p v u) ≤ 2 * ri (SY (T.oN s p) (T.VV p) x) φ - …
  · rw [G, SY_ri, sum_congr rfl fun i h => by rw [← hx i (mem_range.1 h)], ← QF_LF, QF_sub, QF_mul, QF_delta]
    --> ⊢ … ≤ (2 * QF (T.oN s p) x fun i j => T.oGm p j i) - ((QF (T.oN s p) x fun i j => T.oGm p j i) - T.ot * ∑ i ∈ range (T.oN s p), ‖x i‖ ^ 2)
    have := T.h_oe.1; /-> this : 0 < T.ot -/ linarith [show 0 ≤ T.ot * ∑ i ∈ range (T.oN s p), ‖x i‖ ^ 2 by positivity]
  --> ⊢ (QF (T.oN s p) x fun u v => ∑ q ∈ range (4 * s), ∑ b ∈ range (T.oJ q), ∑ c ∈ range 2, T.oGm p u (T.nU p + 2 * T.oi q b c) * T.oX p v q b c) ≤ …
  simp only [QF_sum, QF_one]; refine sum_le_sum fun q hq => sum_le_sum fun b hb => sum_le_sum fun c hc => le_of_eq ?_
  --> q : ℕ;  hq : q ∈ range (4 * s);  b : ℕ;  hb : b ∈ range (T.oJ q);  c : ℕ;  hc : c ∈ range 2
  --> ⊢ rr (LF (T.oN s p) x fun i => T.oGm p i (T.nU p + 2 * T.oi q b c)) (LF (T.oN s p) x fun j => T.oX p j q b c) = …
  clear k G; rw [mem_range] at hq hb hc; obtain rfl : s = 1 := by omega
  --> hb : b < T.oJ q;  hc : c < 2  ⊢ rr (LF (T.oN 1 p) x …) (LF (T.oN 1 p) x fun j => T.oX p j q b c) = …
  simp only [T.oX_]; split_ifs with h; swap; /-> h : ¬T.oP q b c = p  ⊢ rr (LF (T.oN 1 p) x fun i => T.oGm p i (T.nU p + 2 * T.oi q b c)) (LF (T.oN 1 p) x fun j => 0) = 0 -/ simp [LF, rr]
  --> h : T.oP q b c = p
  --> ⊢ rr … (LF (T.oN 1 p) x fun j => 2 * T.osg q * (-T.osg q) ^ c * T.oGm p j (T.nU p + (2 * T.oi q b c + 1)) + ∑ a ∈ range (T.oJ q), ∑ d ∈ range 2, T.oC q b c a d * T.oGm p j (T.nU p + 2 * T.oi q a d)) = T.term φ q b c
  have v : ∀ b < T.oJ q, ∀ c < 2, T.oP q b c = p → ∀ j ≤ 2 * T.oi q b c + 1, inner ℂ (T.Vw (T.oP q b c) j) φ = LF (T.oN 1 p) x (T.oGm p · (T.nU p + j)) := fun b hb c hc h j l => by
    --> hb✝ : b✝ < T.oJ q;  hc✝ : c✝ < 2;  h✝ : T.oP q b✝ c✝ = p;  j : ℕ;  l : j ≤ 2 * T.oi q b c + 1
    --> ⊢ inner ℂ (T.Vw (T.oP q b c) j) φ = LF (T.oN 1 p) x fun x => T.oGm p x (T.nU p + j)
    have := (T.h_od q hq b hb c hc).1; rw [h] at this ⊢; rw [hx _ (by rw [T.oN_]; omega)]; /-> this : T.oi q b c < T.onB p  ⊢ inner ℂ (T.Vw p j) φ = inner ℂ (T.VV p (T.nU p + j)) φ -/ simp [VV]
  rw [term, mf, tf, v b hb c hc h _ (by omega), v b hb c hc h _ le_rfl]; congr 1
  --> ⊢ … = (↑(2 * T.osg q * (-T.osg q) ^ c) * LF (T.oN 1 p) x fun x => T.oGm p x (T.nU p + (2 * T.oi q b c + 1))) + ∑ a ∈ range (T.oJ q), ∑ d ∈ range 2, ↑(T.oC q b c a d) * inner ℂ (T.mf q a d) φ
  simp only [LF, Complex.ofReal_add, add_mul, sum_add_distrib, Complex.ofReal_sum, sum_mul, sum_comm (s := range (T.oN 1 p)), Complex.ofReal_mul _ (T.oGm _ _ _), mul_assoc _ _ (x _), ← mul_sum]
  --> ⊢ ↑(2 * T.osg q * (-T.osg q) ^ c) * ∑ i ∈ range (T.oN 1 p), ↑(T.oGm p i (T.nU p + (2 * T.oi q b c + 1))) * x i + ∑ x_1 ∈ range (T.oJ q), ∑ x_2 ∈ range 2, ↑(T.oC q b c x_1 x_2) * ∑ i ∈ range (T.oN 1 p), ↑(T.oGm p i (T.nU p + 2 * T.oi q x_1 x_2)) * x i = ↑(2 * T.osg q * (-T.osg q) ^ c) * ∑ x_1 ∈ range (T.oN 1 p), ↑(T.oGm p x_1 (T.nU p + (2 * T.oi q b c + 1))) * x x_1 + …
  refine congrArg _ (sum_congr rfl fun a ha => sum_congr rfl fun d hd => ?_); rw [mem_range] at ha hd
  --> a : ℕ;  ha : a < T.oJ q;  d : ℕ;  hd : d < 2
  --> ⊢ ↑(T.oC q b c a d) * ∑ i ∈ range (T.oN 1 p), ↑(T.oGm p i (T.nU p + 2 * T.oi q a d)) * x i = …
  by_cases k : T.oP q a d = p; /-> k : T.oP q a d = p -/ rw [mf, v a ha d hd k _ (by omega), LF]
  --> k : ¬T.oP q a d = p
  rw [T.oC_, T.oS_, if_neg (by simp only [T.oP_] at h k ⊢; interval_cases c <;> interval_cases d <;> simp at h k ⊢ <;> omega)]; /-> ⊢ ↑((2 * T.oE q a b * (T.osg q ^ d * (-T.osg q) ^ c) - delta a b * (T.osg q ^ d * T.osg q ^ c + (-T.osg q) ^ d * (-T.osg q) ^ c)) * 0) * … = ↑((2 * T.oE q a b * (T.osg q ^ d * (-T.osg q) ^ c) - delta a b * (T.osg q ^ d * T.osg q ^ c + (-T.osg q) ^ d * (-T.osg q) ^ c)) * 0) * inner ℂ (T.mf q a d) φ -/ simp
lemma boson (ν : Ms) : ∃ R, Low 23 (fun x => T.FQ (dx x - ν)) R ∧ ∀ s < 2, ∀ ψ : Sf, T.rms s 0 (MS T.X0 ψ) + T.rms s 1 (MS T.X0 ψ) ≤ T.oe * ‖ψ‖ ^ 2 + R s ψ := by
  have hi : ∀ q, T.osg q = 1 ∧ io q = 1 ∨ T.osg q = -1 ∧ io q = I := fun q => by rw [T.osg_, io]; /-> q : ℕ  ⊢ (if q % 2 = 0 then 1 else -1) = 1 ∧ (if q % 2 = 0 then 1 else I) = 1 ∨ (if q % 2 = 0 then 1 else -1) = -1 ∧ (if q % 2 = 0 then 1 else I) = I -/ split_ifs <;> simp
  have bd : ∀ q y, Bd fun x => (T.ft q y x : ℂ) := fun q y => by
    --> q y : ℕ  ⊢ Bd fun x => ↑(T.ft q y x)
    obtain ⟨-, C, h⟩ := (io q • T.ym (q / 2) y).kk.bd
    --> C : ℝ;  h : ∀ (x : Space), ‖(io q • T.ym (q / 2) y) x‖ ≤ C
    exact ⟨Continuous.measurable (by unfold ft; fun_prop), _, fun x => (Complex.norm_real _).trans_le (norm_mul_le_of_le (a₁ := T.oyn (q / 2) y) le_rfl ((Complex.abs_re_le_norm _).trans (h _)))⟩
  choose! R L hR using fun q (hq : q < 4) => low_cls (hi q) (fun b c => MS (-T.X0) (T.mf q b c)) (fun b c => MS (-T.X0) (T.tf q b c)) (T.ft q) (bd q) (T.oE q) (T.oZ q) (T.oS q)
    (fun _ _ _ _ _ _ _ _ => by rw [MS_inner, mf_inner]) (fun b hb c hc x => by
      --> q : ℕ;  hq : q < 4;  b : ℕ;  hb : b < T.oJ q;  c : ℕ;  hc : c < 2;  x : Space
      --> ⊢ ↑(∑ y ∈ range (T.onY (q / 2)), T.oZ q b y * T.ft q y x) * (MS (-T.X0) (T.mf q b (1 - c))) x = io q * (MS (-T.X0) (T.tf q b c)) x
      rw [MS_apply, MS_apply, T.tf_eq hq hb hc]; simp only [ft, show x + ax (-T.X0) = x - ax T.X0 by ext k; fin_cases k <;> simp [sub_eq_add_neg]]; generalize x - ax T.X0 = z
      --> z : Space
      --> ⊢ ↑(∑ y ∈ range (T.onY (q / 2)), T.oZ q b y * (T.oyn (q / 2) y * (io q * (T.ym (q / 2) y) z).re)) * (ph (-T.X0) x * (T.mf q b (1 - c)) z) = io q * (ph (-T.X0) x * ((∑ x ∈ range (T.onY (q / 2)), ↑(T.oG q b x) * (T.ym (q / 2) x) z) * (T.mf q b (1 - c)) z))
      have A := fun y (h : y ∈ range _) => T.h_os (q / 2) (by omega) y (mem_range.1 h)
      --> A : ∀ y ∈ range (T.onY (q / 2)), T.oys (q / 2) y < T.onY (q / 2) ∧ T.oys (q / 2) (T.oys (q / 2) y) = y ∧ T.oyd (q / 2) (T.oys (q / 2) y) 0 = T.oyd (q / 2) y 0 ∧ T.oyd (q / 2) (T.oys (q / 2) y) 1 = T.oyd (q / 2) y 2 ∧ T.oyd (q / 2) (T.oys (q / 2) y) 2 = T.oyd (q / 2) y 1 ∧ T.oyd (q / 2) (T.oys (q / 2) y) 3 = T.oyd (q / 2) y 3
      have e : conj (∑ y ∈ range (T.onY (q / 2)), T.oG q b y * T.ym (q / 2) y z) = T.osg q * ∑ y ∈ range (T.onY (q / 2)), T.oG q b y * T.ym (q / 2) y z := by
        rw [map_sum, mul_sum]; symm; refine sum_nbij' (T.oys (q / 2)) (T.oys (q / 2)) (fun y h => mem_range.2 (A y h).1) (fun y h => mem_range.2 (A y h).1) (fun y h => (A y h).2.1) (fun y h => (A y h).2.1) fun y h => ?_
        --> y : ℕ;  h : y ∈ range (T.onY (q / 2))
        --> ⊢ ↑(T.osg q) * (↑(T.oG q b y) * (T.ym (q / 2) y) z) = (starRingEnd ℂ) (↑(T.oG q b (T.oys (q / 2) y)) * (T.ym (q / 2) (T.oys (q / 2) y)) z)
        obtain ⟨l, -, a0, a1, a2, a3⟩ := A y h; rw [mem_range] at h
        --> h : y < T.onY (q / 2);  l : T.oys (q / 2) y < T.onY (q / 2)
        --> a0 : T.oyd (q / 2) (T.oys (q / 2) y) 0 = T.oyd (q / 2) y 0
        --> a1 : T.oyd (q / 2) (T.oys (q / 2) y) 1 = T.oyd (q / 2) y 2
        --> a2 : T.oyd (q / 2) (T.oys (q / 2) y) 2 = T.oyd (q / 2) y 1
        --> a3 : T.oyd (q / 2) (T.oys (q / 2) y) 3 = T.oyd (q / 2) y 3
        have : T.oyn (q / 2) (T.oys (q / 2) y) = T.oyn (q / 2) y := by simp only [T.oyn_, T.oyw_, a0, a1, a2, a3]; congr 3; exact mul_left_comm ..
        rw [T.ym_apply (by omega) l, T.ym_apply (by omega) h]; simp only [T.oG_, this, T.h_oZ q hq b hb y h, mo3, y3, a0, a1, a2, a3, Ga, map_mul, map_pow, ww_conj, wj_conj, Complex.conj_ofReal]; push_cast; /-> ⊢ ↑(T.osg q) * (↑(T.oZ q b y) * ↑(T.oyn (q / 2) y) * (ww z ^ T.oyd (q / 2) y 1 * wj z ^ T.oyd (q / 2) y 2 * ↑(z.ofLp 2) ^ (2 * T.oyd (q / 2) y 3 + q / 2) * Complex.exp (-↑(tk (T.oyd (q / 2) y 0)) * ↑‖z‖ ^ 2))) = ↑(T.osg q) * ↑(T.oZ q b y) * ↑(T.oyn (q / 2) y) * (wj z ^ T.oyd (q / 2) y 2 * ww z ^ T.oyd (q / 2) y 1 * ↑(z.ofLp 2) ^ (2 * T.oyd (q / 2) y 3 + q / 2) * Complex.exp (-↑(tk (T.oyd (q / 2) y 0)) * ↑‖z‖ ^ 2)) -/ ring
      have r : ((io q * ∑ y ∈ range (T.onY (q / 2)), T.oG q b y * T.ym (q / 2) y z).re : ℂ) = _ := Complex.conj_eq_iff_re.1 (by rw [map_mul, e]; /-> ⊢ (starRingEnd ℂ) (io q) * (↑(T.osg q) * ∑ y ∈ range (T.onY (q / 2)), ↑(T.oG q b y) * (T.ym (q / 2) y) z) = io q * ∑ y ∈ range (T.onY (q / 2)), ↑(T.oG q b y) * (T.ym (q / 2) y) z -/ obtain ⟨a, b⟩ | ⟨a, b⟩ := hi q <;> simp [a, b])
      --> r : ↑(io q * ∑ y ∈ range (T.onY (q / 2)), ↑(T.oG q b y) * (T.ym (q / 2) y) z).re = io q * ∑ y ∈ range (T.onY (q / 2)), ↑(T.oG q b y) * (T.ym (q / 2) y) z
      rw [show ∑ y ∈ range (T.onY (q / 2)), T.oZ q b y * (T.oyn (q / 2) y * (io q * T.ym (q / 2) y z).re) = (io q * ∑ y ∈ range (T.onY (q / 2)), T.oG q b y * T.ym (q / 2) y z).re by
        simp only [mul_sum, Complex.re_sum, mul_left_comm (io q), Complex.re_ofReal_mul, T.oG_, mul_assoc], r]; ring) (T.h_oE q hq) fun y => ν (T.ft q y)
  --> R : ℕ → ℕ → (Space → ℂ) → ℝ
  --> L : ∀ q < 4, Low 23 (fun x => ∑ y ∈ range (T.onY (q / 2)), (∑ i, T.ft q y (x i) - ν (T.ft q y)) ^ 2) (R q)
  refine ⟨fun s ψ => ∑ q ∈ range 4, R q s ψ, by simpa only [FQ, LinearMap.sub_apply, dx_apply] using Low.sum (range 4) fun q h => L q (mem_range.1 h), fun s hs ψ => ?_⟩
  --> s : ℕ;  hs : s < 2;  ψ : Sf
  --> ⊢ T.rms s 0 (MS T.X0 ψ) + T.rms s 1 (MS T.X0 ψ) ≤ T.oe * ‖ψ‖ ^ 2 + (fun s ψ => ∑ q ∈ range 4, R q s ψ) s ⇑ψ
  have iv : ∀ u, inner ℂ (MS (-T.X0) u) ψ = inner ℂ u (MS T.X0 ψ) := fun u => by rw [← MS_inner T.X0, MS_MS, add_neg_cancel, MS_zero]
  dsimp only; rw [sum_congr rfl fun q h => hR q (mem_range.1 h) s hs ψ, ← MS_norm T.X0]; simp only [iv, ← T.oC_]; generalize MS T.X0 ψ = φ
  --> φ : Sf
  --> ⊢ T.rms s 0 φ + T.rms s 1 φ ≤ T.oe * ‖φ‖ ^ 2 + ∑ x ∈ range 4, ↑s * ∑ x_1 ∈ range (T.oJ x), ∑ x_2 ∈ range 2, rr (inner ℂ (T.mf x x_1 x_2) φ) (↑(2 * T.osg x * (-T.osg x) ^ x_2) * inner ℂ (T.tf x x_1 x_2) φ + ∑ x_3 ∈ range (T.oJ x), ∑ x_4 ∈ range 2, ↑(T.oC x x_1 x_2 x_3 x_4) * inner ℂ (T.mf x x_3 x_4) φ)
  obtain ⟨u, u0, a⟩ := T.bhalf hs two_pos φ; obtain ⟨v, v1, b⟩ := T.bhalf hs one_lt_two φ
  --> u : Sf;  u0 : u ∈ Par 0
  --> a : T.rms s 0 φ ≤ T.oe * (2 * ri u φ - ri u u) + ∑ q ∈ range (4 * s), ∑ b ∈ range (T.oJ q), ∑ c ∈ range 2, if T.oP q b c = 0 then T.term φ q b c else 0
  --> v : Sf;  v1 : v ∈ Par 1
  --> b : T.rms s 1 φ ≤ T.oe * (2 * ri v φ - ri v v) + ∑ q ∈ range (4 * s), ∑ b ∈ range (T.oJ q), ∑ c ∈ range 2, if T.oP q b c = 1 then T.term φ q b c else 0
  refine (add_le_add a b).trans ?_; rw [add_add_add_comm, ← mul_add]; refine add_le_add (mul_le_mul_of_nonneg_left ?_ T.h_oe.2.le) (le_of_eq ?_)
  --> ⊢ 2 * ri u φ - ri u u + (2 * ri v φ - ri v v) ≤ ‖φ‖ ^ 2
  · have k : 0 ≤ ‖u + v‖ ^ 2 - 2 * ri (u + v) φ + ‖φ‖ ^ 2 := (sq_nonneg _).trans_eq (norm_sub_sq (𝕜 := ℂ) (u + v) φ)
    have o : ri u v = 0 := congrArg Complex.re (par_orth u0 v1).1
    rw [← ri_self] at k; simp only [add_ri, ri_add] at k; /-> k : 0 ≤ ri u u + ri v u + (ri u v + ri v v) - 2 * (ri u φ + ri v φ) + ‖φ‖ ^ 2 -/ linarith [ri_comm u v]
  --> ⊢ ((∑ q ∈ range (4 * s), ∑ b ∈ range (T.oJ q), ∑ c ∈ range 2, if T.oP q b c = 0 then T.term φ q b c else 0) + ∑ q ∈ range (4 * s), ∑ b ∈ range (T.oJ q), ∑ c ∈ range 2, if T.oP q b c = 1 then T.term φ q b c else 0) = …
  have : ∀ q b c (x : ℝ), (if T.oP q b c = 0 then x else 0) + (if T.oP q b c = 1 then x else 0) = x := fun q b c x => by have := T.oP_lt q b c; /-> q b c : ℕ;  x : ℝ;  this : T.oP q b c < 2  ⊢ ((if T.oP q b c = 0 then x else 0) + if T.oP q b c = 1 then x else 0) = x -/ interval_cases T.oP q b c <;> simp
  simp only [← sum_add_distrib, this]; obtain rfl | rfl : s = 0 ∨ s = 1 := by omega
  --> ⊢ ∑ x ∈ range (4 * 0), ∑ x_1 ∈ range (T.oJ x), ∑ x_2 ∈ range 2, T.term φ x x_1 x_2 = ∑ x ∈ range 4, ↑0 * …
  all_goals simp only [term, mul_zero, sum_range_zero, Nat.cast_zero, zero_mul, sum_const_zero, mul_one, Nat.cast_one, one_mul]
end MO
end Sol
end
end

/-! ## Gl -/
section
noncomputable section
namespace Sol
open MeasureTheory Finset Numerics
variable (c4 : C4) (T : ℕ → AT) (M : MO) (hT : ∀ A < 3, (T A).An = A)
def LB : ℝ := ENN - Cst (fun A => (T A).c0) - M.cost - 24 * (M.oe + M.vc + ∑ A ∈ range 3, e0 A + 0.65)
include c4 hT
lemma pot_eq {z : Space} (hz : ∀ A, z ≠ ax (XN A)) : M.E 5 (z - ax M.X0) + ∑ A ∈ range 3, (T A).vb ‖z - ax (XN A)‖ / ‖z - ax (XN A)‖ = UU (fun A => (T A).c0) z - VN z + M.vc := by
  have a : M.E 5 (z - ax M.X0) = ∑ j ∈ range nT, vm j * Tg j z + M.vc := by
    rw [MO.E, MO.EV, M.fn_, if_pos rfl, sum_range_succ, ← sum_subset (range_mono c4.h_T.1) fun j h k => by
      --> j : ℕ;  h : j ∈ range nT;  k : j ∉ range nV  ⊢ vm j * Tg j z = 0
      rw [mem_range] at h k; /-> h : j < nT;  k : ¬j < nV -/ simp [vm, k, (c4.h_T.2 j h).2.2.resolve_left k]]
    --> ⊢ ∑ x ∈ range nV, (M.fp 5 x 3 * if 0 = 0 then 1 else if 0 = 1 then -2 * M.fp 5 x (0 / 2) else M.fx 5 x 0) * ((co (z - ax M.X0) 0 - M.fx 5 x 0) ^ 0 * M.gv (co (z - ax M.X0)) 5 x) + (M.fp 5 nV 3 * if 0 = 0 then 1 else if 0 = 1 then -2 * M.fp 5 nV (0 / 2) else M.fx 5 nV 0) * ((co (z - ax M.X0) 0 - M.fx 5 nV 0) ^ 0 * M.gv (co (z - ax M.X0)) 5 nV) = ∑ x ∈ range nV, vm x * Tg x z + M.vc
    refine congrArg₂ _ (sum_congr rfl fun j hj => ?_) ?_
    --> j : ℕ;  hj : j ∈ range nV
    --> ⊢ (M.fp 5 j 3 * if 0 = 0 then 1 else if 0 = 1 then -2 * M.fp 5 j (0 / 2) else M.fx 5 j 0) * ((co (z - ax M.X0) 0 - M.fx 5 j 0) ^ 0 * M.gv (co (z - ax M.X0)) 5 j) = vm j * Tg j z
    · simp [MO.gv, M.fp_, mem_range.1 hj, sel, co, Tg, Real.exp_add]
    --> ⊢ (M.fp 5 nV 3 * if 0 = 0 then 1 else if 0 = 1 then -2 * M.fp 5 nV (0 / 2) else M.fx 5 nV 0) * ((co (z - ax M.X0) 0 - M.fx 5 nV 0) ^ 0 * M.gv (co (z - ax M.X0)) 5 nV) = M.vc
    simp [MO.gv, M.fp_, sel]
  have b : ∀ A ∈ range 3, (T A).vb ‖z - ax (XN A)‖ / ‖z - ax (XN A)‖ = ∑ j ∈ range nT, delta (own j) A * ((vh j - vm j) * Kg (ta j) z (ax (XN A))) + ∑ k ∈ range 12, VR A (10 + k) ((T A).c0 (10 + k)) ‖z - ax (XN A)‖ - ZN A / ‖z - ax (XN A)‖ := fun A hA => by
    --> A : ℕ;  hA : A ∈ range 3
    --> ⊢ … = ∑ j ∈ range nT, delta (own j) A * ((vh j - vm j) * Kg (ta j) z (ax (XN A))) + ∑ k ∈ range 12, VR A (10 + k) ((T A).c0 (10 + k)) ‖z - ax (XN A)‖ - ZN A / ‖z - ax (XN A)‖
    have r0 := norm_ne_zero_iff.2 (sub_ne_zero.2 (hz A)); unfold Kg; generalize ‖z - ax (XN A)‖ = r at *
    --> r : ℝ;  r0 : r ≠ 0
    --> ⊢ (T A).vb r / r = ∑ j ∈ range nT, delta (own j) A * ((vh j - vm j) * Real.exp (-ta j * r ^ 2)) + ∑ k ∈ range 12, VR A (10 + k) ((T A).c0 (10 + k)) r - ZN A / r
    simp only [AT.vb, AT.vsf, hT A (mem_range.1 hA), Pi.add_apply, Finset.sum_apply, Pi.smul_apply, smul_eq_mul, add_div, sum_div, neg_div, VR]; rw [← sub_eq_add_neg]; congr 2
    --> ⊢ ∑ i ∈ range nT, delta (own i) A * (vh i - vm i) * pr 1 (ta i) r / r = …
    · exact sum_congr rfl fun j _ => by rw [div_eq_iff r0, pr]; /-> j : ℕ;  x✝ : j ∈ range nT  ⊢ delta (own j) A * (vh j - vm j) * (r ^ 1 * Real.exp (-ta j * r ^ 2)) = … * r -/ ring
    --> ⊢ ∑ x ∈ range 12, ∑ x_1 ∈ range (sn A (10 + x)), (2 * (T A).c0 (10 + x) x_1 * sw A (10 + x) x_1 * dm x_1 0 * pr (x_1 + 1) (sa A (10 + x)) r / r + -sw A (10 + x) x_1 * pr (x_1 + x_1 + 1) (sa A (10 + x) + sa A (10 + x)) r / r) = ∑ k ∈ range 12, ∑ j ∈ range (sn A (10 + k)), (2 * (T A).c0 (10 + k) j * sw A (10 + k) j * dm j 0 * pr j (sa A (10 + k)) r - sw A (10 + k) j * pr j (sa A (10 + k)) r ^ 2)
    exact sum_congr rfl fun k _ => sum_congr rfl fun j _ => by rw [← add_div, div_eq_iff r0]; simp only [pr, neg_add, add_mul, Real.exp_add]; /-> k : ℕ;  x✝¹ : k ∈ range 12;  j : ℕ;  x✝ : j ∈ range (sn A (10 + k))  ⊢ … * (r ^ (j + 1) * Real.exp (-sa A (10 + k) * r ^ 2)) + -sw A (10 + k) j * (r ^ (j + j + 1) * (Real.exp (-sa A (10 + k) * r ^ 2) * Real.exp (-sa A (10 + k) * r ^ 2))) = (2 * (T A).c0 (10 + k) j * sw A (10 + k) j * dm j 0 * (r ^ j * Real.exp (-sa A (10 + k) * r ^ 2)) - sw A (10 + k) j * (r ^ j * Real.exp (-sa A (10 + k) * r ^ 2)) ^ 2) * r -/ ring
  have c : ∀ j ∈ range nT, vh j * Tg j z = vm j * Tg j z + ∑ A ∈ range 3, delta (own j) A * ((vh j - vm j) * Kg (ta j) z (ax (XN A))) := fun j _ => by
    --> j : ℕ;  x✝ : j ∈ range nT
    --> ⊢ vh j * Tg j z = vm j * Tg j z + ∑ A ∈ range 3, delta (own j) A * ((vh j - vm j) * Kg (ta j) z (ax (XN A)))
    simp only [delta_eq, kd, ite_mul, one_mul, zero_mul, sum_ite_eq, mem_range]; split_ifs with h; swap; /-> h : ¬own j < 3  ⊢ vh j * Tg j z = vm j * Tg j z + 0 -/ simp [vm, h]
    --> h : own j < 3  ⊢ vh j * Tg j z = vm j * Tg j z + (vh j - vm j) * Kg (ta j) z (ax (XN (own j)))
    rw [show Kg (ta j) z (ax (XN (own j))) = Tg j z by simp [Kg, Tg, tx, tz, h, nsq3, mul_add, Real.exp_add]]; /-> ⊢ vh j * Tg j z = vm j * Tg j z + (vh j - vm j) * Tg j z -/ ring
  rw [a, sum_congr rfl b, UU, sum_congr rfl c, VN]; simp only [sum_add_distrib, sum_sub_distrib]; rw [sum_comm (s := range 3) (t := range nT)]; ring
lemma lower (q : Grid) {up} (hu : up ≤ 24) {E} (h : E ∈ ESet up) : LB T M - 1.3 * (up - 12) ≤ E := by
  obtain ⟨Ψ, sm, cp, an, nr, rfl⟩ := h; have kk : KK Ψ := .of_cpt envN_cont sm.continuous cp; have N : HI _ _ := ⟨kk.intsq, nr⟩
  --> Ψ : Cf 23 → ℂ;  sm : ContDiff ℝ (↑⊤) Ψ;  cp : HasCompactSupport Ψ;  an : Anti up Ψ
  --> nr : ∫ (x : Cf 23), ‖Ψ x‖ ^ 2 = 1;  N : HI (fun x => ‖Ψ x‖ ^ 2) 1
  --> ⊢ LB T M - 1.3 * (↑up - 12) ≤ ∫ (x : Cf 23), EU ENN Ψ x
  refine le_of_forall_pos_le_add fun δ hδ => ?_
  --> δ : ℝ;  hδ : 0 < δ  ⊢ LB T M - 1.3 * (↑up - 12) ≤ (∫ (x : Cf 23), EU ENN Ψ x) + δ
  obtain ⟨ν, c, hc⟩ := kernel c4 M.h_oa.2 (M.taylor c4) (fun A => (T A).c0) (show 0 < δ / 10 by positivity)
  --> ν : Ms;  c : ℕ → ℕ → ℕ → Ix → ℝ
  --> hc : ∀ᵐ (x : Cf 23), (M.FQ (dx x - ν) + ∑ A ∈ range 3, 0.9999999 * ∑ k ∈ range 22, TS A k (c A k) fun i => x i - ax (XN A)) ≤ (Vee x - ∑ i, UU (fun A => (T A).c0) (x i) + Cst fun A => (T A).c0) + 10 * (δ / 10)
  choose P R L hP hR using fun A => (T A).main c4 q 23 (ax (XN A)) (c A)
  --> P : ℕ → Cf 23 → ℝ;  R : ℕ → ℕ → (Space → ℂ) → ℝ;  L : ∀ (A : ℕ), Low 23 (P A) (R A)
  --> hP : ∀ (A : ℕ) (x : Cf 23), P A x ≤ 0.9999999 * ∑ k ∈ range 22, TS (T A).An k (c A k) fun i => x i - ax (XN A)
  --> hR : ∀ (A s : ℕ), s < 2 → ∀ (φ : Sf), ∃ e, HI ((T A).dens φ) e ∧ ∑ i ∈ CH 6, QF (nl (T A).An i.fst) (fun a => cf (lkf (T A).An i.fst a) i ⇑φ) (RL (T A).An s i.fst) ≤ e + R A s fun x => φ (x - ax (XN A))
  choose ψ e d using slice sm cp
  --> ψ : Fin (23 + 1) → (Fin 23 → Space) → Sf
  --> e : ∀ (i : Fin (23 + 1)) (y : Fin 23 → Space), ⇑(ψ i y) = sl i Ψ y
  --> d : ∀ (i : Fin (23 + 1)) (y : Fin 23 → Space) (k : Fin 3) (z : Space), CD 0 k (ψ i y) z = CDN Ψ i k (ins i z y)
  have at' : ∀ A, ∃ (p : ℝ) (r : Fin 24 → ℝ) (f : Fin 24 → (Fin 23 → Space) → ℝ), HI (fun x => P A x * ‖Ψ x‖ ^ 2) p ∧ (∀ i, HI (f i) (r i)) ∧ ∑ i, r i ≤ p ∧ ∀ i y, ∃ e,
      HI (fun z => (T A).dens (MS (XN A) (ψ i y)) (z - ax (XN A))) e ∧ ∑ I ∈ CH 6, QF (nl (T A).An I.1) (fun a => cf (lkf (T A).An I.1 a) I (MS (XN A) (ψ i y))) (RL (T A).An (spin up i) I.1) ≤ e + f i y := fun A => by
    --> A : ℕ
    --> ⊢ ∃ p r f, HI (fun x => P A x * ‖Ψ x‖ ^ 2) p ∧ (∀ (i : Fin 24), HI (f i) (r i)) ∧ ∑ i, r i ≤ p ∧ ∀ (i : Fin (23 + 1)) (y : Fin 23 → Space), ∃ e, HI (fun z => (T A).dens (MS (XN A) (ψ i y)) (z - ax (XN A))) e ∧ ∑ I ∈ CH 6, QF (nl (T A).An I.fst) (fun a => cf (lkf (T A).An I.fst a) I ⇑(MS (XN A) (ψ i y))) (RL (T A).An (spin up i) I.fst) ≤ e + f i y
    have n : ∀ {n} (x : Fin n → Space), ‖∏ i, ph (XN A) (x i)‖ = 1 := by simp [ph_norm]
    obtain ⟨p, r, a, b, l⟩ := L A up (fun x => (∏ i, ph (XN A) (x i)) * Ψ x) ⟨Bd.mul ⟨Continuous.measurable (by simp only [ph_eq]; fun_prop), 1, fun x => (n x).le⟩ kk,
      fun i j h k x => by rw [an i j h k, mul_neg, ← Equiv.prod_comp (Equiv.swap i j) fun i => ph (XN A) (x i)]; rfl, by simpa only [norm_mul, n, one_mul] using N⟩
    --> p : ℝ;  r : Fin (23 + 1) → ℝ;  a : HI (fun x => P A x * ‖(∏ i, ph (XN A) (x i)) * Ψ x‖ ^ 2) p
    --> b : ∀ (i : Fin (23 + 1)), HI (fun y => R A (spin up i) (sl i (fun x => (∏ i, ph (XN A) (x i)) * Ψ x) y)) (r i)
    --> l : ∑ i, r i ≤ p
    refine ⟨p, r, _, by simpa only [norm_mul, n, one_mul] using a, b, l, fun i y => ?_⟩
    --> i : Fin (23 + 1);  y : Fin 23 → Space
    --> ⊢ ∃ e, … ∧ … ≤ e + R A (spin up i) (sl i (fun x => (∏ i, ph (XN A) (x i)) * Ψ x) y)
    obtain ⟨u, hu, u1⟩ : ∃ u, ∏ i, ph (XN A) (y i) = u ∧ ‖u‖ = 1 := ⟨_, rfl, n y⟩
    obtain ⟨v, h, k⟩ := hR A _ (spin_lt up i) (u • MS (XN A) (ψ i y))
    --> v : ℝ;  h : HI ((T A).dens (u • MS (XN A) (ψ i y))) v
    --> k : ∑ i_1 ∈ CH 6, QF (nl (T A).An i_1.fst) (fun a => cf (lkf (T A).An i_1.fst a) i_1 ⇑(u • MS (XN A) (ψ i y))) (RL (T A).An (spin up i) i_1.fst) ≤ v + R A (spin up i) fun x => (u • MS (XN A) (ψ i y)) (x - ax (XN A))
    replace h : HI ((T A).dens (MS (XN A) (ψ i y))) v := h.congr (fun x => by simp [AT.dens, u1]) rfl
    refine ⟨v, ⟨h.1.comp_sub_right _, (integral_sub_right_eq_self _ _).trans h.2⟩, (Eq.trans_le ?_ k).trans_eq ?_⟩
    --> ⊢ … = ∑ i_1 ∈ CH 6, QF (nl (T A).An i_1.fst) (fun a => cf (lkf (T A).An i_1.fst a) i_1 ⇑(u • MS (XN A) (ψ i y))) (RL (T A).An (spin up i) i_1.fst)
    · have a : ∀ f I (w : Sf), cf f I ⇑(u • w) = u * cf f I w := fun f I w => ip_smul_right u _ w
      have b : ∀ a b, rr (u * a) (u * b) = rr a b := fun a b => by rw [← rr_eq, ← rr_eq, map_mul, mul_mul_mul_comm, Complex.conj_mul', u1]; /-> a b : ℂ  ⊢ (↑1 ^ 2 * ((starRingEnd ℂ) a * b)).re = ((starRingEnd ℂ) a * b).re -/ simp
      simp only [QF, a, b]
    --> ⊢ (v + R A (spin up i) fun x => (u • MS (XN A) (ψ i y)) (x - ax (XN A))) = v + …
    congr 2; ext z; rw [Sf.smul_apply, MS_apply, sub_add_cancel, e, sl, sl, Fin.prod_univ_succAbove _ i, ins_same, ← mul_assoc, mul_comm u, ← hu]
    --> z : Space
    --> ⊢ (ph (XN A) (z - ax (XN A)) * ∏ i, ph (XN A) (y i)) * Ψ (ins i z y) = (ph (XN A) z * ∏ i_1, ph (XN A) (ins i z y (i.succAbove i_1))) * Ψ (ins i z y)
    simp [ins, ph_eq]
  choose p r f hp hr hl v hv hq using at'
  --> p : ℕ → ℝ;  r : ℕ → Fin 24 → ℝ;  f : ℕ → Fin 24 → (Fin 23 → Space) → ℝ
  --> hp : ∀ (A : ℕ), HI (fun x => P A x * ‖Ψ x‖ ^ 2) (p A)
  --> hr : ∀ (A : ℕ) (i : Fin 24), HI (f A i) (r A i);  hl : ∀ (A : ℕ), ∑ i, r A i ≤ p A
  --> v : ℕ → Fin (23 + 1) → (Fin 23 → Space) → ℝ
  --> hv : ∀ (A : ℕ) (i : Fin (23 + 1)) (y : Fin 23 → Space), HI (fun z => (T A).dens (MS (XN A) (ψ i y)) (z - ax (XN A))) (v A i y)
  --> hq : ∀ (A : ℕ) (i : Fin (23 + 1)) (y : Fin 23 → Space), ∑ I ∈ CH 6, QF (nl (T A).An I.fst) (fun a => cf (lkf (T A).An I.fst a) I ⇑(MS (XN A) (ψ i y))) (RL (T A).An (spin up i) I.fst) ≤ v A i y + f A i y
  let V := fun s p k => MS (-M.X0) (M.PV s p k)
  obtain ⟨p', r', hp', hr', hl'⟩ := (Low.sum (range 2) fun s _ => Low.sum (range 2) fun p _ => Low.sum (range (M.npv s p)) fun k _ => low_pauli (n := 23) (V s p k).kk s) up Ψ ⟨kk, an, N⟩
  --> p' : ℝ;  r' : Fin (23 + 1) → ℝ
  --> hp' : HI (fun x => (fun x => ∑ k ∈ range 2, ∑ k_1 ∈ range 2, ∑ k_2 ∈ range (M.npv k k_1), (ip ⇑(V k k_1 k_2) ⇑(V k k_1 k_2)).re) x * ‖Ψ x‖ ^ 2) p'
  --> hr' : ∀ (i : Fin (23 + 1)), HI (fun y => (fun s ψ => ∑ k ∈ range 2, ∑ k_1 ∈ range 2, ∑ k_2 ∈ range (M.npv k k_1), kd s k * ‖ip (⇑(V k k_1 k_2)) ψ‖ ^ 2) (spin up i) (sl i Ψ y)) (r' i)
  --> hl' : ∑ i, r' i ≤ p'
  have pc : p' ≤ M.cost * 1 := hp'.le (N.mul _) fun x => by simp only [← M.cost_eq, ri, V, ← Sf.inner_def, MS_inner, le_rfl]
  obtain ⟨RB, LO, hB⟩ := M.boson ν
  --> RB : ℕ → (Space → ℂ) → ℝ;  LO : Low 23 (fun x => M.FQ (dx x - ν)) RB
  --> hB : ∀ s < 2, ∀ (ψ : Sf), M.rms s 0 (MS M.X0 ψ) + M.rms s 1 (MS M.X0 ψ) ≤ M.oe * ‖ψ‖ ^ 2 + RB s ⇑ψ
  obtain ⟨pb, rb, hpb, hrb, hlb⟩ := LO up Ψ ⟨kk, an, N⟩
  --> pb : ℝ;  rb : Fin (23 + 1) → ℝ;  hpb : HI (fun x => (fun x => M.FQ (dx x - ν)) x * ‖Ψ x‖ ^ 2) pb
  --> hrb : ∀ (i : Fin (23 + 1)), HI (fun y => RB (spin up i) (sl i Ψ y)) (rb i);  hlb : ∑ i, rb i ≤ pb
  have uc : Continuous (UU fun A => (T A).c0) := by unfold UU VR Tg pr; fun_prop
  obtain ⟨C, hC⟩ : ∃ C, M.oe + M.vc + ∑ A ∈ range 3, e0 A = C := ⟨_, rfl⟩
  have one : ∀ i, ∃ w, HI (fun x => ∑ k, ‖CDN Ψ i k x‖ ^ 2 / 2 + (UU (fun A => (T A).c0) (x i) + (1.3 * (1 - spin up i) + C)) * ‖Ψ x‖ ^ 2 - VN (x i) * ‖Ψ x‖ ^ 2) w ∧ 0 ≤ w + ∑ A ∈ range 3, r A i + r' i + rb i := fun i => by
    --> i : Fin 24
    --> ⊢ ∃ w, HI (fun x => ∑ k, ‖CDN Ψ i k x‖ ^ 2 / 2 + (UU (fun A => (T A).c0) (x i) + (1.3 * (1 - ↑(spin up i)) + C)) * ‖Ψ x‖ ^ 2 - VN (x i) * ‖Ψ x‖ ^ 2) w ∧ 0 ≤ w + ∑ A ∈ range 3, r A i + r' i + rb i
    have it : Integrable fun x => ∑ k, ‖CDN Ψ i k x‖ ^ 2 / 2 + (UU (fun A => (T A).c0) (x i) + (1.3 * (1 - spin up i) + C)) * ‖Ψ x‖ ^ 2 - VN (x i) * ‖Ψ x‖ ^ 2 :=
      ((integrable_finset_sum _ fun k _ => (CDN_kk sm cp i k).intsq.div_const 2).add (Continuous.integrable_of_hasCompactSupport (by have := sm.continuous; /-> this : Continuous Ψ  ⊢ Continuous ((fun x => UU (fun A => (T A).c0) (x i) + (1.3 * (1 - ↑(spin up i)) + C)) * (fun z => ‖z‖ ^ 2) ∘ Ψ) -/ fun_prop)
        (cp.comp_left (g := fun z : ℂ => ‖z‖ ^ 2) (by simp)).mul_left)).sub (VN_int kk i)
    refine ⟨_, .of it, (((HI.add (fubini i it) (HI.sum (range 3) fun A _ => hr A i)).add (hr' i)).add (hrb i)).nonneg fun y => ?_⟩
    --> y : Fin 23 → Space
    --> ⊢ 0 ≤ (∫ (z : Space), ∑ k, ‖CDN Ψ i k (ins i z y)‖ ^ 2 / 2 + (UU (fun A => (T A).c0) (ins i z y i) + (1.3 * (1 - ↑(spin up i)) + C)) * ‖Ψ (ins i z y)‖ ^ 2 - VN (ins i z y i) * ‖Ψ (ins i z y)‖ ^ 2) + ∑ i_1 ∈ range 3, f i_1 i y + (fun s ψ => ∑ k ∈ range 2, ∑ k_1 ∈ range 2, ∑ k_2 ∈ range (M.npv k k_1), kd s k * ‖ip (⇑(V k k_1 k_2)) ψ‖ ^ 2) (spin up i) (sl i Ψ y) + RB (spin up i) (sl i Ψ y)
    have bo := hB _ (spin_lt up i) (ψ i y); rw [e] at bo
    --> bo : M.rms (spin up i) 0 (MS M.X0 (ψ i y)) + M.rms (spin up i) 1 (MS M.X0 (ψ i y)) ≤ M.oe * ‖ψ i y‖ ^ 2 + RB (spin up i) (sl i Ψ y)
    have m := M.main (spin_lt up i) (MS M.X0 (ψ i y)); have h := M.hi_dens (MS M.X0 (ψ i y))
    --> h : HI (M.dens (MS M.X0 (ψ i y))) (ri (M.A0 (MS M.X0 (ψ i y))) (MS M.X0 (ψ i y)))
    replace h : HI (fun z => M.dens (MS M.X0 (ψ i y)) (z - ax M.X0)) _ := ⟨h.1.comp_sub_right _, (integral_sub_right_eq_self _ _).trans h.2⟩
    --> h : HI (fun z => M.dens (MS M.X0 (ψ i y)) (z - ax M.X0)) (ri (M.A0 (MS M.X0 (ψ i y))) (MS M.X0 (ψ i y)))
    replace h := ((h.add (HI.sum (range 3) fun A _ => hv A i y)).add ((ψ i y).hi.mul (1.3 * (1 - spin up i) + M.oe))).2
    --> h : ∫ (x : Space), (fun x => M.dens (MS M.X0 (ψ i y)) (x - ax M.X0) + ∑ i_1 ∈ range 3, (T i_1).dens (MS (XN i_1) (ψ i y)) (x - ax (XN i_1)) + (1.3 * (1 - ↑(spin up i)) + M.oe) * ‖(ψ i y) x‖ ^ 2) x = ri (M.A0 (MS M.X0 (ψ i y))) (MS M.X0 (ψ i y)) + ∑ i_1 ∈ range 3, v i_1 i y + (1.3 * (1 - ↑(spin up i)) + M.oe) * ‖ψ i y‖ ^ 2
    have l := sum_le_sum fun A (h : A ∈ range 3) => show ∑ I ∈ CH 6, QF (nl A I.1) (fun a => cf (lkf A I.1 a) I (MS (XN A) (ψ i y))) (RL A (spin up i) I.1) ≤ v A i y + f A i y by
      simpa only [hT A (mem_range.1 h)] using hq A i y
    --> l : ∑ i_1 ∈ range 3, ∑ I ∈ CH 6, QF (nl i_1 I.fst) (fun a => cf (lkf i_1 I.fst a) I ⇑(MS (XN i_1) (ψ i y))) (RL i_1 (spin up i) I.fst) ≤ ∑ i_1 ∈ range 3, (v i_1 i y + f i_1 i y)
    have iv : ∀ s p k, ip (V s p k) (sl i Ψ y) = inner ℂ (M.PV s p k) (MS M.X0 (ψ i y)) := fun s p k => by rw [← e, ← Sf.inner_def, ← MS_inner M.X0, MS_MS, add_neg_cancel, MS_zero]
    simp only [MS_MS, M.xa_, sub_add_cancel, MS_norm] at m; rw [sum_add_distrib] at l
    --> l : … ≤ ∑ x ∈ range 3, v x i y + ∑ x ∈ range 3, f x i y
    --> m : 0 ≤ M.rms (spin up i) 0 (MS M.X0 (ψ i y)) + M.rms (spin up i) 1 (MS M.X0 (ψ i y)) + ri (M.A0 (MS M.X0 (ψ i y))) (MS M.X0 (ψ i y)) + 1.3 * (1 - ↑(spin up i)) * ‖ψ i y‖ ^ 2 + ∑ p ∈ range 2, ∑ k ∈ range (M.npv (spin up i) p), ‖inner ℂ (M.PV (spin up i) p k) (MS M.X0 (ψ i y))‖ ^ 2 + ∑ x ∈ range 3, ∑ x_1 ∈ CH 6, QF (nl x x_1.fst) (fun a => cf (lkf x x_1.fst a) x_1 ⇑(MS (XN x) (ψ i y))) (RL x (spin up i) x_1.fst)
    simp only [← mul_sum, iv]; simp only [kd, ite_mul, one_mul, zero_mul, sum_ite_eq, mem_range, spin_lt, if_true]
    --> ⊢ 0 ≤ … + ∑ i_1 ∈ range 2, ∑ i_2 ∈ range (M.npv (spin up i) i_1), ‖inner ℂ (M.PV (spin up i) i_1 i_2) (MS M.X0 (ψ i y))‖ ^ 2 + RB (spin up i) (sl i Ψ y)
    rw [(integral_congr_ae ((ae_all_iff.2 fun A => ae_ne (ax (XN A))).mono fun z hz => ?_)).trans h]; /-> ⊢ 0 ≤ ri (M.A0 (MS M.X0 (ψ i y))) (MS M.X0 (ψ i y)) + ∑ i_1 ∈ range 3, v i_1 i y + (1.3 * (1 - ↑(spin up i)) + M.oe) * ‖ψ i y‖ ^ 2 + ∑ i_1 ∈ range 3, f i_1 i y + … + RB (spin up i) (sl i Ψ y) -/ linarith
    --> z : Space;  hz : ∀ (i : ℕ), z ≠ ax (XN i)
    --> ⊢ … = M.dens (MS M.X0 (ψ i y)) (z - ax M.X0) + ∑ i_1 ∈ range 3, (T i_1).dens (MS (XN i_1) (ψ i y)) (z - ax (XN i_1)) + (1.3 * (1 - ↑(spin up i)) + M.oe) * ‖(ψ i y) z‖ ^ 2
    have a := M.dens_shift (ψ i y) z; have b := pot_eq c4 T M hT hz
    --> a : M.dens (MS M.X0 (ψ i y)) (z - ax M.X0) + ∑ A ∈ range 3, tht A ‖z - ax (XN A)‖ / 2 * ∑ k, ‖((DD k) (MS (XN A) (ψ i y))) (z - ax (XN A))‖ ^ 2 = ∑ k, ‖CD 0 k (ψ i y) z‖ ^ 2 / 2 + M.E 5 (z - ax M.X0) * ‖(ψ i y) z‖ ^ 2
    --> b : M.E 5 (z - ax M.X0) + ∑ A ∈ range 3, (T A).vb ‖z - ax (XN A)‖ / ‖z - ax (XN A)‖ = UU (fun A => (T A).c0) z - VN z + M.vc
    rw [ins_same, sum_congr (s₁ := range 3) rfl fun A h => by rw [AT.dens, hT A (mem_range.1 h), MS_abs], sum_add_distrib, ← sum_mul, sum_add_distrib, show Ψ (ins i z y) = ψ i y z by rw [e]; /-> ⊢ Ψ (ins i z y) = sl i Ψ y z -/ rfl]
    --> ⊢ … + (UU (fun A => (T A).c0) z + (1.3 * (1 - ↑(spin up i)) + C)) * ‖(ψ i y) z‖ ^ 2 - VN z * ‖(ψ i y) z‖ ^ 2 = … + (∑ x ∈ range 3, tht x ‖z - ax (XN x)‖ / 2 * ∑ k, ‖((DD k) (MS (XN x) (ψ i y))) (z - ax (XN x))‖ ^ 2 + (∑ x ∈ range 3, (T x).vb ‖z - ax (XN x)‖ / ‖z - ax (XN x)‖ + ∑ x ∈ range 3, e0 x) * ‖(ψ i y) z‖ ^ 2) + …
    simp only [← d]; /-> ⊢ ∑ x, ‖CD 0 x (ψ i y) z‖ ^ 2 / 2 + … - VN z * ‖(ψ i y) z‖ ^ 2 = … -/ linear_combination -a - (b + hC) * ‖ψ i y z‖ ^ 2
  choose w hw w0 using one
  --> w : Fin 24 → ℝ
  --> hw : ∀ (i : Fin 24), HI (fun x => ∑ k, ‖CDN Ψ i k x‖ ^ 2 / 2 + (UU (fun A => (T A).c0) (x i) + (1.3 * (1 - ↑(spin up i)) + C)) * ‖Ψ x‖ ^ 2 - VN (x i) * ‖Ψ x‖ ^ 2) (w i)
  --> w0 : ∀ (i : Fin 24), 0 ≤ w i + ∑ A ∈ range 3, r A i + r' i + rb i
  have sp : ∑ i : Fin 24, (1 - spin up i : ℝ) = up := by
    have : ∀ i : Fin 24, (1 - spin up i : ℝ) = if i.val < up then 1 else 0 := fun i => by unfold spin; /-> i : Fin 24  ⊢ 1 - ↑(if ↑i < up then 0 else 1) = if ↑i < up then 1 else 0 -/ split_ifs <;> simp
    simp only [this, sum_boole, Fin.card_filter_val_lt, min_eq_right hu]
  have fin := ((((HI.sum univ fun i _ => hw i).add hpb).add (HI.sum (range 3) fun A _ => hp A)).add (N.mul (ENN - Cst (fun A => (T A).c0) - δ - 1.3 * up - 24 * C))).le_ae (.of (EU_int kk (CDN_kk sm cp) ENN)) (hc.mono fun x h => by
    --> x : Cf 23
    --> h : (M.FQ (dx x - ν) + ∑ A ∈ range 3, 0.9999999 * ∑ k ∈ range 22, TS A k (c A k) fun i => x i - ax (XN A)) ≤ (Vee x - ∑ i, UU (fun A => (T A).c0) (x i) + Cst fun A => (T A).c0) + 10 * (δ / 10)
    --> ⊢ ∑ i, (∑ k, ‖CDN Ψ i k x‖ ^ 2 / 2 + (UU (fun A => (T A).c0) (x i) + (1.3 * (1 - ↑(spin up i)) + C)) * ‖Ψ x‖ ^ 2 - VN (x i) * ‖Ψ x‖ ^ 2) + (fun x => M.FQ (dx x - ν)) x * ‖Ψ x‖ ^ 2 + ∑ i ∈ range 3, P i x * ‖Ψ x‖ ^ 2 + ((ENN - Cst fun A => (T A).c0) - δ - 1.3 * ↑up - 24 * C) * ‖Ψ x‖ ^ 2 ≤ EU ENN Ψ x
    have := mul_le_mul_of_nonneg_right ((add_le_add le_rfl (sum_le_sum fun A h => (hP A x).trans_eq (by rw [hT A (mem_range.1 h)]))).trans h) (sq_nonneg ‖Ψ x‖)
    --> this : (M.FQ (dx x - ν) + ∑ i ∈ range 3, P i x) * ‖Ψ x‖ ^ 2 ≤ ((Vee x - ∑ i, UU (fun A => (T A).c0) (x i) + Cst fun A => (T A).c0) + 10 * (δ / 10)) * ‖Ψ x‖ ^ 2
    simp only [EU, sum_sub_distrib (f := fun _ => _ + _), sum_add_distrib, ← sum_mul, ← mul_sum, sp, sum_const, card_univ, Fintype.card_fin, nsmul_eq_mul]; push_cast; /-> ⊢ ∑ x_1, ∑ k, ‖CDN Ψ x_1 k x‖ ^ 2 / 2 + (∑ x_1, UU (fun A => (T A).c0) (x x_1) + (1.3 * ↑up + 24 * C)) * ‖Ψ x‖ ^ 2 - (∑ i, VN (x i)) * ‖Ψ x‖ ^ 2 + M.FQ (dx x - ν) * ‖Ψ x‖ ^ 2 + (∑ i ∈ range 3, P i x) * ‖Ψ x‖ ^ 2 + … ≤ ∑ i, ∑ k, ‖CDN Ψ i k x‖ ^ 2 / 2 + (Vee x - ∑ i, VN (x i) + ENN) * ‖Ψ x‖ ^ 2 -/ linarith)
  --> fin : ∑ i, w i + pb + ∑ i ∈ range 3, p i + ((ENN - Cst fun A => (T A).c0) - δ - 1.3 * ↑up - 24 * C) * 1 ≤ ∫ (x : Cf 23), EU ENN Ψ x
  have a := sum_nonneg (s := univ) fun i _ => w0 i; have b := sum_le_sum (s := range 3) fun A _ => hl A
  --> a : 0 ≤ ∑ i, (w i + ∑ A ∈ range 3, r A i + r' i + rb i)
  --> b : ∑ i ∈ range 3, ∑ i_1, r i i_1 ≤ ∑ i ∈ range 3, p i
  rw [sum_comm] at b; simp only [sum_add_distrib] at a; unfold LB; /-> b : ∑ y, ∑ x ∈ range 3, r x y ≤ ∑ i ∈ range 3, p i;  a : 0 ≤ ∑ x, w x + ∑ x, ∑ A ∈ range 3, r A x + ∑ x, r' x + ∑ x, rb x  ⊢ (ENN - Cst fun A => (T A).c0) - M.cost - 24 * (M.oe + M.vc + ∑ A ∈ range 3, e0 A + 0.65) - 1.3 * (↑up - 12) ≤ (∫ (x : Cf 23), EU ENN Ψ x) + δ -/ linarith
end Sol
end
end

/-! ## Hc -/
section
noncomputable section
namespace Sol
open MeasureTheory Finset ComplexConjugate
open Complex (I)
def HC {α : Type} [MeasureSpace α] (f : α → ℂ) (v : ℂ) : Prop := Integrable f ∧ ∫ x, f x = v
variable {α : Type} [MeasureSpace α] {f g : α → ℂ} {a b : ℂ}
lemma HC.sub (h : HC f a) (k : HC g b) : HC (fun x => f x - g x) (a - b) := ⟨h.1.sub k.1, by rw [integral_sub h.1 k.1, h.2, k.2]⟩
lemma HC.mul (h : HC f a) (c : ℂ) : HC (fun x => c * f x) (c * a) := ⟨h.1.const_mul c, by rw [integral_const_mul, h.2]⟩
lemma HC.sum {ι : Type} (s : Finset ι) {f : ι → α → ℂ} {a : ι → ℂ} (h : ∀ i ∈ s, HC (f i) (a i)) : HC (fun x => ∑ i ∈ s, f i x) (∑ i ∈ s, a i) := …  -- left out, as it's much like another proof
lemma HC.congr (h : HC f a) (e : ∀ x, f x = g x) (k : a = b) : HC g b := by rwa [← funext e, ← k]
lemma HC.hi (h : HC f a) {g : α → ℝ} (e : ∀ x, f x = g x) : HI g a.re := (HI.re h.1).congr (by simp [e]) (by rw [h.2])
lemma HC.sp {f : Fin 3 → ℝ → ℂ} {v : Fin 3 → ℂ} (h : ∀ d, HC (f d) (v d)) : HC (fun x : Space => ∏ d, f d (x d)) (∏ d, v d) := by
  have m := PiLp.volume_preserving_toLp (Fin 3); have e := (MeasurableEquiv.toLp 2 (Fin 3 → ℝ)).measurableEmbedding
  --> m : MeasurePreserving (WithLp.toLp 2) volume volume
  --> e : MeasurableEmbedding ⇑(MeasurableEquiv.toLp 2 (Fin 3 → ℝ))
  exact ⟨(m.integrable_comp_emb e).1 (Integrable.fintype_prod fun d => (h d).1), (m.integral_comp e _).symm.trans ((integral_fintype_prod_volume_eq_prod f).trans (prod_congr rfl fun d _ => (h d).2))⟩
def WW (K : Space → Space → ℝ) (f g : Space → ℂ) : ℂ := ∫ w, (∫ z, K z w * f z) * g w
def CL (k : Fin 3) : Sf →ₗ[ℂ] Sf := DD k + ![(-0.65 * I) • XX 1, (0.65 * I) • XX 0, 0] k
lemma CL_apply (k u z) : CL k u z = DD k u z + I * (AA z k : ℝ) * u z := by rw [AA_eq]; /-> ⊢ ((CL k) u) z = ((DD k) u) z + I * ↑(![-0.65 * z.ofLp 1, 0.65 * (z.ofLp 0 - 0), 0] k) * u z -/ fin_cases k <;> simp [CL] <;> ring
def rho (u v : Sf) (z : Space) : ℂ := conj (u z) * v z
lemma rho_kk (u v) : KK (rho u v) := u.kk.cj.bd.mul v.kk
def KY (t : ℝ) (z w : Space) : ℝ := 1 / ‖z - w‖ * Kg t z w
lemma WW_tail {t M : ℝ} (ht : 0 < t) {f : Space → ℂ} (h : ∀ z, ‖f z‖ ≤ M) {u v : Sf} (hu : ‖u‖ ^ 2 = 1) (hv : ‖v‖ ^ 2 = 1) : ‖WW (KY t) f (rho u v)‖ ≤ M * (2 * Real.pi / t) := by
  have a : HI (fun z : Space => Real.exp (-t * ‖z‖ ^ 2) / ‖z‖ ^ 1) (2 * Real.pi / t) := ⟨integrable_gauss_div ht one_le_two, by
    --> ⊢ ∫ (x : Space), (fun z => Real.exp (-t * ‖z‖ ^ 2) / ‖z‖ ^ 1) x = 2 * Real.pi / t
    rw [integral_fun_norm_addHaar volume fun r => Real.exp (-t * r ^ 2) / r ^ 1, setIntegral_congr_fun (g := pr 1 t) measurableSet_Ioi fun r (h : 0 < r) => by simp [pr]; field_simp, (pr_int 1 ht).2]
    --> ⊢ Module.finrank ℝ Space • volume.real (Metric.ball 0 1) • Numerics.rmom 1 t = 2 * Real.pi / t
    simp [Measure.real, Numerics.rmom, hg_eq, ht.le, show 0 ≤ Real.pi * 4 / 3 by positivity]; field_simp; /-> ⊢ 4 = 2 ^ 2 -/ ring⟩
  have b : ∀ w, ‖∫ z, KY t z w * f z‖ ≤ M * (2 * Real.pi / t) := fun w => by
    --> w : Space  ⊢ ‖∫ (z : Space), ↑(KY t z w) * f z‖ ≤ M * (2 * Real.pi / t)
    rw [← (a.mul M).2, ← integral_sub_right_eq_self (fun z => M * _) w]; refine norm_integral_le_of_norm_le ((a.mul M).1.comp_sub_right w) (.of_forall fun z => ?_)
    --> z : Space  ⊢ ‖↑(KY t z w) * f z‖ ≤ M * (Real.exp (-t * ‖z - w‖ ^ 2) / ‖z - w‖ ^ 1)
    rw [norm_mul, mul_comm, Complex.norm_real, KY, Kg, one_div_mul_eq_div, pow_one, Real.norm_of_nonneg (by positivity)]; gcongr; /-> ⊢ ‖f z‖ ≤ M -/ exact h z
  have c := ((u.hi.add v.hi).mul (1 / 2)).mul (M * (2 * Real.pi / t))
  --> c : HI (fun x => M * (2 * Real.pi / t) * (1 / 2 * (‖u x‖ ^ 2 + ‖v x‖ ^ 2))) (M * (2 * Real.pi / t) * (1 / 2 * (‖u‖ ^ 2 + ‖v‖ ^ 2)))
  refine (norm_integral_le_of_norm_le c.1 (.of_forall fun w => ?_)).trans_eq (by rw [c.2, hu, hv]; /-> ⊢ M * (2 * Real.pi / t) * (1 / 2 * (1 + 1)) = M * (2 * Real.pi / t) -/ ring)
  --> w : Space
  --> ⊢ ‖(∫ (z : Space), ↑(KY t z w) * f z) * rho u v w‖ ≤ M * (2 * Real.pi / t) * (1 / 2 * (‖u w‖ ^ 2 + ‖v w‖ ^ 2))
  rw [norm_mul]; refine mul_le_mul_of_nonneg (b w) ?_ (norm_nonneg _) (by positivity)
  --> ⊢ ‖rho u v w‖ ≤ 1 / 2 * (‖u w‖ ^ 2 + ‖v w‖ ^ 2)
  rw [rho, norm_mul, Complex.norm_conj]; /-> ⊢ ‖u w‖ * ‖v w‖ ≤ 1 / 2 * (‖u w‖ ^ 2 + ‖v w‖ ^ 2) -/ linarith [sq_nonneg (‖u w‖ - ‖v w‖)]
variable {up : ℕ} {U : ℝ} {Ψ : Cf 23 → ℂ}
lemma CDN_mul {η : Cf 23 → ℂ} {D : Cf 23 →L[ℝ] ℂ} {x} (h : HasFDerivAt η D x) (sm : ContDiff ℝ (⊤ : ℕ∞) Ψ) (i k) :
    CDN (fun x => η x * Ψ x) i k x = η x * CDN Ψ i k x + D (Pi.single i (EuclideanSpace.single k 1)) * Ψ x := by
  rw [CDN, (h.fun_mul (sm.differentiable (by simp) x).hasFDerivAt).fderiv]; simp [CDN]; /-> ⊢ η x * (fderiv ℝ Ψ x) … + Ψ x * D (Pi.single i (EuclideanSpace.single k 1)) + I * ↑((AA (x i)).ofLp k) * (η x * Ψ x) = η x * ((fderiv ℝ Ψ x) (Pi.single i (EuclideanSpace.single k 1)) + I * ↑((AA (x i)).ofLp k) * Ψ x) + D (Pi.single i (EuclideanSpace.single k 1)) * Ψ x -/ ring
lemma var_cpt (hb : ∀ E ∈ ESet up, U ≤ E) (sm : ContDiff ℝ (⊤ : ℕ∞) Ψ) (cp : HasCompactSupport Ψ) (an : Anti up Ψ) : 0 ≤ ∫ x, EU (ENN - U) Ψ x := by
  have kk : KK Ψ := .of_cpt envN_cont sm.continuous cp
  obtain h | h := (integral_nonneg fun x => sq_nonneg ‖Ψ x‖ : 0 ≤ ∫ x, ‖Ψ x‖ ^ 2).eq_or_lt
  --> h : 0 = ∫ (x : Cf 23), ‖Ψ x‖ ^ 2
  · exact integral_nonneg_of_ae (((integral_eq_zero_iff_of_nonneg (fun x => sq_nonneg ‖Ψ x‖) kk.intsq).1 h.symm).mono fun x (h : ‖Ψ x‖ ^ 2 = 0) => by simp only [Pi.zero_apply, EU, h, mul_zero]; /-> x : Cf 23;  h : ‖Ψ x‖ ^ 2 = 0  ⊢ 0 ≤ ∑ i, ∑ k, ‖CDN Ψ i k x‖ ^ 2 / 2 + 0 -/ positivity)
  --> h : 0 < ∫ (x : Cf 23), ‖Ψ x‖ ^ 2
  obtain ⟨c, hc⟩ : ∃ c : ℂ, ‖c‖ ^ 2 = (∫ x, ‖Ψ x‖ ^ 2)⁻¹ := ⟨√(∫ x, ‖Ψ x‖ ^ 2)⁻¹, by simp [h.le]⟩
  have E := HI.of (EU_int kk (CDN_kk sm cp) ENN)
  --> E : HI (EU ENN Ψ) (∫ (x : Cf 23), EU ENN Ψ x)
  have := hb _ ⟨fun x => c * Ψ x, contDiff_const.mul sm, cp.mul_left, fun i j h k x => by simp [an i j h k], by simp only [norm_mul, mul_pow, integral_const_mul, hc, inv_mul_cancel₀ h.ne'],
    ((E.mul (‖c‖ ^ 2)).congr (fun x => by
      --> x : Cf 23  ⊢ ‖c‖ ^ 2 * EU ENN Ψ x = EU ENN (fun x => c * Ψ x) x
      simp only [EU, CDN_mul (hasFDerivAt_const c x) sm, ContinuousLinearMap.zero_apply, zero_mul, add_zero, norm_mul, mul_pow, mul_div_assoc, ← mul_sum]; ring) rfl).2.symm⟩
  --> this : U ≤ ‖c‖ ^ 2 * ∫ (x : Cf 23), EU ENN Ψ x
  rw [hc, le_inv_mul_iff₀ h] at this; rw [((E.sub ((HI.of kk.intsq).mul U)).congr (g := EU (ENN - U) Ψ) (fun x => by unfold EU; ring) rfl).2]; /-> this : (∫ (x : Cf 23), ‖Ψ x‖ ^ 2) * U ≤ ∫ (x : Cf 23), EU ENN Ψ x  ⊢ 0 ≤ (∫ (x : Cf 23), EU ENN Ψ x) - U * ∫ (x : Cf 23), ‖Ψ x‖ ^ 2 -/ linarith
lemma var (hb : ∀ E ∈ ESet up, U ≤ E) (sm : ContDiff ℝ (⊤ : ℕ∞) Ψ) (kk : KK Ψ) (dk : ∀ i k, KK (CDN Ψ i k)) (an : Anti up Ψ) : 0 ≤ ∫ x, EU (ENN - U) Ψ x := by
  obtain ⟨η, s, c, o, y⟩ : ∃ η : Cf 23 → ℂ, ContDiff ℝ (⊤ : ℕ∞) η ∧ HasCompactSupport η ∧ η 0 = 1 ∧ ∀ x (σ : Equiv.Perm (Fin 24)), η (x ∘ σ) = η x := by
    have b : ContDiffBump (0 : Space) := default
    refine ⟨fun x => ∏ i, (b (x i) : ℂ), contDiff_prod fun i _ => Complex.ofRealCLM.contDiff.comp (b.contDiff.comp (contDiff_apply _ _ i)),
      .intro (isCompact_univ_pi fun _ => b.hasCompactSupport) fun x h => ?_, by simp [b.one_of_mem_closedBall (Metric.mem_closedBall_self b.rIn_pos.le)], fun x σ => Equiv.prod_comp σ fun i => (b (x i) : ℂ)⟩
    --> x : Cf 23;  h : x ∉ Set.univ.pi fun x => tsupport ↑b  ⊢ ∏ i, ↑(↑b (x i)) = 0
    obtain ⟨i, h⟩ := not_forall.1 (mt Set.mem_univ_pi.2 h); /-> i : Fin (23 + 1);  h : x i ∉ tsupport ↑b -/ exact prod_eq_zero (mem_univ i) (by simp [image_eq_zero_of_notMem_tsupport h])
  obtain ⟨D, hD⟩ : ∃ D : Fin 24 → Fin 3 → Cf 23 → ℂ, ∀ i k, D i k = fun x => fderiv ℝ η x (Pi.single i (EuclideanSpace.single k 1)) := ⟨_, fun _ _ => rfl⟩
  have dc : ∀ i k, Continuous (D i k) := fun i k => hD i k ▸ (s.continuous_fderiv (by simp)).clm_apply continuous_const
  choose B hB using fun i k => (dc i k).bounded_above_of_compact_support (hD i k ▸ c.fderiv_apply ℝ _)
  --> B : Fin 24 → Fin 3 → ℝ;  hB : ∀ (i : Fin 24) (k : Fin 3) (x : Cf 23), ‖D i k x‖ ≤ B i k
  have ec := s.continuous; obtain ⟨C, hC⟩ := ec.bounded_above_of_compact_support c
  --> ec : Continuous η;  C : ℝ;  hC : ∀ (x : Cf 23), ‖η x‖ ≤ C
  have V := VT_int kk (ENN - U); obtain ⟨W, hW⟩ : ∃ W : Cf 23 → ℝ, ∀ x, (Vee x - ∑ i, VN (x i) + (ENN - U)) * ‖Ψ x‖ ^ 2 = W x := ⟨_, fun _ => rfl⟩
  --> V : Integrable (fun x => (Vee x - ∑ i, VN (x i) + (ENN - U)) * ‖Ψ x‖ ^ 2) volume
  simp only [hW] at V; have c1 := CDN_cont sm; have c2 := sm.continuous
  --> V : Integrable (fun x => W x) volume;  c1 : ∀ (i : Fin 24) (k : Fin 3), Continuous (CDN Ψ i k)
  --> c2 : Continuous Ψ
  have key : ContinuousAt (fun e : ℝ => ∫ x, ∑ i, ∑ k, ‖η (e • x) * CDN Ψ i k x + e * D i k (e • x) * Ψ x‖ ^ 2 / 2 + W x * ‖η (e • x)‖ ^ 2) 0 := by
    refine continuousAt_of_dominated (bound := fun x => ∑ i, ∑ k, (C ^ 2 * ‖CDN Ψ i k x‖ ^ 2 + B i k ^ 2 * ‖Ψ x‖ ^ 2) + ‖W x‖ * C ^ 2)
      (.of_forall fun e => AEStronglyMeasurable.add (Continuous.aestronglyMeasurable (by fun_prop)) (V.1.mul (Continuous.aestronglyMeasurable (by fun_prop)))) ?_
      ((integrable_finset_sum _ fun i _ => integrable_finset_sum _ fun k _ => ((dk i k).intsq.const_mul _).add (kk.intsq.const_mul _)).add (V.norm.mul_const _)) (.of_forall fun x => Continuous.continuousAt (by fun_prop))
    --> ⊢ ∀ᶠ (x : ℝ) in nhds 0, ∀ᵐ (a : Cf 23), ‖∑ i, ∑ k, ‖η (x • a) * CDN Ψ i k a + ↑x * D i k (x • a) * Ψ a‖ ^ 2 / 2 + W a * ‖η (x • a)‖ ^ 2‖ ≤ ∑ i, ∑ k, (C ^ 2 * ‖CDN Ψ i k a‖ ^ 2 + B i k ^ 2 * ‖Ψ a‖ ^ 2) + ‖W a‖ * C ^ 2
    filter_upwards [Metric.closedBall_mem_nhds 0 one_pos] with e he; rw [mem_closedBall_zero_iff] at he
    --> e : ℝ;  he : ‖e‖ ≤ 1
    --> ⊢ ∀ᵐ (a : Cf 23), ‖∑ i, ∑ k, ‖η (e • a) * CDN Ψ i k a + ↑e * D i k (e • a) * Ψ a‖ ^ 2 / 2 + W a * ‖η (e • a)‖ ^ 2‖ ≤ …
    refine .of_forall fun x => norm_add_le_of_le (norm_sum_le_of_le _ fun i _ => norm_sum_le_of_le _ fun k _ => ?_) (by rw [norm_mul, norm_pow, norm_norm]; gcongr; /-> x : Cf 23  ⊢ ‖η (e • x)‖ ≤ C -/ apply hC)
    --> x : Cf 23;  i : Fin 24;  x✝¹ : i ∈ univ;  k : Fin 3;  x✝ : k ∈ univ
    --> ⊢ ‖‖η (e • x) * CDN Ψ i k x + ↑e * D i k (e • x) * Ψ x‖ ^ 2 / 2‖ ≤ C ^ 2 * ‖CDN Ψ i k x‖ ^ 2 + B i k ^ 2 * ‖Ψ x‖ ^ 2
    have : ‖η (e • x) * CDN Ψ i k x + e * D i k (e • x) * Ψ x‖ ≤ C * ‖CDN Ψ i k x‖ + 1 * B i k * ‖Ψ x‖ := (norm_add_le _ _).trans (by simp only [norm_mul, Complex.norm_real]; gcongr; apply hC; /-> ⊢ ‖D i k (e • x)‖ ≤ B i k -/ apply hB)
    rw [Real.norm_of_nonneg (by positivity)]; /-> ⊢ ‖η (e • x) * CDN Ψ i k x + ↑e * D i k (e • x) * Ψ x‖ ^ 2 / 2 ≤ C ^ 2 * ‖CDN Ψ i k x‖ ^ 2 + B i k ^ 2 * ‖Ψ x‖ ^ 2 -/ linarith [pow_le_pow_left₀ (norm_nonneg _) this 2, sq_nonneg (C * ‖CDN Ψ i k x‖ - B i k * ‖Ψ x‖)]
  refine (ge_of_tendsto (key.tendsto.mono_left (nhdsWithin_le_nhds (s := {0}ᶜ))) (eventually_nhdsWithin_of_forall fun e (he : e ≠ 0) => ?_)).trans_eq (by simp only [EU, hW]; /-> ⊢ ∫ (x : Cf 23), ∑ i, ∑ k, ‖η (0 • x) * CDN Ψ i k x + ↑0 * D i k (0 • x) * Ψ x‖ ^ 2 / 2 + W x * ‖η (0 • x)‖ ^ 2 = ∫ (x : Cf 23), ∑ i, ∑ k, ‖CDN Ψ i k x‖ ^ 2 / 2 + W x -/ simp [o])
  --> e : ℝ;  he : e ≠ 0
  --> ⊢ 0 ≤ ∫ (x : Cf 23), ∑ i, ∑ k, ‖η (e • x) * CDN Ψ i k x + ↑e * D i k (e • x) * Ψ x‖ ^ 2 / 2 + W x * ‖η (e • x)‖ ^ 2
  refine (var_cpt (Ψ := fun x => η (e • x) * Ψ x) hb ((s.comp (contDiff_const_smul e)).mul sm) (c.comp_smul he).mul_right fun i j h k x => by dsimp only; rw [an i j h k, mul_neg, ← y (e • x) (.swap i j)]; rfl).trans_eq (integral_congr_ae (.of_forall fun x => ?_))
  --> x : Cf 23  ⊢ EU (ENN - U) (fun x => η (e • x) * Ψ x) x = (fun x => …) x
  have d : HasFDerivAt (fun x => η (e • x)) _ x := (s.differentiable (by simp) _).hasFDerivAt.comp x ((hasFDerivAt_id (𝕜 := ℝ) x).fun_const_smul e)
  --> d : HasFDerivAt (fun x => η (e • x)) (fderiv ℝ η (e • x) ∘SL (e • ContinuousLinearMap.id ℝ (Cf 23))) x
  simp only [EU, CDN_mul d sm, hD, ← hW]; simp; /-> ⊢ (Vee x - ∑ i, VN (x i) + (ENN - U)) * (‖η (e • x)‖ * ‖Ψ x‖) ^ 2 = (Vee x - ∑ i, VN (x i) + (ENN - U)) * ‖Ψ x‖ ^ 2 * ‖η (e • x)‖ ^ 2 -/ ring
end Sol
end
end

/-! ## Sl -/
section
noncomputable section
namespace Sol
open MeasureTheory Finset ComplexConjugate Equiv
variable {n : ℕ} (sp : Fin (n + 1) → ℕ) (φ : Fin (n + 1) → Sf) {i j : Fin (n + 1)} {σ τ : Perm (Fin (n + 1))}
def GP : Finset (Perm (Fin (n + 1))) := {σ | ∀ i, sp (σ i) = sp i}
def sgn (σ : Perm (Fin (n + 1))) : ℂ := (Perm.sign σ : ℤ)
lemma sgn_sq : conj (sgn σ) * sgn σ = 1 := by rcases Int.units_eq_one_or (Perm.sign σ) with h | h <;> simp [sgn, h]
lemma sgn_swap (h : i ≠ j) : sgn (σ * swap i j) = -sgn σ := by simp [sgn, h]
lemma mem_GP : σ ∈ GP sp ↔ ∀ i, sp (σ i) = sp i := by simp [GP]
lemma GP_swap (h : σ ∈ GP sp) : σ * swap i j ∈ GP sp ↔ sp i = sp j := by
  simp only [mem_GP] at h; simp only [mem_GP, Perm.mul_apply, h]; /-> h : ∀ (i : Fin (n + 1)), sp (σ i) = sp i  ⊢ (∀ (i_1 : Fin (n + 1)), sp ((swap i j) i_1) = sp i_1) ↔ sp i = sp j -/ exact ⟨fun h => by simpa using h j, fun h => apply_swap_eq_self h⟩
def NP : ℝ := #(GP sp)
lemma NP_pos : 0 < NP sp := Nat.cast_pos.2 (card_pos.2 ⟨1, by simp [GP]⟩)
def SL (x : Cf n) : ℂ := ∑ σ ∈ GP sp, sgn σ * ∏ l, φ (σ l) (x l)
def PR (f : Fin (n + 1) → Space → ℂ) (x : Cf n) : ℂ := ∏ l, f l (x l)
lemma PR_kk {f : Fin (n + 1) → Space → ℂ} (h : ∀ l, KK (f l)) : KK (PR f) := by
  choose m C h using h
  --> m : ∀ (l : Fin (n + 1)), Measurable (f l);  C : Fin (n + 1) → ℝ
  --> h : ∀ (l : Fin (n + 1)) (x : Space), ‖f l x‖ ≤ C l * Env.env x
  exact ⟨measurable_prod _ fun l _ => (m l).comp (measurable_pi_apply l), ∏ l, C l, fun x => by rw [PR, norm_prod, envN, ← prod_mul_distrib]; gcongr; /-> x : Cf n;  b : Fin (n + 1);  a✝ : b ∈ univ  ⊢ ‖f b (x b)‖ ≤ C b * Env.env (x b) -/ apply h⟩
def S1 (i : Fin (n + 1)) (L : Sf → Sf) : Cf n → ℂ := ∑ σ ∈ GP sp, sgn σ • PR fun l => ⇑(if l = i then L (φ (σ l)) else φ (σ l))
lemma S1_eq (i L x) : S1 sp φ i L x = ∑ σ ∈ GP sp, L (φ (σ i)) (x i) * (sgn σ * ∏ l ∈ univ.erase i, φ (σ l) (x l)) := by
  rw [S1, Finset.sum_apply]; refine sum_congr rfl fun σ _ => ?_
  --> σ : Perm (Fin (n + 1));  x✝ : σ ∈ GP sp
  --> ⊢ (sgn σ • PR fun l => ⇑(if l = i then L (φ (σ l)) else φ (σ l))) x = …
  rw [Pi.smul_apply, PR, ← mul_prod_erase _ _ (mem_univ i), if_pos rfl, prod_congr rfl fun l h => by rw [if_neg (ne_of_mem_erase h)]]; /-> ⊢ sgn σ • ((L (φ (σ i))) (x i) * ∏ l ∈ univ.erase i, (φ (σ l)) (x l)) = … -/ exact mul_left_comm ..
lemma S1_id (i) : S1 sp φ i id = SL sp φ := by ext x; /-> x : Cf n  ⊢ S1 sp φ i id x = SL sp φ x -/ simp [S1, SL, PR]
lemma S1_lin {L M : Sf → Sf} {c : Space → ℂ} {d : ℂ} (h : ∀ u z, L u z = d * M u z + c z * u z) (i x) : S1 sp φ i L x = d * S1 sp φ i M x + c (x i) * SL sp φ x := by
  simp only [← S1_id sp φ i, S1_eq, h, add_mul, sum_add_distrib, mul_sum, mul_assoc, id]
lemma S1_kk (i L) : KK (S1 sp φ i L) := .sum fun _ _ => (PR_kk fun _ => Sf.kk _).smul _
lemma SL_sm : ContDiff ℝ (⊤ : ℕ∞) (SL sp φ) := .sum fun _ _ => contDiff_const.mul (contDiff_prod fun l _ => (Sf.sc _).cd.comp (contDiff_apply _ _ l))
lemma SL_d (i k x) : fderiv ℝ (SL sp φ) x (Pi.single i (EuclideanSpace.single k 1)) = S1 sp φ i (DD k) x := by
  have : HasFDerivAt (SL sp φ) _ x := .fun_sum fun σ _ => (HasFDerivAt.finset_prod fun l _ => ((φ (σ l)).sc.diff _).hasFDerivAt.comp x (hasFDerivAt_apply (𝕜 := ℝ) l x)).const_mul (sgn σ)
  --> this : HasFDerivAt (SL sp φ) (∑ i ∈ GP sp, sgn i • ∑ i_1, (∏ j ∈ univ.erase i_1, (⇑(φ (i j)) ∘ fun f => f j) x) • fderiv ℝ (⇑(φ (i i_1))) (x i_1) ∘SL ContinuousLinearMap.proj i_1) x
  rw [this.fderiv, S1_eq, ContinuousLinearMap.sum_apply]; refine sum_congr rfl fun σ _ => ?_
  --> σ : Perm (Fin (n + 1));  x✝ : σ ∈ GP sp
  --> ⊢ (sgn σ • ∑ i, (∏ j ∈ univ.erase i, (⇑(φ (σ j)) ∘ fun f => f j) x) • fderiv ℝ (⇑(φ (σ i))) (x i) ∘SL ContinuousLinearMap.proj i) … = ((DD k) (φ (σ i))) (x i) * (sgn σ * ∏ l ∈ univ.erase i, (φ (σ l)) (x l))
  rw [ContinuousLinearMap.smul_apply, ContinuousLinearMap.sum_apply, Fintype.sum_eq_single i fun l h => by simp [h], show ∀ (u : Sf) z, DD k u z = dd k u z from fun _ _ => rfl]; simp [dd]; /-> ⊢ sgn σ * ((∏ x_1 ∈ univ.erase i, (φ (σ x_1)) (x x_1)) * (fderiv ℝ (⇑(φ (σ i))) (x i)) (EuclideanSpace.single k 1)) = (fderiv ℝ (⇑(φ (σ i))) (x i)) (EuclideanSpace.single k 1) * (sgn σ * ∏ x_1 ∈ univ.erase i, (φ (σ x_1)) (x x_1)) -/ ring
lemma SL_anti (h : i ≠ j) (k : sp i = sp j) (x : Cf n) : SL sp φ (x ∘ swap i j) = -SL sp φ x := by
  rw [SL, SL, ← sum_neg_distrib]
  --> ⊢ ∑ σ ∈ GP sp, sgn σ * ∏ l, (φ (σ l)) ((x ∘ ⇑(swap i j)) l) = ∑ x_1 ∈ GP sp, -(sgn x_1 * ∏ l, (φ (x_1 l)) (x l))
  refine sum_nbij' (· * swap i j) (· * swap i j) (fun σ h => (GP_swap sp h).2 k) (fun σ h => (GP_swap sp h).2 k) (by simp) (by simp) fun σ _ => ?_
  --> σ : Perm (Fin (n + 1));  x✝ : σ ∈ GP sp
  --> ⊢ sgn σ * ∏ l, (φ (σ l)) ((x ∘ ⇑(swap i j)) l) = -(sgn (σ * swap i j) * ∏ l, (φ ((σ * swap i j) l)) (x l))
  rw [sgn_swap h, ← Equiv.prod_comp (swap i j)]; /-> ⊢ sgn σ * ∏ i_1, (φ (σ ((swap i j) i_1))) ((x ∘ ⇑(swap i j)) ((swap i j) i_1)) = -(-sgn σ * ∏ l, (φ ((σ * swap i j) l)) (x l)) -/ simp
lemma perm_ext (h : ∀ l ≠ i, σ l = τ l) : τ = σ := Equiv.ext fun l => by
  --> ⊢ τ l = σ l
  by_cases k : l = i; swap; /-> k : ¬l = i -/ exact (h l k).symm
  --> k : l = i
  obtain ⟨m, e⟩ := τ.surjective (σ l); by_cases p : m = i; /-> m : Fin (n + 1);  e : τ m = σ l;  p : m = i -/ rw [← e, p, k]
  --> m : Fin (n + 1);  e : τ m = σ l;  p : ¬m = i
  exact (p ((σ.injective ((h m p).trans e)).trans k)).elim
lemma pair_int (h : i ≠ j) {K : Space → Space → ℝ} {f} (it : Integrable fun x : Cf n => K (x i) (x j) * PR f x) :
    HC (fun x : Cf n => K (x i) (x j) * PR f x) (WW K (f i) (f j) * ∏ l, if l = i ∨ l = j then 1 else ∫ z, f l z) := by
  obtain ⟨j, rfl⟩ := Fin.exists_succAbove_eq h.symm
  --> j : Fin n;  h : i ≠ i.succAbove j
  --> it : Integrable (fun x => ↑(K (x i) (x (i.succAbove j))) * PR f x) volume
  --> ⊢ HC (fun x => ↑(K (x i) (x (i.succAbove j))) * PR f x) (WW K (f i) (f (i.succAbove j)) * ∏ l, if l = i ∨ l = i.succAbove j then 1 else ∫ (z : Space), f l z)
  refine ⟨it, (fubini i it).2.symm.trans (Eq.trans ?_ ((integral_fintype_prod_volume_eq_prod fun l w => (if l = j then ∫ z, K z w * f i z else 1) * f (i.succAbove l) w).trans ?_))⟩
  --> ⊢ ∫ (y : Fin n → Space) (z : Space), ↑(K (ins i z y i) (ins i z y (i.succAbove j))) * PR f (ins i z y) = ∫ (x : Fin n → Space), ∏ i_1, (if i_1 = j then ∫ (z : Space), ↑(K z (x i_1)) * f i z else 1) * f (i.succAbove i_1) (x i_1)
  · congr 1; ext y; /-> y : Fin n → Space  ⊢ ∫ (z : Space), … = ∏ i_1, (if i_1 = j then ∫ (z : Space), ↑(K z (y i_1)) * f i z else 1) * f (i.succAbove i_1) (y i_1) -/ simp only [PR, Fin.prod_univ_succAbove _ i, ins, Fin.insertNth_apply_same, Fin.insertNth_apply_succAbove, ← mul_assoc, integral_mul_const, prod_mul_distrib, Fintype.prod_ite_eq']
  --> ⊢ ∏ i_1, ∫ (x : Space), (if i_1 = j then ∫ (z : Space), ↑(K z x) * f i z else 1) * f (i.succAbove i_1) x = WW K (f i) (f (i.succAbove j)) * …
  rw [Fin.prod_univ_succAbove _ i, if_pos (.inl rfl), one_mul, ← Fintype.prod_ite_eq' j fun _ => WW K _ _, ← prod_mul_distrib]
  --> ⊢ … = ∏ x, (if x = j then WW K (f i) (f (i.succAbove j)) else 1) * if i.succAbove x = i ∨ i.succAbove x = i.succAbove j then 1 else ∫ (z : Space), f (i.succAbove x) z
  exact prod_congr rfl fun l _ => by by_cases k : l = j <;> simp [k, WW]
def EX (K : Space → Space → ℝ) (a b : Fin (n + 1)) : ℂ := WW K (rho (φ a) (φ a)) (rho (φ b) (φ b)) - if sp a = sp b then WW K (rho (φ a) (φ b)) (rho (φ b) (φ a)) else 0
variable {sp φ} (ho : ∀ a b, sp a = sp b → inner ℂ (φ a) (φ b) = if a = b then 1 else 0)
include ho
lemma GP_on (h : σ ∈ GP sp) (k : τ ∈ GP sp) (l) : inner ℂ (φ (σ l)) (φ (τ l)) = if σ l = τ l then 1 else 0 := ho _ _ (by rw [(mem_GP sp).1 h, (mem_GP sp).1 k])
lemma ip_S1 (i L M) : ip (S1 sp φ i L) (S1 sp φ i M) = ∑ σ ∈ GP sp, inner ℂ (L (φ (σ i))) (M (φ (σ i))) := by
  have p : ∀ f g : Fin (n + 1) → Sf, ip (PR fun l => f l) (PR fun l => g l) = ∏ l, inner ℂ (f l) (g l) := fun f g => by
    --> f g : Fin (n + 1) → Sf  ⊢ ip (PR fun l => ⇑(f l)) (PR fun l => ⇑(g l)) = ∏ l, inner ℂ (f l) (g l)
    simp only [ip, PR, map_prod, ← prod_mul_distrib]; /-> ⊢ ∫ (x : Cf n), ∏ x_1, (starRingEnd ℂ) ((f x_1) (x x_1)) * (g x_1) (x x_1) = ∏ l, inner ℂ (f l) (g l) -/ exact integral_fintype_prod_volume_eq_prod fun l z => conj (f l z) * g l z
  rw [S1, ip_sum_left (fun _ _ => (PR_kk fun _ => Sf.kk _).smul _) (S1_kk ..)]; refine sum_congr rfl fun σ h => ?_
  --> σ : Perm (Fin (n + 1));  h : σ ∈ GP sp
  --> ⊢ ip (sgn σ • PR fun x => ⇑(if x = i then L (φ (σ x)) else φ (σ x))) (S1 sp φ i M) = inner ℂ (L (φ (σ i))) (M (φ (σ i)))
  rw [S1, ip_sum_right (fun _ _ => (PR_kk fun _ => Sf.kk _).smul _) ((PR_kk fun _ => Sf.kk _).smul _), sum_eq_single_of_mem σ h fun τ k e => ?_]
  --> ⊢ ip … (sgn σ • PR fun x => ⇑(if x = i then M (φ (σ x)) else φ (σ x))) = inner ℂ (L (φ (σ i))) (M (φ (σ i)))
  · rw [ip_smul_left, ip_smul_right, ← mul_assoc, sgn_sq, p, Fintype.prod_eq_single i fun l k => by simp only [if_neg k, GP_on ho h h, if_true]]; /-> ⊢ 1 * inner ℂ (if i = i then L (φ (σ i)) else φ (σ i)) (if i = i then M (φ (σ i)) else φ (σ i)) = inner ℂ (L (φ (σ i))) (M (φ (σ i))) -/ simp
  --> τ : Perm (Fin (n + 1));  k : τ ∈ GP sp;  e : τ ≠ σ
  --> ⊢ ip … (sgn τ • PR fun x => ⇑(if x = i then M (φ (τ x)) else φ (τ x))) = 0
  obtain ⟨l, a, b⟩ := not_forall₂.1 (mt (perm_ext (i := i)) e)
  --> l : Fin (n + 1);  a : l ≠ i;  b : ¬σ l = τ l
  rw [ip_smul_left, ip_smul_right, p, prod_eq_zero (mem_univ l) (by simp only [if_neg a, GP_on ho h k, if_neg b])]; /-> ⊢ (starRingEnd ℂ) (sgn σ) * (sgn τ * 0) = 0 -/ simp
lemma SL_nrm : HI (fun x => ‖SL sp φ x‖ ^ 2) (NP sp) :=
  (HI.ip (S1_kk sp φ 0 id) (S1_kk sp φ 0 id)).congr (fun x => by rw [rr_eq, rr_self, S1_id]) (by simp only [ip_S1 ho, id, ho _ _ rfl]; /-> ⊢ (∑ x ∈ GP sp, if True then 1 else 0).re = NP sp -/ simp [NP])
lemma one_body (L M) : HI (fun x => ∑ i, rr (S1 sp φ i L x) (S1 sp φ i M x)) (NP sp * (∑ a, inner ℂ (L (φ a)) (M (φ a))).re) := by
  refine (HI.sum univ fun i _ => HI.ip (S1_kk sp φ i L) (S1_kk sp φ i M)).congr (fun x => by simp only [rr_eq]) ?_
  --> ⊢ ∑ i, (ip (S1 sp φ i L) (S1 sp φ i M)).re = NP sp * (∑ a, inner ℂ (L (φ a)) (M (φ a))).re
  rw [← Complex.re_sum, ← Complex.re_ofReal_mul]; simp only [ip_S1 ho]; rw [sum_comm, sum_congr rfl fun σ _ => Equiv.sum_comp σ fun a => inner ℂ (L (φ a)) (M (φ a))]; /-> ⊢ (∑ σ ∈ GP sp, ∑ i, inner ℂ (L (φ i)) (M (φ i))).re = (↑(NP sp) * ∑ a, inner ℂ (L (φ a)) (M (φ a))).re -/ simp [NP]
lemma two_body {K : Space → Space → ℝ} (hK : ∀ i j, i ≠ j → ∀ F : Cf n → ℂ, KK F → Integrable fun x => K (x i) (x j) * F x) :
    HI (fun x => (∑ i, ∑ j ∈ univ.erase i, K (x i) (x j)) * ‖SL sp φ x‖ ^ 2) (NP sp * (∑ a, ∑ b, EX sp φ K a b).re) := by
  have key : ∀ i j, i ≠ j → HC (fun x => K (x i) (x j) * (conj (SL sp φ x) * SL sp φ x)) (∑ σ ∈ GP sp, EX sp φ K (σ i) (σ j)) := fun i j h => by
    --> i j : Fin (n + 1);  h : i ≠ j
    --> ⊢ HC (fun x => ↑(K (x i) (x j)) * ((starRingEnd ℂ) (SL sp φ x) * SL sp φ x)) (∑ σ ∈ GP sp, EX sp φ K (σ i) (σ j))
    refine (HC.sum (GP sp) fun σ _ => HC.sum (GP sp) fun τ _ => (pair_int h (hK i j h _ (PR_kk fun l => rho_kk (φ (σ l)) (φ (τ l))))).mul (conj (sgn σ) * sgn τ)).congr (fun x => ?_) (sum_congr rfl fun σ hσ => ?_)
    --> x : Cf n
    --> ⊢ ∑ i_1 ∈ GP sp, ∑ i_2 ∈ GP sp, (starRingEnd ℂ) (sgn i_1) * sgn i_2 * (↑(K (x i) (x j)) * PR (fun l => rho (φ (i_1 l)) (φ (i_2 l))) x) = …
    · rw [SL, map_sum, sum_mul_sum]; simp only [mul_sum, PR, rho, prod_mul_distrib, map_mul, map_prod]; /-> ⊢ ∑ x_1 ∈ GP sp, ∑ x_2 ∈ GP sp, (starRingEnd ℂ) (sgn x_1) * sgn x_2 * (↑(K (x i) (x j)) * ((∏ x_3, (starRingEnd ℂ) ((φ (x_1 x_3)) (x x_3))) * ∏ x_3, (φ (x_2 x_3)) (x x_3))) = ∑ x_1 ∈ GP sp, ∑ i_1 ∈ GP sp, ↑(K (x i) (x j)) * (((starRingEnd ℂ) (sgn x_1) * ∏ x_2, (starRingEnd ℂ) ((φ (x_1 x_2)) (x x_2))) * (sgn i_1 * ∏ l, (φ (i_1 l)) (x l))) -/ exact sum_congr rfl fun _ _ => sum_congr rfl fun _ _ => by ring
    --> σ : Perm (Fin (n + 1));  hσ : σ ∈ GP sp
    --> ⊢ ∑ i_1 ∈ GP sp, (starRingEnd ℂ) (sgn σ) * sgn i_1 * (WW K (rho (φ (σ i)) (φ (i_1 i))) (rho (φ (σ j)) (φ (i_1 j))) * ∏ l, if l = i ∨ l = j then 1 else ∫ (z : Space), rho (φ (σ l)) (φ (i_1 l)) z) = EX sp φ K (σ i) (σ j)
    trans ∑ τ ∈ GP sp, ((if τ = σ then WW K (rho (φ (σ i)) (φ (σ i))) (rho (φ (σ j)) (φ (σ j))) else 0) - if τ = σ * swap i j then WW K (rho (φ (σ i)) (φ (σ j))) (rho (φ (σ j)) (φ (σ i))) else 0)
    swap; /-> ⊢ ∑ τ ∈ GP sp, ((if τ = σ then WW K (rho (φ (σ i)) (φ (σ i))) (rho (φ (σ j)) (φ (σ j))) else 0) - if τ = σ * swap i j then WW K (rho (φ (σ i)) (φ (σ j))) (rho (φ (σ j)) (φ (σ i))) else 0) = EX sp φ K (σ i) (σ j) -/ simp only [sum_sub_distrib, sum_ite_eq', hσ, if_true, GP_swap sp hσ, EX, (mem_GP sp).1 hσ]
    --> ⊢ … = ∑ τ ∈ GP sp, ((if τ = σ then WW K (rho (φ (σ i)) (φ (σ i))) (rho (φ (σ j)) (φ (σ j))) else 0) - if τ = σ * swap i j then WW K (rho (φ (σ i)) (φ (σ j))) (rho (φ (σ j)) (φ (σ i))) else 0)
    refine sum_congr rfl fun τ hτ => ?_
    --> τ : Perm (Fin (n + 1));  hτ : τ ∈ GP sp
    --> ⊢ (starRingEnd ℂ) (sgn σ) * sgn τ * (WW K (rho (φ (σ i)) (φ (τ i))) (rho (φ (σ j)) (φ (τ j))) * ∏ l, if l = i ∨ l = j then 1 else ∫ (z : Space), rho (φ (σ l)) (φ (τ l)) z) = … - …
    simp only [show ∀ l, ∫ z, rho (φ (σ l)) (φ (τ l)) z = _ from GP_on ho hσ hτ]
    --> ⊢ (starRingEnd ℂ) (sgn σ) * sgn τ * (… * ∏ x, if x = i ∨ x = j then 1 else if σ x = τ x then 1 else 0) = …
    by_cases a : τ = σ; /-> a : τ = σ -/ simp [a, sgn_sq, h]
    --> a : ¬τ = σ
    rw [if_neg a]; by_cases b : τ = σ * swap i j
    --> b : τ = σ * swap i j
    --> ⊢ (starRingEnd ℂ) (sgn σ) * sgn τ * (WW K (rho (φ (σ i)) (φ (τ i))) (rho (φ (σ j)) (φ (τ j))) * ∏ x, if x = i ∨ x = j then 1 else if σ x = τ x then 1 else 0) = 0 - if τ = σ * swap i j then WW K (rho (φ (σ i)) (φ (σ j))) (rho (φ (σ j)) (φ (σ i))) else 0
    · rw [prod_eq_one fun l _ => ite_eq_left_iff.2 fun h => by simp [b, swap_apply_of_ne_of_ne (not_or.1 h).1 (not_or.1 h).2]]; /-> ⊢ (starRingEnd ℂ) (sgn σ) * sgn τ * (… * 1) = … -/ simp [b, sgn_swap h, sgn_sq]
    --> b : ¬τ = σ * swap i j
    --> ⊢ (starRingEnd ℂ) (sgn σ) * sgn τ * (WW K (rho (φ (σ i)) (φ (τ i))) (rho (φ (σ j)) (φ (τ j))) * ∏ x, if x = i ∨ x = j then 1 else if σ x = τ x then 1 else 0) = 0 - if τ = σ * swap i j then WW K (rho (φ (σ i)) (φ (σ j))) (rho (φ (σ j)) (φ (σ i))) else 0
    rw [if_neg b, sub_zero, ← mul_assoc]; refine mul_eq_zero_of_right _ (by_contra fun k => ?_)
    --> k : ¬(∏ x, if x = i ∨ x = j then 1 else if σ x = τ x then 1 else 0) = 0  ⊢ False
    replace k : ∀ l ≠ i, l ≠ j → σ l = τ l := fun l p q => by simpa [p, q] using prod_ne_zero_iff.1 k l (mem_univ l)
    obtain ⟨m, e⟩ := σ.surjective (τ j)
    --> m : Fin (n + 1);  e : σ m = τ j
    by_cases p : m = j; /-> p : m = j -/ exact a (perm_ext (i := i) fun l h => by by_cases q : l = j; rw [q, ← e, p]; /-> l : Fin (n + 1);  h : l ≠ i;  q : ¬l = j  ⊢ σ l = τ l -/ exact k l h q)
    --> p : ¬m = j
    by_cases r : m = i; /-> r : m = i -/ exact b (perm_ext (i := i) fun l h => by by_cases q : l = j; simp [q, ← e, r]; /-> l : Fin (n + 1);  h : l ≠ i;  q : ¬l = j  ⊢ (σ * swap i j) l = τ l -/ simp [swap_apply_of_ne_of_ne h q, k l h q])
    --> r : ¬m = i
    exact p (τ.injective ((k m r p).symm.trans e))
  rw [← Complex.re_ofReal_mul]
  --> ⊢ HI … (↑(NP sp) * ∑ a, ∑ b, EX sp φ K a b).re
  refine ((HC.sum univ fun i _ => HC.sum (univ.erase i) fun j h => key i j (ne_of_mem_erase h).symm).congr (fun _ => rfl) ?_).hi fun x => by simp only [Complex.conj_mul', sum_mul]; push_cast; /-> x : Cf n  ⊢ ∑ x_1, ∑ x_2 ∈ univ.erase x_1, ↑(K (x x_1) (x x_2)) * ↑‖SL sp φ x‖ ^ 2 = ∑ x_1, ∑ x_2 ∈ univ.erase x_1, ↑(K (x x_1) (x x_2)) * ↑‖SL sp φ x‖ ^ 2 -/ rfl
  --> ⊢ ∑ i, ∑ i_1 ∈ univ.erase i, ∑ σ ∈ GP sp, EX sp φ K (σ i) (σ i_1) = ↑(NP sp) * ∑ a, ∑ b, EX sp φ K a b
  rw [sum_congr rfl fun i _ => (sum_erase _ (by simp [EX])).trans sum_comm, sum_comm, NP, Complex.ofReal_natCast, ← nsmul_eq_mul, ← sum_const]
  --> ⊢ ∑ y ∈ GP sp, ∑ x, ∑ x_1, EX sp φ K (y x) (y x_1) = ∑ _x ∈ GP sp, ∑ a, ∑ b, EX sp φ K a b
  exact sum_congr rfl fun σ _ => Fintype.sum_equiv σ _ _ fun i => Equiv.sum_comp σ _
end Sol
end
end

/-! ## Ug -/
section
noncomputable section
namespace Sol
open MeasureTheory Finset ComplexConjugate Numerics
open Complex (I)
def ee (d : ℕ) : ℂ := if d = 1 then I else 1
lemma ee_sq (d) : ee d ^ 2 = ep d := by unfold ee ep; /-> ⊢ (if d = 1 then I else 1) ^ 2 = ↑(if d = 1 then -1 else 1) -/ split_ifs <;> simp
lemma ep_sq (d) : (ep d : ℂ) ^ 2 = 1 := by unfold ep; /-> ⊢ ↑(if d = 1 then -1 else 1) ^ 2 = 1 -/ split_ifs <;> simp
lemma ee_conj (d) : conj (ee d) = ep d * ee d := by unfold ee ep; /-> ⊢ (starRingEnd ℂ) (if d = 1 then I else 1) = ↑(if d = 1 then -1 else 1) * if d = 1 then I else 1 -/ split_ifs <;> simp
lemma ee_norm (d) : ‖ee d‖ = 1 := by unfold ee; /-> ⊢ ‖if d = 1 then I else 1‖ = 1 -/ split_ifs <;> simp
def f1 (d n : ℕ) (p b t : ℝ) : ℂ := (ee d * t) ^ n * Complex.exp (-p * t ^ 2 + b * ee d * t)
lemma f1_mul (d n m p q b c t) : f1 d n p b t * f1 d m q c t = f1 d (n + m) (p + q) (b + c) t := by
  unfold f1; rw [mul_mul_mul_comm, ← pow_add, ← Complex.exp_add]; congr 2; push_cast; /-> ⊢ -↑p * ↑t ^ 2 + ↑b * ee d * ↑t + (-↑q * ↑t ^ 2 + ↑c * ee d * ↑t) = -(↑p + ↑q) * ↑t ^ 2 + (↑b + ↑c) * ee d * ↑t -/ ring
lemma f1_conj (d n p b t) : conj (f1 d n p b t) = ep d ^ n * f1 d n p (ep d * b) t := by simp [f1, ← Complex.exp_conj, ee_conj]; /-> ⊢ (↑(ep d) * ee d * ↑t) ^ n * Complex.exp (-(↑p * ↑t ^ 2) + ↑b * (↑(ep d) * ee d) * ↑t) = ↑(ep d) ^ n * ((ee d * ↑t) ^ n * Complex.exp (-(↑p * ↑t ^ 2) + ↑(ep d) * ↑b * ee d * ↑t)) -/ ring_nf
lemma f1_d (d n p b t) : HasDerivAt (f1 d n p b) (ee d * (n * f1 d (n - 1) p b t - 2 * ep d * p * f1 d (n + 1) p b t - -b * f1 d n p b t)) t := by
  have i := hasDerivAt_id' (t : ℂ)
  --> i : HasDerivAt (fun x => x) 1 ↑t
  refine (((i.const_mul (ee d)).fun_pow n).fun_mul (((i.fun_pow 2).const_mul (-p : ℂ)).fun_add (i.const_mul (b * ee d))).cexp).comp_ofReal.congr_deriv ?_
  --> ⊢ ↑n * (ee d * ↑t) ^ (n - 1) * (ee d * 1) * Complex.exp (-↑p * ↑t ^ 2 + ↑b * ee d * ↑t) + (ee d * ↑t) ^ n * (Complex.exp (-↑p * ↑t ^ 2 + ↑b * ee d * ↑t) * (-↑p * (↑2 * ↑t ^ (2 - 1) * 1) + ↑b * ee d * 1)) = ee d * …
  unfold f1; generalize Complex.exp _ = E; push_cast; /-> E : ℂ  ⊢ … * E + (ee d * ↑t) ^ n * (E * (-↑p * (2 * ↑t ^ 1 * 1) + ↑b * ee d * 1)) = ee d * (↑n * ((ee d * ↑t) ^ (n - 1) * E) - 2 * ↑(ep d) * ↑p * ((ee d * ↑t) ^ (n + 1) * E) - -↑b * ((ee d * ↑t) ^ n * E)) -/ linear_combination (2 * p * t * (ee d * t) ^ n * E) * (ep d * ee_sq d + ep_sq d)
variable {p q u : ℝ}
lemma f1_hc (h : 0 < p) (d n b) : HC (f1 d n p b) (I1 d n p b) := by
  have it : ∀ (n : ℕ) (c : ℂ), Integrable fun t : ℝ => (ee d * t) ^ n * Complex.exp (-p * t ^ 2 + c * t) := fun n => by
    --> ⊢ ∀ (c : ℂ), Integrable (fun t => (ee d * ↑t) ^ n * Complex.exp (-↑p * ↑t ^ 2 + c * ↑t)) volume
    induction n with
    --> ⊢ ∀ (c : ℂ), Integrable (fun t => (ee d * ↑t) ^ 0 * Complex.exp (-↑p * ↑t ^ 2 + c * ↑t)) volume
    | zero => intro c; /-> c : ℂ -/ simpa using integrable_cexp_quadratic (b := p) h c 0
    | succ n ih =>
      --> ih : ∀ (c : ℂ), Integrable (fun t => (ee d * ↑t) ^ n * Complex.exp (-↑p * ↑t ^ 2 + c * ↑t)) volume
      --> ⊢ ∀ (c : ℂ), Integrable (fun t => (ee d * ↑t) ^ (n + 1) * Complex.exp (-↑p * ↑t ^ 2 + c * ↑t)) volume
      refine fun c => ((ih (c + 1)).norm.add (ih (c + -1)).norm).mono' (Continuous.aestronglyMeasurable (by fun_prop)) (.of_forall fun t => ?_)
      --> c : ℂ;  t : ℝ
      --> ⊢ ‖…‖ ≤ ((fun a => ‖(ee d * ↑a) ^ n * Complex.exp (-↑p * ↑a ^ 2 + (c + 1) * ↑a)‖) + fun a => ‖(ee d * ↑a) ^ n * Complex.exp (-↑p * ↑a ^ 2 + (c + -1) * ↑a)‖) t
      simp only [Pi.add_apply, add_mul, ← add_assoc]; simp only [Complex.exp_add (_ + _), ← mul_assoc]; rw [pow_succ, mul_right_comm]; generalize (ee d * t) ^ n * Complex.exp _ = A
      --> A : ℂ  ⊢ ‖A * (ee d * ↑t)‖ ≤ ‖A * Complex.exp (1 * ↑t)‖ + ‖A * Complex.exp (-1 * ↑t)‖
      simp only [norm_mul, ← mul_add, ee_norm, Complex.norm_exp]; gcongr; simp [abs_le]; /-> ⊢ -Real.exp (-t) ≤ t + Real.exp t ∧ t ≤ Real.exp t + Real.exp (-t) -/ constructor <;> linarith [Real.add_one_le_exp t, Real.add_one_le_exp (-t), Real.exp_pos t, Real.exp_pos (-t)]
  obtain ⟨M, hM⟩ : ∃ M : ℕ → ℂ, ∀ n, HC (f1 d n p b) (M n) := ⟨_, fun n => ⟨it n _, rfl⟩⟩
  have p0 : (p : ℂ) ≠ 0 := by exact_mod_cast h.ne'
  have m0 : M 0 = ipar d p b 2 := by
    have := integral_cexp_quadratic (b := -p) (by simpa) (b * ee d) 0
    --> this : ∫ (x : ℝ), Complex.exp (-↑p * ↑x ^ 2 + ↑b * ee d * ↑x + 0) = (↑Real.pi / - -↑p) ^ (1 / 2) * Complex.exp (0 - (↑b * ee d) ^ 2 / (4 * -↑p))
    rw [← (hM 0).2]; simp only [f1, pow_zero, one_mul]; simp only [add_zero] at this
    --> this : ∫ (x : ℝ), Complex.exp (-↑p * ↑x ^ 2 + ↑b * ee d * ↑x) = …
    --> ⊢ ∫ (x : ℝ), Complex.exp (-↑p * ↑x ^ 2 + ↑b * ee d * ↑x) = ↑(ipar d p b 2)
    rw [this, ipar, if_neg (by omega), if_neg (by omega), Complex.ofReal_mul, Real.sqrt_eq_rpow, Complex.ofReal_cpow (by positivity), mul_pow, ee_sq]; push_cast; /-> ⊢ (↑Real.pi / - -↑p) ^ (1 / 2) * Complex.exp (0 - ↑b ^ 2 * ↑(ep d) / (4 * -↑p)) = (↑Real.pi / ↑p) ^ (1 / 2) * Complex.exp (↑(ep d) * ↑b * ↑b / (4 * ↑p)) -/ congr 2 <;> ring
  have r : ∀ k, M (k + 1) = ipar d p b 0 * M k + ipar d p b 1 * k * M (k - 1) := fun k => by
    --> k : ℕ  ⊢ M (k + 1) = ↑(ipar d p b 0) * M k + ↑(ipar d p b 1) * ↑k * M (k - 1)
    have a := ((((hM (k - 1)).mul k).sub ((hM (k + 1)).mul (2 * ep d * p))).sub ((hM k).mul (-b))).mul (ee d)
    --> a : HC (fun x => ee d * (↑k * f1 d (k - 1) p b x - 2 * ↑(ep d) * ↑p * f1 d (k + 1) p b x - -↑b * f1 d k p b x)) (ee d * (↑k * M (k - 1) - 2 * ↑(ep d) * ↑p * M (k + 1) - -↑b * M k))
    have e := (mul_eq_zero.1 (a.2.symm.trans (integral_eq_zero_of_hasDerivAt_of_integrable (f1_d d k p b) a.1 (hM k).1))).resolve_left fun h => by simpa [h] using ee_norm d
    --> e : ↑k * M (k - 1) - 2 * ↑(ep d) * ↑p * M (k + 1) - -↑b * M k = 0
    simp [ipar]; field_simp; /-> ⊢ M (k + 1) * 2 * ↑p = ↑(ep d) * (↑b * M k + ↑k * M (k - 1)) -/ linear_combination -ep d * e - 2 * p * M (k + 1) * ep_sq d
  have key : ∀ n k (a c : ℝ), M (k - 1) = a → M k = c → M (k + n) = mr n k (ipar d p b 0) (ipar d p b 1) a c := fun n => by
    --> ⊢ ∀ (k : ℕ) (a c : ℝ), M (k - 1) = ↑a → M k = ↑c → M (k + n) = ↑(mr n k (ipar d p b 0) (ipar d p b 1) a c)
    induction n with
    --> ⊢ ∀ (k : ℕ) (a c : ℝ), M (k - 1) = ↑a → M k = ↑c → M (k + 0) = ↑(mr 0 k (ipar d p b 0) (ipar d p b 1) a c)
    | zero => intro k a c _ h; rw [mr]; /-> k : ℕ;  a c : ℝ;  a✝ : M (k - 1) = ↑a;  h : M k = ↑c  ⊢ M (k + 0) = ↑(if 0 = 0 then c else mr (0 - 1) (k + 1) (ipar d p b 0) (ipar d p b 1) c (ipar d p b 0 * c + ipar d p b 1 * ↑k * a)) -/ exact h
    --> ih : ∀ (k : ℕ) (a c : ℝ), M (k - 1) = ↑a → M k = ↑c → M (k + n) = ↑(mr n k (ipar d p b 0) (ipar d p b 1) a c)
    --> ⊢ ∀ (k : ℕ) (a c : ℝ), M (k - 1) = ↑a → M k = ↑c → M (k + (n + 1)) = ↑(mr (n + 1) k (ipar d p b 0) (ipar d p b 1) a c)
    | succ n ih => intro k a c e f; rw [mr, if_neg n.succ_ne_zero, show k + (n + 1) = k + 1 + n by omega]; /-> k : ℕ;  a c : ℝ;  e : M (k - 1) = ↑a;  f : M k = ↑c  ⊢ M (k + 1 + n) = ↑(mr (n + 1 - 1) (k + 1) (ipar d p b 0) (ipar d p b 1) c (ipar d p b 0 * c + ipar d p b 1 * ↑k * a)) -/ exact ih (k + 1) _ _ f (by rw [r, e, f]; /-> ⊢ ↑(ipar d p b 0) * ↑c + ↑(ipar d p b 1) * ↑k * ↑a = ↑(ipar d p b 0 * c + ipar d p b 1 * ↑k * a) -/ simp)
  exact (hM n).congr (fun _ => rfl) (by rw [I1, ← key n 0 _ _ m0 m0, zero_add])
lemma f1_J (hq : 0 < q) (hu : 0 ≤ u) (d m c) (t : ℝ) : HC (fun s => (Real.exp (-u * (t - s) ^ 2) : ℝ) * f1 d m q c s)
    (∑ j ∈ range (m + 1), (m.choose j * (u / (q + u)) ^ j * I1 d (m - j) (q + u) c : ℝ) * f1 d j (u / (q + u) * q) (u / (q + u) * c) t) := by
  have h : 0 < q + u := by positivity
  have e := congrArg Complex.ofReal (div_mul_cancel₀ u h.ne'); generalize u / (q + u) = l at *; push_cast at e
  --> l : ℝ;  e : ↑l * (↑q + ↑u) = ↑u
  --> ⊢ HC … (∑ j ∈ range (m + 1), ↑(↑(m.choose j) * l ^ j * I1 d (m - j) (q + u) c) * f1 d j (l * q) (l * c) t)
  have a := HC.sum (range (m + 1)) fun j _ => (f1_hc h d (m - j) c).mul (m.choose j * l ^ j * f1 d j (l * q) (l * c) t)
  --> a : HC (fun x => ∑ i ∈ range (m + 1), ↑(m.choose i) * ↑l ^ i * f1 d i (l * q) (l * c) t * f1 d (m - i) (q + u) c x) (∑ i ∈ range (m + 1), ↑(m.choose i) * ↑l ^ i * f1 d i (l * q) (l * c) t * ↑(I1 d (m - i) (q + u) c))
  refine HC.congr ⟨a.1.comp_sub_right (l * t), (integral_sub_right_eq_self _ _).trans a.2⟩ (fun s => ?_) (sum_congr rfl fun j _ => by push_cast; /-> j : ℕ;  x✝ : j ∈ range (m + 1)  ⊢ ↑(m.choose j) * ↑l ^ j * f1 d j (l * q) (l * c) t * ↑(I1 d (m - j) (q + u) c) = ↑(m.choose j) * ↑l ^ j * ↑(I1 d (m - j) (q + u) c) * f1 d j (l * q) (l * c) t -/ ring)
  --> s : ℝ
  --> ⊢ ∑ i ∈ range (m + 1), ↑(m.choose i) * ↑l ^ i * f1 d i (l * q) (l * c) t * f1 d (m - i) (q + u) c (s - l * t) = …
  obtain ⟨s, rfl⟩ : ∃ r, s = l * t + r := ⟨s - l * t, by ring⟩
  --> ⊢ ∑ i ∈ range (m + 1), … * f1 d (m - i) (q + u) c (l * t + s - l * t) = ↑(Real.exp (-u * (t - (l * t + s)) ^ 2)) * f1 d m q c (l * t + s)
  have k : (Real.exp (-u * (t - (l * t + s)) ^ 2) : ℝ) * Complex.exp (-q * (l * t + s : ℝ) ^ 2 + c * ee d * (l * t + s : ℝ)) = f1 d 0 (l * q) (l * c) t * f1 d 0 (q + u) c s := by
    simp only [f1, pow_zero, one_mul, Complex.ofReal_exp, ← Complex.exp_add]; congr 1; push_cast; /-> ⊢ -↑u * (↑t - (↑l * ↑t + ↑s)) ^ 2 + (-↑q * (↑l * ↑t + ↑s) ^ 2 + ↑c * ee d * (↑l * ↑t + ↑s)) = -(↑l * ↑q) * ↑t ^ 2 + ↑l * ↑c * ee d * ↑t + (-(↑q + ↑u) * ↑s ^ 2 + ↑c * ee d * ↑s) -/ linear_combination (t ^ 2 * (1 - l) - 2 * s * t) * e
  rw [add_sub_cancel_left]; symm; rw [f1, mul_left_comm, k, Complex.ofReal_add, mul_add, add_pow, sum_mul]; /-> ⊢ ∑ i ∈ range (m + 1), (ee d * ↑(l * t)) ^ i * (ee d * ↑s) ^ (m - i) * ↑(m.choose i) * (f1 d 0 (l * q) (l * c) t * f1 d 0 (q + u) c s) = ∑ i ∈ range (m + 1), … * f1 d (m - i) (q + u) c s -/ exact sum_congr rfl fun j _ => by simp only [f1, Complex.ofReal_mul l t]; ring
def F3 (n : ℕ → ℕ) (p : ℝ) (b : ℕ → ℝ) (x : Space) : ℂ := ∏ d : Fin 3, f1 d (n d) p (b d) (x d)
lemma F3_mul (n m p q b c x) : F3 n p b x * F3 m q c x = F3 (fun d => n d + m d) (p + q) (fun d => b d + c d) x := by simp only [F3, ← prod_mul_distrib, f1_mul]
lemma F3_conj (n p b x) : conj (F3 n p b x) = ep 1 ^ n 1 * F3 n p (fun d => ep d * b d) x := by
  simp only [F3, map_prod, f1_conj, prod_mul_distrib]; congr 1; /-> ⊢ ∏ x, ↑(ep ↑x) ^ n ↑x = ↑(ep 1) ^ n 1 -/ simp [Fin.prod_univ_three, ep]
lemma F3_ip (h : 0 < p + q) (n m b c) : ip (F3 n p b) (F3 m q c) = (∏ d ∈ range 3, ep d ^ n d * I1 d (n d + m d) (p + q) (ep d * b d + c d) : ℝ) :=
  ((HC.sp fun d => (f1_hc h d (n d + m d) (ep d * b d + c d)).mul (ep d ^ n d)).congr (fun x => by simp only [F3, map_prod, ← prod_mul_distrib, f1_conj, mul_assoc, f1_mul]) (by rw [prod_range]; push_cast; rfl)).2
lemma F3_gg (n p b) : F3 n p b = fun x => (ee 0 * x 0) ^ n 0 * (ee 1 * x 1) ^ n 1 * (ee 2 * x 2) ^ n 2 * GG (fun _ => p) (fun d => b d * ee d) x := by
  ext x; simp only [F3, f1, prod_mul_distrib, GG, Complex.exp_sum]; /-> x : Space  ⊢ (∏ x_1, (ee ↑x_1 * ↑(x.ofLp x_1)) ^ n ↑x_1) * ∏ x_1, Complex.exp (-↑p * ↑(x.ofLp x_1) ^ 2 + ↑(b ↑x_1) * ee ↑x_1 * ↑(x.ofLp x_1)) = … * ∏ x_1, Complex.exp ((↑(b ↑x_1) * ee ↑x_1 + -↑p * ↑(x.ofLp x_1)) * ↑(x.ofLp x_1)) -/ exact congrArg₂ _ (Fin.prod_univ_three _) (prod_congr rfl fun _ _ => by congr 1; /-> x✝¹ : Fin 3;  x✝ : x✝¹ ∈ univ  ⊢ -↑p * ↑(x.ofLp x✝¹) ^ 2 + ↑(b ↑x✝¹) * ee ↑x✝¹ * ↑(x.ofLp x✝¹) = (↑(b ↑x✝¹) * ee ↑x✝¹ + -↑p * ↑(x.ofLp x✝¹)) * ↑(x.ofLp x✝¹) -/ ring)
lemma mon_tm (n : ℕ → ℕ) : Tm fun x => (ee 0 * x 0) ^ n 0 * (ee 1 * x 1) ^ n 1 * (ee 2 * x 2) ^ n 2 :=
  have h := fun c k n => ((Tm.const c).mul (.coord k)).pow n; ((h _ _ _).mul (h _ _ _)).mul (h _ _ _)
lemma F3_tm (h : 0 ≤ p) (n b) : Tm (F3 n p b) := by rw [F3_gg]; /-> ⊢ Tm fun x => (ee 0 * ↑(x.ofLp 0)) ^ n 0 * (ee 1 * ↑(x.ofLp 1)) ^ n 1 * (ee 2 * ↑(x.ofLp 2)) ^ n 2 * GG (fun x => p) (fun d => ↑(b ↑d) * ee ↑d) x -/ exact .mul (mon_tm n) (.gg _ _ fun _ => h)
def FS (n : ℕ → ℕ) (p : ℝ) (b : ℕ → ℝ) : Sf := toSf (F3 n p b)
lemma FS_coe (h : 1 / 50 ≤ p) (n b) : ⇑(FS n p b) = F3 n p b := funext (toSf_apply (by rw [F3_gg]; /-> ⊢ Sc fun x => (ee 0 * ↑(x.ofLp 0)) ^ n 0 * (ee 1 * ↑(x.ofLp 1)) ^ n 1 * (ee 2 * ↑(x.ofLp 2)) ^ n 2 * GG (fun x => p) (fun d => ↑(b ↑d) * ee ↑d) x -/ exact .mul (mon_tm n) (.gg _ _ fun _ => h)))
lemma CL_FS (h : 1 / 50 ≤ p) (k n b) : CL k (FS n p b) = ee k • ∑ t ∈ range 4, (kco (n k) p (b k) k t : ℂ) • FS (fun d => kix (n d) k t d) p b := by
  have a : ∀ {f g : ℝ → ℂ}, (∀ t, HasDerivAt f (g t) t) → ∀ j, HD (fun x => f (x j)) fun k x => if j = k then g (x j) else 0 := fun {f g} h j => by
    --> f g : ℝ → ℂ;  h : ∀ (t : ℝ), HasDerivAt f (g t) t;  j : Fin 3
    --> ⊢ HD (fun x => f (x.ofLp j)) fun k x => if j = k then g (x.ofLp j) else 0
    have : ∀ x : Space, HasFDerivAt (fun x : Space => f (x j)) _ x := fun x => (h (x j)).hasFDerivAt.comp x (EuclideanSpace.proj (𝕜 := ℝ) j).hasFDerivAt
    --> this : ∀ (x : Space), HasFDerivAt (fun x => f (x.ofLp j)) (ContinuousLinearMap.toSpanSingleton ℝ (g (x.ofLp j)) ∘SL EuclideanSpace.proj j) x
    exact ⟨fun x => (this x).differentiableAt, fun k x => by rw [dd, (this x).fderiv]; /-> x : Space  ⊢ (ContinuousLinearMap.toSpanSingleton ℝ (g (x.ofLp j)) ∘SL EuclideanSpace.proj j) (EuclideanSpace.single k 1) = (fun k x => if j = k then g (x.ofLp j) else 0) k x -/ by_cases e : j = k <;> simp [e]⟩
  have d := fun j : Fin 3 => a (f1_d j (n j) p (b j)) j
  --> d : ∀ (j : Fin 3), HD (fun x => f1 (↑j) (n ↑j) p (b ↑j) (x.ofLp j)) fun k x => if j = k then ee ↑j * (↑(n ↑j) * f1 (↑j) (n ↑j - 1) p (b ↑j) (x.ofLp j) - 2 * ↑(ep ↑j) * ↑p * f1 (↑j) (n ↑j + 1) p (b ↑j) (x.ofLp j) - -↑(b ↑j) * f1 (↑j) (n ↑j) p (b ↑j) (x.ofLp j)) else 0
  ext x; rw [CL_apply, DD_of ((((d 0).mul (d 1)).mul (d 2)).congr (fun x => by rw [FS_coe h, F3, Fin.prod_univ_three]) fun _ _ => rfl), AA_eq]
  --> x : Space  ⊢ (long)
  simp only [Sf.smul_apply, Sf.sum_apply, FS_coe h, F3, Fin.prod_univ_three]
  have s : ∀ d n b t, f1 d (n + 1) p b t = ee d * t * f1 d n p b t := fun d n b t => by unfold f1; ring
  fin_cases k <;> simp [sum_range_succ, kco, kix, sel, bh, s, ee, ep] <;> ring
lemma F3_bd (h : 0 < p) (n b x) : ‖F3 n p b x‖ ≤ ∏ d ∈ range 3, (n d).factorial * Real.exp (((if d = 1 then 0 else |b d|) + 1) ^ 2 / (4 * p)) := by
  rw [F3, norm_prod, prod_range]; refine prod_le_prod (fun _ _ => norm_nonneg _) fun d _ => ?_
  --> d : Fin 3;  x✝ : d ∈ univ
  --> ⊢ ‖f1 (↑d) (n ↑d) p (b ↑d) (x.ofLp d)‖ ≤ ↑(n ↑d).factorial * Real.exp (((if ↑d = 1 then 0 else |b ↑d|) + 1) ^ 2 / (4 * p))
  generalize x d = t; generalize (d : ℕ) = d
  --> x✝ : d✝ ∈ univ;  t : ℝ;  d : ℕ
  --> ⊢ ‖f1 d (n d) p (b d) t‖ ≤ ↑(n d).factorial * Real.exp (((if d = 1 then 0 else |b d|) + 1) ^ 2 / (4 * p))
  have a : (-p * t ^ 2 + b d * ee d * t : ℂ).re ≤ -p * |t| ^ 2 + (if d = 1 then 0 else |b d|) * |t| := by
    unfold ee; /-> ⊢ (-↑p * ↑t ^ 2 + (↑(b d) * if d = 1 then I else 1) * ↑t).re ≤ -p * |t| ^ 2 + (if d = 1 then 0 else |b d|) * |t| -/ split_ifs <;> simp [← Complex.ofReal_pow, -abs_mul, ← abs_mul, le_abs_self]
  generalize (if d = 1 then 0 else |b d|) = B at *
  --> B : ℝ;  a : (-↑p * ↑t ^ 2 + ↑(b d) * ee d * ↑t).re ≤ -p * |t| ^ 2 + B * |t|
  --> ⊢ ‖f1 d (n d) p (b d) t‖ ≤ ↑(n d).factorial * Real.exp ((B + 1) ^ 2 / (4 * p))
  simp only [f1, norm_mul, norm_pow, ee_norm, one_mul, Complex.norm_real, Complex.norm_exp]
  --> ⊢ ‖t‖ ^ n d * Real.exp (-↑p * ↑t ^ 2 + ↑(b d) * ee d * ↑t).re ≤ …
  refine (mul_le_mul_of_nonneg_right ((div_le_iff₀' (by positivity)).1 (Real.pow_div_factorial_le_exp |t| (abs_nonneg t) (n d))) (Real.exp_nonneg _)).trans ?_
  --> ⊢ ↑(n d).factorial * Real.exp |t| * … ≤ …
  rw [mul_assoc, ← Real.exp_add]; gcongr; rw [le_div_iff₀ (by positivity)]; /-> ⊢ (|t| + (-↑p * ↑t ^ 2 + ↑(b d) * ee d * ↑t).re) * (4 * p) ≤ (B + 1) ^ 2 -/ linarith [sq_nonneg (B + 1 - 2 * p * |t|), mul_le_mul_of_nonneg_right a h.le]
def Q1 (d n m : ℕ) (p b q c u : ℝ) : ℝ := ∑ j ∈ range (m + 1), m.choose j * (u / (q + u)) ^ j * I1 d (m - j) (q + u) c * I1 d (n + j) (p + u / (q + u) * q) (b + u / (q + u) * c)
lemma Kg_bd (hu : 0 ≤ u) (z w) : ‖(Kg u z w : ℂ)‖ ≤ 1 := by rw [Complex.norm_real]; simp [Kg]; positivity
lemma Kg_int (hu : 0 ≤ u) {f g : Space → ℂ} (h : Integrable f) (k : Integrable g) : Integrable fun z : Space × Space => Kg u z.1 z.2 * (f z.1 * g z.2) :=
  (h.mul_prod k).bdd_mul (Continuous.aestronglyMeasurable (by unfold Kg; fun_prop)) (.of_forall fun z => Kg_bd hu z.1 z.2)
lemma F3_two (hp : 0 < p) (hq : 0 < q) (hu : 0 ≤ u) (n m b c) : HC (fun z : Space × Space => Kg u z.1 z.2 * (F3 n p b z.1 * F3 m q c z.2)) (∏ d : Fin 3, (Q1 d (n d) (m d) p (b d) q (c d) u : ℂ)) := by
  have it := Kg_int hu (f := F3 n p b) (g := F3 m q c) (HC.sp fun d => f1_hc hp ..).1 (HC.sp fun d => f1_hc hq ..).1
  --> it : Integrable (fun z => ↑(Kg u z.1 z.2) * (F3 n p b z.1 * F3 m q c z.2)) volume
  refine ⟨it, (integral_prod _ it).trans ((HC.sp fun d => HC.sum (range (m d + 1)) fun j _ => (f1_hc (show 0 < p + u / (q + u) * q by positivity) d (n d + j) (b d + u / (q + u) * c d)).mul
    ((m d).choose j * (u / (q + u)) ^ j * I1 d (m d - j) (q + u) (c d) : ℝ)).congr (fun z => ?_) (by simp [Q1])).2⟩
  --> z : Space
  --> ⊢ ∏ d, ∑ i ∈ range (m ↑d + 1), ↑(↑((m ↑d).choose i) * (u / (q + u)) ^ i * I1 (↑d) (m ↑d - i) (q + u) (c ↑d)) * f1 (↑d) (n ↑d + i) (p + u / (q + u) * q) (b ↑d + u / (q + u) * c ↑d) (z.ofLp d) = ∫ (y : Space), ↑(Kg u (z, y).1 (z, y).2) * (F3 n p b (z, y).1 * F3 m q c (z, y).2)
  refine (((HC.sp fun d => f1_J hq hu d (m d) (c d) (z d)).mul (F3 n p b z)).congr (fun w => ?_) ?_).2.symm
  --> w : Space
  --> ⊢ F3 n p b z * ∏ d, ↑(Real.exp (-u * (z.ofLp d - w.ofLp d) ^ 2)) * f1 (↑d) (m ↑d) q (c ↑d) (w.ofLp d) = ↑(Kg u (z, w).1 (z, w).2) * (F3 n p b (z, w).1 * F3 m q c (z, w).2)
  · rw [prod_mul_distrib, mul_left_comm, Kg, nsq, mul_sum, Real.exp_sum, Complex.ofReal_prod]; /-> ⊢ (∏ x, ↑(Real.exp (-u * (z.ofLp x - w.ofLp x) ^ 2))) * (F3 n p b z * ∏ x, f1 (↑x) (m ↑x) q (c ↑x) (w.ofLp x)) = (∏ i, ↑(Real.exp (-u * ((z, w).1 - (z, w).2).ofLp i ^ 2))) * … -/ rfl
  --> ⊢ F3 n p b z * ∏ d, ∑ j ∈ range (m ↑d + 1), ↑(↑((m ↑d).choose j) * (u / (q + u)) ^ j * I1 (↑d) (m ↑d - j) (q + u) (c ↑d)) * f1 (↑d) j (u / (q + u) * q) (u / (q + u) * c ↑d) (z.ofLp d) = …
  rw [F3, ← prod_mul_distrib]; simp only [mul_sum]; /-> ⊢ ∏ x, ∑ i ∈ range (m ↑x + 1), f1 (↑x) (n ↑x) p (b ↑x) (z.ofLp x) * (↑(↑((m ↑x).choose i) * (u / (q + u)) ^ i * I1 (↑x) (m ↑x - i) (q + u) (c ↑x)) * f1 (↑x) i (u / (q + u) * q) (u / (q + u) * c ↑x) (z.ofLp x)) = ∏ x, ∑ x_1 ∈ range (m ↑x + 1), ↑(↑((m ↑x).choose x_1) * (u / (q + u)) ^ x_1 * I1 (↑x) (m ↑x - x_1) (q + u) (c ↑x)) * f1 (↑x) (n ↑x + x_1) (p + u / (q + u) * q) (b ↑x + u / (q + u) * c ↑x) (z.ofLp x) -/ exact prod_congr rfl fun d _ => sum_congr rfl fun j _ => by rw [mul_left_comm, f1_mul]
end Sol
end
end

/-! ## Sup -/
section
set_option maxRecDepth 10000 in
set_option maxHeartbeats 4000000 in
set_option genInjectivity false in
set_option genSizeOfSpec false in
structure Sol.UP where
  «nS» : ℕ
  «sX» («S» : ℕ) : ℝ
  «sE» («S» : ℕ) : ℝ
  «sL» («S» : ℕ) : ℕ
  «nx» («S» : ℕ) : ℕ
  «mp» («x» : ℕ) («d» : ℕ) : ℕ
  «ad» («x» : … (the rest restates the numerics in Lean)
end

/-! ## Uo -/
section
noncomputable section
namespace Sol
open MeasureTheory Finset ComplexConjugate Numerics
lemma inner_lc {n m} {u v : ℕ → Sf} {G : ℕ → ℕ → ℝ} (h : ∀ a b, inner ℂ (u a) (v b) = G a b) (c d : ℕ → ℝ) :
    inner ℂ (∑ a ∈ range n, (c a : ℂ) • u a) (∑ b ∈ range m, (d b : ℂ) • v b) = (∑ a ∈ range n, ∑ b ∈ range m, c a * d b * G a b : ℝ) := by
  simp only [sum_inner, inner_smul_left]; simp only [inner_sum, inner_smul_right, h, Complex.conj_ofReal, mul_sum, mul_assoc]; push_cast; /-> ⊢ ∑ x ∈ range n, ∑ i ∈ range m, ↑(c x) * (↑(d i) * ↑(G x i)) = ∑ x ∈ range n, ∑ x_1 ∈ range m, ↑(c x) * (↑(d x_1) * ↑(G x x_1)) -/ rfl
lemma KY_step {s t : ℝ} (hs : 0 < s) (ht : 0 < t) {z w} (h : 0 < ‖z - w‖) : KY s z w ≤ √t * Kg s z w + KY t z w := by
  have a : Kg s z w ≤ 1 := by simp [Kg]; /-> ⊢ 0 ≤ s * ‖z - w‖ ^ 2 -/ positivity
  have b : 1 ≤ √t * ‖z - w‖ + Kg t z w := by
    have c : 1 - (√t * ‖z - w‖) ^ 2 ≤ Kg t z w := le_trans (by rw [mul_pow, Real.sq_sqrt ht.le]; linarith) (Real.add_one_le_exp _)
    have d : 0 ≤ √t * ‖z - w‖ := by positivity
    have e : 0 < Kg t z w := Real.exp_pos _
    generalize √t * ‖z - w‖ = u at *; /-> u : ℝ;  c : 1 - u ^ 2 ≤ Kg t z w;  d : 0 ≤ u  ⊢ 1 ≤ u + Kg t z w -/ rcases le_total 1 u with k | k <;> nlinarith
  rw [← mul_le_mul_iff_right₀ h, KY, KY, mul_add]; simp only [one_div, mul_inv_cancel_left₀ h.ne']
  --> ⊢ Kg s z w ≤ ‖z - w‖ * (√t * Kg s z w) + Kg t z w
  linarith [mul_le_mul_of_nonneg_right b (show 0 ≤ Kg s z w from Real.exp_nonneg _), mul_le_mul_of_nonneg_right a (show 0 ≤ Kg t z w from Real.exp_nonneg _)]
namespace UP
variable (T : UP) {S R U V : ℕ}
def chi (S x : ℕ) : Sf := FS (T.mp x) (T.sE S) (T.be S)
def LC (c : ℕ → ℕ → ℝ) : Sf := ∑ S ∈ range T.nS, ∑ x ∈ range (T.nx S), (c S x : ℂ) • T.chi S x
def orb (i : ℕ) : Sf := T.LC (T.CC i)
lemma sE_pos (h : S < T.nS) : 0 < T.sE S := by linarith [(T.h_S S h).1]
lemma FS_inner (h : S < T.nS) (k : R < T.nS) (n m) : inner ℂ (FS n (T.sE S) (T.be S)) (FS m (T.sE R) (T.be R)) = (∏ d ∈ range 3, T.o1 S R d (n d) (m d) : ℝ) := by
  rw [Sf.inner_def, FS_coe (T.h_S S h).1, FS_coe (T.h_S R k).1, F3_ip (add_pos (T.sE_pos h) (T.sE_pos k))]; /-> ⊢ ↑(∏ d ∈ range 3, ep d ^ n d * I1 d (n d + m d) (T.sE S + T.sE R) (ep d * T.be S d + T.be R d)) = … -/ simp only [T.o1_, T.pb_]
lemma LC_inner (L M : Sf →ₗ[ℂ] Sf) {m : ℕ → ℕ → ℕ → ℕ → ℝ} (h : ∀ S < T.nS, ∀ R < T.nS, ∀ x y, inner ℂ (L (T.chi S x)) (M (T.chi R y)) = m S x R y) (c d) :
    inner ℂ (L (T.LC c)) (M (T.LC d)) = (∑ S ∈ range T.nS, ∑ x ∈ range (T.nx S), ∑ R ∈ range T.nS, ∑ y ∈ range (T.nx R), c S x * d R y * m S x R y : ℝ) := by
  simp only [LC, map_sum, map_smul]; rw [sum_inner, Complex.ofReal_sum]; refine sum_congr rfl fun S a => ?_
  --> S : ℕ;  a : S ∈ range T.nS
  --> ⊢ inner ℂ (∑ x ∈ range (T.nx S), ↑(c S x) • L (T.chi S x)) (∑ x ∈ range T.nS, ∑ x_1 ∈ range (T.nx x), ↑(d x x_1) • M (T.chi x x_1)) = ↑(∑ x ∈ range (T.nx S), …)
  rw [inner_sum, sum_comm, Complex.ofReal_sum]; /-> ⊢ ∑ i ∈ range T.nS, inner ℂ … (∑ x ∈ range (T.nx i), ↑(d i x) • M (T.chi i x)) = ∑ i ∈ range T.nS, ↑(∑ x ∈ range (T.nx S), ∑ y ∈ range (T.nx i), c S x * d i y * m S x i y) -/ exact sum_congr rfl fun R b => inner_lc (h S (mem_range.1 a) R (mem_range.1 b)) _ _
lemma trace (L M : Sf →ₗ[ℂ] Sf) {m : ℕ → ℕ → ℕ → ℕ → ℝ} (h : ∀ S < T.nS, ∀ R < T.nS, ∀ x y, inner ℂ (L (T.chi S x)) (M (T.chi R y)) = m S x R y) :
    (∑ i : Fin 24, inner ℂ (L (T.orb i)) (M (T.orb i))).re = ∑ S ∈ range T.nS, ∑ x ∈ range (T.nx S), ∑ R ∈ range T.nS, ∑ y ∈ range (T.nx R), T.DT S x R y * m S x R y := by
  simp only [orb, T.LC_inner L M h, Complex.re_sum, Complex.ofReal_re, T.DT_, sum_range (n := 24), sum_mul, sum_comm (s := (univ : Finset (Fin 24)))]
lemma orb_on {a b} (ha : a < 24) (h : spn a = spn b) : inner ℂ (T.orb a) (T.orb b) = if a = b then 1 else 0 := by
  obtain ⟨g, hg⟩ : ∃ g : ℕ → ℕ → Sf, ∀ n i, g n i = ∑ a ∈ range 24, (T.GS n i a : ℂ) • T.LC (T.CS a) := ⟨_, fun _ _ => rfl⟩
  have gi : ∀ n i j, inner ℂ (g n i) (g n j) = (∑ a ∈ range 24, ∑ b ∈ range 24, T.GS n i a * T.GS n j b * T.So a b : ℝ) := fun n i j => by
    --> n i j : ℕ
    --> ⊢ inner ℂ (g n i) (g n j) = ↑(∑ a ∈ range 24, ∑ b ∈ range 24, T.GS n i a * T.GS n j b * T.So a b)
    rw [hg, hg]; refine inner_lc (fun a b => ?_) _ _
    --> ha : a✝ < 24;  h : spn a✝ = spn b✝  ⊢ inner ℂ (T.LC (T.CS a)) (T.LC (T.CS b)) = ↑(T.So a b)
    rw [T.So_]; /-> ⊢ … = ↑(∑ S ∈ range T.nS, ∑ x ∈ range (T.nx S), ∑ R ∈ range T.nS, ∑ y ∈ range (T.nx R), T.CS a S x * T.CS b R y * T.ov S x R y) -/ exact T.LC_inner .id .id (fun S h R k x y => by rw [T.ov_]; exact T.FS_inner h k _ _) _ _
  have st : ∀ n i, g (n + 1) i = if n + 1 ≤ i ∧ spn n = spn i then g n i - (inner ℂ (g n n) (g n i) / inner ℂ (g n n) (g n n)) • g n n else g n i := fun n i => by
    --> n i : ℕ
    --> ⊢ g (n + 1) i = if n + 1 ≤ i ∧ spn n = spn i then g n i - (inner ℂ (g n n) (g n i) / inner ℂ (g n n) (g n n)) • g n n else g n i
    simp only [gi]; simp only [hg, T.GS_ (n + 1), n.add_one_ne_zero, if_false, Nat.add_sub_cancel]
    split_ifs <;> simp only [zero_mul, sub_zero, Complex.ofReal_sub, Complex.ofReal_mul, Complex.ofReal_div, sub_smul, mul_smul, sum_sub_distrib, smul_sum]
  have inv : ∀ n, ∀ j < n, ∀ i > j, spn j = spn i → inner ℂ (g n j) (g n i) = 0 := fun n => by
    --> n : ℕ  ⊢ ∀ j < n, ∀ i > j, spn j = spn i → inner ℂ (g n j) (g n i) = 0
    induction n with
    --> ⊢ ∀ j < 0, ∀ i > j, spn j = spn i → inner ℂ (g 0 j) (g 0 i) = 0
    | zero => simp
    | succ n ih =>
      --> ih : ∀ j < n, ∀ i > j, spn j = spn i → inner ℂ (g n j) (g n i) = 0
      --> ⊢ ∀ j < n + 1, ∀ i > j, spn j = spn i → inner ℂ (g (n + 1) j) (g (n + 1) i) = 0
      intro j a i b c; rw [st, st, if_neg (by omega)]
      --> ha : a✝ < 24;  h : spn a✝ = spn b✝;  j : ℕ;  a : j < n + 1;  i : ℕ;  b : i > j;  c : spn j = spn i
      --> ⊢ inner ℂ (g n j) (if n + 1 ≤ i ∧ spn n = spn i then g n i - (inner ℂ (g n n) (g n i) / inner ℂ (g n n) (g n n)) • g n n else g n i) = 0
      obtain a | rfl := Nat.lt_succ_iff_lt_or_eq.1 a
      --> ha : a✝¹ < 24;  h : spn a✝¹ = spn b✝;  a : j < n
      · split_ifs with k; swap; /-> k : ¬(n + 1 ≤ i ∧ spn n = spn i)  ⊢ inner ℂ (g n j) (g n i) = 0 -/ exact ih j a i b c
        --> k : n + 1 ≤ i ∧ spn n = spn i
        --> ⊢ inner ℂ (g n j) (g n i - (inner ℂ (g n n) (g n i) / inner ℂ (g n n) (g n n)) • g n n) = 0
        rw [inner_sub_right, inner_smul_right, ih j a i b c, ih j a n a (by omega)]; /-> ⊢ 0 - inner ℂ (g n n) (g n i) / inner ℂ (g n n) (g n n) * 0 = 0 -/ ring
      --> ih : ∀ j_1 < j, ∀ i > j_1, spn j_1 = spn i → inner ℂ (g j j_1) (g j i) = 0;  a : j < j + 1
      --> ⊢ inner ℂ (g j j) (if j + 1 ≤ i ∧ spn j = spn i then g j i - (inner ℂ (g j j) (g j i) / inner ℂ (g j j) (g j j)) • g j j else g j i) = 0
      rw [if_pos ⟨b, c⟩, inner_sub_right, inner_smul_right, div_mul_cancel_of_imp fun h => by rw [inner_self_eq_zero.1 h, inner_zero_left], sub_self]
  have e : ∀ i, T.orb i = ((1 / √(T.nr i) : ℝ) : ℂ) • g 24 i := fun i => by
    --> i : ℕ  ⊢ T.orb i = ↑(1 / √(T.nr i)) • g 24 i
    simp only [orb, hg, LC, T.CC_, Complex.ofReal_mul, Complex.ofReal_sum, mul_smul, sum_smul, smul_sum, sum_comm (s := range 24)]
  rw [e, e, inner_smul_left, inner_smul_right]; obtain k | rfl | k := lt_trichotomy a b
  --> k : a < b
  --> ⊢ (starRingEnd ℂ) ↑(1 / √(T.nr a)) * (↑(1 / √(T.nr b)) * inner ℂ (g 24 a) (g 24 b)) = if a = b then 1 else 0
  · rw [inv 24 a ha b k h]; /-> ⊢ (starRingEnd ℂ) ↑(1 / √(T.nr a)) * (↑(1 / √(T.nr b)) * 0) = if a = b then 1 else 0 -/ simp [k.ne]
  --> h : spn a = spn a
  --> ⊢ (starRingEnd ℂ) ↑(1 / √(T.nr a)) * (↑(1 / √(T.nr a)) * inner ℂ (g 24 a) (g 24 a)) = if a = a then 1 else 0
  · rw [gi, ← T.nr_, Complex.conj_ofReal, if_pos rfl]; norm_cast; have := T.h_n a ha; field_simp; /-> this : 0 < T.nr a  ⊢ T.nr a = √(T.nr a) ^ 2 -/ rw [Real.sq_sqrt this.le]
  --> k : b < a
  --> ⊢ (starRingEnd ℂ) ↑(1 / √(T.nr a)) * (↑(1 / √(T.nr b)) * inner ℂ (g 24 a) (g 24 b)) = if a = b then 1 else 0
  rw [inner_eq_zero_symm.1 (inv 24 b (by omega) a k h.symm)]; simp [k.ne']
lemma Ek_eq : ∑ k, (∑ i : Fin 24, inner ℂ (CL k (T.orb i)) (CL k (T.orb i))).re = T.Ek := by
  rw [sum_congr rfl fun k _ => T.trace (CL k) (CL k) (m := fun S x R y => ∑ t ∈ range 4, ∑ u ∈ range 4, T.kc S x k t * T.kc R y k u * ∏ d ∈ range 3, T.o1 S R d (kix (T.mp x d) k t d) (kix (T.mp y d) k u d)) fun S h R l x y => by
    --> k : Fin 3;  x✝ : k ∈ univ;  S : ℕ;  h : S < T.nS;  R : ℕ;  l : R < T.nS;  x y : ℕ
    --> ⊢ inner ℂ ((CL k) (T.chi S x)) ((CL k) (T.chi R y)) = ↑(∑ t ∈ range 4, ∑ u ∈ range 4, T.kc S x (↑k) t * T.kc R y (↑k) u * ∏ d ∈ range 3, T.o1 S R d (kix (T.mp x d) (↑k) t d) (kix (T.mp y d) (↑k) u d))
    rw [chi, chi, CL_FS (T.h_S S h).1, CL_FS (T.h_S R l).1, inner_smul_left, inner_smul_right, ← mul_assoc, Complex.conj_mul', ee_norm, inner_lc fun _ _ => T.FS_inner h l _ _]
    --> ⊢ ↑1 ^ 2 * ↑(∑ a ∈ range 4, ∑ b ∈ range 4, kco (T.mp x ↑k) (T.sE S) (T.be S ↑k) (↑k) a * kco (T.mp y ↑k) (T.sE R) (T.be R ↑k) (↑k) b * ∏ d ∈ range 3, T.o1 S R d (kix (T.mp x d) (↑k) a d) (kix (T.mp y d) (↑k) b d)) = …
    simp only [T.kc_, Complex.ofReal_one, one_pow, one_mul]]
  --> ⊢ ∑ k, ∑ S ∈ range T.nS, ∑ x ∈ range (T.nx S), ∑ R ∈ range T.nS, ∑ y ∈ range (T.nx R), T.DT S x R y * ∑ t ∈ range 4, ∑ u ∈ range 4, T.kc S x (↑k) t * T.kc R y (↑k) u * ∏ d ∈ range 3, T.o1 S R d (kix (T.mp x d) (↑k) t d) (kix (T.mp y d) (↑k) u d) = T.Ek
  simp only [T.Ek_, sum_range (n := 3), sum_comm (s := (univ : Finset (Fin 3))), mul_sum]
def VG (z : Space) : ℝ := ∑ A ∈ range 3, ZN A * ∑ k ∈ range (T.uK 0), T.nc k * Kg (T.nt k) z (ax (XN A))
lemma VG_le {z} (h : ∀ A, z ≠ ax (XN A)) : T.VG z ≤ VN z := sum_le_sum fun A _ => by
  --> ⊢ ZN A * ∑ k ∈ range (T.uK 0), T.nc k * Kg (T.nt k) z (ax (XN A)) ≤ ZN A / ‖z - ax (XN A)‖
  rw [div_eq_mul_one_div]; refine mul_le_mul_of_nonneg_left ?_ (by unfold ZN; /-> ⊢ 0 ≤ if A = 0 then 4 else if A = 1 then 5 else 16 -/ split_ifs <;> norm_num)
  --> ⊢ ∑ k ∈ range (T.uK 0), T.nc k * Kg (T.nt k) z (ax (XN A)) ≤ 1 / ‖z - ax (XN A)‖
  simp only [T.nc_, T.nt_]; /-> ⊢ ∑ x ∈ range (T.uK 0), 2 * T.uh 0 / √Real.pi * (T.ur 0 * Real.exp (↑x * T.uh 0)) * (1 + delta x 0 / (Real.exp (T.uh 0) - 1)) / (1 + pe (1 / 2) (Real.pi / T.uh 0)) * Kg ((T.ur 0 * Real.exp (↑x * T.uh 0)) ^ 2) z (ax (XN A)) ≤ 1 / ‖z - ax (XN A)‖ -/ exact coul_lower (T.h_u.1 0 two_pos).1 (T.h_u.1 0 two_pos).2 (norm_sub_pos_iff.2 (h A)) _ T.h_u.2.1
lemma Ev_eq : ∃ M : Sf → Sf, (∀ u z, M u z = 0 * u z + T.VG z * u z) ∧ (∑ i : Fin 24, inner ℂ (T.orb i) (M (T.orb i))).re = T.Ev := by
  have n0 : ∀ k, 0 ≤ T.nt k := fun k => by rw [T.nt_]; /-> k : ℕ  ⊢ 0 ≤ (T.ur 0 * Real.exp (↑k * T.uh 0)) ^ 2 -/ positivity
  let M := ∑ A ∈ range 3, ∑ k ∈ range (T.uK 0), (T.nw A k : ℂ) • MT (F3 (fun _ => 0) (T.nt k) fun d => delta d 0 * (2 * T.nt k * XN A))
  refine ⟨M, fun u z => ?_, Eq.trans (T.trace .id M fun S h R l x y => ?_) T.Ev_.symm⟩
  --> u : Sf;  z : Space  ⊢ (M u) z = 0 * u z + ↑(T.VG z) * u z
  · simp only [M, LinearMap.sum_apply, LinearMap.smul_apply, Sf.sum_apply, Sf.smul_apply, MT_apply (F3_tm (n0 _) _ _), zero_mul, zero_add, VG, mul_sum, Complex.ofReal_sum, sum_mul]
    --> ⊢ ∑ x ∈ range 3, ∑ i ∈ range (T.uK 0), ↑(T.nw x i) * (F3 (fun x => 0) (T.nt i) (fun d => delta d 0 * (2 * T.nt i * XN x)) z * u z) = ∑ x ∈ range 3, ∑ i ∈ range (T.uK 0), ↑(ZN x * (T.nc i * Kg (T.nt i) z (ax (XN x)))) * u z
    refine sum_congr rfl fun A _ => sum_congr rfl fun k _ => ?_
    --> A : ℕ;  x✝¹ : A ∈ range 3;  k : ℕ;  x✝ : k ∈ range (T.uK 0)
    --> ⊢ ↑(T.nw A k) * (F3 (fun x => 0) (T.nt k) (fun d => delta d 0 * (2 * T.nt k * XN A)) z * u z) = ↑(ZN A * (T.nc k * Kg (T.nt k) z (ax (XN A)))) * u z
    rw [← mul_assoc]; congr 1; simp [T.nw_, F3, f1, Fin.prod_univ_three, Kg, nsq3, mul_assoc, ← Complex.exp_add, delta, ee, -mul_eq_mul_left_iff]; congr 3; /-> ⊢ -(↑(T.nt k) * ↑(XN A) ^ 2) + (-(↑(T.nt k) * ↑(z.ofLp 0) ^ 2) + 2 * (↑(T.nt k) * (↑(XN A) * ↑(z.ofLp 0))) + -(↑(T.nt k) * ↑(z.ofLp 1) ^ 2) + -(↑(T.nt k) * ↑(z.ofLp 2) ^ 2)) = -(↑(T.nt k) * ((↑(z.ofLp 0) - ↑(XN A)) ^ 2 + ↑(z.ofLp 1) ^ 2 + ↑(z.ofLp 2) ^ 2)) -/ ring
  --> S : ℕ;  h : S < T.nS;  R : ℕ;  l : R < T.nS;  x y : ℕ
  --> ⊢ inner ℂ (LinearMap.id (T.chi S x)) (M (T.chi R y)) = ↑(∑ A ∈ range 3, ∑ k ∈ range (T.uK 0), T.nw A k * ∏ d ∈ range 3, ep d ^ T.mp x d * T.OT S R d (T.mp x d + T.mp y d) A k)
  simp only [M, LinearMap.sum_apply, LinearMap.smul_apply, inner_sum, inner_smul_right, Complex.ofReal_sum, Complex.ofReal_mul, LinearMap.id_apply]
  --> ⊢ ∑ x_1 ∈ range 3, ∑ x_2 ∈ range (T.uK 0), ↑(T.nw x_1 x_2) * inner ℂ (T.chi S x) ((MT (F3 (fun x => 0) (T.nt x_2) fun d => delta d 0 * (2 * T.nt x_2 * XN x_1))) (T.chi R y)) = ∑ x_1 ∈ range 3, ∑ x_2 ∈ range (T.uK 0), ↑(T.nw x_1 x_2) * ↑(∏ d ∈ range 3, ep d ^ T.mp x d * T.OT S R d (T.mp x d + T.mp y d) x_1 x_2)
  refine sum_congr rfl fun A _ => sum_congr rfl fun k _ => congrArg _ ?_
  --> A : ℕ;  x✝¹ : A ∈ range 3;  k : ℕ;  x✝ : k ∈ range (T.uK 0)
  --> ⊢ inner ℂ (T.chi S x) ((MT (F3 (fun x => 0) (T.nt k) fun d => delta d 0 * (2 * T.nt k * XN A))) (T.chi R y)) = ↑(∏ d ∈ range 3, ep d ^ T.mp x d * T.OT S R d (T.mp x d + T.mp y d) A k)
  rw [Sf.inner_def, funext (MT_apply (F3_tm (n0 _) _ _) _)]; simp only [chi, FS_coe (T.h_S S h).1, FS_coe (T.h_S R l).1, mul_comm (F3 (fun _ => 0) _ _ _)]; simp only [F3_mul]
  --> ⊢ (ip (F3 (T.mp x) (T.sE S) (T.be S)) fun x => F3 (fun d => T.mp y d + 0) (T.sE R + T.nt k) (fun d => T.be R d + delta d 0 * (2 * T.nt k * XN A)) x) = …
  rw [F3_ip (by linarith [T.sE_pos h, T.sE_pos l, n0 k])]; /-> ⊢ ↑(∏ d ∈ range 3, ep d ^ T.mp x d * I1 d (T.mp x d + (T.mp y d + 0)) (T.sE S + (T.sE R + T.nt k)) (ep d * T.be S d + (T.be R d + delta d 0 * (2 * T.nt k * XN A)))) = … -/ simp only [T.OT_, add_zero]
def KU (z w : Space) : ℝ := ∑ k ∈ range (T.uK 1 + 4), T.uc k * Kg (T.ut k) z w
lemma ut_nn (k) : 0 ≤ T.ut k := by rw [T.ut_]; split_ifs; positivity; exact (T.h_u.2.2.2 _ (by omega)).le; /-> h✝¹ : ¬k < T.uK 1;  h✝ : ¬k < T.uK 1 + 3  ⊢ 0 ≤ 0 -/ rfl
lemma pe_nn : 0 ≤ T.pe1 := by rw [T.pe1_]; /-> ⊢ 0 ≤ pe (1 / 2) (Real.pi / T.uh 1) -/ exact pe_nonneg _ (by norm_num)
lemma KU_le {z w} (h : 0 < ‖z - w‖) : (1 - T.pe1) * (1 / ‖z - w‖) ≤ T.KU z w + 2 * (1 + T.pe1) * KY (T.TT 3) z w := by
  have a := coul_upper (T.h_u.1 1 one_lt_two).1 (T.h_u.1 1 one_lt_two).2 h (T.uK 1)
  --> a : (1 - pe (1 / 2) (Real.pi / T.uh 1)) / ‖z - w‖ ≤ ∑ k ∈ range (T.uK 1), 2 * T.uh 1 / √Real.pi * (T.ur 1 * Real.exp (↑k * T.uh 1)) * Real.exp (-(T.ur 1 * Real.exp (↑k * T.uh 1)) ^ 2 * ‖z - w‖ ^ 2) + 2 * (1 + pe (1 / 2) (Real.pi / T.uh 1)) * (Real.exp (-(3 / 4 * (T.ur 1 * Real.exp (↑(T.uK 1) * T.uh 1)) ^ 2) * ‖z - w‖ ^ 2) / ‖z - w‖) + 2 * T.uh 1 / √Real.pi * T.ur 1 * (1 / (Real.exp (T.uh 1) - 1))
  have s := fun j (k : j < 3) => mul_le_mul_of_nonneg_left (KY_step (T.h_u.2.2.2 j (by omega)) (T.h_u.2.2.2 (j + 1) (by omega)) h) (add_nonneg zero_le_one T.pe_nn)
  --> s : ∀ j < 3, (1 + T.pe1) * KY (T.TT j) z w ≤ (1 + T.pe1) * (√(T.TT (j + 1)) * Kg (T.TT j) z w + KY (T.TT (j + 1)) z w)
  rw [← T.pe1_, ← (T.TT_ 0).trans (if_pos rfl), ← one_div_mul_eq_div _ (Real.exp _), ← Kg, ← KY, sum_congr rfl (g := fun k => T.uc k * Kg (T.ut k) z w) fun k h => by simp only [T.uc_, T.ut_, mem_range.1 h, if_true, Kg], ← mul_one_div] at a
  --> a : (1 - T.pe1) * (1 / ‖z - w‖) ≤ ∑ k ∈ range (T.uK 1), T.uc k * Kg (T.ut k) z w + 2 * (1 + T.pe1) * KY (T.TT 0) z w + …
  rw [KU, sum_range_add]; generalize ∑ k ∈ range (T.uK 1), T.uc k * Kg (T.ut k) z w = X at *
  --> X : ℝ;  a : (1 - T.pe1) * (1 / ‖z - w‖) ≤ X + 2 * (1 + T.pe1) * KY (T.TT 0) z w + …
  --> ⊢ (1 - T.pe1) * (1 / ‖z - w‖) ≤ X + ∑ x ∈ range 4, T.uc (T.uK 1 + x) * Kg (T.ut (T.uK 1 + x)) z w + 2 * (1 + T.pe1) * KY (T.TT 3) z w
  refine a.trans ?_; simp [sum_range_succ, T.uc_, T.ut_, show Kg 0 z w = 1 by simp [Kg]]; /-> ⊢ X + 2 * (1 + T.pe1) * KY (T.TT 0) z w + 2 * T.uh 1 / √Real.pi * T.ur 1 * (Real.exp (T.uh 1) - 1)⁻¹ ≤ X + (2 * (1 + T.pe1) * √(T.TT 1) * Kg (T.TT 0) z w + 2 * (1 + T.pe1) * √(T.TT 2) * Kg (T.TT 1) z w + 2 * (1 + T.pe1) * √(T.TT 3) * Kg (T.TT 2) z w + 2 * T.uh 1 / √Real.pi * T.ur 1 * (Real.exp (T.uh 1) - 1)⁻¹) + 2 * (1 + T.pe1) * KY (T.TT 3) z w -/ linarith [s 0 (by omega), s 1 (by omega), s 2 (by omega)]
lemma KU_int {f g : Space → ℂ} (h : Integrable f) (k : Integrable g) : HC (fun z : Space × Space => T.KU z.1 z.2 * (f z.1 * g z.2)) (WW T.KU f g) := by
  have : Integrable fun z : Space × Space => T.KU z.1 z.2 * (f z.1 * g z.2) := by
    simp only [KU, Complex.ofReal_sum, Complex.ofReal_mul, sum_mul, mul_assoc]; /-> ⊢ Integrable (fun z => ∑ x ∈ range (T.uK 1 + 4), ↑(T.uc x) * (↑(Kg (T.ut x) z.1 z.2) * (f z.1 * g z.2))) volume -/ exact integrable_finset_sum _ fun j _ => (Kg_int (T.ut_nn j) h k).const_mul _
  exact ⟨this, (integral_prod_symm _ this).trans (by simp only [WW, ← mul_assoc, integral_mul_const])⟩
def qv (S R U V x y : ℕ) : ℝ := ∑ k ∈ range (T.uK 1 + 4), T.uc k * ∏ d : Fin 3, Q1 d (T.mp x d) (T.mp y d) (T.sE S + T.sE R) (T.pb S R d) (T.sE U + T.sE V) (T.pb U V d) (T.ut k)
lemma QQ_eq (S R U V) : T.QQ S R U V = ∑ x ∈ range (T.nx S), ∑ y ∈ range (T.nx R), T.Dt S R x y * ∑ u ∈ range (T.nx U), ∑ v ∈ range (T.nx V), T.Dt U V u v * T.qv S R U V (T.ad x y) (T.ad u v) -
    ∑ s ∈ range 2, ∑ x ∈ range (T.nx S), ∑ v ∈ range (T.nx V), T.Ds s S V x v * ∑ u ∈ range (T.nx U), ∑ y ∈ range (T.nx R), T.Ds s U R u y * T.qv S R U V (T.ad x y) (T.ad u v) := by
  refine (T.QQ_ S R U V).trans ?_; extract_lets qa qm qx qz qw
  --> qa qm : ℕ → ℕ → ℕ → ℝ;  qx : ℕ → ℕ → ℕ → ℕ → ℝ;  qz qw : ℕ → ℕ → ℝ
  --> ⊢ ((∑ x ∈ range (T.nx S), ∑ y ∈ range (T.nx R), if T.Dt S R x y = 0 then 0 else T.Dt S R x y * ∑ u ∈ range (T.nx U), ∑ v ∈ range (T.nx V), T.Dt U V u v * qw (T.ad x y) (T.ad u v)) - ∑ s ∈ range 2, ∑ x ∈ range (T.nx S), ∑ v ∈ range (T.nx V), if T.Ds s S V x v = 0 then 0 else T.Ds s S V x v * ∑ u ∈ range (T.nx U), ∑ y ∈ range (T.nx R), T.Ds s U R u y * qw (T.ad x y) (T.ad u v)) = …
  have a : ∀ d n m k, qx d n m k = (if d = 0 then T.uc k else 1) * Q1 d n m (T.sE S + T.sE R) (T.pb S R d) (T.sE U + T.sE V) (T.pb U V d) (T.ut k) := fun d n m k => by
    --> d n m k : ℕ
    --> ⊢ qx d n m k = (if d = 0 then T.uc k else 1) * Q1 d n m (T.sE S + T.sE R) (T.pb S R d) (T.sE U + T.sE V) (T.pb U V d) (T.ut k)
    simp only [qx, qm, qa, Q1, mul_sum, T.BB_, T.B0_, T.lam_, I1, mul_assoc]
  have b : ∀ x y, qw x y = T.qv S R U V x y := fun x y => by
    --> x y : ℕ  ⊢ qw x y = T.qv S R U V x y
    refine (ite_eq_right_iff.2 fun h => (sum_eq_zero fun k l => mul_eq_zero_of_right _ (abs_eq_zero.1 ((sum_eq_zero_iff_of_nonneg fun _ _ => abs_nonneg _).1 h k l))).symm).trans ?_
    --> ⊢ ∑ x_1 ∈ range (T.uK 1 + 4), qx 0 (T.mp x 0) (T.mp y 0) x_1 * qx 1 (T.mp x 1) (T.mp y 1) x_1 * qx 2 (T.mp x 2) (T.mp y 2) x_1 = T.qv S R U V x y
    simp [a, qv, Fin.prod_univ_three, mul_assoc]
  have c : ∀ a b : ℝ, (if a = 0 then 0 else a * b) = a * b := fun a b => by split_ifs with h <;> simp [h]
  simp only [b, c]
def cb (S x : ℕ) : Space → ℂ := F3 (T.mp x) (T.sE S) fun d => ep d * T.be S d
def cn (S x : ℕ) : Space → ℂ := F3 (T.mp x) (T.sE S) (T.be S)
def osh (i S : ℕ) (z : Space) : ℂ := ∑ x ∈ range (T.nx S), T.CC i S x * T.cn S x z
def gam (s S R : ℕ) (z w : Space) : ℂ := ∑ i ∈ range 24, kd (spn i) s * (conj (T.osh i S z) * T.osh i R w)
lemma gam_eq (s S R z w) : T.gam s S R z w = ∑ x ∈ range (T.nx S), ∑ y ∈ range (T.nx R), T.Ds s S R x y * (T.cb S x z * T.cn R y w) := by
  simp only [gam, osh, map_sum, sum_mul_sum]; simp only [T.Ds_, mul_sum, Complex.ofReal_sum, sum_mul, sum_comm (s := range 24)]
  --> ⊢ ∑ x ∈ range (T.nx S), ∑ y ∈ range (T.nx R), ∑ x_1 ∈ range 24, ↑(kd (spn x_1) s) * ((starRingEnd ℂ) (↑(T.CC x_1 S x) * T.cn S x z) * (↑(T.CC x_1 R y) * T.cn R y w)) = ∑ x ∈ range (T.nx S), ∑ x_1 ∈ range (T.nx R), ∑ i ∈ range 24, ↑(ep 1 ^ T.mp x 1 * if spn i = s then T.CC i S x * T.CC i R x_1 else 0) * (T.cb S x z * T.cn R x_1 w)
  refine sum_congr rfl fun x _ => sum_congr rfl fun y _ => sum_congr rfl fun i _ => ?_
  --> x : ℕ;  x✝² : x ∈ range (T.nx S);  y : ℕ;  x✝¹ : y ∈ range (T.nx R);  i : ℕ;  x✝ : i ∈ range 24
  --> ⊢ ↑(kd (spn i) s) * ((starRingEnd ℂ) (↑(T.CC i S x) * T.cn S x z) * (↑(T.CC i R y) * T.cn R y w)) = ↑(ep 1 ^ T.mp x 1 * if spn i = s then T.CC i S x * T.CC i R y else 0) * (T.cb S x z * T.cn R y w)
  unfold kd; split_ifs <;> simp [cn, cb, F3_conj]; /-> h✝ : spn i = s  ⊢ ↑(T.CC i S x) * (↑(ep 1) ^ T.mp x 1 * F3 (T.mp x) (T.sE S) (fun d => ep d * T.be S d) z) * (↑(T.CC i R y) * F3 (T.mp y) (T.sE R) (T.be R) w) = ↑(ep 1) ^ T.mp x 1 * (↑(T.CC i S x) * ↑(T.CC i R y)) * (F3 (T.mp x) (T.sE S) (fun d => ep d * T.be S d) z * F3 (T.mp y) (T.sE R) (T.be R) w) -/ ring
lemma gam_conj (s S R z w) : conj (T.gam s S R z w) = T.gam s R S w z := by simp [gam, mul_comm]
def R2 (S R U V : ℕ) (z : Space × Space) : ℂ := T.KU z.1 z.2 * ((T.gam 0 S R z.1 z.1 + T.gam 1 S R z.1 z.1) * (T.gam 0 U V z.2 z.2 + T.gam 1 U V z.2 z.2) - ∑ s ∈ range 2, T.gam s S V z.1 z.2 * T.gam s U R z.2 z.1)
lemma R2_hc (hS : S ∈ range T.nS) (hR : R ∈ range T.nS) (hU : U ∈ range T.nS) (hV : V ∈ range T.nS) : HC (T.R2 S R U V) (T.QQ S R U V) := by
  rw [mem_range] at hS hR hU hV
  --> hS : S < T.nS;  hR : R < T.nS;  hU : U < T.nS;  hV : V < T.nS
  have m : ∀ {S R x y}, S < T.nS → R < T.nS → x ∈ range (T.nx S) → y ∈ range (T.nx R) → ∀ z, T.cb S x z * T.cn R y z = F3 (T.mp (T.ad x y)) (T.sE S + T.sE R) (T.pb S R) z := fun a b c d z => by
    --> a : S✝ < T.nS;  b : R✝ < T.nS;  c : x✝ ∈ range (T.nx S✝);  d : y✝ ∈ range (T.nx R✝);  z : Space
    --> ⊢ T.cb S✝ x✝ z * T.cn R✝ y✝ z = F3 (T.mp (T.ad x✝ y✝)) (T.sE S✝ + T.sE R✝) (T.pb S✝ R✝) z
    rw [cb, cn, F3_mul]; /-> ⊢ F3 (fun d => T.mp x✝ d + T.mp y✝ d) (T.sE S✝ + T.sE R✝) (fun d => ep d * T.be S✝ d + T.be R✝ d) z = … -/ exact prod_congr rfl fun k _ => by rw [T.pb_, T.h_ad _ ((mem_range.1 c).trans_le (T.h_S _ a).2) _ ((mem_range.1 d).trans_le (T.h_S _ b).2) _ k.2]
  have h : ∀ {x y u v}, x ∈ range (T.nx S) → y ∈ range (T.nx R) → u ∈ range (T.nx U) → v ∈ range (T.nx V) →
      HC (fun z : Space × Space => T.KU z.1 z.2 * (T.cb S x z.1 * T.cn R y z.1 * (T.cb U u z.2 * T.cn V v z.2))) (T.qv S R U V (T.ad x y) (T.ad u v)) := fun a b c d => by
    --> a : x✝ ∈ range (T.nx S);  b : y✝ ∈ range (T.nx R);  c : u✝ ∈ range (T.nx U);  d : v✝ ∈ range (T.nx V)
    --> ⊢ HC (fun z => ↑(T.KU z.1 z.2) * (T.cb S x✝ z.1 * T.cn R y✝ z.1 * (T.cb U u✝ z.2 * T.cn V v✝ z.2))) ↑(T.qv S R U V (T.ad x✝ y✝) (T.ad u✝ v✝))
    simp only [m hS hR a b, m hU hV c d]; simp only [KU, qv, Complex.ofReal_sum, Complex.ofReal_mul, Complex.ofReal_prod, sum_mul, mul_assoc]
    --> ⊢ HC (fun z => ∑ x ∈ range (T.uK 1 + 4), ↑(T.uc x) * (↑(Kg (T.ut x) z.1 z.2) * (F3 (T.mp (T.ad x✝ y✝)) (T.sE S + T.sE R) (T.pb S R) z.1 * F3 (T.mp (T.ad u✝ v✝)) (T.sE U + T.sE V) (T.pb U V) z.2))) (∑ x ∈ range (T.uK 1 + 4), ↑(T.uc x) * ∏ i, ↑(Q1 (↑i) (T.mp (T.ad x✝ y✝) ↑i) (T.mp (T.ad u✝ v✝) ↑i) (T.sE S + T.sE R) (T.pb S R ↑i) (T.sE U + T.sE V) (T.pb U V ↑i) (T.ut x)))
    exact .sum _ fun k _ => (F3_two (add_pos (T.sE_pos hS) (T.sE_pos hR)) (add_pos (T.sE_pos hU) (T.sE_pos hV)) (T.ut_nn k) ..).mul _
  refine ((HC.sum _ fun x a => .sum _ fun y b => (HC.sum _ fun u c => .sum _ fun v d => (h (x := x) (y := y) (u := u) (v := v) a b c d).mul (T.Dt U V u v)).mul (T.Dt S R x y)).sub
    (.sum (range 2) fun s _ => .sum _ fun x a => .sum _ fun v d => (HC.sum _ fun u c => .sum _ fun y b => (h (x := x) (y := y) (u := u) (v := v) a b c d).mul (T.Ds s U R u y)).mul (T.Ds s S V x v))).congr (fun z => ?_) (by rw [QQ_eq]; push_cast; rfl)
  --> z : Space × Space  ⊢ (long)
  simp only [R2, gam_eq, ← sum_add_distrib, sum_mul]; simp only [mul_sub, mul_sum, T.Dt_, Complex.ofReal_add]
  refine congrArg₂ _ ?_ (sum_congr rfl fun _ _ => ?_) <;> exact sum_congr rfl fun _ _ => sum_congr rfl fun _ _ => sum_congr rfl fun _ _ => sum_congr rfl fun _ _ => by ring
lemma QR_sum : ∑ S ∈ range T.nS, ∑ R ∈ range T.nS, T.QR S R = ∑ S ∈ range T.nS, ∑ R ∈ range T.nS, ∑ U ∈ range T.nS, ∑ V ∈ range T.nS, T.QQ S R U V := by
  let P := Fin T.nS × Fin T.nS; let Q := fun p : P × P => T.QQ p.1.1 p.1.2 p.2.1 p.2.2; let w := fun p : P × P => (T.wt p.1.1 p.1.2 p.2.1 p.2.2 : ℝ)
  have h : ∀ p : P × P, ∫ z, T.R2 p.1.1 p.1.2 p.2.1 p.2.2 z = Q p := fun p => (T.R2_hc (by simp) (by simp) (by simp) (by simp)).2
  have a : ∀ w : P × P → ℝ, ∑ p : P × P, w p.swap * Q p = ∑ p, w p * Q p := fun w => Fintype.sum_equiv (.prodComm _ _) _ _ fun p => congrArg _ <| Complex.ofReal_injective <| by
    --> p : P × P  ⊢ ↑(Q p) = ↑(Q ((Equiv.prodComm P P) p))
    rw [← h, ← h]; refine (integral_prod_swap _).symm.trans (integral_congr_ae (.of_forall fun z => ?_)); /-> z : Space × Space  ⊢ (fun z => T.R2 (↑p.1.1) (↑p.1.2) (↑p.2.1) (↑p.2.2) z.swap) z = T.R2 (↑((Equiv.prodComm P P) p).1.1) (↑((Equiv.prodComm P P) p).1.2) (↑((Equiv.prodComm P P) p).2.1) (↑((Equiv.prodComm P P) p).2.2) z -/ simp [R2, KU, Kg_comm _ z.2, mul_comm]
  have b : ∑ p : P × P, w (p.1.swap, p.2.swap) * Q p = ∑ p, w p * Q p := Fintype.sum_equiv (.prodCongr (.prodComm _ _) (.prodComm _ _)) _ _ fun p => congrArg _ <| Complex.ofReal_injective <| by
    --> p : (Fin T.nS × Fin T.nS) × Fin T.nS × Fin T.nS
    --> ⊢ ↑(Q p) = ↑(Q (((Equiv.prodComm (Fin T.nS) (Fin T.nS)).prodCongr (Equiv.prodComm (Fin T.nS) (Fin T.nS))) p))
    change _ = (Q (p.1.swap, p.2.swap) : ℂ); rw [← Complex.conj_ofReal, ← h, ← h, ← integral_conj]; /-> ⊢ ∫ (x : Space × Space), (starRingEnd ℂ) (T.R2 (↑p.1.1) (↑p.1.2) (↑p.2.1) (↑p.2.2) x) = ∫ (z : Space × Space), T.R2 (↑(p.1.swap, p.2.swap).1.1) (↑(p.1.swap, p.2.swap).1.2) (↑(p.1.swap, p.2.swap).2.1) (↑(p.1.swap, p.2.swap).2.2) z -/ simp [R2, gam_conj, mul_comm]
  have c : ∑ p : P × P, (w p + w p.swap + (w (p.1.swap, p.2.swap) + w (p.swap.1.swap, p.swap.2.swap))) * Q p = 4 * ∑ p, Q p := by
    rw [mul_sum]; refine sum_congr rfl fun p _ => congrArg (· * _) ?_; simp only [w]; /-> p : P × P;  x✝ : p ∈ univ  ⊢ ↑(T.wt ↑p.1.1 ↑p.1.2 ↑p.2.1 ↑p.2.2) + ↑(T.wt ↑p.swap.1.1 ↑p.swap.1.2 ↑p.swap.2.1 ↑p.swap.2.2) + (↑(T.wt ↑(Prod.swap p.1).1 ↑(Prod.swap p.1).2 ↑(Prod.swap p.2).1 ↑(Prod.swap p.2).2) + ↑(T.wt ↑(Prod.swap p.swap.1).1 ↑(Prod.swap p.swap.1).2 ↑(Prod.swap p.swap.2).1 ↑(Prod.swap p.swap.2).2)) = 4 -/ exact_mod_cast T.h_wt _ p.1.1.2 _ p.1.2.2 _ p.2.1.2 _ p.2.2.2
  simp only [add_mul, sum_add_distrib] at c
  --> c : ∑ x, w x * Q x + ∑ x, w x.swap * Q x + (∑ x, w (Prod.swap x.1, Prod.swap x.2) * Q x + ∑ x, w (Prod.swap x.swap.1, Prod.swap x.swap.2) * Q x) = 4 * ∑ p, Q p
  have d : ∑ p, w p * Q p = ∑ p, Q p := by linarith [a w, a fun p => w (p.1.swap, p.2.swap)]
  have e : ∀ (a : ℕ) (b : ℝ), (if a = 0 then 0 else a * b) = a * b := fun a b => by split_ifs with h <;> simp [h]
  simpa only [T.QR_, e, sum_range, Fintype.sum_prod_type, P, w, Q] using d
lemma Ee_eq : ∑ a ∈ range 24, ∑ b ∈ range 24, (WW T.KU (rho (T.orb a) (T.orb a)) (rho (T.orb b) (T.orb b)) - kd (spn a) (spn b) * WW T.KU (rho (T.orb a) (T.orb b)) (rho (T.orb b) (T.orb a))) =
    (∑ S ∈ range T.nS, ∑ R ∈ range T.nS, T.QR S R : ℝ) := by
  have h := fun a b c d => T.KU_int (rho_kk (T.orb a) (T.orb b)).int (rho_kk (T.orb c) (T.orb d)).int
  --> h : ∀ (a b c d : ℕ), HC (fun z => ↑(T.KU z.1 z.2) * (rho (T.orb a) (T.orb b) z.1 * rho (T.orb c) (T.orb d) z.2)) (WW T.KU (rho (T.orb a) (T.orb b)) (rho (T.orb c) (T.orb d)))
  rw [QR_sum]; push_cast
  --> ⊢ … = ∑ x ∈ range T.nS, ∑ x_1 ∈ range T.nS, ∑ x_2 ∈ range T.nS, ∑ i ∈ range T.nS, ↑(T.QQ x x_1 x_2 i)
  refine (HC.sum _ fun a _ => .sum _ fun b _ => (h a a b b).sub ((h a b b a).mul _)).2.symm.trans (Eq.trans (integral_congr_ae (.of_forall fun z => ?_))
    (HC.sum _ fun S a => .sum _ fun R b => .sum _ fun U c => .sum _ fun V d => T.R2_hc a b c d).2)
  --> z : Space × Space
  --> ⊢ (fun x => ∑ i ∈ range 24, ∑ i_1 ∈ range 24, (↑(T.KU x.1 x.2) * (rho (T.orb i) (T.orb i) x.1 * rho (T.orb i_1) (T.orb i_1) x.2) - ↑(kd (spn i) (spn i_1)) * (↑(T.KU x.1 x.2) * (rho (T.orb i) (T.orb i_1) x.1 * rho (T.orb i_1) (T.orb i) x.2)))) z = ∑ i ∈ range T.nS, ∑ i_1 ∈ range T.nS, ∑ i_2 ∈ range T.nS, ∑ i_3 ∈ range T.nS, T.R2 i i_1 i_2 i_3 z
  have o : ∀ i z, ∑ S ∈ range T.nS, T.osh i S z = T.orb i z := fun i z => by
    --> i : ℕ;  z : Space  ⊢ ∑ S ∈ range T.nS, T.osh i S z = (T.orb i) z
    simp only [orb, LC, Sf.sum_apply, Sf.smul_apply]; /-> ⊢ ∑ S ∈ range T.nS, T.osh i S z = ∑ i_1 ∈ range T.nS, ∑ i_2 ∈ range (T.nx i_1), ↑(T.CC i i_1 i_2) * (T.chi i_1 i_2) z -/ exact sum_congr rfl fun S h => by simp only [osh, cn, chi, FS_coe (T.h_S S (mem_range.1 h)).1]
  have g : ∀ s z w, ∑ S ∈ range T.nS, ∑ R ∈ range T.nS, T.gam s S R z w = ∑ i ∈ range 24, kd (spn i) s * (conj (T.orb i z) * T.orb i w) := fun s z w => by
    --> s : ℕ;  z w : Space
    --> ⊢ ∑ S ∈ range T.nS, ∑ R ∈ range T.nS, T.gam s S R z w = ∑ i ∈ range 24, ↑(kd (spn i) s) * ((starRingEnd ℂ) ((T.orb i) z) * (T.orb i) w)
    simp only [gam, sum_comm (t := range 24), ← mul_sum, ← sum_mul, ← map_sum, o]
  have g' := fun s z w => sum_comm.trans (g s z w)
  --> g' : ∀ (s : ℕ) (z w : Space), ∑ x ∈ range T.nS, ∑ y ∈ range T.nS, T.gam s y x z w = ∑ i ∈ range 24, ↑(kd (spn i) s) * ((starRingEnd ℂ) ((T.orb i) z) * (T.orb i) w)
  have two : ∀ f : ℕ → ℂ, ∑ s ∈ range 2, f s = f 0 + f 1 := by simp [sum_range_succ]
  dsimp only; conv_rhs => simp only [R2, two, ← mul_sum, sum_sub_distrib, sum_add_distrib, ← sum_mul, g, g']
  simp only [← sum_add_distrib, sum_mul_sum, ← sum_sub_distrib]; simp only [mul_sum]; refine sum_congr rfl fun a _ => sum_congr rfl fun b _ => ?_
  --> a : ℕ;  x✝¹ : a ∈ range 24;  b : ℕ;  x✝ : b ∈ range 24  ⊢ (long)
  unfold spn; split_ifs <;> simp [kd, rho] <;> ring
lemma orb_bd (i z) : ‖T.orb i z‖ ≤ T.Mb i := by
  simp only [orb, LC, Sf.sum_apply, Sf.smul_apply, T.Mb_]; refine norm_sum_le_of_le _ fun S h => norm_sum_le_of_le _ fun x _ => ?_
  --> S : ℕ;  h : S ∈ range T.nS;  x : ℕ;  x✝ : x ∈ range (T.nx S)
  --> ⊢ ‖↑(T.CC i S x) * (T.chi S x) z‖ ≤ |T.CC i S x| * ∏ d ∈ range 3, ↑(T.mp x d).factorial * Real.exp (((if d = 1 then 0 else |T.be S d|) + 1) ^ 2 / (4 * T.sE S))
  rw [mem_range] at h; rw [chi, FS_coe (T.h_S S h).1]; /-> h : S < T.nS  ⊢ ‖↑(T.CC i S x) * F3 (T.mp x) (T.sE S) (T.be S) z‖ ≤ … -/ exact norm_mul_le_of_le (Complex.norm_real _).le (F3_bd (T.sE_pos h) ..)
end UP
end Sol
end
end

/-! ## Up -/
section
noncomputable section
namespace Sol
open MeasureTheory Finset ComplexConjugate Numerics
attribute [local irreducible] GP NP SL S1
lemma UP.upper (T : UP) {U : ℝ} (hb : ∀ E ∈ ESet 7, U ≤ E) : U ≤ T.Et + ENN := by
  let sp := fun i : Fin (23 + 1) => spn i; let φ := fun i : Fin (23 + 1) => T.orb i
  have ho : ∀ a b, sp a = sp b → inner ℂ (φ a) (φ b) = if a = b then 1 else 0 := fun a b h => by simpa only [Fin.val_inj] using T.orb_on a.2 h
  have d : ∀ i k, CDN (SL sp φ) i k = S1 sp φ i (CL k) := fun i k => funext fun x => by
    --> i : Fin 24;  k : Fin 3;  x : Cf 23  ⊢ CDN (SL sp φ) i k x = S1 sp φ i (⇑(CL k)) x
    rw [S1_lin sp φ (M := DD k) (d := 1) (c := fun z => Complex.I * (AA z k : ℝ)) fun u z => by rw [CL_apply, one_mul], CDN, SL_d, one_mul]
  have kk : KK (SL sp φ) := S1_id sp φ 0 ▸ S1_kk ..
  have dk : ∀ i k, KK (CDN (SL sp φ) i k) := fun i k => d i k ▸ S1_kk ..
  have v := var hb (SL_sm sp φ) kk dk fun i j h k => SL_anti sp φ h k
  --> v : 0 ≤ ∫ (x : Cf 23), EU (ENN - U) (SL sp φ) x
  obtain ⟨M, hM, ev⟩ := T.Ev_eq; have t3 := T.h_u.2.2.2 3 (by omega); have p0 := T.pe_nn; have p1 := sub_pos.2 T.h_u.2.2.1
  --> M : Sf → Sf;  hM : ∀ (u : Sf) (z : Space), (M u) z = 0 * u z + ↑(T.VG z) * u z
  --> ev : (∑ i, inner ℂ (T.orb ↑i) (M (T.orb ↑i))).re = T.Ev;  t3 : 0 < T.TT 3;  p0 : 0 ≤ T.pe1
  --> p1 : 0 < 1 - T.pe1
  have kg : ∀ {t}, 0 ≤ t → ∀ i j, Bd fun x : Cf 23 => (Kg t (x i) (x j) : ℂ) := fun h i j => ⟨Continuous.measurable (by unfold Kg; fun_prop), 1, fun _ => Kg_bd h _ _⟩
  have h1 := two_body ho (K := T.KU) fun i j _ F k => by
    --> i j : Fin (23 + 1);  x✝ : i ≠ j;  F : Cf 23 → ℂ;  k : KK F
    --> ⊢ Integrable (fun x => ↑(T.KU (x i) (x j)) * F x) volume
    simp only [KU, Complex.ofReal_sum, Complex.ofReal_mul, sum_mul, mul_assoc]; /-> ⊢ Integrable (fun x => ∑ x_1 ∈ range (T.uK 1 + 4), ↑(T.uc x_1) * (↑(Kg (T.ut x_1) (x i) (x j)) * F x)) volume -/ exact integrable_finset_sum _ fun l _ => ((kg (T.ut_nn l) i j).mul k).int.const_mul _
  --> h1 : HI (fun x => (∑ i, ∑ j ∈ univ.erase i, T.KU (x i) (x j)) * ‖SL sp φ x‖ ^ 2) (NP sp * (∑ a, ∑ b, EX sp φ T.KU a b).re)
  have h2 := two_body ho (K := KY (T.TT 3)) fun i j h F k => by
    --> i j : Fin (23 + 1);  h : i ≠ j;  F : Cf 23 → ℂ;  k : KK F
    --> ⊢ Integrable (fun x => ↑(KY (T.TT 3) (x i) (x j)) * F x) volume
    simp only [KY, Complex.ofReal_mul, mul_assoc]; /-> ⊢ Integrable (fun x => ↑(1 / ‖x i - x j‖) * (↑(Kg (T.TT 3) (x i) (x j)) * F x)) volume -/ exact int_coul i (measurable_pi_apply j) (fun x z => Function.update_of_ne h.symm ..) ((kg t3.le i j).mul k)
  --> h2 : HI (fun x => (∑ i, ∑ j ∈ univ.erase i, KY (T.TT 3) (x i) (x j)) * ‖SL sp φ x‖ ^ 2) (NP sp * (∑ a, ∑ b, EX sp φ (KY (T.TT 3)) a b).re)
  have e1 : (∑ a, ∑ b, EX sp φ T.KU a b).re = ∑ S ∈ range T.nS, ∑ R ∈ range T.nS, T.QR S R := by
    refine congrArg Complex.re (Eq.trans ?_ T.Ee_eq); simp only [sum_range]; refine sum_congr rfl fun a _ => sum_congr rfl fun b _ => ?_
    --> a : Fin (23 + 1);  x✝¹ : a ∈ univ;  b : Fin (23 + 1);  x✝ : b ∈ univ
    --> ⊢ EX sp φ T.KU a b = WW T.KU (rho (T.orb ↑a) (T.orb ↑a)) (rho (T.orb ↑b) (T.orb ↑b)) - ↑(kd (spn ↑a) (spn ↑b)) * WW T.KU (rho (T.orb ↑a) (T.orb ↑b)) (rho (T.orb ↑b) (T.orb ↑a))
    simp only [EX, kd, sp, φ]; /-> ⊢ (… - if spn ↑a = spn ↑b then … else 0) = WW T.KU (rho (T.orb ↑a) (T.orb ↑a)) (rho (T.orb ↑b) (T.orb ↑b)) - ↑(if spn ↑a = spn ↑b then 1 else 0) * WW T.KU (rho (T.orb ↑a) (T.orb ↑b)) (rho (T.orb ↑b) (T.orb ↑a)) -/ split_ifs <;> simp
  have e2 : (∑ a, ∑ b, EX sp φ (KY (T.TT 3)) a b).re ≤ (2 * ∑ i ∈ range 24, T.Mb i ^ 2) * (2 * Real.pi / T.TT 3 * 24) := by
    have n : ∀ a, ‖φ a‖ ^ 2 = 1 := fun a => by rw [← ri_self, ri, ho a a rfl]; /-> a : Fin (23 + 1)  ⊢ (if a = a then 1 else 0).re = 1 -/ simp
    have w := fun a b c d : Fin 24 => WW_tail t3 (f := rho (φ a) (φ b)) (M := (T.Mb a ^ 2 + T.Mb b ^ 2) / 2) (fun z =>
      (norm_mul_le_of_le ((Complex.norm_conj _).trans_le (T.orb_bd a z)) (T.orb_bd b z)).trans (by linarith [sq_nonneg (T.Mb a - T.Mb b)])) (n c) (n d)
    --> w : ∀ (a b c d : Fin 24), ‖WW (KY (T.TT 3)) (rho (φ a) (φ b)) (rho (φ c) (φ d))‖ ≤ (T.Mb ↑a ^ 2 + T.Mb ↑b ^ 2) / 2 * (2 * Real.pi / T.TT 3)
    refine (Complex.re_le_norm _).trans ((norm_sum_le_of_le _ fun a _ => norm_sum_le_of_le _ fun b _ => norm_sub_le_of_le (w a a b b) (le_trans (by split_ifs <;> simp) (w a b b a))).trans_eq ?_)
    --> ⊢ ∑ b, ∑ b_1, ((T.Mb ↑b ^ 2 + T.Mb ↑b ^ 2) / 2 * (2 * Real.pi / T.TT 3) + (T.Mb ↑b ^ 2 + T.Mb ↑b_1 ^ 2) / 2 * (2 * Real.pi / T.TT 3)) = …
    simp only [sum_range, sum_add_distrib, ← sum_mul, ← sum_div]; simp [← mul_sum]; /-> ⊢ (24 * ∑ i, T.Mb ↑i ^ 2) * (2 * Real.pi / T.TT 3) + (24 * ∑ i, T.Mb ↑i ^ 2) * (2 * Real.pi / T.TT 3) = (2 * ∑ i, T.Mb ↑i ^ 2) * (2 * Real.pi / T.TT 3 * 24) -/ ring
  have key := v.trans <| (HI.of (EU_int kk dk _)).le_ae (((((HI.sum univ fun k _ => one_body ho (CL k) (CL k)).mul (1 / 2)).sub (one_body ho id M)).add
      ((h1.add (h2.mul (2 * (1 + T.pe1)))).mul ((1 - T.pe1)⁻¹ / 2))).add ((SL_nrm ho).mul (ENN - U))) <| by
    --> ⊢ ∀ᵐ (x : Cf 23), EU (ENN - U) (SL sp φ) x ≤ 1 / 2 * ∑ i, ∑ i_1, rr (S1 sp φ i_1 (⇑(CL i)) x) (S1 sp φ i_1 (⇑(CL i)) x) - ∑ i, rr (S1 sp φ i id x) (S1 sp φ i M x) + (1 - T.pe1)⁻¹ / 2 * ((∑ i, ∑ j ∈ univ.erase i, T.KU (x i) (x j)) * ‖SL sp φ x‖ ^ 2 + 2 * (1 + T.pe1) * ((∑ i, ∑ j ∈ univ.erase i, KY (T.TT 3) (x i) (x j)) * ‖SL sp φ x‖ ^ 2)) + (ENN - U) * ‖SL sp φ x‖ ^ 2
    have : ∀ᵐ x : Cf 23, ∀ i A, x i ≠ ax (XN A) := ae_all_iff.2 fun i => ae_all_iff.2 fun A => Measure.ae_eval_ne ..
    filter_upwards [ae_dist, this] with x a b
    --> x : Cf 23;  a : ∀ (i j : Fin (23 + 1)), i ≠ j → 0 < ‖x i - x j‖
    --> b : ∀ (i : Fin (23 + 1)) (A : ℕ), x i ≠ ax (XN A)
    have u := sum_le_sum (s := univ) fun i _ => sum_le_sum (s := univ.erase i) fun j h => T.KU_le (a i j (ne_of_mem_erase h).symm)
    --> u : ∑ i, ∑ i_1 ∈ univ.erase i, (1 - T.pe1) * (1 / ‖x i - x i_1‖) ≤ ∑ i, ∑ i_1 ∈ univ.erase i, (T.KU (x i) (x i_1) + 2 * (1 + T.pe1) * KY (T.TT 3) (x i) (x i_1))
    simp only [sum_add_distrib, ← mul_sum] at u
    --> u : (1 - T.pe1) * ∑ i, ∑ i_1 ∈ univ.erase i, 1 / ‖x i - x i_1‖ ≤ ∑ x_1, ∑ x_2 ∈ univ.erase x_1, T.KU (x x_1) (x x_2) + 2 * (1 + T.pe1) * ∑ i, ∑ i_1 ∈ univ.erase i, KY (T.TT 3) (x i) (x i_1)
    rw [← le_inv_mul_iff₀ p1, sum_congr rfl fun i _ => sum_erase (f := fun j => 1 / ‖x i - x j‖) (a := i) univ (by simp), sum_tri fun i j => by rw [norm_sub_rev], ← Vee] at u
    --> u : ∑ i, 1 / ‖x i - x i‖ + 2 * Vee x ≤ (1 - T.pe1)⁻¹ * (… + …)
    simp only [sub_self, norm_zero, div_zero, sum_const_zero] at u
    --> u : 0 + 2 * Vee x ≤ …
    have w := sum_le_sum (s := univ) fun i _ => T.VG_le (b i)
    --> w : ∑ i, T.VG (x i) ≤ ∑ i, VN (x i)
    simp only [EU, d, S1_id, S1_lin sp φ (M := id) hM, zero_mul, zero_add, rr_mul, rr_self, ← sum_mul, ← sum_div]; rw [sum_comm]
    --> ⊢ (∑ y, ∑ x_1, ‖S1 sp φ x_1 (⇑(CL y)) x‖ ^ 2) / 2 + (Vee x - ∑ i, VN (x i) + (ENN - U)) * ‖SL sp φ x‖ ^ 2 ≤ 1 / 2 * ∑ x_1, ∑ x_2, ‖S1 sp φ x_2 (⇑(CL x_1)) x‖ ^ 2 - (∑ i, T.VG (x i)) * ‖SL sp φ x‖ ^ 2 + … + (ENN - U) * ‖SL sp φ x‖ ^ 2
    linarith [mul_le_mul_of_nonneg_right u (sq_nonneg ‖SL sp φ x‖), mul_le_mul_of_nonneg_right w (sq_nonneg ‖SL sp φ x‖)]
  --> key : 0 ≤ 1 / 2 * ∑ i, NP sp * (∑ a, inner ℂ ((CL i) (φ a)) ((CL i) (φ a))).re - NP sp * (∑ a, inner ℂ (id (φ a)) (M (φ a))).re + (1 - T.pe1)⁻¹ / 2 * (NP sp * (∑ a, ∑ b, EX sp φ T.KU a b).re + 2 * (1 + T.pe1) * (NP sp * (∑ a, ∑ b, EX sp φ (KY (T.TT 3)) a b).re)) + (ENN - U) * NP sp
  rw [e1, ← mul_sum, T.Ek_eq] at key; simp only [id] at key; rw [ev] at key
  --> key : 0 ≤ 1 / 2 * (NP sp * T.Ek) - NP sp * T.Ev + (1 - T.pe1)⁻¹ / 2 * (NP sp * ∑ S ∈ range T.nS, ∑ R ∈ range T.nS, T.QR S R + …) + (ENN - U) * NP sp
  have N := NP_pos sp; rw [← mul_le_mul_iff_right₀ N, T.Et_, T.Ee_, div_eq_mul_inv _ (1 - T.pe1)]
  --> N : 0 < NP sp
  --> ⊢ NP sp * U ≤ NP sp * (T.Ek / 2 - T.Ev + (∑ S ∈ range T.nS, ∑ R ∈ range T.nS, T.QR S R + 2 * (1 + T.pe1) * (2 * ∑ i ∈ range 24, T.Mb i ^ 2) * (2 * Real.pi / T.TT 3 * 24)) * (1 - T.pe1)⁻¹ / 2 + ENN)
  linarith [mul_le_mul_of_nonneg_left e2 (show 0 ≤ NP sp * (1 - T.pe1)⁻¹ * (1 + T.pe1) by positivity)]
end Sol
end
end

/-! ## Fi -/
section
noncomputable section
namespace Sol
open Finset Numerics
lemma final (c4 : C4) (q : Grid) (A B C : AT) (M : MO) (T : UP) {L U : ℝ} (h : A.An = 0 ∧ B.An = 1 ∧ C.An = 2)
    (hL : L ≤ ENN - (∑ k ∈ range 10, (ck k / 2 * hcon k + 12 * ck k) + ∑ k ∈ range 12, 276 * ck (10 + k) * she (10 + k) + (CQ 0 A.c0 + CQ 1 B.c0 + CQ 2 C.c0)) - M.cost - 24 * (M.oe + M.vc + ∑ A ∈ range 3, e0 A + 0.65))
    (hU : T.Et + ENN - 6.5 < U) (n : L < -100) : Claim L ∧ ¬Claim U := by
  have l : ∀ up ≤ 24, ∀ E ∈ ESet up, L - 1.3 * (up - 12) ≤ E := fun up hu E e => by
    --> up : ℕ;  hu : up ≤ 24;  E : ℝ;  e : E ∈ ESet up  ⊢ L - 1.3 * (↑up - 12) ≤ E
    refine le_trans (sub_le_sub_right (hL.trans_eq ?_) _) (lower c4 (fun i => if i = 0 then A else if i = 1 then B else C) M (fun i k => by interval_cases i <;> simp [h]) q hu e)
    --> ⊢ ENN - (∑ k ∈ range 10, (ck k / 2 * hcon k + 12 * ck k) + ∑ k ∈ range 12, 276 * ck (10 + k) * she (10 + k) + (CQ 0 A.c0 + CQ 1 B.c0 + CQ 2 C.c0)) - M.cost - 24 * (M.oe + M.vc + ∑ A ∈ range 3, e0 A + 0.65) = LB (fun i => if i = 0 then A else if i = 1 then B else C) M
    unfold LB Cst; congr 4; /-> ⊢ CQ 0 A.c0 + CQ 1 B.c0 + CQ 2 C.c0 = ∑ A_1 ∈ range 3, CQ A_1 ((fun A_2 => (… A_2).c0) A_1) -/ simp [sum_range_succ]
  refine ⟨le_ciInf fun up => ?_, fun k => ?_⟩
  --> up : Fin 25  ⊢ L ≤ energyInField 1.3 24 (↑up) nuclei
  · rw [energy_eq, ← sub_le_iff_le_add]; /-> ⊢ L - 1.3 * (↑↑up - 12) ≤ sInf (ESet ↑up) -/ exact Real.le_sInf (l up (by omega)) (by linarith [(Nat.cast_nonneg up : (0 : ℝ) ≤ up.val)])
  --> k : Claim U  ⊢ False
  have k : U ≤ energyInField 1.3 24 7 nuclei := le_trans k (ciInf_le (Finite.bddBelow_range _) (7 : Fin 25))
  have := T.upper fun E e => csInf_le ⟨_, l 7 (by omega)⟩ e
  --> this : sInf (ESet 7) ≤ T.Et + ENN
  rw [energy_eq] at k; push_cast at k; /-> k : U ≤ sInf (ESet 7) + 1.3 * (7 - 12) -/ linarith
end Sol
end
end

lemma Sol.memo1 (f : ℕ → ℝ) (b g : ℕ) : (if b = g then f b else f g) = f g := ite_eq_right_iff.2 fun h => by rw [h]
lemma Sol.memo2 (f : ℕ → ℕ → ℝ) (a b l g : ℕ) : (if a = l ∧ b = g then f a b else f l g) = f l g := ite_eq_right_iff.2 fun h => by rw [h.1, h.2]
lemma Sol.sum_gau (N m l : ℕ) (f : ℕ → ℝ) : (∑ L ∈ Finset.range N, if (L + m + l) % 2 = 0 ∧ l ≤ L + m ∧ m ≤ L + l then f L else 0) = ∑ i ∈ Finset.range ((N + 1 - (m - l + (l - m))) / 2), f (m - l + (l - m) + 2 * i) := by
  rw [← Finset.sum_filter]; symm
  --> ⊢ … = ∑ a ∈ Finset.range N with (a + m + l) % 2 = 0 ∧ l ≤ a + m ∧ m ≤ a + l, f a
  refine Finset.sum_nbij' (fun i => m - l + (l - m) + 2 * i) (fun L => (L - (m - l + (l - m))) / 2) ?_ ?_ ?_ ?_ (fun _ _ => rfl) <;> simp only [Finset.mem_filter, Finset.mem_range] <;> omega

theorem main : Facts → Claim (-445.615055) ∧ ¬Claim (-440.42) := by
  intro F
  have q := And.left F
  replace F := And.right F
  have c0 := And.left F
  replace F := And.right F
  have c1 := And.left F
  replace F := And.right F
  have c2 := And.left F
  replace F := And.right F
  have c3 := … (the rest restates the numerics in Lean)
```
